# The share of electrons inside the Fermi sphere: a lower bound proved in Lean

## Problem

I want a rigorous lower bound on the share of the electrons whose momenta lie inside the Fermi sphere, in the ground state of the electron gas at a Wigner–Seitz radius of 1 bohr. The sphere is the one that unpolarized free electrons would fill, and their repulsion scatters some of them out of it. The electrons are nonrelativistic, have spin 1/2 and repel as 1/r, and a rigid, uniform positive background makes the system neutral. The energy includes the background's own. The background fills a cube with hard walls that holds n³ electrons, in the limit of large n. The bound must hold in every state whose energy per electron is close enough to the lowest. The known value, from my own calculation with a local-field correction to the random-phase approximation, is 0.971.

## Result

The exact value is at least 0.688334. That is below the reference value by 29% of that value's size.

## The claim in Lean 4

```lean
import Mathlib

open MeasureTheory

abbrev Space := EuclideanSpace ℝ (Fin 3)

/-- The Wigner–Seitz radius: a ball of this radius holds one electron on average. -/
noncomputable def rs : ℝ := 1

/-- The radius of a sphere of momenta, as a multiple of the Fermi momentum. -/
noncomputable def radius : ℝ := 1

/-- `ψ` is a normalised state of `N` electrons, of which the first `up` have spin up. -/
def IsState (N up : ℕ) (ψ : (Fin N → Space) → ℝ) : Prop :=
  ContDiff ℝ (⊤ : ℕ∞) ψ ∧ HasCompactSupport ψ ∧
    (∀ i j : Fin N, i ≠ j → (i.val < up ↔ j.val < up) → ∀ x, ψ (x ∘ Equiv.swap i j) = -ψ x) ∧
    ∫ x, ψ x ^ 2 = 1

noncomputable def kinetic {N : ℕ} (ψ : (Fin N → Space) → ℝ) : ℝ :=
  1 / 2 * ∫ x, ∑ i, ∑ k, fderiv ℝ ψ x (Pi.single i (EuclideanSpace.single k 1)) ^ 2

/-- The mean energy of `ψ`, if particles at `x` have the potential energy `V x`. -/
noncomputable def energy {N : ℕ} (V ψ : (Fin N → Space) → ℝ) : ℝ :=
  kinetic ψ + ∫ x, V x * ψ x ^ 2

/-- The side of a cube that holds one electron on average. -/
noncomputable def side : ℝ := (4 * Real.pi / 3) ^ (1 / 3 : ℝ) * rs

/-- The edges of a cell, which has one electron and a unit of uniform positive charge. -/
noncomputable def edge : Fin 3 → Space :=
  ![!₂[side, 0, 0], !₂[0, side, 0], !₂[0, 0, side]]

/-- The electric potential at `r` of the positive charge in `n` cells along each edge. -/
noncomputable def background (n : ℕ) (r : Space) : ℝ :=
  ∫ t in Set.Icc (0 : Fin 3 → ℝ) (fun _ => n), 1 / ‖r - ∑ k, t k • edge k‖

/-- The Coulomb energy of electrons at `x` and of that positive charge. -/
noncomputable def coulomb {N : ℕ} (n : ℕ) (x : Fin N → Space) : ℝ :=
  (∑ i, ∑ j ∈ Finset.Iio i, 1 / ‖x i - x j‖) - (∑ i, background n (x i)) +
    (∫ t in Set.Icc (0 : Fin 3 → ℝ) (fun _ => n), background n (∑ k, t k • edge k)) / 2

/-- `ψ` is a state of `n ^ 3` electrons that stay within the cube of positive charge. -/
def IsGas (n up : ℕ) (ψ : (Fin (n ^ 3) → Space) → ℝ) : Prop :=
  IsState (n ^ 3) up ψ ∧ ∀ x, ψ x ≠ 0 → ∀ i k, x i k ∈ Set.Icc 0 (side * n)

/-- The probability density for the electrons to have the momenta `p`. -/
noncomputable def momentumDensity {N : ℕ} (ψ : (Fin N → Space) → ℝ) (p : Fin N → Space) : ℝ :=
  ‖∫ x : Fin N → Space, Complex.exp (-Complex.I * (∑ i, ∑ k, p i k * x i k : ℝ)) * ψ x‖ ^ 2 /
    (2 * Real.pi) ^ (3 * N)

noncomputable def fermiMomentum : ℝ := (9 * Real.pi / 4) ^ (1 / 3 : ℝ) / rs

/-- The mean number of electrons whose momenta lie inside the sphere. -/
noncomputable def inside {N : ℕ} (ψ : (Fin N → Space) → ℝ) : ℝ :=
  ∫ p : Fin N → Space,
    (∑ i, if ‖p i‖ < radius * fermiMomentum then (1 : ℝ) else 0) * momentumDensity ψ p

/-- At every large enough size, the share of the electrons inside the sphere is at least `bound`
in every state whose energy per particle is close enough to the lowest. -/
def Claim (bound : ℝ) : Prop :=
  ∃ ε : ℝ, 0 < ε ∧ ∀ᶠ n : ℕ in Filter.atTop, ∀ ψ, IsGas n (n ^ 3 / 2) ψ →
    (∀ φ, IsGas n (n ^ 3 / 2) φ →
      energy (coulomb n) ψ ≤ energy (coulomb n) φ + ε * n ^ 3) →
    n ^ 3 * bound ≤ inside ψ
```

## Numerical facts

These assertions were checked in ball arithmetic. The proof assumes them, as the proposition `Facts` about exact real numbers, with their definitions in the namespace `Numerics`. A body of `...` stands for an array in the certificate.

```python
bits = 128

# The density of electrons, and the cube of the radius of the sphere of momenta.
dens = 3 / (4 * pi * real(1) ** 3)
sphere = real(1) ** 3 * (9 * pi / 4) / real(1) ** 3

# PART 1. A lower bound on H + lam * (the number of electrons inside the sphere).

def nI() -> Nat: ...  # Shells of momentum.
def nJ() -> Nat: ...  # Shells of momentum transfer.
def nM() -> Nat: ...  # Even channels. There are as many odd ones.
def ke(a: Nat) -> Real: ...  # The edges of the shells.
def qe(j: Nat) -> Real: ...
def fo(m: Nat, a: Nat) -> Real: ...  # The two orbitals of each channel.
def go(m: Nat, a: Nat) -> Real: ...
def theta(m: Nat) -> Real: ...  # The share of the Q condition, against P.
def Rc(j: Nat, m: Nat, l: Nat) -> Real: ...  # The uncertainty relations for charge and for spin.
def Rs(j: Nat, m: Nat, l: Nat) -> Real: ...
def shift(m: Nat) -> Real: ...  # The mean that is subtracted from an even channel.
def jf() -> Nat: ...
def lam() -> Real: ...
def mu() -> Real: ...
def cut() -> Real: ...  # The interaction is damped by exp(-cut q^2).

assert 0 < lam() and 0 < cut() and ke(0) == 0 and 0 < qe(0) and mu() <= ke(nI()) ** 2 / 2 and jf() < nJ()
assert all(ke(a) < ke(a + 1) for a in range(nI()))
assert all(qe(j) < qe(j + 1) for j in range(nJ()))
assert all(psd(nM(), lambda x, y: (real(1) if x == y else real(0)) - sum(Rc(j, m, x) * Rc(j, m, y) for m in range(nM() + 1)))
           and psd(nM(), lambda x, y: (real(1) if x == y else real(0)) - sum(Rs(j, m, x) * Rs(j, m, y) for m in range(nM())))
           for j in range(nJ()))

@table(nM() + nM())
def ff(m: Nat) -> Real:
    return sum((fo(m, b) * fo(m, b) - fo(m, b + 1) * fo(m, b + 1)) * (4 * pi / 3 * ke(b + 1) ** 3) for b in range(nI()))

@table(nM() + nM())
def gg(m: Nat) -> Real:
    return sum((go(m, b) * go(m, b) - go(m, b + 1) * go(m, b + 1)) * (4 * pi / 3 * ke(b + 1) ** 3) for b in range(nI()))

@table(nM() + nM())
def fg(m: Nat) -> Real:
    return sum((fo(m, b) * go(m, b) - fo(m, b + 1) * go(m, b + 1)) * (4 * pi / 3 * ke(b + 1) ** 3) for b in range(nI()))

assert all(fo(m, nI()) == 0 and go(m, nI()) == 0 and 0 <= theta(m) and theta(m) <= 1 and 0 < ff(m) for m in range(nM() + nM()))

# In shell j, al / q + be * q lies below the square root of half the interaction.
def y0(j: Nat) -> Real:
    return cut() * (qe(j) ** 2 + qe(j + 1) ** 2) / 4

def amp(j: Nat) -> Real:
    return exp(-y0(j)) / (2 * pi) if cut() * qe(j + 1) ** 2 / 2 <= 1 + y0(j) else real(0)

@table(nJ())
def al(j: Nat) -> Real:
    return amp(j) * (1 + y0(j))

@table(nJ())
def be(j: Nat) -> Real:
    return -amp(j) * cut() / 2

def prim(w0: Real, w1: Real, w2: Real, r: Real, k: Real, x: Real) -> Real:
    u = x * x
    v = r * r
    return x * ((w0 + k * (w1 + k * w2)) * (v - u / 3) + (w1 + 2 * k * w2) * x * (v / 2 - u / 4) + w2 * u * (v / 3 - u / 5))

# The integral from a to c of (w0 + w1 t + w2 t^2) max(0, r^2 - (t - k)^2).
def cap(w0: Real, w1: Real, w2: Real, r: Real, k: Real, a: Real, c: Real) -> Real:
    lo = max(a - k, -r)
    hi = min(c - k, r)
    return prim(w0, w1, w2, r, k, hi) - prim(w0, w1, w2, r, k, lo) if lo < hi else real(0)

def ovl(a: Real, c: Real, x: Real, y: Real) -> Real:
    return max(real(0), min(c, y) - max(a, x))

def peak(w0: Real, w1: Real, w2: Real, m: Real, d: Real) -> Real:
    return abs(w0 + m * (w1 + m * w2)) + d * (abs(w1 + 2 * m * w2) + d * abs(w2))

# How far cap(k) - cap(-k) can fall below its chord between k0 and k1.
def bend(w0: Real, w1: Real, w2: Real, r: Real, k0: Real, k1: Real, a: Real, c: Real) -> Real:
    return peak(w0, w1, w2, (a + c) / 2, (c - a) / 2) * ((k1 - k0) / 2 * (
        (k1 - k0) * ovl(a, c, max(k0 - r, r - k1), k1 + r)
        + r * (ovl(a, c, k0 + r, k1 + r) + ovl(a, c, k0 - r, k1 - r) + ovl(a, c, r - k1, r - k0))))

# The uncertainty relations of shell jf are integrated over all q at once, and only the differences shell by shell.
@table(nM(), nM())
def Rf(m: Nat, l: Nat) -> Real:
    return Rc(jf(), m, l) + Rs(jf(), m, l)

@table(nJ(), nM(), nM())
def Rt(j: Nat, m: Nat, l: Nat) -> Real:
    return Rc(j, m, l) + Rs(j, m, l) - Rf(m, l)

def Xf(a: Nat, b: Nat) -> Real:
    return sum((fo(m, a) * go(m, b) + go(m, a) * fo(m, b))
               * sum(Rf(m, l) * (2 * (fo(nM() + l, a) * go(nM() + l, b) - go(nM() + l, a) * fo(nM() + l, b))) for l in range(nM())) for m in range(nM()))

def mean(m: Nat) -> Real:
    return shift(m) if m < nM() else real(0)

# That integral, and the one-body terms of the P and Q conditions.
@table(nI())
def loc(a: Nat) -> Real:
    return sum((Xf(a, b) - Xf(a, b + 1)) * (4 * pi / 3 * ke(b + 1) ** 3) for b in range(nI())) + sum(
               (4 * theta(m) - 2) * (gg(m) * fo(m, a) ** 2 + ff(m) * go(m, a) ** 2)
               - ((4 * (real(1) if m < nM() else -real(1)) + 8 * theta(m)) * fg(m) - 4 * mean(m)) * (fo(m, a) * go(m, a)) for m in range(nM() + nM()))

# The integral over shell a of the negative part of the remaining one-body energy.
def deficit(a: Nat) -> Real:
    @table(nI() + 1, nM())
    def te(b: Nat, m: Nat) -> Real:
        return fo(m, a) * go(m, b) + go(m, a) * fo(m, b)

    @table(nI() + 1, nM())
    def td(b: Nat, l: Nat) -> Real:
        return 2 * (fo(nM() + l, a) * go(nM() + l, b) - go(nM() + l, a) * fo(nM() + l, b))

    @table(nJ(), nI() + 1)
    def X0(j: Nat, b: Nat) -> Real:
        return sum(te(b, m) * sum(Rt(j, m, l) * td(b, l) for l in range(nM())) for m in range(nM()))

    @table(nJ(), nI() + 1)
    def X1(j: Nat, b: Nat) -> Real:
        return sum(Rc(j, nM(), l) * td(b, l) for l in range(nM()))

    @table(nJ(), nI())
    def W0(j: Nat, b: Nat) -> Real:
        return (X1(j, b) - X1(j, b + 1)) * al(j)

    @table(nJ(), nI())
    def W1(j: Nat, b: Nat) -> Real:
        return X0(j, b) - X0(j, b + 1)

    @table(nJ(), nI())
    def W2(j: Nat, b: Nat) -> Real:
        return (X1(j, b) - X1(j, b + 1)) * be(j)

    err = sum(bend(W0(j, b), W1(j, b), W2(j, b), ke(b + 1), ke(a), ke(a + 1), qe(j), qe(j + 1)) for j in range(nJ()) for b in range(nI()))
    mid = (ke(a) + ke(a + 1)) / 2

    def gap(k: Real) -> Real:
        total = sum(cap(W0(j, b), W1(j, b), W2(j, b), ke(b + 1), k, qe(j), qe(j + 1))
                    - cap(W0(j, b), W1(j, b), W2(j, b), ke(b + 1), -k, qe(j), qe(j + 1)) for j in range(nJ()) for b in range(nI()))
        return max(real(0), k * (mu() - loc(a) - (lam() if ke(a + 1) ** 3 <= sphere else real(0))) - mid ** 2 * (3 * k - 2 * mid) / 2 - pi * (total - err))

    return 2 * pi / 3 * (ke(a + 1) - ke(a)) * (gap(ke(a)) * (2 * ke(a) + ke(a + 1)) + gap(ke(a + 1)) * (ke(a) + 2 * ke(a + 1)))

lower = show(mu() - 1 / (2 * sqrt(pi * cut())) - 2 * pi * dens * cut() - 2 / (dens * (2 * pi) ** 3) * (
    sum(deficit(a) for a in range(nI())) + sum(4 * theta(m) * (ff(m) * gg(m) - fg(m) ** 2) + mean(m) ** 2 / 2 for m in range(nM() + nM()))))

# PART 2. An upper bound on the energy, from a correlated trial state. The unit of momentum is kF / KF.

def KF() -> Nat: ...
def KK() -> Nat: ...  # The highest momentum.
def sv(i: Nat) -> Real: ...  # The width of the Gaussian of each density mode.
def tv(l: Nat) -> Real: ...
def sv2(l: Nat) -> Real: ...
def tv2(l: Nat) -> Real: ...
def qc(l: Nat) -> Nat: ...  # Only the modes below this count in the attraction between particles and holes.
def nu() -> Real: ...  # Bounds on the excitation of an orbital, and of a mode.
def nm() -> Real: ...

assert 2 <= KF() and KF() + 2 <= KK() and 0 < nu() and 2 * nu() <= 1 and 0 <= nm()

def iv(lo: Nat, hi: Nat, j: Nat) -> Real:
    return real(1) if lo <= j and j < hi else real(0)

def civ(lo: Nat, hi: Nat, n: Nat) -> Real:
    return real(max(lo, min(hi, n)) ** 2)

def cout(lo: Nat, n: Nat) -> Real:
    return real(max(lo, n) ** 2)

def vol(i: Nat) -> Real:
    return 4 * pi / 3 * ((real(i) + 1) ** 3 - real(i) ** 3)

def lens(R: Real, d: Real) -> Real:
    return pi / 12 * (4 * R + d) * max(real(0), 2 * R - d) ** 2

@table(5 * KK())
def clens(n: Nat) -> Real:
    return real(0) if n == 0 else clens(n - 1) + lens(real(KF()) + 1, real(n - 1)) * real(2 * (n - 1) + 1)

def sa(i: Nat) -> Real:
    return abs(sv(i)) if i < KF() + KK() else real(0)

# From here on, names that end in u and l are upper and lower bounds in a shell.
@table(KF() + KK() + 1)
def su(i: Nat) -> Real:
    return max(sa(i) ** 2, max(sa(i - 1) ** 2, sa(i + 1) ** 2))

@table(KF() + KK() + 1)
def sl(i: Nat) -> Real:
    return min(sa(i) ** 2, min(sa(i - 1) ** 2, sa(i + 1) ** 2))

# The occupations of particles and holes, to second order.
@table(KK() + 1)
def npu(l: Nat) -> Real:
    return sum(su(i) * vol(i) for i in range(KF() + KK() + 1)) if l < 40 else pi / (2 * real(l)) * sum(su(i) * real(2 * i + 1) * (civ(0, KF() + 1, l + i + 2) - civ(0, KF() + 1, (l - i) + (i - l) - 1)) for i in range(KF() + KK() + 1))

@table(KK() + 1)
def npl(l: Nat) -> Real:
    return max(real(0), pi / (2 * (real(l) + 1)) * sum(sl(i) * real(2 * i + 1) * (civ(0, KF() - 1, l + i) - civ(0, KF() - 1, (l - i) + (i - l) + 1)) for i in range(KF() + KK() + 1)))

@table(KF() + 1)
def nhu(l: Nat) -> Real:
    return sum(iv(KF() - 42, KF() + KK() + 1, i) * su(i) * vol(i) for i in range(KF() + KK() + 1)) if l < 40 else pi / (2 * real(l)) * sum(su(i) * real(2 * i + 1) * (civ(KF() - 1, KK() + 1, l + i + 2) - civ(KF() - 1, KK() + 1, (l - i) + (i - l) - 1)) for i in range(KF() + KK() + 1))

@table(KK() + 1)
def Pu(i: Nat) -> Real:
    return iv(KF() - 1, KK() + 1, i) * npu(i)

@table(KK() + 1)
def Pl(i: Nat) -> Real:
    return iv(KF() + 1, KK() - 1, i) * npl(i)

@table(KF() + 1)
def Hu(i: Nat) -> Real:
    return iv(0, KF() + 1, i) * nhu(i)

# The numbers of particle-hole pairs in the band and beyond it.
@table(2 * KK() + 1)
def Mu(l: Nat) -> Real:
    return sum(iv(0, KF() + 1, i) * vol(i) for i in range(KF() + 1)) if l < 40 else pi / (2 * real(l)) * sum(iv(0, KF() + 1, i) * real(2 * i + 1) * (civ(KF() - 1, KK() + 1, l + i + 2) - civ(KF() - 1, KK() + 1, (l - i) + (i - l) - 1)) for i in range(KF() + 1))

@table(2 * KK() + 1)
def Ml(l: Nat) -> Real:
    return max(real(0), pi / (2 * (real(l) + 1)) * sum(iv(0, KF() - 1, i) * real(2 * i + 1) * (civ(KF() + 1, KK() - 1, l + i) - civ(KF() + 1, KK() - 1, (l - i) + (i - l) + 1)) for i in range(KF() + 1)))

@table(KF() + KK() + 1)
def Ou(l: Nat) -> Real:
    return sum(iv(0, KF() + 1, i) * vol(i) for i in range(KF() + 1)) if l < 40 else pi / (2 * real(l)) * sum(iv(0, KF() + 1, i) * real(2 * i + 1) * (cout(KK() - 1, l + i + 2) - cout(KK() - 1, (l - i) + (i - l) - 1)) for i in range(KF() + 1))

# Pauli blocking.
@table(2 * KK() + 1)
def Lpu(l: Nat) -> Real:
    return sum(Pu(i) * vol(i) for i in range(KK() + 1)) if l < 40 else pi / (2 * real(l)) * sum(Pu(i) * real(2 * i + 1) * (civ(0, KF() + 1, l + i + 2) - civ(0, KF() + 1, (l - i) + (i - l) - 1)) for i in range(KK() + 1))

@table(2 * KK() + 1)
def Lpl(l: Nat) -> Real:
    return max(real(0), pi / (2 * (real(l) + 1)) * sum(Pl(i) * real(2 * i + 1) * (civ(0, KF() - 1, l + i) - civ(0, KF() - 1, (l - i) + (i - l) + 1)) for i in range(KK() + 1)))

@table(2 * KK() + 1)
def Lhu(l: Nat) -> Real:
    return sum(Hu(i) * vol(i) for i in range(KF() + 1)) if l < 40 else pi / (2 * real(l)) * sum(Hu(i) * real(2 * i + 1) * (civ(KF() - 1, KK() + 1, l + i + 2) - civ(KF() - 1, KK() + 1, (l - i) + (i - l) - 1)) for i in range(KF() + 1))

# The scattering of particles and of holes.
@table(2 * KK() + 1)
def Dpu(l: Nat) -> Real:
    return sum(Pu(i) * vol(i) for i in range(KK() + 1)) if l < 40 else pi / (2 * real(l)) * sum(Pu(i) * real(2 * i + 1) * (civ(KF() - 1, KK() + 1, l + i + 2) - civ(KF() - 1, KK() + 1, (l - i) + (i - l) - 1)) for i in range(KK() + 1))

@table(2 * KK() + 1)
def Dpl(l: Nat) -> Real:
    return max(real(0), pi / (2 * (real(l) + 1)) * sum(Pl(i) * real(2 * i + 1) * (civ(KF() + 1, KK() - 1, l + i) - civ(KF() + 1, KK() - 1, (l - i) + (i - l) + 1)) for i in range(KK() + 1)))

@table(2 * KK() + 1)
def Dol(l: Nat) -> Real:
    return max(real(0), pi / (2 * (real(l) + 1)) * sum(Pl(i) * real(2 * i + 1) * (civ(max(KF() + 1, i + 2), KK() - 1, l + i) - civ(max(KF() + 1, i + 2), KK() - 1, (l - i) + (i - l) + 1)) for i in range(KK() + 1)))

@table(2 * KK() + 1)
def Dhu(l: Nat) -> Real:
    return sum(Hu(i) * vol(i) for i in range(KF() + 1)) if l < 40 else pi / (2 * real(l)) * sum(Hu(i) * real(2 * i + 1) * (civ(0, KF() + 1, l + i + 2) - civ(0, KF() + 1, (l - i) + (i - l) - 1)) for i in range(KF() + 1))

def crl(l: Nat) -> Real:
    return real(0) if l == 0 else max(real(0), lens(real(KF()) - 1, real(l) + 1) * sum(sl(i) * vol(i) for i in range(qc(l) - 1))
        - pi / (2 * real(l)) * sum(su(i) * real(2 * i + 1) * (clens(l + i + 2) - clens((l - i) + (i - l) - 1)) for i in range(qc(l) + 1))
        - 2 * sum(su(i) * Ou(i) * vol(i) for i in range(qc(l) + 1)))

assert all(Pu(i) <= nu() for i in range(KK() + 1)) and all(Hu(i) <= nu() for i in range(KF() + 1))
assert all(sa(i) ** 2 * Mu(i) <= nm() for i in range(KF() + KK()))

def gain(s: Real, t: Real, r: Real, V: Real) -> Real:
    return (s ** 2 * V ** 2 + r) * ((1 - s * t) ** 2 * (2 + s * t)) - V * (3 * (s * t) - 2 * (s * t) ** 3) + s * t ** 3

# What correlation adds to the structure factor, at most.
def corr(l: Nat) -> Real:
    L = Lpu(l) + Lhu(l)
    r = pi ** 2 / 8 * nm() * (5 * nu() * L)
    D = (1 + pi ** 2 / 8 * nm()) * (Dpu(l) + Dhu(l) - 2 * crl(l))
    a = exp(sv2(l))
    b = abs(tv2(l))
    return (Dhu(l) - (1 - 2 * nu()) * (2 * Lpl(l) + Dpl(l)) + 2 * nu() * L
            + (D + ((a ** 2 + 1 / 4) * D + b ** 2 * (1 + pi ** 2 / 8 * nm()) * Dpu(l) - b * ((2 - 2 * nu()) * Dol(l) - Dpu(l))) / a)
            + max(gain(sa(l), abs(tv(l)), r, Ml(l) - L), gain(sa(l), abs(tv(l)), r, Mu(l))))

slack = real(1) / 10000
kF = exp(log(3 * pi ** 2 * dens) / 3)
moved = (sum(max(real(0), real(KF()) ** 2 - real(i - 1) ** 2) * Hu(i) * vol(i) for i in range(KF() + 1))
         + sum(max(real(0), (real(i) + 2) ** 2 - real(KF()) ** 2) * Pu(i) * vol(i) for i in range(KK() + 1)))
kin = 4 * pi * ((real(KF()) + 2 * slack) ** 5 / 5 + slack * (real(KF()) + 2 * slack) ** 4 / 2 + slack ** 2 * (real(KF()) + 2 * slack) ** 3 / 3) + moved
pot = sum(corr(l) for l in range(2 * KK())) - pi * (real(KF()) - 2 * slack) ** 4
upper = show(3 / (8 * pi * real(KF()) ** 3) * ((kF / KF()) ** 2 * kin + 2 * (kF / KF()) / pi * pot))

assert 0.688334 < show((lower - upper) / lam())
```

The certificate's arrays, by value or by size: nI = 851; nJ = 161; nM = 12; ke: 852; qe: 162; fo: 24 × 852; go: 24 × 852; theta: 24; Rc: 161 × 13 × 12; Rs: 161 × 12 × 12; shift: 12; jf = 156; lam = 0.779309852893777; mu = 3.138341889705179; cut = 0.030988102513536713; KF = 8500; KK = 22100; sv: 30600; tv: 44200; sv2: 44200; tv2: 44200; qc: 44200; nu = 0.011823376558992241; nm = 0.0355968708361305.

The calls to `show` printed:

```text
[1.155785445392641910443202 +/- 4.55e-25]
[0.6193592349390005534334385 +/- 7.79e-27]
[0.6883349523450185144056818 +/- 9.12e-27]
```

## Proof

Comments that start with `-->` or `/->` are Lean's own output: what is new in the first goal and its hypotheses before the next tactic, apart from very long entries. In them, … is a subterm that hasn't changed since that goal or hypothesis was last shown.

```lean
section A1
open MeasureTheory
open scoped ComplexConjugate FourierTransform Real
noncomputable section
namespace EG

/-! Fourier transforms of bounded integrable functions, and Plancherel's theorem. -/

def ex (t : ℝ) : ℂ := Complex.exp (t * Complex.I)
@[simp] lemma norm_ex (t : ℝ) : ‖ex t‖ = 1 := Complex.norm_exp_ofReal_mul_I t
lemma ex_add (s t : ℝ) : ex (s + t) = ex s * ex t := by simp [ex, add_mul, Complex.exp_add]
@[simp] lemma ex_zero : ex 0 = 1 := by simp [ex]
@[simp] lemma conj_ex (t : ℝ) : conj (ex t) = ex (-t) := by simp [ex, ← Complex.exp_conj]
@[simp] lemma ex_re (t : ℝ) : (ex t).re = Real.cos t := Complex.exp_ofReal_mul_I_re t
@[simp] lemma ex_im (t : ℝ) : (ex t).im = Real.sin t := Complex.exp_ofReal_mul_I_im t
lemma ex_neg_mul (t : ℝ) : ex (-t) * ex t = 1 := by rw [← ex_add]; /-> ⊢ ex (-t + t) = 1 -/ simp
@[fun_prop] lemma continuous_ex : Continuous ex := by unfold ex; fun_prop
@[fun_prop] lemma measurable_ex : Measurable ex := continuous_ex.measurable
@[fun_prop] lemma measurable_conj' : Measurable (fun z : ℂ => conj z) :=
  Complex.continuous_conj.measurable

section Bm
variable {X Y K : Type*} [MeasurableSpace X] [MeasurableSpace Y] [RCLike K]
  [MeasurableSpace K] [BorelSpace K]

/-- Bounded and measurable. -/
@[fun_prop] structure Bm (u : X → K) : Prop where
  m : Measurable u
  b : ∃ C, ∀ x, ‖u x‖ ≤ C

@[fun_prop] lemma Bm.const (c : K) : Bm (fun _ : X => c) := ⟨by fun_prop, ‖c‖, fun _ => le_rfl⟩
@[fun_prop] lemma Bm.comp {u : Y → K} {g : X → Y} (h : Bm u) (hg : Measurable g) :
    Bm (fun x => u (g x)) := ⟨h.m.comp hg, h.b.imp fun _ h _ => h _⟩
@[fun_prop] lemma Bm.mul {u w : X → K} (h : Bm u) (g : Bm w) : Bm (fun x => u x * w x) := by
  obtain ⟨C, hC⟩ := h.b; obtain ⟨D, hD⟩ := g.b
  --> C : ℝ;  hC : ∀ (x : X), ‖u x‖ ≤ C;  D : ℝ;  hD : ∀ (x : X), ‖w x‖ ≤ D
  refine ⟨h.m.mul g.m, C * D, fun x => ?_⟩
  --> x : X  ⊢ ‖u x * w x‖ ≤ C * D
  rw [norm_mul]; /-> ⊢ ‖u x‖ * ‖w x‖ ≤ C * D -/ exact mul_le_mul (hC x) (hD x) (norm_nonneg _) ((norm_nonneg _).trans (hC x))
@[fun_prop] lemma Bm.add {u w : X → K} (h : Bm u) (g : Bm w) : Bm (fun x => u x + w x) := by
  obtain ⟨C, hC⟩ := h.b; obtain ⟨D, hD⟩ := g.b
  --> C : ℝ;  hC : ∀ (x : X), ‖u x‖ ≤ C;  D : ℝ;  hD : ∀ (x : X), ‖w x‖ ≤ D
  exact ⟨h.m.add g.m, C + D, fun x => norm_add_le_of_le (hC x) (hD x)⟩
@[fun_prop] lemma Bm.sub {u w : X → K} (h : Bm u) (g : Bm w) : Bm (fun x => u x - w x) := by
  obtain ⟨C, hC⟩ := h.b; obtain ⟨D, hD⟩ := g.b
  --> C : ℝ;  hC : ∀ (x : X), ‖u x‖ ≤ C;  D : ℝ;  hD : ∀ (x : X), ‖w x‖ ≤ D
  exact ⟨h.m.sub g.m, C + D, fun x => norm_sub_le_of_le (hC x) (hD x)⟩
@[fun_prop] lemma Bm.neg {u : X → K} (h : Bm u) : Bm (fun x => -u x) := by
  simpa using (Bm.const 0).sub h
@[fun_prop] lemma Bm.pow {u : X → K} (h : Bm u) (n : ℕ) : Bm (fun x => u x ^ n) := by
  induction n with
  --> ⊢ Bm fun x => u x ^ 0
  | zero => simpa using Bm.const 1
  --> ih : Bm fun x => u x ^ n  ⊢ Bm fun x => u x ^ (n + 1)
  | succ n ih => simpa [pow_succ] using ih.mul h
@[fun_prop] lemma Bm.sum {ι : Type*} (s : Finset ι) {u : ι → X → K} (h : ∀ i, Bm (u i)) :
    Bm (fun x => ∑ i ∈ s, u i x) := by
  classical
  induction s using Finset.induction_on with
  --> ⊢ Bm fun x => ∑ i ∈ ∅, u i x
  | empty => simpa using Bm.const 0
  --> a : ι;  ha : a ∉ s;  ih : Bm fun x => ∑ i ∈ s, u i x  ⊢ Bm fun x => ∑ i ∈ insert a s, u i x
  | insert a s ha ih => simpa [Finset.sum_insert ha] using (h a).add ih
@[fun_prop] lemma Bm.ofReal {u : X → ℝ} (h : Bm u) : Bm (fun x => (u x : ℂ)) :=
  ⟨Complex.measurable_ofReal.comp h.m, by simpa using h.b⟩
@[fun_prop] lemma Bm.cj {u : X → ℂ} (h : Bm u) : Bm (fun x => conj (u x)) :=
  ⟨measurable_conj'.comp h.m, by simpa using h.b⟩
@[fun_prop] lemma Bm.re {u : X → ℂ} (h : Bm u) : Bm (fun x => (u x).re) :=
  ⟨Complex.measurable_re.comp h.m, h.b.imp fun _ h x => (Complex.abs_re_le_norm _).trans (h x)⟩
@[fun_prop] lemma Bm.norm {u : X → K} (h : Bm u) : Bm (fun x => ‖u x‖) :=
  ⟨h.m.norm, by simpa using h.b⟩
@[fun_prop] lemma Bm.ex {u : X → ℝ} (h : Measurable u) : Bm (fun x => ex (u x)) :=
  ⟨by fun_prop, 1, by simp⟩
@[fun_prop] lemma Bm.cos {u : X → ℝ} (h : Measurable u) : Bm (fun x => Real.cos (u x)) :=
  ⟨by fun_prop, 1, fun _ => Real.abs_cos_le_one _⟩
lemma Bm.imul {μ : Measure X} {u w : X → K} (h : Bm u) (g : Integrable w μ) :
    Integrable (fun x => u x * w x) μ := by
  obtain ⟨C, hC⟩ := h.b
  --> C : ℝ;  hC : ∀ (x : X), ‖u x‖ ≤ C
  exact g.bdd_mul h.m.aestronglyMeasurable (ae_of_all _ hC)
lemma Bm.muli {μ : Measure X} {u w : X → K} (h : Bm u) (g : Integrable w μ) :
    Integrable (fun x => w x * u x) μ := by simpa [mul_comm] using h.imul g
lemma Bm.indicator {u : X → K} (h : Bm u) {s : Set X} (hs : MeasurableSet s) :
    Bm (s.indicator u) :=
  ⟨h.m.indicator hs, h.b.imp fun _ h x => (norm_indicator_le_norm_self _ _).trans (h x)⟩
lemma Bm.int {μ : Measure X} [IsFiniteMeasure μ] {u : X → K} (h : Bm u) : Integrable u μ := by
  simpa using h.imul (integrable_const (μ := μ) 1)
end Bm

section Nice
variable {X Y K : Type*} [MeasureSpace X] [MeasureSpace Y] [RCLike K]
  [MeasurableSpace K] [BorelSpace K]
structure Nice (u : X → K) : Prop where
  b : Bm u
  i : Integrable u
lemma Nice.mul {u w : X → K} (g : Nice w) (h : Bm u) : Nice (fun x => u x * w x) :=
  ⟨h.mul g.b, h.imul g.i⟩
lemma Nice.mul' {u w : X → K} (g : Nice w) (h : Bm u) : Nice (fun x => w x * u x) :=
  ⟨g.b.mul h, h.muli g.i⟩
lemma Nice.add {u w : X → K} (h : Nice u) (g : Nice w) : Nice (fun x => u x + w x) :=
  ⟨h.b.add g.b, h.i.add g.i⟩
lemma Nice.sub {u w : X → K} (h : Nice u) (g : Nice w) : Nice (fun x => u x - w x) :=
  ⟨h.b.sub g.b, h.i.sub g.i⟩
lemma Nice.sum {ι : Type*} (s : Finset ι) {u : ι → X → K} (h : ∀ i, Nice (u i)) :
    Nice (fun x => ∑ i ∈ s, u i x) :=
  ⟨Bm.sum s fun i => (h i).b, integrable_finset_sum s fun i _ => (h i).i⟩
lemma Nice.cj {u : X → ℂ} (h : Nice u) : Nice (fun x => conj (u x)) :=
  ⟨h.b.cj, h.i.mono h.b.cj.m.aestronglyMeasurable (by simp)⟩
lemma Nice.ofReal {u : X → ℝ} (h : Nice u) : Nice (fun x => (u x : ℂ)) := ⟨h.b.ofReal, h.i.ofReal⟩
lemma Nice.comp {u : Y → K} (h : Nice u) {g : X → Y} (hg : MeasurePreserving g) :
    Nice (fun x => u (g x)) := ⟨h.b.comp hg.measurable, hg.integrable_comp_of_integrable h.i⟩
lemma Nice.sq {u : X → K} (h : Nice u) : Integrable (fun x => ‖u x‖ ^ 2) := by
  simpa [pow_two] using h.b.norm.imul h.i.norm
lemma Nice.memLp {u : X → K} (h : Nice u) : MemLp u 2 :=
  (memLp_two_iff_integrable_sq_norm h.i.1).2 h.sq
lemma Nice.prod [SFinite (volume : Measure Y)] {u : X → K} {w : Y → K} (h : Nice u) (g : Nice w) :
    Nice (fun z : X × Y => u z.1 * w z.2) :=
  ⟨(h.b.comp measurable_fst).mul (g.b.comp measurable_snd), h.i.mul_prod g.i⟩

def ip (u w : X → ℂ) : ℂ := ∫ x, conj (u x) * w x
def ns (u : X → ℂ) : ℝ := ∫ x, ‖u x‖ ^ 2
lemma ns_nonneg (u : X → ℂ) : 0 ≤ ns u := integral_nonneg fun _ => by positivity
lemma ip_self (u : X → ℂ) : ip u u = ns u := by
  simp only [ip, ns, Complex.conj_mul', ← integral_complex_ofReal, Complex.ofReal_pow]
lemma ip_conj (u w : X → ℂ) : conj (ip u w) = ip w u := by
  simp [ip, ← integral_conj, mul_comm]
lemma Nice.ipi {u w : X → ℂ} (h : Nice u) (g : Nice w) : Integrable fun x => conj (u x) * w x :=
  h.b.cj.imul g.i
lemma ip_sum_right {ι : Type*} (s : Finset ι) {u : X → ℂ} {w : ι → X → ℂ} (h : Nice u)
    (g : ∀ i, Nice (w i)) : ip u (fun x => ∑ i ∈ s, w i x) = ∑ i ∈ s, ip u (w i) := by
  simp only [ip, Finset.mul_sum]; /-> ⊢ ∫ (x : X), ∑ i ∈ s, (starRingEnd ℂ) (u x) * w i x = ∑ i ∈ s, ∫ (x : X), (starRingEnd ℂ) (u x) * w i x -/ exact integral_finset_sum _ fun i _ => h.ipi (g i)
lemma ip_sum_left {ι : Type*} (s : Finset ι) {u : X → ℂ} {w : ι → X → ℂ} (h : Nice u)
    (g : ∀ i, Nice (w i)) : ip (fun x => ∑ i ∈ s, w i x) u = ∑ i ∈ s, ip (w i) u := by
  rw [← ip_conj, ip_sum_right s h g]; /-> ⊢ (starRingEnd ℂ) (∑ i ∈ s, ip u (w i)) = ∑ i ∈ s, ip (w i) u -/ simp [ip_conj]
lemma ip_sub_right {u w z : X → ℂ} (h : Nice u) (g : Nice w) (k : Nice z) :
    ip u (fun x => w x - z x) = ip u w - ip u z := by
  simp only [ip, mul_sub]; /-> ⊢ ∫ (x : X), (starRingEnd ℂ) (u x) * w x - (starRingEnd ℂ) (u x) * z x = (∫ (x : X), (starRingEnd ℂ) (u x) * w x) - ∫ (x : X), (starRingEnd ℂ) (u x) * z x -/ exact integral_sub (h.ipi g) (h.ipi k)
lemma ip_sub_left {u w z : X → ℂ} (h : Nice u) (g : Nice w) (k : Nice z) :
    ip (fun x => w x - z x) u = ip w u - ip z u := by
  rw [← ip_conj, ip_sub_right h g k]; /-> ⊢ (starRingEnd ℂ) (ip u w - ip u z) = ip w u - ip z u -/ simp [ip_conj]
lemma ip_mul_right (c : ℂ) (u w : X → ℂ) : ip u (fun x => c * w x) = c * ip u w := by
  simp only [ip, ← integral_const_mul]; congr 1; ext x; /-> x : X  ⊢ (starRingEnd ℂ) (u x) * (c * w x) = c * ((starRingEnd ℂ) (u x) * w x) -/ ring
lemma ip_mul_left (c : ℂ) (u w : X → ℂ) : ip (fun x => c * u x) w = conj c * ip u w := by
  simp only [ip, ← integral_const_mul, map_mul, mul_assoc]
lemma ip_re_comm (u w : X → ℂ) : (ip u w).re = (ip w u).re := by rw [← ip_conj u w]; /-> ⊢ (ip u w).re = ((starRingEnd ℂ) (ip u w)).re -/ simp
lemma ns_sub {u w : X → ℂ} (h : Nice u) (g : Nice w) :
    ns (fun x => u x - w x) = ns u - 2 * (ip u w).re + ns w := by
  have := congrArg Complex.re (ip_self fun x => u x - w x)
  --> this : (ip (fun x => u x - w x) fun x => u x - w x).re = (↑(ns fun x => u x - w x)).re
  rw [ip_sub_left (h.sub g) h g, ip_sub_right h h g, ip_sub_right g h g] at this
  --> this : (ip u u - ip u w - (ip w u - ip w w)).re = (↑(ns fun x => u x - w x)).re
  simp [ip_self, ip_re_comm w u] at this; /-> this : ns u - (ip u w).re - ((ip u w).re - ns w) = ns fun x => u x - w x -/ linarith
lemma ns_sum {ι : Type*} (s : Finset ι) {w : ι → X → ℂ} (g : ∀ i, Nice (w i)) :
    ns (fun x => ∑ i ∈ s, w i x) = ∑ i ∈ s, ∑ j ∈ s, (ip (w i) (w j)).re := by
  have := congrArg Complex.re (ip_self fun x => ∑ i ∈ s, w i x)
  --> this : (ip (fun x => ∑ i ∈ s, w i x) fun x => ∑ i ∈ s, w i x).re = (↑(ns fun x => ∑ i ∈ s, w i x)).re
  rw [ip_sum_left s (Nice.sum s g) g] at this
  --> this : (∑ i ∈ s, ip (w i) fun x => ∑ i ∈ s, w i x).re = (↑(ns fun x => ∑ i ∈ s, w i x)).re
  simpa [ip_sum_right s (g _) g] using this.symm
lemma int_comp {E : Type*} [NormedAddCommGroup E] [NormedSpace ℝ E] {g : X → X}
    (hg : MeasurePreserving g) (hi : ∀ x, g (g x) = x) (F : X → E) : ∫ x, F (g x) = ∫ x, F x :=
  MeasurePreserving.integral_comp' (f := MeasurableEquiv.ofInvolutive g hi hg.measurable) hg F

def ft (B : X → X → ℝ) (u : X → ℂ) (p : X) : ℂ := ∫ x, ex (-B p x) * u x
def Planch (B : X → X → ℝ) (c : ℝ) : Prop := ∀ u w : X → ℂ, Nice u → Nice w →
  Integrable (fun p => ‖ft B u p‖ ^ 2) ∧ ip (ft B u) (ft B w) = c * ip u w
lemma Planch.ns {B : X → X → ℝ} {c : ℝ} (h : Planch B c) {u : X → ℂ} (hu : Nice u) :
    ns (ft B u) = c * ns u := by
  have := (h u u hu hu).2; rw [ip_self, ip_self] at this; /-> this : ↑(EG.ns (ft B u)) = ↑c * ↑(EG.ns u) -/ exact_mod_cast this
lemma ft_bm [SFinite (volume : Measure X)] {B : X → X → ℝ} (hB : Measurable fun z : X × X => B z.1 z.2)
    {u : X → ℂ} (hu : Nice u) : Bm (ft B u) := by
  refine ⟨?_, ∫ x, ‖u x‖, fun p => (norm_integral_le_integral_norm _).trans (by simp)⟩
  --> ⊢ Measurable (ft B u)
  exact ((measurable_ex.comp hB.neg).mul (hu.b.m.comp measurable_snd)).stronglyMeasurable.integral_prod_right'.measurable
end Nice

section V
variable {V : Type*} [NormedAddCommGroup V] [InnerProductSpace ℝ V] [FiniteDimensional ℝ V]
  [MeasurableSpace V] [BorelSpace V]

lemma fourier_ae {u : V → ℂ} (h : Nice u) :
    ((𝓕 (h.memLp.toLp u) : Lp ℂ 2 (volume : Measure V)) : V → ℂ) =ᵐ[volume] 𝓕 u := by
  have hc : Continuous (𝓕 u) :=
    VectorFourier.fourierIntegral_continuous Real.continuous_fourierChar continuous_inner h.i
  refine ae_eq_of_integral_contDiff_smul_eq ((Lp.memLp _).locallyIntegrable (by norm_num))
    hc.locallyIntegrable fun g g1 g2 => ?_
  --> g : V → ℝ;  g1 : ContDiff ℝ (↑⊤) g;  g2 : HasCompactSupport g
  --> ⊢ ∫ (x : V), g x • ↑↑(𝓕 (MemLp.toLp u ⋯)) x = ∫ (x : V), g x • 𝓕 u x
  have h1 : HasCompactSupport (Complex.ofRealCLM ∘ g) := g2.comp_left rfl
  let G : SchwartzMap V ℂ := h1.toSchwartzMap (by fun_prop)
  have e := congrArg (fun T => T G) (Lp.fourier_toTemperedDistribution_eq (h.memLp.toLp u))
  --> e : (𝓕 (Lp.toTemperedDistribution (MemLp.toLp u ⋯))) G = (Lp.toTemperedDistribution (𝓕 (MemLp.toLp u ⋯))) G
  simp only [TemperedDistribution.fourier_apply, Lp.toTemperedDistribution_apply] at e
  --> e : ∫ (x : V), (𝓕 G) x • ↑↑(MemLp.toLp u ⋯) x = ∫ (x : V), G x • ↑↑(𝓕 (MemLp.toLp u ⋯)) x
  have e2 := VectorFourier.integral_fourierIntegral_smul_eq_flip (L := innerₗ V)
    Real.continuous_fourierChar continuous_inner (G.integrable (μ := volume)) h.i
  --> e2 : ∫ (ξ : V), VectorFourier.fourierIntegral 𝐞 volume (innerₗ V) (⇑G) ξ • u ξ ∂volume = ∫ (x : V), G x • VectorFourier.fourierIntegral 𝐞 volume (innerₗ V).flip u x ∂volume
  rw [flip_innerₗ] at e2
  --> e2 : … = ∫ (x : V), G x • VectorFourier.fourierIntegral 𝐞 volume (innerₗ V) u x ∂volume
  refine Eq.trans (e.symm.trans ?_) e2
  --> ⊢ ∫ (x : V), (𝓕 G) x • ↑↑(MemLp.toLp u ⋯) x = ∫ (ξ : V), VectorFourier.fourierIntegral 𝐞 volume (innerₗ V) (⇑G) ξ • u ξ ∂volume
  refine integral_congr_ae (h.memLp.coeFn_toLp.mono fun x hx => ?_)
  --> x : V;  hx : ↑↑(MemLp.toLp u ⋯) x = u x
  --> ⊢ (fun x => (𝓕 G) x • ↑↑(MemLp.toLp u ⋯) x) x = (fun ξ => …) x
  simp only [hx]; /-> ⊢ (𝓕 G) x • u x = VectorFourier.fourierIntegral 𝐞 volume (innerₗ V) (⇑G) x • u x -/ rfl

lemma ft_eq (u : V → ℂ) (p : V) : ft (inner ℝ) u p = 𝓕 u ((2 * π)⁻¹ • p) := by
  rw [Real.fourier_eq', ft]; congr 1; ext x
  --> x : V
  --> ⊢ ex (-inner ℝ p x) * u x = Complex.exp (↑(-2 * π * inner ℝ x ((2 * π)⁻¹ • p)) * Complex.I) • u x
  rw [smul_eq_mul, ex, inner_smul_right, real_inner_comm]; congr 4; /-> ⊢ -inner ℝ x p = -2 * π * ((2 * π)⁻¹ * inner ℝ x p) -/ field_simp

lemma planchV : Planch (X := V) (inner ℝ) ((2 * π) ^ Module.finrank ℝ V) := by
  intro u w hu hw
  --> u w : V → ℂ;  hu : Nice u;  hw : Nice w
  --> ⊢ Integrable (fun p => ‖ft (inner ℝ) u p‖ ^ 2) volume ∧ ip (ft (inner ℝ) u) (ft (inner ℝ) w) = ↑((2 * π) ^ Module.finrank ℝ V) * ip u w
  have hp : 0 < 2 * π := by positivity
  constructor
  --> ⊢ Integrable (fun p => ‖ft (inner ℝ) u p‖ ^ 2) volume
  · simp only [ft_eq]
    --> ⊢ Integrable (fun p => ‖𝓕 u ((2 * π)⁻¹ • p)‖ ^ 2) volume
    have : MemLp (𝓕 u) 2 := (Lp.memLp _).ae_eq (fourier_ae hu)
    exact ((memLp_two_iff_integrable_sq_norm this.1).1 this).comp_smul (inv_ne_zero hp.ne')
  --> ⊢ ip (ft (inner ℝ) u) (ft (inner ℝ) w) = ↑((2 * π) ^ Module.finrank ℝ V) * ip u w
  · simp only [ip, ft_eq]
    --> ⊢ ∫ (x : V), (starRingEnd ℂ) (𝓕 u ((2 * π)⁻¹ • x)) * 𝓕 w ((2 * π)⁻¹ • x) = ↑((2 * π) ^ Module.finrank ℝ V) * ∫ (x : V), (starRingEnd ℂ) (u x) * w x
    rw [Measure.integral_comp_inv_smul_of_nonneg volume (fun p => conj (𝓕 u p) * 𝓕 w p) hp.le]
    --> ⊢ (2 * π) ^ Module.finrank ℝ V • ∫ (x : V), (starRingEnd ℂ) (𝓕 u x) * 𝓕 w x = …
    rw [Complex.real_smul]; congr 1
    --> ⊢ ∫ (x : V), (starRingEnd ℂ) (𝓕 u x) * 𝓕 w x = ∫ (x : V), (starRingEnd ℂ) (u x) * w x
    have := Lp.inner_fourier_eq (hu.memLp.toLp u) (hw.memLp.toLp w)
    --> this : inner ℂ (𝓕 (MemLp.toLp u ⋯)) (𝓕 (MemLp.toLp w ⋯)) = inner ℂ (MemLp.toLp u ⋯) (MemLp.toLp w ⋯)
    rw [L2.inner_def, L2.inner_def] at this
    --> this : ∫ (a : V), inner ℂ (↑↑(𝓕 (MemLp.toLp u ⋯)) a) (↑↑(𝓕 (MemLp.toLp w ⋯)) a) = ∫ (a : V), inner ℂ (↑↑(MemLp.toLp u ⋯) a) (↑↑(MemLp.toLp w ⋯) a)
    refine Eq.trans (integral_congr_ae ?_) (this.trans (integral_congr_ae ?_))
    --> ⊢ (fun x => (starRingEnd ℂ) (𝓕 u x) * 𝓕 w x) =ᵐ[volume] fun a => inner ℂ (↑↑(𝓕 (MemLp.toLp u ⋯)) a) (↑↑(𝓕 (MemLp.toLp w ⋯)) a)
    · filter_upwards [fourier_ae hu, fourier_ae hw] with x a b
      --> x : V;  a : ↑↑(𝓕 (MemLp.toLp u ⋯)) x = 𝓕 u x;  b : ↑↑(𝓕 (MemLp.toLp w ⋯)) x = 𝓕 w x
      --> ⊢ (starRingEnd ℂ) (𝓕 u x) * 𝓕 w x = inner ℂ (↑↑(𝓕 (MemLp.toLp u ⋯)) x) (↑↑(𝓕 (MemLp.toLp w ⋯)) x)
      simp [a, b, mul_comm]
    --> ⊢ (fun a => inner ℂ (↑↑(MemLp.toLp u ⋯) a) (↑↑(MemLp.toLp w ⋯) a)) =ᵐ[volume] fun x => (starRingEnd ℂ) (u x) * w x
    · filter_upwards [hu.memLp.coeFn_toLp, hw.memLp.coeFn_toLp] with x a b
      --> x : V;  a : ↑↑(MemLp.toLp u ⋯) x = u x;  b : ↑↑(MemLp.toLp w ⋯) x = w x
      --> ⊢ inner ℂ (↑↑(MemLp.toLp u ⋯) x) (↑↑(MemLp.toLp w ⋯) x) = (starRingEnd ℂ) (u x) * w x
      simp [a, b, mul_comm]

lemma ftV_int {u : V → ℂ} (h1 : ContDiff ℝ (⊤ : ℕ∞) u) (h2 : HasCompactSupport u) :
    Integrable (ft (inner ℝ) u) := by
  rw [funext (ft_eq u)]
  --> ⊢ Integrable (fun x => 𝓕 u ((2 * π)⁻¹ • x)) volume
  exact ((𝓕 (h2.toSchwartzMap h1)).integrable (μ := volume)).comp_smul (by positivity)
end V

abbrev Cf (N : ℕ) := Fin N → Space
def dot (p x : Space) : ℝ := inner ℝ p x
lemma dot_eq (p x : Space) : dot p x = ∑ k, p k * x k := by
  simp [dot, PiLp.inner_apply, mul_comm]
lemma dot_comm (p x : Space) : dot p x = dot x p := real_inner_comm _ _
@[simp] lemma dot_add (p x y : Space) : dot p (x + y) = dot p x + dot p y := inner_add_right _ _ _
@[simp] lemma add_dot (p x y : Space) : dot (x + y) p = dot x p + dot y p := inner_add_left _ _ _
@[simp] lemma dot_sub (p x y : Space) : dot p (x - y) = dot p x - dot p y := inner_sub_right _ _ _
@[simp] lemma sub_dot (p x y : Space) : dot (x - y) p = dot x p - dot y p := inner_sub_left _ _ _
@[simp] lemma dot_neg (p x : Space) : dot p (-x) = -dot p x := inner_neg_right _ _
@[simp] lemma neg_dot (p x : Space) : dot (-p) x = -dot p x := inner_neg_left _ _
@[simp] lemma zero_dot (x : Space) : dot 0 x = 0 := inner_zero_left _
@[simp] lemma dot_zero (x : Space) : dot x 0 = 0 := inner_zero_right _
@[fun_prop] lemma continuous_dot : Continuous fun z : Space × Space => dot z.1 z.2 := continuous_inner
@[fun_prop] lemma measurable_dot : Measurable fun z : Space × Space => dot z.1 z.2 :=
  continuous_dot.measurable
def dots {N : ℕ} (p x : Cf N) : ℝ := ∑ i, dot (p i) (x i)
@[fun_prop] lemma continuous_dots {N} : Continuous fun z : Cf N × Cf N => dots z.1 z.2 := by
  unfold dots; /-> ⊢ Continuous fun z => ∑ i, dot (z.1 i) (z.2 i) -/ fun_prop
@[fun_prop] lemma measurable_dots {N} : Measurable fun z : Cf N × Cf N => dots z.1 z.2 :=
  continuous_dots.measurable

lemma planch3 : Planch dot ((2 * π) ^ 3) := by
  have := planchV (V := Space); /-> this : Planch (inner ℝ) ((2 * π) ^ Module.finrank ℝ Space) -/ rwa [finrank_euclideanSpace_fin] at this

def unflat (N : ℕ) : EuclideanSpace ℝ (Fin N × Fin 3) ≃L[ℝ] Cf N :=
  LinearEquiv.toContinuousLinearEquiv
  { toFun := fun v i => WithLp.toLp 2 fun k => v (i, k)
    invFun := fun x => WithLp.toLp 2 fun a => x a.1 a.2
    map_add' := fun _ _ => rfl
    map_smul' := fun _ _ => rfl
    left_inv := fun _ => rfl
    right_inv := fun _ => rfl }

lemma unflat_mp (N : ℕ) : MeasurePreserving (unflat N).toHomeomorph.toMeasurableEquiv := by
  have h1 : MeasurePreserving (fun (x : Fin N → Fin 3 → ℝ) (a : Fin N × Fin 3) => x a.1 a.2) := by
    refine ⟨by fun_prop, (Measure.pi_eq fun s hs => ?_).symm⟩
    --> s : Fin N × Fin 3 → Set ℝ;  hs : ∀ (i : Fin N × Fin 3), MeasurableSet (s i)
    --> ⊢ (Measure.map (fun x a => x a.1 a.2) volume) (Set.univ.pi s) = ∏ i, volume (s i)
    rw [Measure.map_apply (by fun_prop) (MeasurableSet.univ_pi hs)]
    --> ⊢ volume ((fun x a => x a.1 a.2) ⁻¹' Set.univ.pi s) = ∏ i, volume (s i)
    have : (fun (x : Fin N → Fin 3 → ℝ) (a : Fin N × Fin 3) => x a.1 a.2) ⁻¹' Set.univ.pi s =
        Set.univ.pi fun i => Set.univ.pi fun k => s (i, k) := by ext; /-> x✝ : Fin N → Fin 3 → ℝ  ⊢ x✝ ∈ (fun x a => x a.1 a.2) ⁻¹' Set.univ.pi s ↔ x✝ ∈ Set.univ.pi fun i => Set.univ.pi fun k => s (i, k) -/ simp
    rw [this, volume_pi_pi, Fintype.prod_prod_type]; /-> ⊢ ∏ i, volume (Set.univ.pi fun k => s (i, k)) = ∏ x, ∏ y, volume (s (x, y)) -/ simp only [volume_pi_pi]
  have h2 := (PiLp.volume_preserving_toLp (Fin N × Fin 3)).comp
    (h1.comp (volume_preserving_pi fun _ : Fin N => PiLp.volume_preserving_ofLp (Fin 3)))
  --> h2 : MeasurePreserving (WithLp.toLp 2 ∘ (fun x a => x a.1 a.2) ∘ fun a i => (a i).ofLp) volume volume
  exact MeasurePreserving.symm (unflat N).toHomeomorph.toMeasurableEquiv.symm h2

lemma ft_unflat {N : ℕ} (u : Cf N → ℂ) (v) :
    ft dots u (unflat N v) = ft (inner ℝ) (fun y => u (unflat N y)) v := by
  rw [ft, ← (unflat_mp N).integral_comp', ft]; congr 1; ext y
  --> y : EuclideanSpace ℝ (Fin N × Fin 3)
  --> ⊢ ex (-dots ((unflat N) v) ((unflat N).toHomeomorph.toMeasurableEquiv y)) * u ((unflat N).toHomeomorph.toMeasurableEquiv y) = ex (-inner ℝ v y) * u ((unflat N) y)
  suffices dots (unflat N v) (unflat N y) = inner ℝ v y by rw [← this]; /-> this : dots ((unflat N) v) ((unflat N) y) = inner ℝ v y  ⊢ … = ex (-dots ((unflat N) v) ((unflat N) y)) * u ((unflat N) y) -/ rfl
  simp only [dots, dot_eq, PiLp.inner_apply, Fintype.sum_prod_type]
  --> ⊢ ∑ x, ∑ x_1, ((unflat N) v x).ofLp x_1 * ((unflat N) y x).ofLp x_1 = ∑ x, ∑ y_1, inner ℝ (v.ofLp (x, y_1)) (y.ofLp (x, y_1))
  exact Finset.sum_congr rfl fun i _ => Finset.sum_congr rfl fun k _ => mul_comm _ _

lemma planchN (N : ℕ) : Planch (X := Cf N) dots ((2 * π) ^ (3 * N)) := by
  intro u w hu hw
  --> u w : Cf N → ℂ;  hu : Nice u;  hw : Nice w
  --> ⊢ Integrable (fun p => ‖ft dots u p‖ ^ 2) volume ∧ ip (ft dots u) (ft dots w) = ↑((2 * π) ^ (3 * N)) * ip u w
  obtain ⟨a, b⟩ := planchV _ _ (hu.comp (g := unflat N) (unflat_mp N)) (hw.comp (g := unflat N) (unflat_mp N))
  --> a : Integrable (fun p => ‖ft (inner ℝ) (fun x => u ((unflat N) x)) p‖ ^ 2) volume
  --> b : ip (ft (inner ℝ) fun x => u ((unflat N) x)) (ft (inner ℝ) fun x => w ((unflat N) x)) = ↑((2 * π) ^ Module.finrank ℝ (EuclideanSpace ℝ (Fin N × Fin 3))) * ip (fun x => u ((unflat N) x)) fun x => w ((unflat N) x)
  simp only [ip, ← ft_unflat] at a b
  --> a : Integrable (fun p => ‖ft dots u ((unflat N) p)‖ ^ 2) volume
  --> b : ∫ (x : EuclideanSpace ℝ (Fin N × Fin 3)), (starRingEnd ℂ) (ft dots u ((unflat N) x)) * ft dots w ((unflat N) x) = … * ∫ (x : EuclideanSpace ℝ (Fin N × Fin 3)), (starRingEnd ℂ) (u ((unflat N) x)) * w ((unflat N) x)
  refine ⟨((unflat_mp N).integrable_comp_emb (MeasurableEquiv.measurableEmbedding _)).1 a, ?_⟩
  --> ⊢ ip (ft dots u) (ft dots w) = ↑((2 * π) ^ (3 * N)) * ip u w
  rw [ip, ip, ← (unflat_mp N).integral_comp', ← (unflat_mp N).integral_comp']
  --> ⊢ ∫ (x : EuclideanSpace ℝ (Fin N × Fin 3)), (starRingEnd ℂ) (ft dots u ((unflat N).toHomeomorph.toMeasurableEquiv x)) * ft dots w ((unflat N).toHomeomorph.toMeasurableEquiv x) ∂volume = ↑((2 * π) ^ (3 * N)) * ∫ (x : EuclideanSpace ℝ (Fin N × Fin 3)), (starRingEnd ℂ) (u ((unflat N).toHomeomorph.toMeasurableEquiv x)) * w ((unflat N).toHomeomorph.toMeasurableEquiv x) ∂volume
  simpa [mul_comm 3 N] using b

lemma ftN_int {N : ℕ} {u : Cf N → ℂ} (h1 : ContDiff ℝ (⊤ : ℕ∞) u) (h2 : HasCompactSupport u) :
    Integrable (ft dots u) := by
  have := ftV_int (u := fun y => u (unflat N y)) (h1.comp (unflat N).contDiff)
    (h2.comp_homeomorph (unflat N).toHomeomorph)
  --> this : Integrable (ft (inner ℝ) fun y => u ((unflat N) y)) volume
  rw [← funext (ft_unflat u)] at this
  --> this : Integrable (fun x => ft dots u ((unflat N) x)) volume
  exact ((unflat_mp N).integrable_comp_emb (MeasurableEquiv.measurableEmbedding _)).1 this

end EG
end
end A1

section A2
open MeasureTheory Function
open scoped ComplexConjugate Real
noncomputable section
namespace EG

/-! One-body operators of rank one, and the Pauli principle. -/

variable {N : ℕ}

def Anti (S : Finset (Fin N)) (φ : Cf N → ℂ) : Prop :=
  ∀ i ∈ S, ∀ j ∈ S, i ≠ j → ∀ x, φ (x ∘ Equiv.swap i j) = -φ x

lemma Anti.upd {S : Finset (Fin N)} {φ : Cf N → ℂ} (h : Anti S φ) {i j : Fin N} (hi : i ∈ S)
    (hj : j ∈ S) (hij : i ≠ j) (p : Cf N) (k l : Space) :
    φ (update (update p i k) j l) = -φ (update (update p i l) j k) := by
  rw [← h i hi j hj hij]; congr 1; funext m
  --> m : Fin N  ⊢ update (update p i k) j l m = (update (update p i l) j k ∘ ⇑(Equiv.swap i j)) m
  simp only [comp, update_apply, Equiv.swap_apply_def]; /-> ⊢ (if m = j then l else if m = i then k else p m) = if (if m = i then j else if m = j then i else m) = j then k else if (if m = i then j else if m = j then i else m) = i then l else p (if m = i then j else if m = j then i else m) -/ grind

def sw (i : Fin N) (z : Cf N × Space) : Cf N × Space := (update z.1 i z.2, z.1 i)
lemma sw_sw (i : Fin N) (z) : sw i (sw i z) = z := by simp [sw]
lemma sw_mp (i : Fin N) : MeasurePreserving (sw i) := …  -- left out, as it's proved elsewhere

lemma perm_mp (σ : Equiv.Perm (Fin N)) : MeasurePreserving fun x : Cf N => x ∘ σ :=
  (volume_measurePreserving_piCongrLeft (fun _ : Fin N => Space) σ).symm

@[fun_prop] lemma measurable_upd {X : Type*} [MeasurableSpace X] (i : Fin N) {p : X → Cf N}
    {k : X → Space} (hp : Measurable p) (hk : Measurable k) :
    Measurable fun x => update (p x) i (k x) := measurable_update'.comp (hp.prodMk hk)

def con (i : Fin N) (g : Space → ℂ) (φ : Cf N → ℂ) (p : Cf N) : ℂ :=
  ∫ k, conj (g k) * φ (update p i k)
@[simp] lemma con_upd (i : Fin N) (g φ p k) : con i g φ (update p i k) = con i g φ p := by simp [con]
def Op (i : Fin N) (f g : Space → ℂ) (φ : Cf N → ℂ) (p : Cf N) : ℂ := f (p i) * con i g φ p

variable {f g f' g' : Space → ℂ} {φ χ : Cf N → ℂ} {i j : Fin N} {S : Finset (Fin N)}

lemma nice_sw (i : Fin N) (hf : Nice f) (h : Nice φ) :
    Nice fun z : Cf N × Space => φ (update z.1 i z.2) * f (z.1 i) := (h.prod hf).comp (sw_mp i)

lemma Nice.op (h : Nice φ) (i : Fin N) (hf : Nice f) (hg : Nice g) : Nice (Op i f g φ) := by
  have m1 := h.b.m; have m2 := hg.b.m
  --> m1 : Measurable φ;  m2 : Measurable g
  constructor
  --> ⊢ Bm (Op i f g φ)
  · refine (hf.b.comp (measurable_pi_apply i)).mul ⟨?_, ?_⟩
    --> ⊢ Measurable (con i g φ)
    · exact (Measurable.stronglyMeasurable (f := fun z : Cf N × Space =>
        conj (g z.2) * φ (update z.1 i z.2)) (by fun_prop)).integral_prod_right'.measurable
    --> ⊢ ∃ C, ∀ (x : Cf N), ‖con i g φ x‖ ≤ C
    · obtain ⟨C, hC⟩ := h.b.b
      --> C : ℝ;  hC : ∀ (x : Cf N), ‖φ x‖ ≤ C
      refine ⟨∫ k, ‖g k‖ * C, fun p => norm_integral_le_of_norm_le (hg.i.norm.mul_const C)
        (ae_of_all _ fun k => ?_)⟩
      --> p : Cf N;  k : Space  ⊢ ‖(starRingEnd ℂ) (g k) * φ (update p i k)‖ ≤ ‖g k‖ * C
      rw [norm_mul, RCLike.norm_conj]; gcongr; /-> ⊢ ‖φ (update p i k)‖ ≤ C -/ exact hC _
  --> ⊢ Integrable (Op i f g φ) volume
  · refine ((nice_sw i hf h).mul (hg.b.cj.comp measurable_snd)).i.integral_prod_left.congr
      (ae_of_all _ fun p => ?_)
    --> p : Cf N
    --> ⊢ (fun x => ∫ (y : Space), (starRingEnd ℂ) (g (x, y).2) * (φ (update (x, y).1 i (x, y).2) * f ((x, y).1 i))) p = Op i f g φ p
    simp only [Op, con, ← integral_const_mul]; congr 1; ext k; /-> k : Space  ⊢ (starRingEnd ℂ) (g k) * (φ (update p i k) * f (p i)) = f (p i) * ((starRingEnd ℂ) (g k) * φ (update p i k)) -/ ring

lemma ip_op (i : Fin N) (hχ : Nice χ) (h : Nice φ) (hf : Nice f) (hg : Nice g) :
    ip χ (Op i f g φ) =
      ip (fun z : Cf N × Space => χ z.1 * g z.2) fun z => φ (update z.1 i z.2) * f (z.1 i) := by
  refine Eq.trans ?_ (integral_prod _ ((hχ.prod hg).ipi (nice_sw i hf h))).symm
  --> ⊢ ip χ (Op i f g φ) = ∫ (x : Cf N) (y : Space), (starRingEnd ℂ) (χ (x, y).1 * g (x, y).2) * (φ (update (x, y).1 i (x, y).2) * f ((x, y).1 i))
  simp only [ip, Op, con, ← integral_const_mul]; congr 1; ext p; congr 1; ext k; simp; /-> p : Cf N;  k : Space  ⊢ (starRingEnd ℂ) (χ p) * (f (p i) * ((starRingEnd ℂ) (g k) * φ (update p i k))) = (starRingEnd ℂ) (χ p) * (starRingEnd ℂ) (g k) * (φ (update p i k) * f (p i)) -/ ring

lemma op_adj (i : Fin N) (hχ : Nice χ) (h : Nice φ) (hf : Nice f) (hg : Nice g) :
    ip χ (Op i f g φ) = ip (Op i g f χ) φ := by
  rw [← ip_conj φ, ip_op i hχ h hf hg, ip_op i h hχ hg hf, ip_conj, ip,
    ← int_comp (sw_mp i) (sw_sw i)]
  --> ⊢ ∫ (x : Cf N × Space), (starRingEnd ℂ) (χ (sw i x).1 * g (sw i x).2) * (φ (update (sw i x).1 i (sw i x).2) * f ((sw i x).1 i)) = ip (fun z => χ (update z.1 i z.2) * g (z.1 i)) fun z => φ z.1 * f z.2
  simp [sw, ip]

lemma op_op (i : Fin N) : Op i f g (Op i f' g' φ) = fun p => ip g f' * Op i f g' φ p := by
  ext p; rw [Op, con]; simp only [Op, con_upd, update_self, ← mul_assoc, integral_mul_const, ip]; /-> p : Cf N  ⊢ (f (p i) * ∫ (a : Space), (starRingEnd ℂ) (g a) * f' a) * con i g' φ p = (∫ (x : Space), (starRingEnd ℂ) (g x) * f' x) * f (p i) * con i g' φ p -/ ring

def con2 (i j : Fin N) (g g' : Space → ℂ) (φ : Cf N → ℂ) (p : Cf N) : ℂ :=
  ∫ k, ∫ l, conj (g k) * conj (g' l) * φ (update (update p i k) j l)

lemma op_op2 (hij : i ≠ j) (p) :
    Op i f g (Op j f' g' φ) p = f (p i) * f' (p j) * con2 i j g g' φ p := by
  simp only [Op, con, con2, update_of_ne hij.symm, ← integral_const_mul]
  --> ⊢ ∫ (a : Space) (a_1 : Space), f (p i) * ((starRingEnd ℂ) (g a) * (f' (p j) * ((starRingEnd ℂ) (g' a_1) * φ (update (update p i a) j a_1)))) = ∫ (a : Space) (a_1 : Space), f (p i) * f' (p j) * ((starRingEnd ℂ) (g a) * (starRingEnd ℂ) (g' a_1) * φ (update (update p i a) j a_1))
  congr 1; ext k; congr 1; ext l; /-> k l : Space  ⊢ f (p i) * ((starRingEnd ℂ) (g k) * (f' (p j) * ((starRingEnd ℂ) (g' l) * φ (update (update p i k) j l)))) = f (p i) * f' (p j) * ((starRingEnd ℂ) (g k) * (starRingEnd ℂ) (g' l) * φ (update (update p i k) j l)) -/ ring

lemma con2_swap (h : Nice φ) (hg : Nice g) (hg' : Nice g') (p) : con2 i j g g' φ p =
    ∫ l, ∫ k, conj (g k) * conj (g' l) * φ (update (update p i k) j l) :=
  integral_integral_swap ((hg.cj.prod hg'.cj).mul'
    (h.b.comp (g := fun z : Space × Space => update (update p i z.1) j z.2) (by fun_prop))).i

lemma op_comm (hij : i ≠ j) (h : Nice φ) (hg : Nice g) (hg' : Nice g') :
    Op i f g (Op j f' g' φ) = Op j f' g' (Op i f g φ) := by
  ext p; rw [op_op2 hij, op_op2 hij.symm, con2_swap h hg hg', con2, mul_comm (f _)]
  --> p : Cf N
  --> ⊢ f' (p j) * f (p i) * ∫ (l : Space) (k : Space), (starRingEnd ℂ) (g k) * (starRingEnd ℂ) (g' l) * φ (update (update p i k) j l) = f' (p j) * f (p i) * ∫ (k : Space) (l : Space), (starRingEnd ℂ) (g' k) * (starRingEnd ℂ) (g l) * φ (update (update p j k) i l)
  simp only [update_comm hij, mul_comm (conj (g _))]

lemma op_anti (ha : Anti S φ) (hi : i ∈ S) (hj : j ∈ S) (hij : i ≠ j) (h : Nice φ) (hg : Nice g)
    (p) : Op i f g (Op j f' g φ) p = 0 := by
  have : con2 i j g g φ p = -con2 i j g g φ p := by
    conv_lhs => rw [con2_swap h hg hg]
    --> ⊢ ∫ (l : Space) (k : Space), (starRingEnd ℂ) (g k) * (starRingEnd ℂ) (g l) * φ (update (update p i k) j l) = -con2 i j g g φ p
    simp only [con2, ← integral_neg]; congr 1; ext k; congr 1; ext l
    --> k l : Space
    --> ⊢ (starRingEnd ℂ) (g l) * (starRingEnd ℂ) (g k) * φ (update (update p i l) j k) = -(… * φ (update (update p i k) j l))
    rw [ha.upd hi hj hij]; /-> ⊢ … * -φ (update (update p i k) j l) = … -/ ring
  rw [op_op2 hij, CharZero.eq_neg_self_iff.1 this, mul_zero]

def NS (N : ℕ) : Submodule ℂ (Cf N → ℂ) where
  carrier := {u | Nice u}
  add_mem' := Nice.add
  zero_mem' := ⟨Bm.const 0, integrable_zero _ _ _⟩
  smul_mem' := fun c _ h => Nice.mul h (Bm.const c)

def OpL (i : Fin N) (hf : Nice f) : NS N →ₗ[ℂ] NS N where
  toFun u := ⟨Op i f f u, Nice.op u.2 i hf hf⟩
  map_add' u w := by
    --> ⊢ ⟨Op i f f ↑(u + w), ⋯⟩ = ⟨Op i f f ↑u, ⋯⟩ + ⟨Op i f f ↑w, ⋯⟩
    ext p
    --> p : Cf N  ⊢ ↑⟨Op i f f ↑(u + w), ⋯⟩ p = ↑(⟨Op i f f ↑u, ⋯⟩ + ⟨Op i f f ↑w, ⋯⟩) p
    have (u : NS N) : Integrable fun k => conj (f k) * u.1 (update p i k) :=
      (Bm.comp u.2.b (by fun_prop)).muli hf.cj.i
    simp [Op, con, mul_add, integral_add (this u) (this w)]
  map_smul' c u := by
    --> ⊢ ⟨Op i f f ↑(c • u), ⋯⟩ = (RingHom.id ℂ) c • ⟨Op i f f ↑u, ⋯⟩
    ext p; /-> p : Cf N  ⊢ ↑⟨Op i f f ↑(c • u), ⋯⟩ p = ↑((RingHom.id ℂ) c • ⟨Op i f f ↑u, ⋯⟩) p -/ simp [Op, con, mul_left_comm _ c, integral_const_mul]

def Nn (S : Finset (Fin N)) (hf : Nice f) : NS N →ₗ[ℂ] NS N := ∑ i ∈ S, OpL i hf
def rp (u w : NS N) : ℝ := (ip u.1 w.1).re
lemma rp_comm (u w : NS N) : rp u w = rp w u := ip_re_comm _ _
lemma rp_sub (u w z : NS N) : rp u (w - z) = rp u w - rp u z :=
  congrArg Complex.re (ip_sub_right u.2 w.2 z.2)
lemma rp_smul (c : ℝ) (u w : NS N) : rp u ((c : ℂ) • w) = c * rp u w :=
  (congrArg Complex.re (ip_mul_right c u.1 w.1)).trans (by simp [rp])
lemma sub_rp (u w z : NS N) : rp (w - z) u = rp w u - rp z u := by simp only [rp_comm _ u, rp_sub]
lemma smul_rp (c : ℝ) (u w : NS N) : rp ((c : ℂ) • w) u = c * rp w u := by
  simp only [rp_comm _ u, rp_smul]
lemma rp_sum (u : NS N) (w : Fin N → NS N) : rp u (∑ i ∈ S, w i) = ∑ i ∈ S, rp u (w i) := by
  have := congrArg Complex.re (ip_sum_right S (u := u.1) (w := fun i => (w i).1) u.2 fun i => (w i).2)
  --> this : (ip ↑u fun x => ∑ i ∈ S, ↑(w i) x).re = (∑ i ∈ S, ip ↑u ↑(w i)).re
  simpa [rp, Finset.sum_fn] using this
lemma rp_self (u : NS N) : rp u u = ns u.1 := by simp [rp, ip_self]
lemma Nn_adj (hf : Nice f) (u w : NS N) : rp (Nn S hf u) w = rp u (Nn S hf w) := by
  rw [rp_comm]; simp only [Nn, LinearMap.sum_apply, rp_sum]
  --> ⊢ ∑ i ∈ S, rp w ((OpL i hf) u) = ∑ i ∈ S, rp u ((OpL i hf) w)
  exact Finset.sum_congr rfl fun i _ =>
    (congrArg Complex.re (op_adj i w.2 u.2 hf hf)).trans (ip_re_comm _ _)
lemma Nn_sq (hf : Nice f) {u : NS N} (ha : Anti S u.1) :
    Nn S hf (Nn S hf u) = (ns f : ℂ) • Nn S hf u := by
  simp only [Nn, LinearMap.sum_apply, map_sum, Finset.smul_sum]
  --> ⊢ ∑ x ∈ S, ∑ d ∈ S, (OpL d hf) ((OpL x hf) u) = ∑ x ∈ S, ↑(ns f) • (OpL x hf) u
  refine Finset.sum_congr rfl fun i hi => ?_
  --> i : Fin N;  hi : i ∈ S  ⊢ ∑ d ∈ S, (OpL d hf) ((OpL i hf) u) = ↑(ns f) • (OpL i hf) u
  rw [Finset.sum_eq_single_of_mem i hi]
  --> ⊢ (OpL i hf) ((OpL i hf) u) = ↑(ns f) • (OpL i hf) u
  · rw [← ip_self]; /-> ⊢ (OpL i hf) ((OpL i hf) u) = ip f f • (OpL i hf) u -/ exact Subtype.ext (op_op i)
  --> ⊢ ∀ b ∈ S, b ≠ i → (OpL b hf) ((OpL i hf) u) = 0
  · intro j hj hij; ext p; /-> j : Fin N;  hj : j ∈ S;  hij : j ≠ i;  p : Cf N  ⊢ ↑((OpL j hf) ((OpL i hf) u)) p = ↑0 p -/ exact op_anti ha hj hi hij u.2 hf p

lemma pauli_aux (hf : Nice f) {u : NS N} (h : Nn S hf (Nn S hf u) = (ns f : ℂ) • Nn S hf u) :
    rp u (Nn S hf u) ≤ ns f * rp u u := by
  have k (t : ℝ) : 0 ≤ rp u u * (t * t) + -2 * rp u (Nn S hf u) * t + ns f * rp u (Nn S hf u) := by
    have := (rp_self ((t : ℂ) • u - Nn S hf u)).symm ▸ ns_nonneg _
    --> this : 0 ≤ rp (↑t • u - (Nn S hf) u) (↑t • u - (Nn S hf) u)
    simp only [rp_sub, sub_rp, rp_smul, smul_rp, Nn_adj, h] at this; /-> this : 0 ≤ t * (t * rp u u - rp u ((Nn S hf) u)) - (t * rp u ((Nn S hf) u) - ns f * rp u ((Nn S hf) u)) -/ linarith
  have := discrim_le_zero k
  --> this : discrim (rp u u) (-2 * rp u ((Nn S hf) u)) (ns f * rp u ((Nn S hf) u)) ≤ 0
  have h0 : 0 ≤ ns f * rp u u := mul_nonneg (ns_nonneg _) (rp_self u ▸ ns_nonneg _)
  unfold discrim at this; /-> this : (-2 * rp u ((Nn S hf) u)) ^ 2 - 4 * rp u u * (ns f * rp u ((Nn S hf) u)) ≤ 0 -/ nlinarith

lemma pauli (hf : Nice f) (h : Nice φ) (ha : Anti S φ) :
    ∑ i ∈ S, (ip φ (Op i f f φ)).re ≤ ns f * ns φ := by
  have := pauli_aux hf (Nn_sq hf (u := ⟨φ, h⟩) ha)
  --> this : rp ⟨φ, h⟩ ((Nn S hf) ⟨φ, h⟩) ≤ ns f * rp ⟨φ, h⟩ ⟨φ, h⟩
  simp only [Nn, LinearMap.sum_apply, rp_sum, rp_self] at this; /-> this : ∑ i ∈ S, rp ⟨φ, h⟩ ((OpL i hf) ⟨φ, h⟩) ≤ ns f * ns φ -/ exact this

/-- Two orthogonal orbitals are both empty with nonnegative probability. -/
lemma pauliQ (hf : Nice f) (hg : Nice g) (h0 : 0 < ns f) (ho : ip f g = 0) (h : Nice φ)
    (ha : Anti S φ) (hn : ns φ = 1) :
    ns g * ∑ i ∈ S, (ip φ (Op i f f φ)).re + ns f * ∑ i ∈ S, (ip φ (Op i g g φ)).re - ns f * ns g ≤
      ∑ j ∈ S, ∑ i ∈ S.erase j, (ip φ (Op i g g (Op j f f φ))).re := by
  have ho' : ip g f = 0 := by rw [← ip_conj, ho]; /-> ⊢ (starRingEnd ℂ) 0 = 0 -/ simp
  have hc (u : NS N) : Nn S hg (Nn S hf u) = Nn S hf (Nn S hg u) := by
    simp only [Nn, LinearMap.sum_apply, map_sum]; rw [Finset.sum_comm]
    --> ⊢ ∑ y ∈ S, ∑ x ∈ S, (OpL y hg) ((OpL x hf) u) = ∑ x ∈ S, ∑ d ∈ S, (OpL d hf) ((OpL x hg) u)
    refine Finset.sum_congr rfl fun i _ => Finset.sum_congr rfl fun j _ => Subtype.ext ?_
    --> i : Fin N;  x✝¹ : i ∈ S;  j : Fin N;  x✝ : j ∈ S
    --> ⊢ ↑((OpL i hg) ((OpL j hf) u)) = ↑((OpL j hf) ((OpL i hg) u))
    show Op i g g (Op j f f u) = Op j f f (Op i g g u)
    by_cases e : i = j
    --> e : i = j
    · subst e; /-> ⊢ Op i g g (Op i f f ↑u) = Op i f f (Op i g g ↑u) -/ simp [op_op, ho, ho']
    --> e : ¬i = j
    · exact op_comm e u.2 hg hf
  let u : NS N := ⟨φ, h⟩
  have := pauli_aux (S := S) hg (u := (ns f : ℂ) • u - Nn S hf u) (by
    --> ⊢ (Nn S hg) ((Nn S hg) (↑(ns f) • u - (Nn S hf) u)) = ↑(ns g) • (Nn S hg) (↑(ns f) • u - (Nn S hf) u)
    simp only [map_sub, map_smul, hc, Nn_sq hg (u := u) ha]; /-> ⊢ ↑(ns f) • ↑(ns g) • (Nn S hg) u - ↑(ns g) • (Nn S hf) ((Nn S hg) u) = ↑(ns g) • (↑(ns f) • (Nn S hg) u - (Nn S hf) ((Nn S hg) u)) -/ module)
  --> this : rp (↑(ns f) • u - (Nn S hf) u) ((Nn S hg) (↑(ns f) • u - (Nn S hf) u)) ≤ ns g * rp (↑(ns f) • u - (Nn S hf) u) (↑(ns f) • u - (Nn S hf) u)
  have e : Nn S hf (Nn S hg (Nn S hf u)) = (ns f : ℂ) • Nn S hg (Nn S hf u) := by
    rw [← hc, Nn_sq hf (u := u) ha, map_smul]
  have e1 : rp u u = 1 := (rp_self u).trans hn
  simp only [map_sub, map_smul, rp_sub, sub_rp, rp_smul, smul_rp, Nn_adj, e,
    Nn_sq hf (u := u) ha, e1, ← hc u] at this
  --> this : ns f * (ns f * rp u ((Nn S hg) u) - rp u ((Nn S hg) ((Nn S hf) u))) - (ns f * rp u ((Nn S hg) ((Nn S hf) u)) - ns f * rp u ((Nn S hg) ((Nn S hf) u))) ≤ ns g * (ns f * (ns f * 1 - rp u ((Nn S hf) u)) - (ns f * rp u ((Nn S hf) u) - ns f * rp u ((Nn S hf) u)))
  have k : ns g * rp u (Nn S hf u) + ns f * rp u (Nn S hg u) - ns f * ns g ≤
      rp u (Nn S hg (Nn S hf u)) := le_of_mul_le_mul_left (by linarith) h0
  simp only [Nn, LinearMap.sum_apply, map_sum, rp_sum] at k
  --> k : ns g * ∑ i ∈ S, rp u ((OpL i hf) u) + ns f * ∑ i ∈ S, rp u ((OpL i hg) u) - ns f * ns g ≤ ∑ x ∈ S, ∑ i ∈ S, rp u ((OpL i hg) ((OpL x hf) u))
  refine k.trans_eq (Finset.sum_congr rfl fun j _ => (Finset.sum_erase _ ?_).symm)
  --> j : Fin N;  x✝ : j ∈ S  ⊢ rp u ((OpL j hg) ((OpL j hf) u)) = 0
  show (ip φ (Op j g g (Op j f f φ))).re = 0
  rw [op_op, ho']; /-> ⊢ (ip φ fun p => 0 * Op j g f φ p).re = 0 -/ simp [ip]

lemma nice_ind {K : Type*} [RCLike K] [MeasurableSpace K] [BorelSpace K] {s : Set Space}
    (hs : MeasurableSet s) (hv : volume s < ⊤) {u : Space → K} (hu : Bm u) : Nice (s.indicator u) :=
  have : Fact (volume s < ⊤) := ⟨hv⟩
  ⟨hu.indicator hs, (integrable_indicator_iff hs).2 hu.int⟩

lemma exists_e0 : ∃ e : Space → ℂ, Nice e ∧ ns e = 1 := by
  have hp : 0 < volume.real (Metric.ball (0 : Space) 1) :=
    ENNReal.toReal_pos (Metric.measure_ball_pos _ _ one_pos).ne' measure_ball_lt_top.ne
  refine ⟨(Metric.ball 0 1).indicator fun _ => (√(volume.real (Metric.ball (0 : Space) 1))⁻¹ : ℝ),
    nice_ind measurableSet_ball measure_ball_lt_top (Bm.const _), ?_⟩
  --> ⊢ ns ((Metric.ball 0 1).indicator fun x => ↑√(volume.real (Metric.ball 0 1))⁻¹) = 1
  have := integral_indicator_const (μ := volume) (volume.real (Metric.ball (0 : Space) 1))⁻¹
    (measurableSet_ball (x := (0 : Space)) (ε := 1))
  --> this : ∫ (x : Space), (Metric.ball 0 1).indicator (fun x => (volume.real (Metric.ball 0 1))⁻¹) x = volume.real (Metric.ball 0 1) • (volume.real (Metric.ball 0 1))⁻¹
  rw [smul_eq_mul, mul_inv_cancel₀ hp.ne'] at this
  --> this : ∫ (x : Space), (Metric.ball 0 1).indicator (fun x => (volume.real (Metric.ball 0 1))⁻¹) x = 1
  refine Eq.trans ?_ this; unfold ns; congr 1; ext x
  --> x : Space
  --> ⊢ ‖(Metric.ball 0 1).indicator (fun x => ↑√(volume.real (Metric.ball 0 1))⁻¹) x‖ ^ 2 = (Metric.ball 0 1).indicator (fun x => (volume.real (Metric.ball 0 1))⁻¹) x
  by_cases hx : x ∈ Metric.ball 0 1 <;> simp [hx]
def e0 : Space → ℂ := exists_e0.choose
lemma e0_nice : Nice e0 := exists_e0.choose_spec.1
lemma e0_ns : ns e0 = 1 := exists_e0.choose_spec.2

/-- The integral over all variables but the `i`th, of a function that doesn't depend on it. -/
def mn (i : Fin N) (F : Cf N → ℝ) : ℝ := ∫ p, ‖e0 (p i)‖ ^ 2 * F p

lemma mn_eq {F : Cf N → ℝ} (h : ∀ p k, F (update p i k) = F p) (A : Space → ℝ) :
    ∫ p, A (p i) * F p = mn i F * ∫ k, A k := by
  rw [← mul_one (∫ p, A (p i) * F p), ← e0_ns, ns, mn, ← integral_prod_mul, ← integral_prod_mul]
  --> ⊢ ∫ (z : Cf N × Space), A (z.1 i) * F z.1 * ‖e0 z.2‖ ^ 2 ∂volume.prod volume = ∫ (z : Cf N × Space), ‖e0 (z.1 i)‖ ^ 2 * F z.1 * A z.2 ∂volume.prod volume
  refine (int_comp (sw_mp i) (sw_sw i) _).symm.trans ?_
  --> ⊢ ∫ (x : Cf N × Space), A ((sw i x).1 i) * F (sw i x).1 * ‖e0 (sw i x).2‖ ^ 2 = …
  congr 1; ext z; simp [sw, h]; /-> z : Cf N × Space  ⊢ A z.2 * F z.1 * ‖e0 (z.1 i)‖ ^ 2 = ‖e0 (z.1 i)‖ ^ 2 * F z.1 * A z.2 -/ ring

lemma op_e0 (i : Fin N) : Op i f e0 (Op i e0 g φ) = Op i f g φ := by simp [op_op, ip_self, e0_ns]

lemma ip_op_ns (i : Fin N) (h : Nice φ) (hf : Nice f) :
    (ip φ (Op i f f φ)).re = ns (Op i e0 f φ) := by
  rw [← op_e0, op_adj i h (h.op i e0_nice hf) hf e0_nice, ip_self]; /-> ⊢ (↑(ns (Op i e0 f φ))).re = ns (Op i e0 f φ) -/ simp
lemma ns_op (i : Fin N) : ns (Op i e0 f φ) = mn i fun p => ‖con i f φ p‖ ^ 2 := by
  simp [ns, mn, Op, mul_pow]

lemma ip_op2_ns (hij : i ≠ j) (h : Nice φ) (hf : Nice f) (hg : Nice g) :
    (ip φ (Op i g g (Op j f f φ))).re = ns (Op i e0 g (Op j e0 f φ)) := by
  have h1 := h.op j e0_nice hf
  --> h1 : Nice (Op j e0 f φ)
  rw [← ip_op_ns i h1 hg, ← op_adj j h (h1.op i hg hg) hf e0_nice, op_comm hij.symm h1 e0_nice hg, op_e0]

/-- An orbital, in momentum space, moved to the place `x`. -/
def mv (x : Space) (f : Space → ℂ) (k : Space) : ℂ := ex (-dot x k) * f k
lemma Nice.mv (hf : Nice f) (x) : Nice (mv x f) := hf.mul (Bm.ex (by fun_prop))

lemma int_mv (i : Fin N) (h : Nice φ) (hf : Nice f) :
    Integrable (fun x => ns (Op i e0 (mv x f) φ)) ∧
    ∫ x, ns (Op i e0 (mv x f) φ) = (2 * π) ^ 3 * ns fun p => f (p i) * φ p := by
  have m1 := h.b.m; have m2 := hf.b.m; have m3 := e0_nice.b.m
  --> m1 : Measurable φ;  m2 : Measurable f;  m3 : Measurable e0
  let F (p : Cf N) (x : Space) : ℝ := ‖Op i e0 (mv x f) φ p‖ ^ 2
  have n1 (p : Cf N) : Nice fun k => conj (f k) * φ (update p i k) :=
    hf.cj.mul' (h.b.comp (by fun_prop))
  have e1 (p x) : F p x = ‖e0 (p i)‖ ^ 2 * ‖ft dot (fun k => conj (f k) * φ (update p i k)) (-x)‖ ^ 2 := by
    simp [F, Op, con, ft, mv, mul_pow, mul_assoc]
  have n2 := (h.mul (hf.b.comp (measurable_pi_apply i))).prod e0_nice
  --> n2 : Nice fun z => f (z.1 i) * φ z.1 * e0 z.2
  have n3 := (n2.comp (sw_mp i)).sq
  --> n3 : Integrable (fun x => ‖f ((sw i x).1 i) * φ (sw i x).1 * e0 (sw i x).2‖ ^ 2) volume
  have e2 (p) : ∫ x, F p x = (2 * π) ^ 3 *
      ∫ k, ‖f ((sw i (p, k)).1 i) * φ (sw i (p, k)).1 * e0 (sw i (p, k)).2‖ ^ 2 := by
    simp only [e1, integral_const_mul]
    --> ⊢ ‖e0 (p i)‖ ^ 2 * ∫ (a : Space), ‖ft dot (fun k => (starRingEnd ℂ) (f k) * φ (update p i k)) (-a)‖ ^ 2 = …
    rw [integral_neg_eq_self (fun x => ‖ft dot _ x‖ ^ 2), ← ns, planch3.ns (n1 p)]
    --> ⊢ ‖e0 (p i)‖ ^ 2 * ((2 * π) ^ 3 * ns fun k => …) = …
    simp [ns, sw, mul_pow, integral_mul_const]; /-> ⊢ ‖e0 (p i)‖ ^ 2 * (2 ^ 3 * π ^ 3 * ∫ (x : Space), ‖f x‖ ^ 2 * ‖φ (update p i x)‖ ^ 2) = 2 ^ 3 * π ^ 3 * ((∫ (a : Space), ‖f a‖ ^ 2 * ‖φ (update p i a)‖ ^ 2) * ‖e0 (p i)‖ ^ 2) -/ ring
  have hF : Integrable (uncurry F) (volume.prod volume) := by
    refine (integrable_prod_iff ?_).2 ⟨ae_of_all _ fun p => ?_, ?_⟩
    --> ⊢ AEStronglyMeasurable (uncurry F) (volume.prod volume)
    · have := (Measurable.stronglyMeasurable (f := fun z : (Cf N × Space) × Space =>
        conj (mv z.1.2 f z.2) * φ (update z.1.1 i z.2)) (by unfold mv; fun_prop)).integral_prod_right'
        (ν := volume) |>.measurable
      --> this : Measurable fun x => ∫ (y : Space), (starRingEnd ℂ) (mv (x, y).1.2 f (x, y).2) * φ (update (x, y).1.1 i (x, y).2)
      exact ((Measurable.mul (f := fun z : Cf N × Space => e0 (z.1 i)) (by fun_prop) this).norm.pow_const 2).aestronglyMeasurable
    --> p : Cf N  ⊢ Integrable (fun y => uncurry F (p, y)) volume
    · simp only [uncurry, e1]; /-> ⊢ Integrable (fun y => ‖e0 (p i)‖ ^ 2 * ‖ft dot (fun k => (starRingEnd ℂ) (f k) * φ (update p i k)) (-y)‖ ^ 2) volume -/ exact ((planch3 _ _ (n1 p) (n1 p)).1.comp_neg).const_mul _
    --> ⊢ Integrable (fun x => ∫ (y : Space), ‖uncurry F (x, y)‖) volume
    · have this (p x) : ‖uncurry F (p, x)‖ = F p x := Real.norm_of_nonneg (sq_nonneg _)
      simp only [this, e2]; /-> ⊢ Integrable (fun x => (2 * π) ^ 3 * ∫ (k : Space), ‖f ((sw i (x, k)).1 i) * φ (sw i (x, k)).1 * e0 (sw i (x, k)).2‖ ^ 2) volume -/ exact n3.integral_prod_left.const_mul _
  refine ⟨hF.integral_prod_right, (integral_integral_swap hF).symm.trans ?_⟩
  --> ⊢ ∫ (x : Cf N) (y : Space), F x y = (2 * π) ^ 3 * ns fun p => f (p i) * φ p
  simp only [e2, integral_const_mul]; congr 1
  --> ⊢ ∫ (a : Cf N) (k : Space), ‖f ((sw i (a, k)).1 i) * φ (sw i (a, k)).1 * e0 (sw i (a, k)).2‖ ^ 2 = ns fun p => f (p i) * φ p
  refine (integral_prod _ n3).symm.trans ((int_comp (sw_mp i) (sw_sw i)
    fun z => ‖f (z.1 i) * φ z.1 * e0 z.2‖ ^ 2).trans ?_)
  --> ⊢ ∫ (x : Cf N × Space), ‖f (x.1 i) * φ x.1 * e0 x.2‖ ^ 2 = ns fun p => f (p i) * φ p
  rw [← mul_one (ns _), ← e0_ns, ns, ns, ← integral_prod_mul]
  --> ⊢ … = ∫ (z : Cf N × Space), ‖f (z.1 i) * φ z.1‖ ^ 2 * ‖e0 z.2‖ ^ 2 ∂volume.prod volume
  congr 1; ext z; /-> z : Cf N × Space  ⊢ ‖f (z.1 i) * φ z.1 * e0 z.2‖ ^ 2 = ‖f (z.1 i) * φ z.1‖ ^ 2 * ‖e0 z.2‖ ^ 2 -/ simp [mul_pow]

end EG
end
end A2

section A3
open MeasureTheory Function
open scoped ComplexConjugate Real
noncomputable section
namespace EG

/-! The P and Q conditions, averaged over translations. -/

variable {N : ℕ} {φ χ : Cf N → ℂ} {i j : Fin N} {S : Finset (Fin N)} {Λ : Set Space}

def Loc (f : Space → ℝ) : Prop := Bm f ∧ ∃ R, ∀ k, f k ≠ 0 → ‖k‖ ≤ R
lemma Loc.nice {f : Space → ℝ} (h : Loc f) : Nice f := by
  obtain ⟨b, R, hR⟩ := h
  --> b : Bm f;  R : ℝ;  hR : ∀ (k : Space), f k ≠ 0 → ‖k‖ ≤ R
  have := nice_ind (s := Metric.closedBall 0 R) measurableSet_closedBall measure_closedBall_lt_top b
  --> this : Nice ((Metric.closedBall 0 R).indicator f)
  rwa [Set.indicator_eq_self.2 fun k hk => by simpa using hR k hk] at this

def sh (i : Fin N) (q : Space) (χ : Cf N → ℂ) (p : Cf N) : ℂ := χ (p + Pi.single i q)
lemma Nice.sh (h : Nice χ) (i q) : Nice (sh i q χ) := h.comp (measurePreserving_add_right _ _)
def W (i j : Fin N) (χ χ' : Cf N → ℂ) : ℂ := ∫ q, ip (sh i q χ) (sh j q χ')
def Mx (i j : Fin N) (χ : Cf N → ℂ) (p : Cf N) : ℂ :=
  ∫ k, χ (update (update p i k) j (p i + p j - k))
def two (i j : Fin N) (f g : Space → ℝ) (φ : Cf N → ℂ) (p : Cf N) : ℂ :=
  f (p i) * (g (p j) * φ p)
variable {f g : Space → ℝ}
lemma Nice.two (h : Nice φ) (i j) (hf : Bm f) (hg : Bm g) : Nice (two i j f g φ) :=
  (h.mul (hg.ofReal.comp (measurable_pi_apply j))).mul (hf.ofReal.comp (measurable_pi_apply i))

lemma ip_shift (u w : Cf N → ℂ) (a : Cf N) : ip (fun p => u (p + a)) (fun p => w (p + a)) = ip u w :=
  integral_add_right_eq_self (fun p => conj (u p) * w p) a

lemma ip_sh_neg (χ χ' : Cf N → ℂ) (q) :
    ip (sh i (-q) χ) (sh j (-q) χ') = ip (sh j q χ) (sh i q χ') := by
  rw [← ip_shift _ _ (Pi.single i q + Pi.single j q)]
  --> ⊢ (ip (fun p => sh i (-q) χ (p + (Pi.single i q + Pi.single j q))) fun p => sh j (-q) χ' (p + (Pi.single i q + Pi.single j q))) = ip (sh j q χ) (sh i q χ')
  congr 1 <;> ext p <;> simp only [sh, Pi.single_neg] <;> congr 1 <;> abel

lemma W_conj (χ χ' : Cf N → ℂ) : conj (W i j χ χ') = W i j χ' χ := by
  rw [W, ← integral_conj, ← integral_neg_eq_self]; /-> ⊢ ∫ (x : Space), (starRingEnd ℂ) (ip (sh i (-x) χ) (sh j (-x) χ')) = W i j χ' χ -/ simp only [ip_sh_neg, ip_conj, W]

lemma W_eq (hij : i ≠ j) (hχ : Nice χ) (h : Nice φ) (hf : Nice f) (hg : Bm g) :
    Integrable (fun q => ip (sh i q χ) (sh j q (two i j f g φ))) ∧
      W i j χ (two i j f g φ) = ip χ (Mx i j (two i j f g φ)) := by
  have e (q) : ip (sh i q χ) (sh j q (two i j f g φ)) = ∫ p, conj (χ p) *
      two i j f g φ (update (update p i (p i - q)) j (p i + p j - (p i - q))) := by
    rw [← ip_shift _ _ (-Pi.single i q), ip]; congr 1; ext p
    --> p : Cf N
    --> ⊢ (starRingEnd ℂ) (sh i q χ (p + -Pi.single i q)) * sh j q (two i j f g φ) (p + -Pi.single i q) = …
    simp only [sh, neg_add_cancel_right]; congr 2; funext m
    --> m : Fin N
    --> ⊢ (p + -Pi.single i q + Pi.single j q) m = update (update p i (p i - q)) j (p i + p j - (p i - q)) m
    by_cases a : m = j
    --> a : m = j
    · subst a; /-> hij : i ≠ m  ⊢ (p + -Pi.single i q + Pi.single m q) m = update (update p i (p i - q)) m (p i + p m - (p i - q)) m -/ simp [hij.symm]
    --> a : ¬m = j
    by_cases b : m = i
    --> b : m = i
    · subst b; /-> hij : m ≠ j  ⊢ (p + -Pi.single m q + Pi.single j q) m = update (update p m (p m - q)) j (p m + p j - (p m - q)) m -/ simp [a, sub_eq_add_neg]
    --> b : ¬m = i
    simp [a, b]
  have mp : MeasurePreserving (fun z : Cf N × Space => (z.1, z.1 i - z.2)) :=
    (MeasurePreserving.id volume).skew_product (g := fun (p : Cf N) q => p i - q) (by unfold uncurry; /-> ⊢ Measurable fun a => (fun p q => p i - q) a.1 a.2 -/ fun_prop)
      (ae_of_all _ fun p => Measure.map_sub_left_eq_self _ _)
  have I : Integrable (uncurry fun p q => conj (χ p) *
      two i j f g φ (update (update p i (p i - q)) j (p i + p j - (p i - q)))) (volume.prod volume) := by
    refine (((hχ.cj.prod hf.ofReal).comp mp).mul' (((hg.ofReal.comp (measurable_pi_apply j)).mul h.b).comp
      (g := fun z : Cf N × Space => update (update z.1 i (z.1 i - z.2)) j (z.1 i + z.1 j - (z.1 i - z.2)))
      (by fun_prop))).i.congr (ae_of_all _ fun z => ?_)
    --> z : Cf N × Space
    --> ⊢ (fun x => (starRingEnd ℂ) (χ (x.1, x.1 i - x.2).1) * ↑(f (x.1, x.1 i - x.2).2) * (↑(g (update (update x.1 i (x.1 i - x.2)) j (x.1 i + x.1 j - (x.1 i - x.2)) j)) * φ (update (update x.1 i (x.1 i - x.2)) j (x.1 i + x.1 j - (x.1 i - x.2))))) z = uncurry (fun p q => …) z
    simp [uncurry, two, hij, mul_assoc]
  simp only [W, e]
  --> ⊢ Integrable (fun q => ∫ (p : Cf N), (starRingEnd ℂ) (χ p) * two i j f g φ (update (update p i (p i - q)) j (p i + p j - (p i - q)))) volume ∧ ∫ (q : Space) (p : Cf N), (starRingEnd ℂ) (χ p) * two i j f g φ (update (update p i (p i - q)) j (p i + p j - (p i - q))) = ip χ (Mx i j (two i j f g φ))
  refine ⟨I.integral_prod_right, (integral_integral_swap I).symm.trans ?_⟩
  --> ⊢ ∫ (x : Cf N) (y : Space), (starRingEnd ℂ) (χ x) * two i j f g φ (update (update x i (x i - y)) j (x i + x j - (x i - y))) = ip χ (Mx i j (two i j f g φ))
  simp only [ip, integral_const_mul]; congr 1; ext p; congr 1
  --> p : Cf N
  --> ⊢ ∫ (a : Space), two i j f g φ (update (update p i (p i - a)) j (p i + p j - (p i - a))) = Mx i j (two i j f g φ) p
  exact integral_sub_left_eq_self (fun k => two i j f g φ (update (update p i k) j (p i + p j - k))) _ _

lemma Mx_anti (ha : Anti S φ) (hi : i ∈ S) (hj : j ∈ S) (hij : i ≠ j) (f g p) :
    Mx i j (two i j g f φ) p = -Mx i j (two i j f g φ) p := by
  rw [Mx, ← integral_sub_left_eq_self _ _ (p i + p j), Mx, ← integral_neg]; congr 1; ext k
  --> k : Space
  --> ⊢ two i j g f φ (update (update p i (p i + p j - k)) j (p i + p j - (p i + p j - k))) = -two i j f g φ (update (update p i k) j (p i + p j - k))
  simp only [two, sub_sub_cancel]; rw [ha.upd hi hj hij]; simp [hij]; /-> ⊢ ↑(g (p i + p j - k)) * (↑(f k) * φ …) = ↑(f k) * (↑(g (p i + p j - k)) * φ (update (update p i k) j (p i + p j - k))) -/ ring

def Pr (i j : Fin N) (f g : Space → ℝ) (φ : Cf N → ℂ) : ℝ := (W i j (two i j f g φ) (two i j f g φ)).re

lemma W_anti (ha : Anti S φ) (hi : i ∈ S) (hj : j ∈ S) (hij : i ≠ j) (hχ : Nice χ) (h : Nice φ)
    (hf : Nice f) (hg : Nice g) : W i j χ (two i j g f φ) = -W i j χ (two i j f g φ) := by
  rw [(W_eq hij hχ h hf hg.b).2, (W_eq hij hχ h hg hf.b).2]
  --> ⊢ ip χ (Mx i j (two i j g f φ)) = -ip χ (Mx i j (two i j f g φ))
  simp [ip, Mx_anti ha hi hj hij f g, integral_neg]

lemma Pr_sub (ha : Anti S φ) (hi : i ∈ S) (hj : j ∈ S) (hij : i ≠ j) (h : Nice φ)
    (hf : Nice f) (hg : Nice g) (c : ℝ) : Pr i j (fun k => g k - c * f k) f φ = Pr i j g f φ := by
  have k {χ} (hχ : Nice χ) : W i j χ (two i j (fun k => g k - c * f k) f φ) = W i j χ (two i j g f φ) := by
    have z := CharZero.eq_neg_self_iff.1 (W_anti ha hi hj hij hχ h hf hf)
    --> z : W i j χ (two i j f f φ) = 0
    have e (q) : ip (sh i q χ) (sh j q (two i j (fun k => g k - c * f k) f φ)) =
        ip (sh i q χ) (sh j q (two i j g f φ)) - c * ip (sh i q χ) (sh j q (two i j f f φ)) := by
      rw [← ip_mul_right, ← ip_sub_right (hχ.sh _ _) ((h.two _ _ hg.b hf.b).sh _ _)
        (((h.two _ _ hf.b hf.b).sh _ _).mul (Bm.const _))]
      --> ⊢ … = ip (sh i q χ) fun x => sh j q (two i j g f φ) x - ↑c * sh j q (two i j f f φ) x
      congr 1; ext p; simp only [sh, two]; push_cast; /-> p : Cf N  ⊢ (↑(g ((p + Pi.single j q) i)) - ↑c * ↑(f ((p + Pi.single j q) i))) * (↑(f ((p + Pi.single j q) j)) * φ (p + Pi.single j q)) = ↑(g ((p + Pi.single j q) i)) * (↑(f ((p + Pi.single j q) j)) * φ (p + Pi.single j q)) - ↑c * (↑(f ((p + Pi.single j q) i)) * (↑(f ((p + Pi.single j q) j)) * φ (p + Pi.single j q))) -/ ring
    simp only [W, e] at z ⊢
    --> z : ∫ (q : Space), ip (sh i q χ) (sh j q (two i j f f φ)) = 0
    --> ⊢ ∫ (q : Space), ip (sh i q χ) (sh j q (two i j g f φ)) - ↑c * ip (sh i q χ) (sh j q (two i j f f φ)) = ∫ (q : Space), ip (sh i q χ) (sh j q (two i j g f φ))
    rw [integral_sub (W_eq hij hχ h hg hf.b).1 ((W_eq hij hχ h hf hf.b).1.const_mul _), integral_const_mul, z]
    --> ⊢ (∫ (a : Space), ip (sh i a χ) (sh j a (two i j g f φ))) - ↑c * 0 = …
    simp
  rw [Pr, k (h.two _ _ (hg.b.sub ((Bm.const c).mul hf.b)) hf.b), ← W_conj, k (h.two _ _ hg.b hf.b)]; /-> ⊢ ((starRingEnd ℂ) (W i j (two i j g f φ) (two i j g f φ))).re = Pr i j g f φ -/ rfl

def tau (i j : Fin N) : Cf N →ₗ[ℝ] Cf N where
  toFun p := update p j (-p i - p j)
  map_add' p q := by funext m; by_cases a : m = j <;> simp [update_apply, a]; /-> m : Fin N;  a : m = j  ⊢ -q i + -p i - (p j + q j) = -p i - p j + (-q i - q j) -/ abel
  map_smul' c p := by funext m; /-> m : Fin N  ⊢ update (c • p) j (-(c • p) i - (c • p) j) m = ((RingHom.id ℝ) c • update p j (-p i - p j)) m -/ by_cases a : m = j <;> simp [update_apply, a, smul_sub]
lemma tau_tau (hij : i ≠ j) (p) : tau i j (tau i j p) = p := by simp [tau, hij]
lemma tau_mp (hij : i ≠ j) : MeasurePreserving (tau i j) := by
  have d : (tau i j).det * (tau i j).det = 1 := by
    rw [← LinearMap.det_comp, show tau i j ∘ₗ tau i j = LinearMap.id from LinearMap.ext (tau_tau hij)]; /-> ⊢ LinearMap.det LinearMap.id = 1 -/ simp
  refine ⟨(tau i j).continuous_of_finiteDimensional.measurable, ?_⟩
  --> ⊢ Measure.map (⇑(tau i j)) volume = volume
  rw [Measure.map_linearMap_addHaar_eq_smul_addHaar _ (left_ne_zero_of_mul_eq_one d)]
  --> ⊢ ENNReal.ofReal |(LinearMap.det (tau i j))⁻¹| • volume = volume
  rcases mul_self_eq_one_iff.1 d with d | d <;> simp [d]

lemma int_mv2 (hij : i ≠ j) (h : Nice φ) (hf : Loc f) (hg : Loc g) :
    Integrable (fun x => ns (Op i e0 (mv x (g ·)) (Op j e0 (mv x (f ·)) φ))) ∧
    ∫ x, ns (Op i e0 (mv x (g ·)) (Op j e0 (mv x (f ·)) φ)) = (2 * π) ^ 3 * Pr i j g f φ := by
  obtain ⟨R1, h1⟩ := hf.2; obtain ⟨R2, h2⟩ := hg.2
  --> R1 : ℝ;  h1 : ∀ (k : Space), f k ≠ 0 → ‖k‖ ≤ R1;  R2 : ℝ;  h2 : ∀ (k : Space), g k ≠ 0 → ‖k‖ ≤ R2
  let B : Space → ℂ := (Metric.closedBall 0 (R1 + R2)).indicator fun _ => 1
  have hB : Nice B := nice_ind measurableSet_closedBall measure_closedBall_lt_top (Bm.const _)
  have cB (k) : conj (B k) = B k := by
    by_cases a : k ∈ Metric.closedBall 0 (R1 + R2) <;> simp [B, a]
  obtain ⟨χ, hχ⟩ : ∃ χ, χ = fun p => two i j g f φ (tau i j p) := ⟨_, rfl⟩
  have nχ : Nice χ := hχ ▸ (h.two i j hg.1 hf.1).comp (tau_mp hij)
  have b (p) : χ p = 0 ∨ B (p i) = 1 ∧ B (p j) = 1 := by
    refine or_iff_not_imp_left.2 fun z => ?_
    --> z : ¬χ p = 0  ⊢ B (p i) = 1 ∧ B (p j) = 1
    simp [hχ, two, tau, hij] at z
    --> z : ¬g (p i) = 0 ∧ ¬f (-p i - p j) = 0 ∧ ¬φ (update p j (-p i - p j)) = 0
    have a := h2 _ z.1; have b := h1 _ z.2.1
    --> a : ‖p i‖ ≤ R2;  b : ‖-p i - p j‖ ≤ R1
    have c := norm_add_le (p i) (-p i - p j)
    --> c : ‖p i + (-p i - p j)‖ ≤ ‖p i‖ + ‖-p i - p j‖
    rw [show p i + (-p i - p j) = -p j by abel, norm_neg] at c
    --> c : ‖p j‖ ≤ ‖p i‖ + ‖-p i - p j‖
    constructor <;> refine Set.indicator_of_mem (mem_closedBall_zero_iff.2 ?_) _ <;>
      linarith [norm_nonneg (-p i - p j)]
  have e (x) : Op i e0 (mv x (g ·)) (Op j e0 (mv x (f ·)) φ) = Op j e0 (mv (-x) B) (Op i e0 B χ) := by
    rw [← op_comm hij nχ hB (hB.mv _)]; ext p; rw [op_op2 hij, op_op2 hij, con2, con2]
    --> p : Cf N
    --> ⊢ e0 (p i) * e0 (p j) * ∫ (k : Space) (l : Space), (starRingEnd ℂ) (mv x (fun x => ↑(g x)) k) * (starRingEnd ℂ) (mv x (fun x => ↑(f x)) l) * φ (update (update p i k) j l) = e0 (p i) * e0 (p j) * ∫ (k : Space) (l : Space), (starRingEnd ℂ) (B k) * (starRingEnd ℂ) (mv (-x) B l) * χ (update (update p i k) j l)
    congr 2; ext k; rw [← integral_sub_left_eq_self _ _ (-k)]; congr 1; ext l
    --> k l : Space
    --> ⊢ … * (starRingEnd ℂ) (mv x (fun x => ↑(f x)) (-k - l)) * φ (update (update p i k) j (-k - l)) = …
    trans ex (-dot x l) * χ (update (update p i k) j l)
    --> ⊢ … = ex (-dot x l) * χ (update (update p i k) j l)
    · rw [show -dot x l = dot x k + dot x (-k - l) by simp; ring, ex_add]
      --> ⊢ … = ex (dot x k) * ex (dot x (-k - l)) * χ (update (update p i k) j l)
      simp [hχ, two, tau, hij, mv]; /-> ⊢ ex (dot x k) * ↑(g k) * (ex (-dot x k + -dot x l) * ↑(f (-k - l))) * … = ex (dot x k) * ex (-dot x k - dot x l) * (↑(g k) * (↑(f (-k - l)) * φ (update (update p i k) j (-k - l)))) -/ ring
    --> ⊢ ex (-dot x l) * χ (update (update p i k) j l) = …
    · rcases b (update (update p i k) j l) with z | z
      --> z : χ (update (update p i k) j l) = 0
      · simp [z]
      --> z : B (update (update p i k) j l i) = 1 ∧ B (update (update p i k) j l j) = 1
      · simp [hij] at z; /-> z : B k = 1 ∧ B l = 1 -/ simp [mv, z]
  obtain ⟨I, E⟩ := int_mv j (nχ.op i e0_nice hB) hB
  --> I : Integrable (fun x => ns (Op j e0 (mv x B) (Op i e0 B χ))) volume
  --> E : ∫ (x : Space), ns (Op j e0 (mv x B) (Op i e0 B χ)) = (2 * π) ^ 3 * ns fun p => B (p j) * Op i e0 B χ p
  simp only [e]
  --> ⊢ Integrable (fun x => ns (Op j e0 (mv (-x) B) (Op i e0 B χ))) volume ∧ ∫ (x : Space), ns (Op j e0 (mv (-x) B) (Op i e0 B χ)) = (2 * π) ^ 3 * Pr i j g f φ
  refine ⟨I.comp_neg, (integral_neg_eq_self (fun x => ns (Op j e0 (mv x B) (Op i e0 B χ))) _).trans (E.trans ?_)⟩
  --> ⊢ ((2 * π) ^ 3 * ns fun p => B (p j) * Op i e0 B χ p) = (2 * π) ^ 3 * Pr i j g f φ
  have e2 : (fun p => B (p j) * Op i e0 B χ p) = Op i e0 B χ := by
    ext p; simp only [Op, con, ← integral_const_mul]; congr 1; ext k
    --> p : Cf N;  k : Space
    --> ⊢ B (p j) * (e0 (p i) * ((starRingEnd ℂ) (B k) * χ (update p i k))) = e0 (p i) * ((starRingEnd ℂ) (B k) * χ (update p i k))
    rcases b (update p i k) with z | z
    --> z : χ (update p i k) = 0
    · simp [z]
    --> z : B (update p i k i) = 1 ∧ B (update p i k j) = 1
    · simp [hij.symm] at z; /-> z : B k = 1 ∧ B (p j) = 1 -/ simp [z]
  rw [e2, ← ip_op_ns i nχ hB, Pr, (W_eq hij (h.two i j hg.1 hf.1) h hg.nice hf.1).2]; congr 2
  --> ⊢ ip χ (Op i B B χ) = ip (two i j g f φ) (Mx i j (two i j g f φ))
  refine Eq.trans ?_ (int_comp (tau_mp hij) (tau_tau hij) _)
  --> ⊢ ip χ (Op i B B χ) = ∫ (x : Cf N), (starRingEnd ℂ) (two i j g f φ ((tau i j) x)) * Mx i j (two i j g f φ) ((tau i j) x)
  simp only [ip, Op, con, Mx, ← integral_const_mul]; congr 1; ext p; congr 1; ext k
  --> p : Cf N;  k : Space
  --> ⊢ (starRingEnd ℂ) (χ p) * (B (p i) * ((starRingEnd ℂ) (B k) * χ (update p i k))) = (starRingEnd ℂ) (two i j g f φ ((tau i j) p)) * two i j g f φ (update (update ((tau i j) p) i k) j ((tau i j) p i + (tau i j) p j - k))
  trans conj (χ p) * χ (update p i k)
  --> ⊢ … = (starRingEnd ℂ) (χ p) * χ (update p i k)
  · rcases b p with y | y
    --> y : χ p = 0
    · simp [y]
    --> y : B (p i) = 1 ∧ B (p j) = 1
    rcases b (update p i k) with z | z
    --> z : χ (update p i k) = 0
    · simp [z]
    --> z : B (update p i k i) = 1 ∧ B (update p i k j) = 1
    · simp at z; /-> z : B k = 1 ∧ B (update p i k j) = 1 -/ simp [z, y]
  --> ⊢ (starRingEnd ℂ) (χ p) * χ (update p i k) = …
  · simp only [hχ]; congr 2; funext m
    --> m : Fin N
    --> ⊢ (tau i j) (update p i k) m = update (update ((tau i j) p) i k) j ((tau i j) p i + (tau i j) p j - k) m
    by_cases a : m = j
    --> a : m = j
    · subst a; simp [tau, hij, hij.symm]; abel
    --> a : ¬m = j
    · simp [tau, a, update_apply]

/-- The mean of a function of the `i`th momentum. -/
def av (φ : Cf N → ℂ) (i : Fin N) (h : Space → ℝ) : ℝ := ∫ p, h (p i) * ‖φ p‖ ^ 2
lemma av_int (h : Nice φ) (i) (hf : Bm f) : Integrable fun p : Cf N => f (p i) * ‖φ p‖ ^ 2 :=
  (hf.comp (measurable_pi_apply i)).imul h.sq
lemma av_add (h : Nice φ) (hf : Bm f) (hg : Bm g) : av φ i (fun k => f k + g k) = av φ i f + av φ i g := by
  simp only [av, add_mul]; /-> ⊢ ∫ (p : Cf N), f (p i) * ‖φ p‖ ^ 2 + g (p i) * ‖φ p‖ ^ 2 = (∫ (p : Cf N), f (p i) * ‖φ p‖ ^ 2) + ∫ (p : Cf N), g (p i) * ‖φ p‖ ^ 2 -/ exact integral_add (av_int h i hf) (av_int h i hg)
lemma av_sub (h : Nice φ) (hf : Bm f) (hg : Bm g) : av φ i (fun k => f k - g k) = av φ i f - av φ i g := by
  simp only [av, sub_mul]; /-> ⊢ ∫ (p : Cf N), f (p i) * ‖φ p‖ ^ 2 - g (p i) * ‖φ p‖ ^ 2 = (∫ (p : Cf N), f (p i) * ‖φ p‖ ^ 2) - ∫ (p : Cf N), g (p i) * ‖φ p‖ ^ 2 -/ exact integral_sub (av_int h i hf) (av_int h i hg)
lemma av_mul (c : ℝ) : av φ i (fun k => c * f k) = c * av φ i f := by
  simp only [av, mul_assoc, integral_const_mul]

/-- What the lower bound needs to know of the electrons of one spin, in momentum space. -/
structure Sp (Λ : Set Space) (S : Finset (Fin N)) (φ : Cf N → ℂ) : Prop where
  n : Nice φ
  one : ns φ = 1
  a : Anti S φ
  dens : ∀ k, ∑ i ∈ S, mn i (fun p => ‖φ (update p i k)‖ ^ 2) ≤ volume.real Λ / (2 * π) ^ 3
  tail : ∀ f : Space → ℂ, Nice f → ∑ i ∈ S, mn i (fun p => ‖con i f φ p‖ ^ 2) ≤
    (∫ y in Λ, ‖ft dot (fun k => conj (f k)) y‖ ^ 2) / (2 * π) ^ 3

lemma Sp.av_le (h : Sp Λ S φ) (hf : Nice f) (h0 : ∀ k, 0 ≤ f k) :
    ∑ i ∈ S, av φ i f ≤ (∫ k, f k) * (volume.real Λ / (2 * π) ^ 3) := by
  have k (i) : Integrable (fun k => f k * mn i fun p => ‖φ (update p i k)‖ ^ 2) ∧
      av φ i f = ∫ k, f k * mn i fun p => ‖φ (update p i k)‖ ^ 2 := by
    have I := (sw_mp i).integrable_comp_of_integrable ((av_int h.n i hf.b).mul_prod e0_nice.sq)
    --> I : Integrable ((fun z => f (z.1 i) * ‖φ z.1‖ ^ 2 * ‖e0 z.2‖ ^ 2) ∘ sw i) volume
    have e (k) : (f k * mn i fun p => ‖φ (update p i k)‖ ^ 2) =
        ∫ p, ((fun z : Cf N × Space => f (z.1 i) * ‖φ z.1‖ ^ 2 * ‖e0 z.2‖ ^ 2) ∘ sw i) (p, k) := by
      rw [mn, ← integral_const_mul]; congr 1; ext p; simp [sw]; /-> p : Cf N  ⊢ f k * (‖e0 (p i)‖ ^ 2 * ‖φ (update p i k)‖ ^ 2) = f k * ‖φ (update p i k)‖ ^ 2 * ‖e0 (p i)‖ ^ 2 -/ ring
    simp only [e]
    --> ⊢ Integrable (fun k => ∫ (p : Cf N), ((fun z => f (z.1 i) * ‖φ z.1‖ ^ 2 * ‖e0 z.2‖ ^ 2) ∘ sw i) (p, k)) volume ∧ av φ i f = ∫ (k : Space) (p : Cf N), ((fun z => f (z.1 i) * ‖φ z.1‖ ^ 2 * ‖e0 z.2‖ ^ 2) ∘ sw i) (p, k)
    refine ⟨I.integral_prod_right, Eq.trans ?_ (integral_prod_symm _ I)⟩
    --> ⊢ av φ i f = ∫ (z : Cf N × Space), … z ∂volume.prod volume
    rw [← mul_one (av _ _ _), ← e0_ns, ns, av, ← integral_prod_mul]
    --> ⊢ ∫ (z : Cf N × Space), … ∂volume.prod volume = ∫ (z : Cf N × Space), ((fun z => f (z.1 i) * ‖φ z.1‖ ^ 2 * ‖e0 z.2‖ ^ 2) ∘ sw i) z ∂volume.prod volume
    exact (int_comp (sw_mp i) (sw_sw i) _).symm
  simp only [(k _).2]
  --> ⊢ (∑ x ∈ S, ∫ (k : Space), f k * mn x fun p => ‖φ (update p x k)‖ ^ 2) ≤ …
  rw [← integral_finset_sum _ fun i _ => (k i).1, ← integral_mul_const]
  --> ⊢ (∫ (a : Space), ∑ i ∈ S, f a * mn i fun p => ‖φ (update p i a)‖ ^ 2) ≤ ∫ (a : Space), f a * (volume.real Λ / (2 * π) ^ 3)
  refine integral_mono (integrable_finset_sum _ fun i _ => (k i).1) (hf.i.mul_const _) fun k => ?_
  --> k : Space
  --> ⊢ (∑ i ∈ S, f k * mn i fun p => ‖φ (update p i k)‖ ^ 2) ≤ f k * (volume.real Λ / (2 * π) ^ 3)
  simp only [← Finset.mul_sum]; /-> ⊢ (f k * ∑ i ∈ S, mn i fun p => ‖φ (update p i k)‖ ^ 2) ≤ f k * (volume.real Λ / (2 * π) ^ 3) -/ exact mul_le_mul_of_nonneg_left (h.dens k) (h0 k)

/-- The part of a pair interaction that leaks out of `Λ`. -/
def tl (Λ : Set Space) (F : Space → ℝ) : ℝ := ∫ x in Λᶜ, ∫ y in Λ, F (y - x)
lemma tl_int (hv : volume Λ < ⊤) {F : Space → ℝ} (hF : Integrable F) :
    Integrable (fun z : Space × Space => F (z.1 - z.2)) ((volume.restrict Λ).prod volume) := by
  have : Fact (volume Λ < ⊤) := ⟨hv⟩
  have mp : MeasurePreserving (fun z : Space × Space => (z.1, z.1 - z.2))
      ((volume.restrict Λ).prod volume) ((volume.restrict Λ).prod volume) :=
    (MeasurePreserving.id _).skew_product (g := fun p q : Space => p - q) (by unfold uncurry; /-> ⊢ Measurable fun a => (fun p q => p - q) a.1 a.2 -/ fun_prop)
      (ae_of_all _ fun p => Measure.map_sub_left_eq_self _ _)
  exact mp.integrable_comp_of_integrable (hF.comp_snd (volume.restrict Λ))

def PP (S : Finset (Fin N)) (f g : Space → ℝ) (φ : Cf N → ℂ) : ℝ :=
  ∑ j ∈ S, ∑ i ∈ S.erase j, Pr i j g f φ

lemma PP_nonneg (h : Nice φ) (hf : Loc f) (hg : Loc g) : 0 ≤ PP S f g φ :=
  Finset.sum_nonneg fun j _ => Finset.sum_nonneg fun i hi => nonneg_of_mul_nonneg_right
    ((int_mv2 (Finset.ne_of_mem_erase hi) h hf hg).2 ▸ integral_nonneg fun _ => ns_nonneg _) (by positivity)

lemma condQ0 (hf : Loc f) (hg : Loc g) (h0 : 0 < ∫ k, f k ^ 2) (ho : ∫ k, f k * g k = 0) :
    ∃ F : Space → ℝ, Integrable F ∧ ∀ (N Λ S) (φ : Cf N → ℂ), MeasurableSet Λ → volume Λ < ⊤ → Sp Λ S φ →
      (∫ k, g k ^ 2) * ∑ i ∈ S, av φ i (f · ^ 2) + (∫ k, f k ^ 2) * ∑ i ∈ S, av φ i (g · ^ 2) -
        (∫ k, f k ^ 2) * (∫ k, g k ^ 2) * (volume.real Λ / (2 * π) ^ 3) - tl Λ F ≤ PP S f g φ := by
  set a := ∫ k, f k ^ 2 with ha; set b := ∫ k, g k ^ 2 with hb
  --> ⊢ ∃ F, Integrable F volume ∧ ∀ (N : ℕ) (Λ : Set Space) (S : Finset (Fin N)) (φ : Cf N → ℂ), MeasurableSet Λ → volume Λ < ⊤ → Sp Λ S φ → ((b * ∑ i ∈ S, av φ i fun x => f x ^ 2) + a * ∑ i ∈ S, av φ i fun x => g x ^ 2) - a * b * (volume.real Λ / (2 * π) ^ 3) - tl Λ F ≤ PP S f g φ
  have b0 : 0 ≤ b := integral_nonneg fun _ => sq_nonneg _
  have nf := hf.nice.ofReal; have ng := hg.nice.ofReal
  --> nf : Nice fun x => ↑(f x);  ng : Nice fun x => ↑(g x)
  have If := (planch3 _ _ nf nf).1; have Ig := (planch3 _ _ ng ng).1
  --> If : Integrable (fun p => ‖ft dot (fun x => ↑(f x)) p‖ ^ 2) volume
  --> Ig : Integrable (fun p => ‖ft dot (fun x => ↑(g x)) p‖ ^ 2) volume
  obtain ⟨c, hc⟩ : ∃ c, c = (2 * π) ^ 3 := ⟨_, rfl⟩
  have c0 : 0 < c := by rw [hc]; /-> ⊢ 0 < (2 * π) ^ 3 -/ positivity
  let F (y) : ℝ := (b * ‖ft dot (f ·) y‖ ^ 2 + a * ‖ft dot (g ·) y‖ ^ 2) / c / c
  have IF : Integrable F := (((If.const_mul b).add (Ig.const_mul a)).div_const c).div_const c
  refine ⟨F, IF, fun N Λ S φ mΛ vΛ h => ?_⟩
  --> N : ℕ;  Λ : Set Space;  S : Finset (Fin N);  φ : Cf N → ℂ;  mΛ : MeasurableSet Λ;  vΛ : volume Λ < ⊤
  --> h : Sp Λ S φ
  have : Fact (volume Λ < ⊤) := ⟨vΛ⟩
  let n (f : Space → ℝ) (x) := ∑ i ∈ S, ns (Op i e0 (mv x (f ·)) φ)
  let P (x) := ∑ j ∈ S, ∑ i ∈ S.erase j, ns (Op i e0 (mv x (g ·)) (Op j e0 (mv x (f ·)) φ))
  have hn {f} (hf : Loc f) : Integrable (n f) ∧ ∫ x, n f x = c * ∑ i ∈ S, av φ i (f · ^ 2) ∧
      ∀ x, n f x ≤ (∫ y in Λ, ‖ft dot (f ·) (y - x)‖ ^ 2) / c := by
    have k := fun i => int_mv i h.n hf.nice.ofReal
    --> k : ∀ (i : Fin N), Integrable (fun x => ns (Op i e0 (mv x fun x => ↑(f x)) φ)) volume ∧ ∫ (x : Space), ns (Op i e0 (mv x fun x => ↑(f x)) φ) = (2 * π) ^ 3 * ns fun p => ↑(f (p i)) * φ p
    refine ⟨integrable_finset_sum _ fun i _ => (k i).1, ?_, fun x => ?_⟩
    --> ⊢ ∫ (x : Space), n f x = c * ∑ i ∈ S, av φ i fun x => f x ^ 2
    · rw [integral_finset_sum _ fun i _ => (k i).1, Finset.mul_sum, hc]
      --> ⊢ ∑ i ∈ S, ∫ (a : Space), ns (Op i e0 (mv a fun x => ↑(f x)) φ) = ∑ i ∈ S, (2 * π) ^ 3 * av φ i fun x => f x ^ 2
      simp only [(k _).2]; /-> ⊢ (∑ x ∈ S, (2 * π) ^ 3 * ns fun p => ↑(f (p x)) * φ p) = ∑ i ∈ S, (2 * π) ^ 3 * av φ i fun x => f x ^ 2 -/ simp [ns, av, mul_pow]
    --> x : Space
    · simp only [n, ns_op]; refine (h.tail _ (hf.nice.ofReal.mv x)).trans_eq ?_
      --> ⊢ (∫ (y : Space) in Λ, ‖ft dot (fun k => (starRingEnd ℂ) (mv x (fun x => ↑(f x)) k)) y‖ ^ 2) / (2 * π) ^ 3 = …
      simp [hc, ft, mv, ← mul_assoc, ← ex_add, neg_add_eq_sub]
  have k2 (j i) (hi : i ∈ S.erase j) := int_mv2 (Finset.ne_of_mem_erase hi) h.n hf hg
  --> k2 : ∀ (j i : Fin N), i ∈ S.erase j → Integrable (fun x => ns (Op i e0 (mv x fun x => ↑(g x)) (Op j e0 (mv x fun x => ↑(f x)) φ))) volume ∧ ∫ (x : Space), ns (Op i e0 (mv x fun x => ↑(g x)) (Op j e0 (mv x fun x => ↑(f x)) φ)) = (2 * π) ^ 3 * Pr i j g f φ
  have k3 (j) (_ : j ∈ S) := integrable_finset_sum _ fun i hi => (k2 j i hi).1
  --> k3 : ∀ j ∈ S, Integrable (fun a => ∑ i ∈ S.erase j, ns (Op i e0 (mv a fun x => ↑(g x)) (Op j e0 (mv a fun x => ↑(f x)) φ))) volume
  have IP : Integrable P := integrable_finset_sum _ k3
  have EP : ∫ x, P x = c * PP S f g φ := by
    rw [integral_finset_sum _ k3, PP, Finset.mul_sum]; refine Finset.sum_congr rfl fun j _ => ?_
    --> j : Fin N;  x✝ : j ∈ S
    --> ⊢ ∫ (a : Space), ∑ i ∈ S.erase j, ns (Op i e0 (mv a fun x => ↑(g x)) (Op j e0 (mv a fun x => ↑(f x)) φ)) = c * ∑ i ∈ S.erase j, Pr i j g f φ
    rw [integral_finset_sum _ fun i hi => (k2 j i hi).1, Finset.mul_sum, hc]
    --> ⊢ ∑ i ∈ S.erase j, ∫ (a : Space), … = ∑ i ∈ S.erase j, (2 * π) ^ 3 * Pr i j g f φ
    exact Finset.sum_congr rfl fun i hi => (k2 j i hi).2
  have I1 : Integrable (Λ.indicator fun _ => a * b) := (nice_ind mΛ vΛ (Bm.const _)).i
  --> I1 : Integrable (Λ.indicator fun x => a * b) volume
  have I2 : Integrable (Λᶜ.indicator fun x => c * ∫ y in Λ, F (y - x)) :=
    ((tl_int vΛ IF).integral_prod_right.const_mul c).indicator mΛ.compl
  have key := integral_mono (((hn hf).1.const_mul b).add ((hn hg).1.const_mul a)) ((IP.add I1).add I2) (fun x => by
    --> x : Space
    --> ⊢ ((fun x => b * n f x) + fun x => a * n g x) x ≤ ((P + Λ.indicator fun x => a * b) + Λᶜ.indicator fun x => c * ∫ (y : Space) in Λ, F (y - x)) x
    simp only [Pi.add_apply]
    --> ⊢ b * n f x + a * n g x ≤ P x + Λ.indicator (fun x => a * b) x + Λᶜ.indicator (fun x => c * ∫ (y : Space) in Λ, F (y - x)) x
    by_cases hx : x ∈ Λ
    --> hx : x ∈ Λ
    · have e1 (f : Space → ℝ) : ns (mv x (f ·)) = ∫ k, f k ^ 2 := by simp [ns, mv]
      have := pauliQ (nf.mv x) (ng.mv x) (by rwa [e1]) (by
        --> ⊢ ip (mv x fun x => ↑(f x)) (mv x fun x => ↑(g x)) = 0
        rw [← Complex.ofReal_zero, ← ho, ← integral_complex_ofReal, ip]; congr 1; ext k
        --> k : Space  ⊢ (starRingEnd ℂ) (mv x (fun x => ↑(f x)) k) * mv x (fun x => ↑(g x)) k = ↑(f k * g k)
        simp [mv]; linear_combination (f k * g k : ℂ) * ex_neg_mul (dot x k)) h.n h.a h.one
      --> this : ns (mv x fun x => ↑(g x)) * ∑ i ∈ S, (ip φ (Op i (mv x fun x => ↑(f x)) (mv x fun x => ↑(f x)) φ)).re + ns (mv x fun x => ↑(f x)) * ∑ i ∈ S, (ip φ (Op i (mv x fun x => ↑(g x)) (mv x fun x => ↑(g x)) φ)).re - ns (mv x fun x => ↑(f x)) * ns (mv x fun x => ↑(g x)) ≤ ∑ j ∈ S, ∑ i ∈ S.erase j, (ip φ (Op i (mv x fun x => ↑(g x)) (mv x fun x => ↑(g x)) (Op j (mv x fun x => ↑(f x)) (mv x fun x => ↑(f x)) φ))).re
      rw [Finset.sum_congr rfl fun j _ => Finset.sum_congr rfl fun i (hi : i ∈ S.erase j) =>
        ip_op2_ns (Finset.ne_of_mem_erase hi) h.n (nf.mv x) (ng.mv x)] at this
      --> this : … ≤ ∑ j ∈ S, ∑ i ∈ S.erase j, ns (Op i e0 (mv x fun x => ↑(g x)) (Op j e0 (mv x fun x => ↑(f x)) φ))
      simp only [e1, ip_op_ns _ h.n (nf.mv x), ip_op_ns _ h.n (ng.mv x)] at this
      --> this : (∫ (k : Space), g k ^ 2) * ∑ x_1 ∈ S, ns (Op x_1 e0 (mv x fun x => ↑(f x)) φ) + (∫ (k : Space), f k ^ 2) * ∑ x_1 ∈ S, ns (Op x_1 e0 (mv x fun x => ↑(g x)) φ) - (∫ (k : Space), f k ^ 2) * ∫ (k : Space), g k ^ 2 ≤ …
      simpa [hx] using this
    --> hx : x ∉ Λ
    · have p0 : 0 ≤ P x := Finset.sum_nonneg fun _ _ => Finset.sum_nonneg fun _ _ => ns_nonneg _
      rw [Set.indicator_of_notMem hx, Set.indicator_of_mem hx]
      --> ⊢ b * n f x + a * n g x ≤ P x + 0 + c * ∫ (y : Space) in Λ, F (y - x)
      simp only [F, integral_div]
      --> ⊢ b * n f x + a * n g x ≤ P x + 0 + c * ((∫ (a_1 : Space) in Λ, b * ‖ft dot (fun x => ↑(f x)) (a_1 - x)‖ ^ 2 + a * ‖ft dot (fun x => ↑(g x)) (a_1 - x)‖ ^ 2) / c / c)
      rw [integral_add ((If.comp_sub_right x).const_mul b).integrableOn
        ((Ig.comp_sub_right x).const_mul a).integrableOn, integral_const_mul, integral_const_mul,
        mul_div_cancel₀ _ c0.ne', add_div, mul_div_assoc, mul_div_assoc]
      --> ⊢ b * n f x + a * n g x ≤ P x + 0 + (b * ((∫ (a : Space) in Λ, ‖ft dot (fun x => ↑(f x)) (a - x)‖ ^ 2) / c) + a * ((∫ (a : Space) in Λ, ‖ft dot (fun x => ↑(g x)) (a - x)‖ ^ 2) / c))
      linarith [mul_le_mul_of_nonneg_left ((hn hf).2.2 x) b0, mul_le_mul_of_nonneg_left ((hn hg).2.2 x) h0.le])
  --> key : ∫ (x : Space), ((fun x => b * n f x) + fun x => a * n g x) x ≤ ∫ (x : Space), ((P + Λ.indicator fun x => a * b) + Λᶜ.indicator fun x => c * ∫ (y : Space) in Λ, F (y - x)) x
  rw [integral_add' ((hn hf).1.const_mul b) ((hn hg).1.const_mul a), integral_add' (IP.add I1) I2,
    integral_add' IP I1, integral_indicator_const _ mΛ, integral_indicator mΛ.compl] at key
  --> key : (∫ (a : Space), b * n f a) + ∫ (a_1 : Space), a * n g a_1 ≤ (∫ (a : Space), P a) + volume.real Λ • (a * b) + ∫ (x : Space) in Λᶜ, c * ∫ (y : Space) in Λ, F (y - x) ∂volume
  simp only [integral_const_mul, EP, (hn hf).2.1, (hn hg).2.1, smul_eq_mul] at key
  --> key : b * (c * ∑ i ∈ S, av φ i fun x => f x ^ 2) + a * (c * ∑ i ∈ S, av φ i fun x => g x ^ 2) ≤ c * PP S f g φ + volume.real Λ * (a * b) + c * ∫ (a : Space) in Λᶜ, ∫ (y : Space) in Λ, F (y - a) ∂volume
  rw [← hc]; refine le_of_mul_le_mul_left ?_ c0
  --> ⊢ c * (… - a * b * (volume.real Λ / c) - tl Λ F) ≤ c * PP S f g φ
  have : c * (volume.real Λ / c) = volume.real Λ := by field_simp
  unfold tl; /-> ⊢ c * (… - ∫ (x : Space) in Λᶜ, ∫ (y : Space) in Λ, F (y - x)) ≤ c * PP S f g φ -/ linear_combination key - a * b * this

lemma condQ (hf : Loc f) (hg : Loc g) (h0 : 0 < ∫ k, f k ^ 2) :
    ∃ F : Space → ℝ, Integrable F ∧ ∀ (N Λ S) (φ : Cf N → ℂ), MeasurableSet Λ → volume Λ < ⊤ → Sp Λ S φ →
      (∫ k, g k ^ 2) * ∑ i ∈ S, av φ i (f · ^ 2) + (∫ k, f k ^ 2) * ∑ i ∈ S, av φ i (g · ^ 2) -
        2 * (∫ k, f k * g k) * ∑ i ∈ S, av φ i (fun k => f k * g k) -
        ((∫ k, f k ^ 2) * (∫ k, g k ^ 2) - (∫ k, f k * g k) ^ 2) * (volume.real Λ / (2 * π) ^ 3) - tl Λ F ≤
          PP S f g φ := by
  obtain ⟨c, hc⟩ : ∃ c, ∫ k, f k * g k = c * ∫ k, f k ^ 2 := ⟨_, (div_mul_cancel₀ _ h0.ne').symm⟩
  have bf := hf.1; have bg := hg.1
  --> bf : Bm f;  bg : Bm g
  have hl : Loc fun k => g k - c * f k := by
    obtain ⟨R1, h1⟩ := hf.2; obtain ⟨R2, h2⟩ := hg.2
    --> R1 : ℝ;  h1 : ∀ (k : Space), f k ≠ 0 → ‖k‖ ≤ R1;  R2 : ℝ;  h2 : ∀ (k : Space), g k ≠ 0 → ‖k‖ ≤ R2
    refine ⟨by fun_prop, max R1 R2, fun k hk => ?_⟩
    --> k : Space;  hk : (fun k => g k - c * f k) k ≠ 0  ⊢ ‖k‖ ≤ max R1 R2
    by_cases z : f k = 0
    --> z : f k = 0
    · exact le_max_of_le_right (h2 k (by simpa [z] using hk))
    --> z : ¬f k = 0
    · exact le_max_of_le_left (h1 k z)
  have I1 : Integrable (f · ^ 2) := by simpa using hf.nice.sq
  have I2 : Integrable (g · ^ 2) := by simpa using hg.nice.sq
  have I3 := bf.imul hg.nice.i
  --> I3 : Integrable (fun x => f x * g x) volume
  obtain ⟨F, IF, H⟩ := condQ0 hf hl h0 (by
    --> ⊢ ∫ (k : Space), f k * (g k - c * f k) = 0
    simp only [show ∀ k, f k * (g k - c * f k) = f k * g k - c * f k ^ 2 from fun _ => by ring]
    --> ⊢ ∫ (k : Space), f k * g k - c * f k ^ 2 = 0
    rw [integral_sub I3 (I1.const_mul _), integral_const_mul, hc, sub_self])
  --> F : Space → ℝ;  IF : Integrable F volume
  --> H : ∀ (N : ℕ) (Λ : Set Space) (S : Finset (Fin N)) (φ : Cf N → ℂ), MeasurableSet Λ → volume Λ < ⊤ → Sp Λ S φ → (((∫ (k : Space), (g k - c * f k) ^ 2) * ∑ i ∈ S, av φ i fun x => f x ^ 2) + (∫ (k : Space), f k ^ 2) * ∑ i ∈ S, av φ i fun x => (g x - c * f x) ^ 2) - ((∫ (k : Space), f k ^ 2) * ∫ (k : Space), (g k - c * f k) ^ 2) * (volume.real Λ / (2 * π) ^ 3) - tl Λ F ≤ PP S f (fun k => g k - c * f k) φ
  refine ⟨F, IF, fun N Λ S φ mΛ vΛ h => ?_⟩
  --> N : ℕ;  Λ : Set Space;  S : Finset (Fin N);  φ : Cf N → ℂ;  mΛ : MeasurableSet Λ;  vΛ : volume Λ < ⊤
  --> h : Sp Λ S φ
  refine le_of_eq_of_le ?_ ((H N Λ S φ mΛ vΛ h).trans_eq (Finset.sum_congr rfl fun j hj =>
    Finset.sum_congr rfl fun i hi => Pr_sub h.a (Finset.mem_of_mem_erase hi) hj
      (Finset.ne_of_mem_erase hi) h.n hf.nice hg.nice c))
  --> ⊢ … = (((∫ (k : Space), (g k - c * f k) ^ 2) * ∑ i ∈ S, av φ i fun x => f x ^ 2) + (∫ (k : Space), f k ^ 2) * ∑ i ∈ S, av φ i fun x => (g x - c * f x) ^ 2) - ((∫ (k : Space), f k ^ 2) * ∫ (k : Space), (g k - c * f k) ^ 2) * (volume.real Λ / (2 * π) ^ 3) - tl Λ F
  simp only [show ∀ k, (g k - c * f k) ^ 2 = g k ^ 2 + c ^ 2 * f k ^ 2 - 2 * c * (f k * g k) from fun _ => by ring]
  rw [integral_sub (by exact I2.add (I1.const_mul _)) (I3.const_mul _), integral_add I2 (I1.const_mul _)]
  simp (disch := fun_prop) only [av_sub h.n, av_add h.n, av_mul, integral_const_mul, hc,
    Finset.sum_add_distrib, Finset.sum_sub_distrib, ← Finset.mul_sum]
  ring

end EG
end
end A3

section A4
open MeasureTheory Function
open scoped ComplexConjugate Real
noncomputable section
namespace EG

/-! The states of the problem, in momentum space. -/

variable {N up : ℕ} {ψ : Cf N → ℝ} {i j : Fin N} {S : Finset (Fin N)} {Λ : Set Space}

lemma nice_cont {u : Cf N → ℝ} (h : Continuous u) (c : HasCompactSupport u) : Nice u :=
  ⟨⟨h.measurable, c.exists_bound_of_continuous h⟩, h.integrable_of_hasCompactSupport c⟩
lemma st_nice (h : IsState N up ψ) : Nice fun x => (ψ x : ℂ) := (nice_cont h.1.continuous h.2.1).ofReal
def cN (N : ℕ) : ℝ := √((2 * π) ^ (3 * N))⁻¹
lemma cN_sq : cN N ^ 2 = ((2 * π) ^ (3 * N))⁻¹ := Real.sq_sqrt (by positivity)
def Fo (u : Cf N → ℂ) (p : Cf N) : ℂ := cN N * ft dots u p
abbrev Phi (ψ : Cf N → ℝ) : Cf N → ℂ := Fo fun x => ψ x
lemma Fo_sq (u : Cf N → ℂ) (p) : ‖Fo u p‖ ^ 2 = ((2 * π) ^ (3 * N))⁻¹ * ‖ft dots u p‖ ^ 2 := by
  rw [← cN_sq]; /-> ⊢ ‖Fo u p‖ ^ 2 = cN N ^ 2 * ‖ft dots u p‖ ^ 2 -/ simp [Fo, mul_pow]
lemma ns_Fo {u : Cf N → ℂ} (h : Nice u) : ns (Fo u) = ns u := by
  rw [ns]; simp only [Fo_sq, integral_const_mul]; rw [← ns, (planchN N).ns h]; /-> ⊢ ((2 * π) ^ (3 * N))⁻¹ * ((2 * π) ^ (3 * N) * ns u) = ns u -/ field_simp
lemma phi_nice (h : IsState N up ψ) : Nice (Phi ψ) :=
  Nice.mul ⟨ft_bm measurable_dots (st_nice h), ftN_int (Complex.ofRealCLM.contDiff.comp h.1)
    (h.2.1.comp_left (g := Complex.ofReal) rfl)⟩ (Bm.const _)
lemma st_ns (h : IsState N up ψ) : ns (fun x => (ψ x : ℂ)) = 1 := by simpa [ns] using h.2.2.2

lemma dots_single (i : Fin N) (q) (x : Cf N) : dots (Pi.single i q) x = dot q (x i) := by
  rw [dots, Finset.sum_eq_single i] <;> simp +contextual
lemma add_dots (p a x : Cf N) : dots (p + a) x = dots p x + dots a x := by
  simp [dots, Finset.sum_add_distrib]
lemma dots_upd (i : Fin N) (k) (p x : Cf N) :
    dots (update p i k) x = dots (update p i 0) x + dot k (x i) := by
  rw [← dots_single, ← add_dots]; congr 1; funext m; by_cases a : m = i
  --> m : Fin N;  a : m = i  ⊢ update p i k m = (update p i 0 + Pi.single i k) m
  · subst a; /-> ⊢ update p m k m = (update p m 0 + Pi.single m k) m -/ simp
  --> m : Fin N;  a : ¬m = i  ⊢ update p i k m = (update p i 0 + Pi.single i k) m
  · simp [a]
lemma dots_upd0 (i : Fin N) (k) (p x : Cf N) :
    dots (update p i 0) (update x i k) = dots (update p i 0) x :=
  Finset.sum_congr rfl fun m _ => by by_cases a : m = i <;> simp [update_apply, a]

lemma rho_ns (h : IsState N up ψ) (q : Space) (β : ℂ) :
    ns (fun p => ∑ i, sh i q (Phi ψ) p - β * Phi ψ p) =
      ∫ x : Cf N, ‖∑ i, ex (-dot q (x i)) - β‖ ^ 2 * ψ x ^ 2 := by
  have n := st_nice h
  --> n : Nice fun x => ↑(ψ x)
  have I (p : Cf N) : Integrable fun x => ex (-dots p x) * ψ x := (n.mul (Bm.ex (by fun_prop))).i
  have := ns_Fo (n.mul (u := fun x : Cf N => ∑ i, ex (-dot q (x i)) - β)
    ((Bm.sum _ fun i => Bm.ex (by fun_prop)).sub (Bm.const _)))
  --> this : ns (Fo fun x => (∑ i, ex (-dot q (x i)) - β) * ↑(ψ x)) = ns fun x => (∑ i, ex (-dot q (x i)) - β) * ↑(ψ x)
  refine Eq.trans ?_ (this.trans (by simp [ns, mul_pow]))
  --> ⊢ (ns fun p => ∑ i, sh i q (Phi ψ) p - β * Phi ψ p) = ns (Fo fun x => (∑ i, ex (-dot q (x i)) - β) * ↑(ψ x))
  congr 1; ext p; simp only [sh, Phi, Fo, ft]
  --> p : Cf N
  --> ⊢ (∑ i, ↑(cN N) * ∫ (x : Cf N), ex (-dots (p + Pi.single i q) x) * ↑(ψ x)) - β * (↑(cN N) * ∫ (x : Cf N), ex (-dots p x) * ↑(ψ x)) = ↑(cN N) * ∫ (x : Cf N), ex (-dots p x) * ((∑ i, ex (-dot q (x i)) - β) * ↑(ψ x))
  rw [← Finset.mul_sum, mul_left_comm, ← mul_sub, ← integral_finset_sum _ fun i _ => I _,
    ← integral_const_mul β, ← integral_sub (integrable_finset_sum _ fun i _ => I _) ((I _).const_mul _)]
  --> ⊢ ↑(cN N) * ∫ (a : Cf N), ∑ i, ex (-dots (p + Pi.single i q) a) * ↑(ψ a) - β * (ex (-dots p a) * ↑(ψ a)) = …
  congr 2; ext x; simp only [add_dots, dots_single, neg_add, ex_add, ← Finset.sum_mul, ← Finset.mul_sum]
  --> x : Cf N  ⊢ (ex (-dots p x) * ∑ i, ex (-dot q (x i))) * ↑(ψ x) - β * (ex (-dots p x) * ↑(ψ x)) = …
  ring

def ins (k : Space) : ℝ := if ‖k‖ < radius * fermiMomentum then 1 else 0
@[fun_prop] lemma ins_bm : Bm ins :=
  ⟨Measurable.ite (measurableSet_lt (by fun_prop) (by fun_prop)) (by fun_prop) (by fun_prop), 1,
    fun k => by unfold ins; /-> ⊢ ‖if ‖k‖ < radius * fermiMomentum then 1 else 0‖ ≤ 1 -/ split <;> simp⟩
lemma inside_eq (h : IsState N up ψ) : inside ψ = ∑ i, av (Phi ψ) i ins := by
  simp only [av]; rw [← integral_finset_sum _ fun i _ => av_int (phi_nice h) i ins_bm, inside]
  --> ⊢ ∫ (p : Fin N → Space), (∑ i, if ‖p i‖ < radius * fermiMomentum then 1 else 0) * momentumDensity ψ p = ∫ (a : Cf N), ∑ i, ins (a i) * ‖Phi ψ a‖ ^ 2
  congr 1; ext p; rw [← Finset.sum_mul, Fo_sq, momentumDensity, div_eq_inv_mul, ft]
  --> p : Fin N → Space
  --> ⊢ … * (((2 * π) ^ (3 * N))⁻¹ * ‖∫ (x : Fin N → Space), Complex.exp (-Complex.I * ↑(∑ i, ∑ k, (p i).ofLp k * (x i).ofLp k)) * ↑(ψ x)‖ ^ 2) = (∑ i, ins (p i)) * (((2 * π) ^ (3 * N))⁻¹ * ‖∫ (x : Cf N), ex (-dots p x) * ↑(ψ x)‖ ^ 2)
  congr 5; ext x; simp only [ex, dots, dot_eq, Complex.ofReal_neg]; congr 2; /-> x : Fin N → Space  ⊢ -Complex.I * ↑(∑ x_1, ∑ x_2, (p x_1).ofLp x_2 * (x x_1).ofLp x_2) = -↑(∑ x_1, ∑ x_2, (p x_1).ofLp x_2 * (x x_1).ofLp x_2) * Complex.I -/ ring

lemma kinetic_eq (h : IsState N up ψ) :
    (∀ i, Integrable fun p : Cf N => ‖p i‖ ^ 2 * ‖Phi ψ p‖ ^ 2) ∧
      kinetic ψ = 1 / 2 * ∑ i, av (Phi ψ) i (‖·‖ ^ 2) := by
  have n (v : Cf N) : Nice fun x => fderiv ℝ ψ x v :=
    nice_cont ((h.1.continuous_fderiv (by simp)).clm_apply continuous_const) (h.2.1.fderiv_apply ℝ v)
  have e (v p : Cf N) : ft dots (fun x => (fderiv ℝ ψ x v : ℝ)) p = Complex.I * dots p v * ft dots (ψ ·) p := by
    let L : Cf N →L[ℝ] ℂ := (-Complex.I) • Complex.ofRealCLM.comp
      (∑ i, (innerSL ℝ (p i)).comp (ContinuousLinearMap.proj i))
    have hL (x) : L x = -Complex.I * dots p x := by simp [L, dots, dot]
    have hE (x) : ex (-dots p x) = Complex.exp (L x) := by rw [hL, ex]; congr 1; push_cast; /-> ⊢ -↑(dots p x) * Complex.I = -Complex.I * ↑(dots p x) -/ ring
    have d1 (x) : HasFDerivAt (fun x => ex (-dots p x)) (ex (-dots p x) • L) x := by
      simp only [hE]; /-> ⊢ HasFDerivAt (fun x => Complex.exp (L x)) (Complex.exp (L x) • L) x -/ exact L.hasFDerivAt.cexp
    have d2 (x) : HasFDerivAt (fun x => (ψ x : ℂ)) (Complex.ofRealCLM.comp (fderiv ℝ ψ x)) x :=
      Complex.ofRealCLM.hasFDerivAt.comp x (h.1.differentiable (by simp) x).hasFDerivAt
    have b : Bm fun x => ex (-dots p x) := Bm.ex (by fun_prop)
    have := integral_mul_fderiv_eq_neg_fderiv_mul_of_integrable (μ := volume) (v := v)
      (f := fun x => ex (-dots p x)) (g := fun x => (ψ x : ℂ))
    simp only [(d1 _).fderiv, (d2 _).fderiv] at this
    refine (this ((b.mul (Bm.const (L v))).imul (st_nice h).i) (b.imul (n v).ofReal.i) (b.imul (st_nice h).i)
      (fun x _ => (d1 x).differentiableAt) (fun x _ => (d2 x).differentiableAt)).trans ?_
    --> ⊢ -∫ (x : Cf N), (ex (-dots p x) • L) v * ↑(ψ x) = Complex.I * ↑(dots p v) * ft dots (fun x => ↑(ψ x)) p
    rw [ft, ← integral_const_mul, ← integral_neg]; congr 1; ext x; simp [hL]; /-> x : Cf N  ⊢ ex (-dots p x) * (Complex.I * ↑(dots p v)) * ↑(ψ x) = Complex.I * ↑(dots p v) * (ex (-dots p x) * ↑(ψ x)) -/ ring
  have e2 (i k) (p : Cf N) : p i k ^ 2 * ‖Phi ψ p‖ ^ 2 =
      ‖Fo (fun x => (fderiv ℝ ψ x (Pi.single i (EuclideanSpace.single k 1)) : ℝ)) p‖ ^ 2 := by
    have : dots p (Pi.single i (EuclideanSpace.single k 1)) = p i k := by
      rw [dots, Finset.sum_eq_single i] <;> simp +contextual [dot_eq]
    rw [Fo_sq, Fo_sq, e, this]; generalize ((2 * π) ^ (3 * N))⁻¹ = c; simp [mul_pow]; /-> c : ℝ  ⊢ (p i).ofLp k ^ 2 * (c * ‖ft dots (fun x => ↑(ψ x)) p‖ ^ 2) = c * ((p i).ofLp k ^ 2 * ‖ft dots (fun x => ↑(ψ x)) p‖ ^ 2) -/ ring
  have I (i k) : Integrable fun p : Cf N => p i k ^ 2 * ‖Phi ψ p‖ ^ 2 := by
    simp only [e2]; simp only [Fo_sq]; /-> ⊢ Integrable (fun p => ((2 * π) ^ (3 * N))⁻¹ * ‖ft dots (fun x => ↑((fderiv ℝ ψ x) (Pi.single i (EuclideanSpace.single k 1)))) p‖ ^ 2) volume -/ exact (planchN N _ _ (n _).ofReal (st_nice h)).1.const_mul _
  have J (v) : Integrable fun x => fderiv ℝ ψ x v ^ 2 := by simpa using (n v).sq
  simp only [av, EuclideanSpace.real_norm_sq_eq, Finset.sum_mul]
  --> ⊢ (∀ (i : Fin N), Integrable (fun p => ∑ i_1, (p i).ofLp i_1 ^ 2 * ‖Phi ψ p‖ ^ 2) volume) ∧ kinetic ψ = 1 / 2 * ∑ i, ∫ (p : Cf N), ∑ i_1, (p i).ofLp i_1 ^ 2 * ‖Phi ψ p‖ ^ 2
  refine ⟨fun i => integrable_finset_sum _ fun k _ => I i k, ?_⟩
  --> ⊢ kinetic ψ = 1 / 2 * ∑ i, ∫ (p : Cf N), ∑ i_1, (p i).ofLp i_1 ^ 2 * ‖Phi ψ p‖ ^ 2
  rw [kinetic, integral_finset_sum _ fun i _ => integrable_finset_sum _ fun k _ => J _]
  --> ⊢ 1 / 2 * ∑ i, ∫ (a : Cf N), ∑ i_1, (fderiv ℝ ψ a) (Pi.single i (EuclideanSpace.single i_1 1)) ^ 2 = …
  congr 2; ext i
  --> i : Fin N
  --> ⊢ ∫ (a : Cf N), ∑ i_1, (fderiv ℝ ψ a) (Pi.single i (EuclideanSpace.single i_1 1)) ^ 2 = ∫ (p : Cf N), ∑ i_1, (p i).ofLp i_1 ^ 2 * ‖Phi ψ p‖ ^ 2
  rw [integral_finset_sum _ fun k _ => J _, integral_finset_sum _ fun k _ => I i k]
  --> ⊢ ∑ i_1, ∫ (a : Cf N), … = ∑ i_1, ∫ (a : Cf N), (a i).ofLp i_1 ^ 2 * ‖Phi ψ a‖ ^ 2
  congr 1; ext k; simp only [e2]; rw [← ns, ns_Fo (n _).ofReal]; /-> k : Fin 3  ⊢ ∫ (a : Cf N), (fderiv ℝ ψ a) (Pi.single i (EuclideanSpace.single k 1)) ^ 2 = ns fun x => ↑((fderiv ℝ ψ x) (Pi.single i (EuclideanSpace.single k 1))) -/ simp [ns]

def UU (i : Fin N) (u : Space → ℂ) (χ : Cf N → ℂ) (p : Cf N) : ℂ :=
  cN N * ∫ x, ex (-dots (update p i 0) x) * χ x * u (x i)

lemma pauli_supp {χ : Cf N → ℂ} (h : Nice χ) (h1 : ns χ = 1) (ha : Anti S χ) (mΛ : MeasurableSet Λ)
    (vΛ : volume Λ < ⊤) (hs : ∀ x, χ x ≠ 0 → ∀ i, x i ∈ Λ) {u : Space → ℂ} (hu : Bm u) :
    ∑ i ∈ S, mn i (fun p => ‖UU i u χ p‖ ^ 2) ≤ (∫ y in Λ, ‖u y‖ ^ 2) / (2 * π) ^ 3 := by
  obtain ⟨w, hw⟩ : ∃ w, w = Λ.indicator fun y => conj (u y) := ⟨_, rfl⟩
  have nw : Nice w := hw ▸ nice_ind mΛ vΛ hu.cj
  have e1 : ns w = ∫ y in Λ, ‖u y‖ ^ 2 := by
    rw [← integral_indicator mΛ, ns]; congr 1; ext y; /-> y : Space  ⊢ ‖w y‖ ^ 2 = Λ.indicator (fun y => ‖u y‖ ^ 2) y -/ by_cases a : y ∈ Λ <;> simp [hw, a]
  have := pauli nw h ha
  --> this : ∑ i ∈ S, (ip χ (Op i w w χ)).re ≤ ns w * ns χ
  rw [h1, mul_one, e1] at this
  --> this : ∑ i ∈ S, (ip χ (Op i w w χ)).re ≤ ∫ (y : Space) in Λ, ‖u y‖ ^ 2
  rw [le_div_iff₀ (by positivity), Finset.sum_mul]
  --> ⊢ ∑ i ∈ S, (mn i fun p => ‖UU i u χ p‖ ^ 2) * (2 * π) ^ 3 ≤ ∫ (y : Space) in Λ, ‖u y‖ ^ 2
  refine le_of_eq_of_le (Finset.sum_congr rfl fun i _ => ?_) this
  --> i : Fin N;  x✝ : i ∈ S  ⊢ (mn i fun p => ‖UU i u χ p‖ ^ 2) * (2 * π) ^ 3 = (ip χ (Op i w w χ)).re
  have e (p) : Fo (Op i e0 w χ) p = ft dot e0 (p i) * UU i u χ p := by
    rw [Fo, UU, mul_left_comm, mul_comm (ft dot _ _), ft, ft, ← integral_prod_mul]; congr 1
    --> ⊢ ∫ (x : Cf N), ex (-dots p x) * Op i e0 w χ x = ∫ (z : Cf N × Space), ex (-dots (update p i 0) z.1) * χ z.1 * u (z.1 i) * (ex (-dot (p i) z.2) * e0 z.2) ∂volume.prod volume
    have I := ((nice_sw i e0_nice h).mul ((Bm.ex (u := fun z : Cf N × Space => -dots p z.1) (by fun_prop)).mul
      (nw.b.cj.comp measurable_snd))).i
    --> I : Integrable (fun x => ex (-dots p x.1) * (starRingEnd ℂ) (w x.2) * (χ (update x.1 i x.2) * e0 (x.1 i))) volume
    refine Eq.trans ?_ ((integral_prod _ I).symm.trans ((int_comp (sw_mp i) (sw_sw i) _).symm.trans ?_))
    --> ⊢ … = ∫ (x : Cf N) (y : Space), ex (-dots p (x, y).1) * (starRingEnd ℂ) (w (x, y).2) * (χ (update (x, y).1 i (x, y).2) * e0 ((x, y).1 i))
    · simp only [Op, con, ← integral_const_mul]; congr 1; ext x; congr 1; ext k; /-> x : Cf N;  k : Space  ⊢ ex (-dots p x) * (e0 (x i) * ((starRingEnd ℂ) (w k) * χ (update x i k))) = ex (-dots p x) * (starRingEnd ℂ) (w k) * (χ (update x i k) * e0 (x i)) -/ ring
    --> ⊢ ∫ (x : Cf N × Space), ex (-dots p (sw i x).1) * (starRingEnd ℂ) (w (sw i x).2) * (χ (update (sw i x).1 i (sw i x).2) * e0 ((sw i x).1 i)) = …
    · congr 1; ext z
      --> z : Cf N × Space
      --> ⊢ ex (-dots p (sw i z).1) * (starRingEnd ℂ) (w (sw i z).2) * (χ (update (sw i z).1 i (sw i z).2) * e0 ((sw i z).1 i)) = …
      by_cases a : χ z.1 = 0
      --> a : χ z.1 = 0
      · simp [sw, a]
      --> a : ¬χ z.1 = 0
      have := dots_upd i (p i) p (update z.1 i z.2)
      --> this : dots (update p i (p i)) (update z.1 i z.2) = dots (update p i 0) (update z.1 i z.2) + dot (p i) (update z.1 i z.2 i)
      simp only [update_eq_self, dots_upd0, update_self] at this
      --> this : dots p (update z.1 i z.2) = dots (update p i 0) z.1 + dot (p i) z.2
      simp [sw, this, ex_add, hw, hs _ a i]; /-> ⊢ ex (-dot (p i) z.2) * ex (-dots (update p i 0) z.1) * u (z.1 i) * (χ z.1 * e0 z.2) = … -/ ring
  rw [ip_op_ns i h nw, ← ns_Fo (h.op i e0_nice nw), ns]
  --> ⊢ (mn i fun p => ‖UU i u χ p‖ ^ 2) * (2 * π) ^ 3 = ∫ (x : Cf N), ‖Fo (Op i e0 w χ) x‖ ^ 2
  simp only [e, norm_mul, mul_pow ‖_‖]
  --> ⊢ (mn i fun p => ‖UU i u χ p‖ ^ 2) * (2 * π) ^ 3 = ∫ (x : Cf N), ‖ft dot e0 (x i)‖ ^ 2 * ‖UU i u χ x‖ ^ 2
  rw [mn_eq (F := fun p => ‖UU i u χ p‖ ^ 2) (by simp [UU]) (fun k => ‖ft dot e0 k‖ ^ 2), ← ns,
    planch3.ns e0_nice, e0_ns, mul_one]

lemma mk_sp (h : IsState N up ψ) (hS : ∀ i ∈ S, ∀ j ∈ S, (i.val < up ↔ j.val < up))
    (mΛ : MeasurableSet Λ) (vΛ : volume Λ < ⊤) (hs : ∀ x, ψ x ≠ 0 → ∀ i, x i ∈ Λ) : Sp Λ S (Phi ψ) := by
  have ha : Anti S fun x => ψ x := fun i hi j hj hij x => by simp [h.2.2.1 i j hij (hS i hi j hj)]
  have P {u} := pauli_supp (st_nice h) (st_ns h) ha mΛ vΛ (by simpa using hs) (u := u)
  --> P : ∀ {u : Space → ℂ}, Bm u → (∑ i ∈ S, mn i fun p => ‖UU i u (fun x => ↑(ψ x)) p‖ ^ 2) ≤ (∫ (y : Space) in Λ, ‖u y‖ ^ 2) / (2 * π) ^ 3
  refine ⟨phi_nice h, (ns_Fo (st_nice h)).trans (st_ns h), fun i hi j hj hij p => ?_, fun k => ?_, fun f hf => ?_⟩
  --> i : Fin N;  hi : i ∈ S;  j : Fin N;  hj : j ∈ S;  hij : i ≠ j;  p : Fin N → Space
  --> ⊢ Phi ψ (p ∘ ⇑(Equiv.swap i j)) = -Phi ψ p
  · simp only [Phi, Fo, ft]
    --> ⊢ ↑(cN N) * ∫ (x : Cf N), ex (-dots (p ∘ ⇑(Equiv.swap i j)) x) * ↑(ψ x) = -(↑(cN N) * ∫ (x : Cf N), ex (-dots p x) * ↑(ψ x))
    rw [← mul_neg, ← integral_neg, ← int_comp (perm_mp (Equiv.swap i j)) (fun x => by funext m; /-> x : Cf N;  m : Fin N  ⊢ ((x ∘ ⇑(Equiv.swap i j)) ∘ ⇑(Equiv.swap i j)) m = x m -/ simp)]
    --> ⊢ ↑(cN N) * ∫ (x : Cf N), ex (-dots (p ∘ ⇑(Equiv.swap i j)) (x ∘ ⇑(Equiv.swap i j))) * ↑(ψ (x ∘ ⇑(Equiv.swap i j))) = ↑(cN N) * ∫ (a : Cf N), -(ex (-dots p a) * ↑(ψ a))
    congr 2; ext x
    --> x : Cf N  ⊢ … = -(ex (-dots p x) * ↑(ψ x))
    have : dots (p ∘ Equiv.swap i j) (x ∘ Equiv.swap i j) = dots p x :=
      Equiv.sum_comp (Equiv.swap i j) fun m => dot (p m) (x m)
    simp [this, h.2.2.1 i j hij (hS i hi j hj)]
  --> k : Space  ⊢ (∑ i ∈ S, mn i fun p => ‖Phi ψ (update p i k)‖ ^ 2) ≤ volume.real Λ / (2 * π) ^ 3
  · refine le_of_eq_of_le ?_ ((P (u := fun y => ex (-dot k y)) (Bm.ex (by fun_prop))).trans_eq (by simp))
    --> ⊢ … = ∑ i ∈ S, mn i fun p => ‖UU i (fun y => ex (-dot k y)) (fun x => ↑(ψ x)) p‖ ^ 2
    congr 1; ext i; congr 1; ext p; simp only [Phi, Fo, ft, UU]; congr 4; ext x
    --> i : Fin N;  p x : Cf N
    --> ⊢ ex (-dots (update p i k) x) * ↑(ψ x) = ex (-dots (update p i 0) x) * ↑(ψ x) * ex (-dot k (x i))
    rw [dots_upd, neg_add, ex_add]; /-> ⊢ ex (-dots (update p i 0) x) * ex (-dot k (x i)) * ↑(ψ x) = … -/ ring
  --> f : Space → ℂ;  hf : Nice f
  --> ⊢ (∑ i ∈ S, mn i fun p => ‖con i f (Phi ψ) p‖ ^ 2) ≤ (∫ (y : Space) in Λ, ‖ft dot (fun k => (starRingEnd ℂ) (f k)) y‖ ^ 2) / (2 * π) ^ 3
  · refine le_of_eq_of_le ?_ (P (ft_bm measurable_dot hf.cj))
    --> ⊢ … = ∑ i ∈ S, mn i fun p => ‖UU i (ft dot fun k => (starRingEnd ℂ) (f k)) (fun x => ↑(ψ x)) p‖ ^ 2
    congr 1; ext i; congr 1; ext p; congr 2
    --> i : Fin N;  p : Cf N
    --> ⊢ con i f (Phi ψ) p = UU i (ft dot fun k => (starRingEnd ℂ) (f k)) (fun x => ↑(ψ x)) p
    simp only [con, Phi, Fo, ft, UU, mul_left_comm _ (cN N : ℂ)]; rw [integral_const_mul]; congr 1
    --> ⊢ ∫ (a : Space), (starRingEnd ℂ) (f a) * ∫ (x : Cf N), ex (-dots (update p i a) x) * ↑(ψ x) = ∫ (x : Cf N), ex (-dots (update p i 0) x) * ↑(ψ x) * ∫ (x_1 : Space), ex (-dot (x i) x_1) * (starRingEnd ℂ) (f x_1)
    simp only [← integral_const_mul]
    --> ⊢ ∫ (a : Space) (a_1 : Cf N), (starRingEnd ℂ) (f a) * (ex (-dots (update p i a) a_1) * ↑(ψ a_1)) = ∫ (x : Cf N) (a : Space), … * (ex (-dot (x i) a) * (starRingEnd ℂ) (f a))
    rw [integral_integral_swap]
    --> ⊢ ∫ (y : Cf N) (x : Space), (starRingEnd ℂ) (f x) * (ex (-dots (update p i x) y) * ↑(ψ y)) = …
    · congr 1; ext x; congr 1; ext k; rw [dots_upd, neg_add, ex_add, dot_comm]; /-> x : Cf N;  k : Space  ⊢ (starRingEnd ℂ) (f k) * (ex (-dots (update p i 0) x) * ex (-dot (x i) k) * ↑(ψ x)) = … * (ex (-dot (x i) k) * (starRingEnd ℂ) (f k)) -/ ring
    --> ⊢ Integrable (uncurry fun a a_1 => …) (volume.prod volume)
    · exact ((hf.cj.prod (st_nice h)).mul (Bm.ex (u := fun z : Space × Cf N => -dots (update p i z.1) z.2)
        (by fun_prop))).i.congr (ae_of_all _ fun z => by simp only [uncurry]; /-> z : Space × Cf N  ⊢ ex (-dots (update p i z.1) z.2) * ((starRingEnd ℂ) (f z.1) * ↑(ψ z.2)) = (starRingEnd ℂ) (f z.1) * (ex (-dots (update p i z.1) z.2) * ↑(ψ z.2)) -/ ring)

end EG
end
end A4

section A5
open MeasureTheory Function Finset
open scoped ComplexConjugate Real
noncomputable section
namespace EG

/-! The G conditions (uncertainty relations), and the sum rules that tie them to P and Q. -/

section HasI
variable {X : Type*} [MeasurableSpace X] {μ : Measure X} {F G : X → ℝ} {a b : ℝ}
def HasI (μ : Measure X) (F : X → ℝ) (v : ℝ) : Prop := Integrable F μ ∧ ∫ x, F x ∂μ = v
lemma HasI.add (h : HasI μ F a) (g : HasI μ G b) : HasI μ (fun x => F x + G x) (a + b) :=
  ⟨h.1.add g.1, by rw [integral_add h.1 g.1, h.2, g.2]⟩
lemma HasI.sub (h : HasI μ F a) (g : HasI μ G b) : HasI μ (fun x => F x - G x) (a - b) :=
  ⟨h.1.sub g.1, by rw [integral_sub h.1 g.1, h.2, g.2]⟩
lemma HasI.mul (h : HasI μ F a) (c : ℝ) : HasI μ (fun x => c * F x) (c * a) :=
  ⟨h.1.const_mul c, by rw [integral_const_mul, h.2]⟩
lemma HasI.sum {ι : Type*} (s : Finset ι) {F : ι → X → ℝ} {a : ι → ℝ} (h : ∀ i ∈ s, HasI μ (F i) (a i)) :
    HasI μ (fun x => ∑ i ∈ s, F i x) (∑ i ∈ s, a i) := …  -- left out, as it's much like another proof
lemma HasI.congr (h : HasI μ F a) (e : ∀ x, F x = G x) (e2 : a = b) : HasI μ G b := by
  rwa [← funext e, ← e2]
lemma HasI.le (h : HasI μ F a) (g : HasI μ G b) (e : ∀ x, F x ≤ G x) : a ≤ b := by
  rw [← h.2, ← g.2]; exact integral_mono h.1 g.1 e
lemma HasI.neg {F : Space → ℝ} (h : HasI volume F a) : HasI volume (fun x => F (-x)) a :=
  ⟨h.1.comp_neg, (integral_neg_eq_self F _).trans h.2⟩
end HasI

variable {N : ℕ} {φ χ : Cf N → ℂ} {i j : Fin N} {S : Finset (Fin N)} {Λ : Set Space}

lemma av_fub (h : Nice φ) (i) {K : Space → Space → ℝ} (hK : Bm fun z : Space × Space => K z.1 z.2)
    {w : Space → ℝ} (hw : Nice w) (c : ℝ) :
    HasI volume (fun q => av φ i fun k => K q k * w (c • k - q)) (av φ i fun k => ∫ q, K q k * w (c • k - q)) := by
  have mp : MeasurePreserving (fun z : Cf N × Space => (z.1, c • z.1 i - z.2)) :=
    (MeasurePreserving.id volume).skew_product (g := fun (p : Cf N) q => c • p i - q) (by unfold uncurry; /-> ⊢ Measurable fun a => (fun p q => c • p i - q) a.1 a.2 -/ fun_prop)
      (ae_of_all _ fun p => Measure.map_sub_left_eq_self _ _)
  have I : Integrable (uncurry fun (p : Cf N) q => K q (p i) * w (c • p i - q) * ‖φ p‖ ^ 2) (volume.prod volume) :=
    ((hK.comp (g := fun z : Cf N × Space => (z.2, z.1 i)) (by fun_prop)).imul
      (mp.integrable_comp_of_integrable (h.sq.mul_prod hw.i))).congr (ae_of_all _ fun z => by
        --> z : Cf N × Space
        --> ⊢ (fun x => K (x.2, x.1 i).1 (x.2, x.1 i).2 * ((fun z => ‖φ z.1‖ ^ 2 * w z.2) ∘ fun z => (z.1, c • z.1 i - z.2)) x) z = uncurry (fun p q => K q (p i) * w (c • p i - q) * ‖φ p‖ ^ 2) z
        simp only [uncurry, comp]; /-> ⊢ K z.2 (z.1 i) * (‖φ z.1‖ ^ 2 * w (c • z.1 i - z.2)) = K z.2 (z.1 i) * w (c • z.1 i - z.2) * ‖φ z.1‖ ^ 2 -/ ring)
  exact ⟨I.integral_prod_right, (integral_integral_swap I).symm.trans (by simp only [av, integral_mul_const])⟩

def T1 (φ : Cf N → ℂ) (q : Space) (t : Space → Space → ℝ) (i : Fin N) (p : Cf N) : ℂ :=
  t (p i + q) (p i) * sh i q φ p
abbrev Bm2 (t : Space → Space → ℝ) : Prop := Bm fun z : Space × Space => t z.1 z.2
variable {t t' : Space → Space → ℝ}
lemma Nice.t1 (h : Nice φ) (ht : Bm2 t) (q i) : Nice (T1 φ q t i) :=
  (h.sh i q).mul (ht.ofReal.comp (g := fun p : Cf N => (p i + q, p i)) (by fun_prop))
def BB (φ : Cf N → ℂ) (q : Space) (t t' : Space → Space → ℝ) (i j : Fin N) : ℝ :=
  (ip (T1 φ q t i) (T1 φ q t' j)).re

lemma BB_diag (q) : BB φ q t t' i i = av φ i fun k => t k (k - q) * t' k (k - q) := by
  rw [BB, ← ip_shift _ _ (-Pi.single i q), ← Complex.ofReal_re (av _ _ _), av, ← integral_complex_ofReal, ip]
  --> ⊢ (∫ (x : Cf N), (starRingEnd ℂ) (T1 φ q t i (x + -Pi.single i q)) * T1 φ q t' i (x + -Pi.single i q)).re = (∫ (x : Cf N), ↑(t (x i) (x i - q) * t' (x i) (x i - q) * ‖φ x‖ ^ 2)).re
  congr 2; ext p; simp [T1, sh, ← Complex.conj_mul', sub_eq_add_neg]; /-> p : Cf N  ⊢ ↑(t (p i) (p i + -q)) * (starRingEnd ℂ) (φ p) * (↑(t' (p i) (p i + -q)) * φ p) = ↑(t (p i) (p i + -q)) * ↑(t' (p i) (p i + -q)) * ((starRingEnd ℂ) (φ p) * φ p) -/ ring

lemma BB_neg (hij : i ≠ j) (he : ∀ p h, t p h = t h p) (ho : ∀ p h, t' p h = -t' h p) (q) :
    BB φ (-q) t t' i j = -BB φ q t t' i j := by
  rw [BB, ← ip_shift _ _ (Pi.single i q + Pi.single j q), BB, ip_re_comm, ← Complex.neg_re, ip, ip, ← integral_neg]
  --> ⊢ (∫ (x : Cf N), (starRingEnd ℂ) (T1 φ (-q) t' j (x + (Pi.single i q + Pi.single j q))) * T1 φ (-q) t i (x + (Pi.single i q + Pi.single j q))).re = (∫ (a : Cf N), -((starRingEnd ℂ) (T1 φ q t i a) * T1 φ q t' j a)).re
  congr 2; ext p
  --> p : Cf N
  --> ⊢ (starRingEnd ℂ) (T1 φ (-q) t' j (p + (Pi.single i q + Pi.single j q))) * T1 φ (-q) t i (p + (Pi.single i q + Pi.single j q)) = -((starRingEnd ℂ) (T1 φ q t i p) * T1 φ q t' j p)
  have a : p + (Pi.single i q + Pi.single j q) + Pi.single j (-q) = p + Pi.single i q := by
    rw [Pi.single_neg]; /-> ⊢ p + (Pi.single i q + Pi.single j q) + -Pi.single j q = p + Pi.single i q -/ abel
  have b : p + (Pi.single i q + Pi.single j q) + Pi.single i (-q) = p + Pi.single j q := by
    rw [Pi.single_neg]; /-> ⊢ p + (Pi.single i q + Pi.single j q) + -Pi.single i q = p + Pi.single j q -/ abel
  simp only [T1, sh, a, b]; simp [hij, hij.symm, he (p i), ho (p j)]; /-> ⊢ ↑(t' (p j + q) (p j)) * (starRingEnd ℂ) (φ (p + Pi.single i q)) * (↑(t (p i + q) (p i)) * φ (p + Pi.single j q)) = ↑(t (p i + q) (p i)) * (starRingEnd ℂ) (φ (p + Pi.single i q)) * (↑(t' (p j + q) (p j)) * φ (p + Pi.single j q)) -/ ring

def TT (φ : Cf N → ℂ) (s : Fin N → ℝ) (q : Space) (t : Space → Space → ℝ) (p : Cf N) : ℂ :=
  ∑ i, s i * T1 φ q t i p
lemma Nice.tt (h : Nice φ) (ht : Bm2 t) (s q) : Nice (TT φ s q t) :=
  Nice.sum _ fun i => (h.t1 ht q i).mul (Bm.const _)
lemma ip_TT1 (h : Nice φ) (hχ : Nice χ) (ht : Bm2 t) (s q) :
    ip χ (TT φ s q t) = ∑ i, s i * ip χ (T1 φ q t i) := by
  unfold TT; rw [ip_sum_right _ hχ fun i => (h.t1 ht q i).mul (Bm.const _)]; /-> ⊢ (∑ i, ip χ fun x => ↑(s i) * T1 φ q t i x) = ∑ i, ↑(s i) * ip χ (T1 φ q t i) -/ simp only [ip_mul_right]
lemma ip_TT (h : Nice φ) (ht : Bm2 t) (ht' : Bm2 t') (s q) :
    (ip (TT φ s q t) (TT φ s q t')).re = ∑ j, ∑ i, s j * s i * BB φ q t t' i j := by
  rw [ip_TT1 h (h.tt ht s q) ht']
  --> ⊢ (∑ i, ↑(s i) * ip (TT φ s q t) (T1 φ q t' i)).re = ∑ j, ∑ i, s j * s i * BB φ q t t' i j
  simp [ip_re_comm (TT _ _ _ _), ip_TT1 h (h.t1 ht' q _) ht, mul_sum, BB, mul_assoc, ip_re_comm (T1 φ q t' _) (T1 φ q t _)]

def AV (φ : Cf N → ℂ) (f : Space → ℝ) : ℝ := ∑ i, av φ i f
lemma AV_add {f g} (h : Nice φ) (hf : Bm f) (hg : Bm g) : AV φ (fun k => f k + g k) = AV φ f + AV φ g := by
  simp only [AV, av_add h hf hg, sum_add_distrib]
lemma AV_sub {f g} (h : Nice φ) (hf : Bm f) (hg : Bm g) : AV φ (fun k => f k - g k) = AV φ f - AV φ g := by
  simp only [AV, av_sub h hf hg, sum_sub_distrib]
lemma AV_mul {f : Space → ℝ} (c : ℝ) : AV φ (fun k => c * f k) = c * AV φ f := by simp only [AV, av_mul, mul_sum]
lemma AV_sum {ι : Type*} (s : Finset ι) {f : ι → Space → ℝ} (h : Nice φ) (hf : ∀ m, Bm (f m)) :
    AV φ (fun k => ∑ m ∈ s, f m k) = ∑ m ∈ s, AV φ (f m) := by
  simp only [AV, av, sum_mul]; rw [sum_comm]
  --> ⊢ ∑ i, ∫ (p : Cf N), ∑ i_1 ∈ s, f i_1 (p i) * ‖φ p‖ ^ 2 = ∑ y, ∑ x ∈ s, ∫ (p : Cf N), f x (p y) * ‖φ p‖ ^ 2
  exact sum_congr rfl fun i _ => integral_finset_sum _ fun m _ => av_int h i (hf m)

lemma cross (h : Nice φ) (ht : Bm2 t) (ht' : Bm2 t') (he : ∀ p h, t p h = t h p)
    (ho : ∀ p h, t' p h = -t' h p) {s : Fin N → ℝ} (hs : ∀ i, s i * s i = 1) (q) (β : ℂ) :
    (ip (fun p => TT φ s q t p - β * φ p) (TT φ s q t')).re +
      (ip (fun p => TT φ s (-q) t p - conj β * φ p) (TT φ s (-q) t')).re =
    AV φ (fun k => t k (k - q) * t' k (k - q)) + AV φ (fun k => t k (k - -q) * t' k (k - -q)) := by
  have e1 (i) : ip φ (T1 φ (-q) t' i) = -conj (ip φ (T1 φ q t' i)) := by
    rw [← ip_shift _ _ (Pi.single i q), ip_conj, ip, ip, ← integral_neg]; congr 1; ext p
    --> p : Cf N
    --> ⊢ (starRingEnd ℂ) (φ (p + Pi.single i q)) * T1 φ (-q) t' i (p + Pi.single i q) = -((starRingEnd ℂ) (T1 φ q t' i p) * φ p)
    simp [T1, sh, Pi.single_neg, ho (p i)]; /-> ⊢ … * (↑(t' (p i + q) (p i)) * φ p) = ↑(t' (p i + q) (p i)) * (starRingEnd ℂ) (φ (p + Pi.single i q)) * φ p -/ ring
  have e2 : ip φ (TT φ s (-q) t') = -conj (ip φ (TT φ s q t')) := by simp [ip_TT1 h h ht', e1]
  simp only [ip_sub_left (h.tt ht' s _) (h.tt ht s _) (h.mul (Bm.const _)), ip_mul_left, e2,
    Complex.sub_re, ip_TT h ht ht']
  --> ⊢ ∑ j, ∑ i, s j * s i * BB φ q t t' i j - ((starRingEnd ℂ) β * ip φ (TT φ s q t')).re + (∑ j, ∑ i, s j * s i * BB φ (-q) t t' i j - ((starRingEnd ℂ) ((starRingEnd ℂ) β) * -(starRingEnd ℂ) (ip φ (TT φ s q t'))).re) = …
  trans ∑ j, ∑ i, (s j * s i * BB φ q t t' i j + s j * s i * BB φ (-q) t t' i j)
  --> ⊢ … = ∑ j, ∑ i, (s j * s i * BB φ q t t' i j + s j * s i * BB φ (-q) t t' i j)
  · simp [sum_add_distrib]; /-> ⊢ … - (β.re * (ip φ (TT φ s q t')).re + β.im * (ip φ (TT φ s q t')).im) + (… - (-(β.im * (ip φ (TT φ s q t')).im) + -(β.re * (ip φ (TT φ s q t')).re))) = ∑ j, ∑ i, s j * s i * BB φ q t t' i j + ∑ j, ∑ i, s j * s i * BB φ (-q) t t' i j -/ ring
  --> ⊢ ∑ j, ∑ i, (s j * s i * BB φ q t t' i j + s j * s i * BB φ (-q) t t' i j) = …
  rw [AV, AV, ← sum_add_distrib]; refine sum_congr rfl fun j _ => ?_
  --> j : Fin N;  x✝ : j ∈ univ  ⊢ … = (av φ j fun k => t k (k - q) * t' k (k - q)) + av φ j …
  rw [sum_eq_single j (fun i _ hij => by simp [BB_neg hij he ho]) (by simp), hs, BB_diag, BB_diag]; /-> ⊢ ((1 * av φ j fun k => t k (k - q) * t' k (k - q)) + 1 * …) = (av φ j fun k => t k (k - q) * t' k (k - q)) + av φ j fun k => t k (k - -q) * t' k (k - -q) -/ ring

def Contr (A B : ℕ) (R : ℕ → ℕ → ℝ) : Prop := ∀ x y : ℕ → ℝ,
  ∑ a ∈ range A, ∑ b ∈ range B, 2 * R a b * (x a * y b) ≤ ∑ a ∈ range A, x a ^ 2 + ∑ b ∈ range B, y b ^ 2

lemma Contr.ip {A B R} (hR : Contr A B R) {e o : ℕ → Cf N → ℂ} (he : ∀ a, Nice (e a)) (ho : ∀ a, Nice (o a)) :
    ∑ a ∈ range A, ∑ b ∈ range B, 2 * R a b * (ip (e a) (o b)).re ≤
      ∑ a ∈ range A, ns (e a) + ∑ b ∈ range B, ns (o b) := by
  refine (HasI.sum _ fun a _ => HasI.sum _ fun b _ => HasI.mul (μ := volume)
    ⟨((he a).ipi (ho b)).re, integral_re ((he a).ipi (ho b))⟩ _).le
    ((HasI.sum _ fun a _ => ⟨(he a).sq, rfl⟩).add (HasI.sum _ fun a _ => ⟨(ho a).sq, rfl⟩)) fun p => ?_
  --> p : Cf N
  --> ⊢ ∑ i ∈ range A, ∑ i_1 ∈ range B, 2 * R i i_1 * RCLike.re ((starRingEnd ℂ) (e i p) * o i_1 p) ≤ ∑ i ∈ range A, ‖e i p‖ ^ 2 + ∑ i ∈ range B, ‖o i p‖ ^ 2
  have a := hR (fun a => (e a p).re) (fun a => (o a p).re)
  --> a : ∑ a ∈ range A, ∑ b ∈ range B, 2 * R a b * ((e a p).re * (o b p).re) ≤ ∑ a ∈ range A, (e a p).re ^ 2 + ∑ b ∈ range B, (o b p).re ^ 2
  have b := hR (fun a => (e a p).im) (fun a => (o a p).im)
  --> b : ∑ a ∈ range A, ∑ b ∈ range B, 2 * R a b * ((e a p).im * (o b p).im) ≤ ∑ a ∈ range A, (e a p).im ^ 2 + ∑ b ∈ range B, (o b p).im ^ 2
  simp [Complex.sq_norm, Complex.normSq_apply, mul_add, sum_add_distrib, ← pow_two]; /-> ⊢ ∑ x ∈ range A, ∑ x_1 ∈ range B, 2 * R x x_1 * ((e x p).re * (o x_1 p).re) + ∑ x ∈ range A, ∑ x_1 ∈ range B, 2 * R x x_1 * ((e x p).im * (o x_1 p).im) ≤ ∑ x ∈ range A, (e x p).re ^ 2 + ∑ x ∈ range A, (e x p).im ^ 2 + (∑ x ∈ range B, (o x p).re ^ 2 + ∑ x ∈ range B, (o x p).im ^ 2) -/ linarith

def XX (A B : ℕ) (R : ℕ → ℕ → ℝ) (e o : ℕ → Space → Space → ℝ) (p h : Space) : ℝ :=
  ∑ a ∈ range A, ∑ b ∈ range B, 2 * R a b * (e a p h * o b p h)
lemma XX_bm {A B R} {e o : ℕ → Space → Space → ℝ} (be : ∀ a, Bm2 (e a)) (bo : ∀ a, Bm2 (o a)) :
    Bm2 (XX A B R e o) := Bm.sum _ fun a => Bm.sum _ fun b => (Bm.const _).mul ((be a).mul (bo b))
lemma Bm2.sl (h : Bm2 t) (q) : Bm fun k => t k (k - q) := Bm.comp h (g := fun k => (k, k - q)) (by fun_prop)

lemma condG (h : Nice φ) {A B R} (hR : Contr A B R) {e o : ℕ → Space → Space → ℝ}
    (be : ∀ a, Bm2 (e a)) (bo : ∀ a, Bm2 (o a)) (he : ∀ a p h, e a p h = e a h p)
    (ho : ∀ a p h, o a p h = -o a h p) {s : Fin N → ℝ} (hs : ∀ i, s i * s i = 1) (q) (β : ℕ → ℂ) :
    AV φ (fun k => XX A B R e o k (k - q)) + AV φ (fun k => XX A B R e o k (k - -q)) ≤
      (∑ a ∈ range A, ns (fun p => TT φ s q (e a) p - β a * φ p) + ∑ b ∈ range B, ns (TT φ s q (o b))) +
      (∑ a ∈ range A, ns (fun p => TT φ s (-q) (e a) p - conj (β a) * φ p) +
        ∑ b ∈ range B, ns (TT φ s (-q) (o b))) := by
  refine le_of_eq_of_le ?_ (add_le_add
    (hR.ip (fun a => (h.tt (be a) s _).sub (h.mul (Bm.const _))) fun a => h.tt (bo a) s _)
    (hR.ip (fun a => (h.tt (be a) s _).sub (h.mul (Bm.const _))) fun a => h.tt (bo a) s _))
  --> ⊢ … = ∑ a ∈ range A, ∑ b ∈ range B, 2 * R a b * (ip (fun p => TT φ s q (e a) p - β a * φ p) (TT φ s q (o b))).re + ∑ a ∈ range A, ∑ b ∈ range B, 2 * R a b * (ip (fun p => …) (TT φ s (-q) (o b))).re
  have k (q) : AV φ (fun k => XX A B R e o k (k - q)) =
      ∑ a ∈ range A, ∑ b ∈ range B, 2 * R a b * AV φ fun k => e a k (k - q) * o b k (k - q) := by
    have m (a b) := (Bm.const (2 * R a b)).mul (((be a).sl q).mul ((bo b).sl q))
    --> m : ∀ (a b : ℕ), Bm fun x => 2 * R a b * (e a x (x - q) * o b x (x - q))
    unfold XX; rw [AV_sum _ h fun a => Bm.sum _ (m a)]; /-> ⊢ (∑ m ∈ range A, AV φ fun x => ∑ i ∈ range B, 2 * R m i * (e m x (x - q) * o i x (x - q))) = … -/ simp only [AV_sum _ h (m _), AV_mul]
  simp only [k, ← sum_add_distrib, ← mul_add, cross h (be _) (bo _) (he _) (ho _) hs]

def ch (c ε : ℝ) (f g : Space → ℝ) (p h : Space) : ℝ := c * (f p * g h) + c * ε * (g p * f h)
lemma bm_t {f g : Space → ℝ} (hf : Bm f) (hg : Bm g) : Bm2 fun p h => f p * g h :=
  (hf.comp measurable_fst).mul (hg.comp measurable_snd)
lemma ch_bm {f g : Space → ℝ} (hf : Bm f) (hg : Bm g) (c ε) : Bm2 (ch c ε f g) :=
  ((Bm.const _).mul (bm_t hf hg)).add ((Bm.const _).mul (bm_t hg hf))

lemma BB_lin (h : Nice φ) {t1 t2} (ht : Bm2 t) (h1 : Bm2 t1) (h2 : Bm2 t2) (a b : ℝ) (q) :
    BB φ q t (fun p h => a * t1 p h + b * t2 p h) i j = a * BB φ q t t1 i j + b * BB φ q t t2 i j := by
  have : T1 φ q (fun p h => a * t1 p h + b * t2 p h) j = fun p => a * T1 φ q t1 j p - (-b : ℂ) * T1 φ q t2 j p := by
    ext p; simp [T1]; /-> p : Cf N  ⊢ (↑a * ↑(t1 (p j + q) (p j)) + ↑b * ↑(t2 (p j + q) (p j))) * sh j q φ p = ↑a * (↑(t1 (p j + q) (p j)) * sh j q φ p) + ↑b * (↑(t2 (p j + q) (p j)) * sh j q φ p) -/ ring
  rw [BB, this, ip_sub_right (h.t1 ht _ _) ((h.t1 h1 _ _).mul (Bm.const _)) ((h.t1 h2 _ _).mul (Bm.const _)),
    ip_mul_right, ip_mul_right]; /-> ⊢ (↑a * ip (T1 φ q t i) (T1 φ q t1 j) - -↑b * ip (T1 φ q t i) (T1 φ q t2 j)).re = … -/ simp [BB]
lemma BB_lin' (h : Nice φ) {t1 t2} (ht : Bm2 t) (h1 : Bm2 t1) (h2 : Bm2 t2) (a b : ℝ) (q) :
    BB φ q (fun p h => a * t1 p h + b * t2 p h) t i j = a * BB φ q t1 t i j + b * BB φ q t2 t i j := by
  have k (t') : BB φ q t' t i j = BB φ q t t' j i := ip_re_comm _ _
  rw [k, k, k, BB_lin h ht h1 h2]

lemma sumrule1 (h : Nice φ) (ha : Anti S φ) {f g : Space → ℝ} (hf : Nice f) (hg : Nice g) (c : ℝ) {ε : ℝ}
    (hε : ε ^ 2 = 1) : HasI volume (fun q => ∑ j ∈ S, ∑ i ∈ S, BB φ q (ch c ε f g) (ch c ε f g) i j)
      (c ^ 2 * ((∫ k, g k ^ 2) * ∑ i ∈ S, av φ i (f · ^ 2) + (∫ k, f k ^ 2) * ∑ i ∈ S, av φ i (g · ^ 2) +
        2 * ε * (∫ k, f k * g k) * ∑ i ∈ S, av φ i (fun k => f k * g k) - 2 * PP S f g φ)) := by
  have lin (i j) (V : (Space → ℝ) → (Space → ℝ) → (Space → ℝ) → (Space → ℝ) → ℝ)
      (H : ∀ {u w u' w'}, Nice u → Nice w → Nice u' → Nice w' → HasI volume
        (fun q => BB φ q (fun p h => u p * w h) (fun p h => u' p * w' h) i j) (V u w u' w')) :
      HasI volume (fun q => BB φ q (ch c ε f g) (ch c ε f g) i j)
        (c ^ 2 * (V f g f g + ε ^ 2 * V g f g f + ε * (V f g g f + V g f f g))) := by
    refine ((((H hf hg hf hg).add ((H hg hf hg hf).mul (ε ^ 2))).add
      (((H hf hg hg hf).add (H hg hf hf hg)).mul ε)).mul (c ^ 2)).congr (fun q => ?_) rfl
    --> q : Space
    --> ⊢ c ^ 2 * (BB φ q (fun p h => f p * g h) (fun p h => f p * g h) i j + ε ^ 2 * BB φ q (fun p h => g p * f h) (fun p h => g p * f h) i j + ε * (BB φ q (fun p h => f p * g h) (fun p h => g p * f h) i j + BB φ q (fun p h => g p * f h) (fun p h => f p * g h) i j)) = …
    have a := bm_t hf.b hg.b; have b := bm_t hg.b hf.b
    --> a : Bm2 fun p h => f p * g h;  b : Bm2 fun p h => g p * f h
    refine Eq.trans ?_ (BB_lin h (ch_bm hf.b hg.b c ε) a b _ _ q).symm
    --> ⊢ … = c * BB φ q (ch c ε f g) (fun p h => f p * g h) i j + c * ε * BB φ q (ch c ε f g) (fun p h => g p * f h) i j
    unfold ch; rw [BB_lin' h a a b, BB_lin' h b a b]; /-> ⊢ … = c * (c * BB φ q (fun p h => f p * g h) (fun p h => f p * g h) i j + c * ε * BB φ q (fun p h => g p * f h) (fun p h => f p * g h) i j) + c * ε * (c * BB φ q (fun p h => f p * g h) (fun p h => g p * f h) i j + c * ε * BB φ q (fun p h => g p * f h) (fun p h => g p * f h) i j) -/ ring
  have D (i) := lin i i (fun u w u' w' => (∫ k, w k * w' k) * av φ i fun k => u k * u' k)
    fun {u w u' w'} hu hw hu' hw' =>
    (av_fub h i (K := fun _ k => u k * u' k) ((hu.b.mul hu'.b).comp measurable_snd) (hw'.mul hw.b) 1).congr
      (fun q => by rw [BB_diag]; congr 1; ext k; simp; ring) (by
        --> i : Fin N;  u w u' w' : Space → ℝ;  hu : Nice u;  hw : Nice w;  hu' : Nice u';  hw' : Nice w'
        --> ⊢ (av φ i fun k => ∫ (q : Space), u k * u' k * (w (1 • k - q) * w' (1 • k - q))) = (∫ (k : Space), w k * w' k) * av φ i fun k => u k * u' k
        rw [← av_mul]; congr 1; ext k
        --> k : Space
        --> ⊢ ∫ (q : Space), u k * u' k * (w (1 • k - q) * w' (1 • k - q)) = (∫ (k : Space), w k * w' k) * (u k * u' k)
        rw [integral_const_mul, integral_sub_left_eq_self (fun k => w k * w' k), mul_comm])
  --> D : ∀ (i : Fin N), HasI volume (fun q => BB φ q (ch c ε f g) (ch c ε f g) i i) (c ^ 2 * (((∫ (k : Space), g k * g k) * av φ i fun k => f k * f k) + ε ^ 2 * ((∫ (k : Space), f k * f k) * av φ i fun k => g k * g k) + ε * (((∫ (k : Space), g k * f k) * av φ i fun k => f k * g k) + (∫ (k : Space), f k * g k) * av φ i fun k => g k * f k)))
  have O (j i) (hi : i ∈ S.erase j) := lin i j (fun u w u' w' => (W i j (two i j u w' φ) (two i j w u' φ)).re)
    fun {u w u' w'} hu hw hu' hw' => by
      --> j i : Fin N;  hi : i ∈ S.erase j;  u w u' w' : Space → ℝ;  hu : Nice u;  hw : Nice w;  hu' : Nice u'
      --> hw' : Nice w'
      --> ⊢ HasI volume (fun q => BB φ q (fun p h => u p * w h) (fun p h => u' p * w' h) i j) (W i j (two i j u w' φ) (two i j w u' φ)).re
      have hij := ne_of_mem_erase hi
      --> hij : i ≠ j
      have I := (W_eq hij (h.two i j hu.b hw'.b) h hw hu'.b).1
      --> I : Integrable (fun q => ip (sh i q (two i j u w' φ)) (sh j q (two i j w u' φ))) volume
      refine HasI.congr ⟨I.re, integral_re I⟩ (fun q => ?_) rfl
      --> q : Space  ⊢ RCLike.re (ip (sh i q (two i j u w' φ)) (sh j q (two i j w u' φ))) = …
      rw [BB, RCLike.re_to_complex, ip, ip]; congr 2; ext p; simp [sh, two, T1, hij, hij.symm]; /-> p : Cf N  ⊢ ↑(u (p i + q)) * (↑(w' (p j)) * (starRingEnd ℂ) (φ (p + Pi.single i q))) * (↑(w (p i)) * (↑(u' (p j + q)) * φ (p + Pi.single j q))) = ↑(u (p i + q)) * ↑(w (p i)) * (starRingEnd ℂ) (φ (p + Pi.single i q)) * (↑(u' (p j + q)) * ↑(w' (p j)) * φ (p + Pi.single j q)) -/ ring
  --> O : ∀ (j i : Fin N), i ∈ S.erase j → HasI volume (fun q => BB φ q (ch c ε f g) (ch c ε f g) i j) (c ^ 2 * ((W i j (two i j f g φ) (two i j g f φ)).re + ε ^ 2 * (W i j (two i j g f φ) (two i j f g φ)).re + ε * ((W i j (two i j f f φ) (two i j g g φ)).re + (W i j (two i j g g φ) (two i j f f φ)).re)))
  refine (HasI.sum S fun j _ => (D j).add (HasI.sum _ (O j))).congr
    (fun q => sum_congr rfl fun j hj => add_sum_erase S (fun i => BB φ q _ _ i j) hj) ?_
  simp only [PP, mul_sum S, ← sum_add_distrib (s := S), ← sum_sub_distrib (s := S)]
  refine sum_congr rfl fun j hj => ?_
  --> j : Fin N;  hj : j ∈ S  ⊢ (long)
  rw [sum_congr rfl (g := fun i => -2 * c ^ 2 * Pr i j g f φ), ← mul_sum]
  · simp only [hε, ← pow_two, mul_comm (g _) (f _)]; ring
  --> ⊢ ∀ x ∈ S.erase j, c ^ 2 * ((W x j (two x j f g φ) (two x j g f φ)).re + ε ^ 2 * (W x j (two x j g f φ) (two x j f g φ)).re + ε * ((W x j (two x j f f φ) (two x j g g φ)).re + (W x j (two x j g g φ) (two x j f f φ)).re)) = -2 * c ^ 2 * Pr x j g f φ
  intro i hi
  --> i : Fin N;  hi : i ∈ S.erase j
  --> ⊢ c ^ 2 * ((W i j (two i j f g φ) (two i j g f φ)).re + ε ^ 2 * (W i j (two i j g f φ) (two i j f g φ)).re + ε * ((W i j (two i j f f φ) (two i j g g φ)).re + (W i j (two i j g g φ) (two i j f f φ)).re)) = -2 * c ^ 2 * Pr i j g f φ
  have A {χ f g} := W_anti (χ := χ) (f := f) (g := g) ha (mem_of_mem_erase hi) hj (ne_of_mem_erase hi)
  --> A : ∀ {χ : Cf N → ℂ} {f g : Space → ℝ}, Nice χ → Nice φ → Nice f → Nice g → W i j χ (two i j g f φ) = -W i j χ (two i j f g φ)
  rw [CharZero.eq_neg_self_iff.1 (A (h.two i j hf.b hf.b) h hg hg),
    CharZero.eq_neg_self_iff.1 (A (h.two i j hg.b hg.b) h hf hf), ← W_conj, A (h.two i j hg.b hf.b) h hg hf, hε]
  --> ⊢ c ^ 2 * (((starRingEnd ℂ) (-W i j (two i j g f φ) (two i j g f φ))).re + 1 * (-W i j (two i j g f φ) (two i j g f φ)).re + ε * (Complex.re 0 + Complex.re 0)) = -2 * c ^ 2 * Pr i j g f φ
  simp [Pr]; /-> ⊢ c ^ 2 * (-(W i j (two i j g f φ) (two i j g f φ)).re + -(W i j (two i j g f φ) (two i j g f φ)).re) = -(2 * c ^ 2 * (W i j (two i j g f φ) (two i j g f φ)).re) -/ ring

def sg (S : Finset (Fin N)) (i : Fin N) : ℝ := if i ∈ S then 1 else -1

lemma sumrule (h : Nice φ) (ha : Anti S φ) (hb : Anti Sᶜ φ) {f g : Space → ℝ} (hf : Nice f) (hg : Nice g)
    (c : ℝ) {ε : ℝ} (hε : ε ^ 2 = 1) :
    HasI volume (fun q => ns (TT φ 1 q (ch c ε f g)) + ns (TT φ (sg S) q (ch c ε f g)))
      (2 * c ^ 2 * ((∫ k, g k ^ 2) * AV φ (f · ^ 2) + (∫ k, f k ^ 2) * AV φ (g · ^ 2) +
        2 * ε * (∫ k, f k * g k) * AV φ (fun k => f k * g k) - 2 * (PP S f g φ + PP Sᶜ f g φ))) := by
  refine (((sumrule1 h ha hf hg c hε).add (sumrule1 h hb hf hg c hε)).mul 2).congr (fun q => ?_) ?_
  --> q : Space
  --> ⊢ 2 * (∑ j ∈ S, ∑ i ∈ S, BB φ q (ch c ε f g) (ch c ε f g) i j + ∑ j ∈ Sᶜ, ∑ i ∈ Sᶜ, BB φ q (ch c ε f g) (ch c ε f g) i j) = …
  · have k (s) := ip_TT h (ch_bm hf.b hg.b c ε) (ch_bm hf.b hg.b c ε) s q
    --> k : ∀ (s : Fin N → ℝ), (ip (TT φ s q (ch c ε f g)) (TT φ s q (ch c ε f g))).re = ∑ j, ∑ i, s j * s i * BB φ q (ch c ε f g) (ch c ε f g) i j
    simp only [ip_self, Complex.ofReal_re] at k
    --> k : ∀ (s : Fin N → ℝ), ns (TT φ s q (ch c ε f g)) = ∑ j, ∑ i, s j * s i * BB φ q (ch c ε f g) (ch c ε f g) i j
    have e (T : Finset (Fin N)) (F : Fin N → Fin N → ℝ) :
        ∑ j ∈ T, ∑ i ∈ T, F i j = ∑ j, ∑ i, if j ∈ T then if i ∈ T then F i j else 0 else 0 := by simp
    rw [k, k, e S, e Sᶜ]; simp only [← sum_add_distrib, mul_sum]
    --> ⊢ ∑ x, ∑ i, 2 * ((if x ∈ S then if i ∈ S then BB φ q (ch c ε f g) (ch c ε f g) i x else 0 else 0) + if x ∈ Sᶜ then if i ∈ Sᶜ then BB φ q (ch c ε f g) (ch c ε f g) i x else 0 else 0) = ∑ x, ∑ x_1, (1 x * 1 x_1 * BB φ q (ch c ε f g) (ch c ε f g) x_1 x + sg S x * sg S x_1 * BB φ q (ch c ε f g) (ch c ε f g) x_1 x)
    refine sum_congr rfl fun j _ => sum_congr rfl fun i _ => ?_
    --> j : Fin N;  x✝¹ : j ∈ univ;  i : Fin N;  x✝ : i ∈ univ
    --> ⊢ 2 * ((if j ∈ S then if i ∈ S then BB φ q (ch c ε f g) (ch c ε f g) i j else 0 else 0) + if j ∈ Sᶜ then if i ∈ Sᶜ then BB φ q (ch c ε f g) (ch c ε f g) i j else 0 else 0) = 1 j * 1 i * BB φ q (ch c ε f g) (ch c ε f g) i j + sg S j * sg S i * BB φ q (ch c ε f g) (ch c ε f g) i j
    by_cases a : i ∈ S <;> by_cases b : j ∈ S <;> simp [sg, a, b, two_mul]
  · simp only [AV, ← sum_add_sum_compl S]; ring

/-- The even operators: the `M` channels, and then the density. -/
def evn (M : ℕ) (σ : ℝ) (e : ℕ → Space → Space → ℝ) (a : ℕ) : Space → Space → ℝ :=
  if a < M then e a else fun _ _ => σ

theorem lower_abs (h : Nice φ) (ha : Anti S φ) (hb : Anti Sᶜ φ) (M : ℕ) {f g : ℕ → Space → ℝ}
    (hf : ∀ m, Nice (f m)) (hg : ∀ m, Nice (g m)) (v : ℝ → ℝ) (β : Space → ℂ)
    (hβ : ∀ q, β (-q) = conj (β q)) (Y : ℝ → Space → Space → ℝ)
    (hY : ∀ r, ∃ σ Rc Rs, σ ^ 2 ≤ v r ∧ Contr (M + 1) M Rc ∧ Contr M M Rs ∧ ∀ p k, Y r p k =
      XX (M + 1) M Rc (evn M σ fun m => ch 1 1 (f m) (g m)) (fun m => ch 1 (-1) (f (M + m)) (g (M + m))) p k +
      XX M M Rs (fun m => ch 1 1 (f m) (g m)) (fun m => ch 1 (-1) (f (M + m)) (g (M + m))) p k)
    {E H : ℝ} (hE : HasI volume (fun q => v ‖q‖ * ns fun p => ∑ i, sh i q φ p - β q * φ p) E)
    (hH : HasI volume (fun q => AV φ fun k => Y ‖q‖ k (k - q)) H) {c D : ℕ → ℝ}
    (hD : ∀ m, HasI volume (fun q => ns (fun p => TT φ 1 q (ch 1 1 (f m) (g m)) p - c m * β q * φ p) -
      ns (TT φ 1 q (ch 1 1 (f m) (g m)))) (D m)) :
    H ≤ E + ∑ m ∈ range (M + M), (2 *
      ((∫ k, g m k ^ 2) * AV φ (f m · ^ 2) + (∫ k, f m k ^ 2) * AV φ (g m · ^ 2) -
        2 * (PP S (f m) (g m) φ + PP Sᶜ (f m) (g m) φ)) +
      4 * (if m < M then 1 else -1) * (∫ k, f m k * g m k) * AV φ (fun k => f m k * g m k) + if m < M then D m else 0) := by
  have T := hE.add (HasI.sum (range M) fun m _ => ((sumrule h ha hb (hf m) (hg m) 1 (ε := 1) (by simp)).add (hD m)).add
    (sumrule h ha hb (hf (M + m)) (hg (M + m)) 1 (ε := -1) (by simp)))
  have half {a b : ℝ} (h : a + a ≤ b + b) : a ≤ b := by linarith
  refine (half ((hH.add hH.neg).le (T.add T.neg) fun q => ?_)).trans_eq
    (congrArg _ (by
      rw [sum_range_add, ← sum_add_distrib]
      exact sum_congr rfl fun m h => by simp only [if_pos (mem_range.1 h), if_neg (by omega : ¬M + m < M)]; /-> m : ℕ;  h : m ∈ range M  ⊢ (long) -/ ring))
  --> q : Space  ⊢ (long)
  clear T
  obtain ⟨σ, Rc, Rs, hσ, hc, hs, e⟩ := hY ‖q‖
  --> σ : ℝ;  Rc Rs : ℕ → ℕ → ℝ;  hσ : σ ^ 2 ≤ v ‖q‖;  hc : Contr (M + 1) M Rc;  hs : Contr M M Rs
  --> e : ∀ (p k : Space), Y ‖q‖ p k = XX (M + 1) M Rc (evn M σ fun m => ch 1 1 (f m) (g m)) (fun m => ch 1 (-1) (f (M + m)) (g (M + m))) p k + XX M M Rs (fun m => ch 1 1 (f m) (g m)) (fun m => ch 1 (-1) (f (M + m)) (g (M + m))) p k
  --> ⊢ (long)
  have be (m) := ch_bm (hf m).b (hg m).b 1 1
  --> be : ∀ (m : ℕ), Bm2 (ch 1 1 (f m) (g m))  ⊢ (long)
  have bo (m) := ch_bm (hf (M + m)).b (hg (M + m)).b 1 (-1)
  --> bo : ∀ (m : ℕ), Bm2 (ch 1 (-1) (f (M + m)) (g (M + m)))  ⊢ (long)
  have be' (a) : Bm2 (evn M σ (fun m => ch 1 1 (f m) (g m)) a) := by
    unfold evn; split; /-> h✝ : a < M  ⊢ Bm2 ((fun m => ch 1 1 (f m) (g m)) a) -/ exacts [be a, Bm.const _]
  have G1 := condG h hc be' bo (fun a p h => by unfold evn ch; split <;> ring) (fun a p h => by unfold ch; /-> a : ℕ;  p h : Space  ⊢ 1 * (f (M + a) p * g (M + a) h) + 1 * -1 * (g (M + a) p * f (M + a) h) = -(1 * (f (M + a) h * g (M + a) p) + 1 * -1 * (g (M + a) h * f (M + a) p)) -/ ring)
    (s := 1) (by simp) q fun a => if a < M then c a * β q else σ * β q
  have G2 := condG h hs be bo (fun a p h => by unfold ch; ring) (fun a p h => by unfold ch; ring)
    (s := sg S) (fun i => by unfold sg; split <;> simp) q 0
  have k (q) (b : ℂ) (e) : ∑ a ∈ range (M + 1), ns (fun p => TT φ 1 q (evn M σ e a) p - (if a < M then c a * b else σ * b) * φ p) =
      ∑ a ∈ range M, ns (fun p => TT φ 1 q (e a) p - c a * b * φ p) + σ ^ 2 * ns fun p => ∑ i, sh i q φ p - b * φ p := by
    rw [sum_range_succ]; congr 1
    --> ⊢ (∑ x ∈ range M, ns fun p => TT φ 1 q (evn M σ e x) p - (if x < M then ↑(c x) * b else ↑σ * b) * φ p) = ∑ a ∈ range M, …
    · exact sum_congr rfl fun a ha => by simp [evn, mem_range.1 ha]
    --> ⊢ (ns fun p => TT φ 1 q (evn M σ e M) p - (if M < M then ↑(c M) * b else ↑σ * b) * φ p) = …
    · simp [evn, TT, T1, ns, ← mul_sum, mul_assoc, ← mul_sub, mul_pow, integral_const_mul]
  simp only [apply_ite conj, map_zero, map_mul, Complex.conj_ofReal, k] at G1
  simp only [Pi.zero_apply, map_zero, zero_mul, sub_zero] at G2
  simp only [norm_neg, e, AV_add h ((XX_bm be' bo).sl _) ((XX_bm be bo).sl _), sum_add_distrib, sum_sub_distrib, hβ]
  have m (u : Cf N → ℂ) := mul_le_mul_of_nonneg_right hσ (ns_nonneg u)
  --> m : ∀ (u : Cf N → ℂ), σ ^ 2 * ns u ≤ v ‖q‖ * ns u  ⊢ (long)
  linarith [m fun p => ∑ i, sh i q φ p - β q * φ p, m fun p => ∑ i, sh i (-q) φ p - conj (β q) * φ p]

end EG
end
end A5

section A6
open MeasureTheory Function Finset Filter
open scoped ComplexConjugate Real Topology
noncomputable section
namespace EG

/-! The Ewald splitting of the Coulomb energy. -/

def Ga (s : ℝ) (r : Space) : ℝ := s ^ (-(3 / 2) : ℝ) * Real.exp (-‖r‖ ^ 2 / (4 * s)) / (2 * √π)
lemma Ga_nonneg {s : ℝ} (h : 0 < s) (r) : 0 ≤ Ga s r := by unfold Ga; /-> ⊢ 0 ≤ s ^ (-(3 / 2)) * rexp (-‖r‖ ^ 2 / (4 * s)) / (2 * √π) -/ positivity
lemma pi32 : π ^ (3 / 2 : ℝ) = π * √π := by
  rw [show (3 / 2 : ℝ) = 1 + 1 / 2 by norm_num, Real.rpow_add Real.pi_pos, Real.sqrt_eq_rpow]; /-> ⊢ π ^ 1 * π ^ (1 / 2) = π * π ^ (1 / 2) -/ simp

lemma gauss_cos {s : ℝ} (h : 0 < s) (r : Space) :
    HasI volume (fun q : Space => Real.exp (-s * ‖q‖ ^ 2) * Real.cos (dot q r)) (2 * π ^ 2 * Ga s r) := by
  have h' : 0 < (s : ℂ).re := h
  have I := GaussianFourier.integrable_cexp_neg_mul_sq_norm_add h' Complex.I r
  --> I : Integrable (fun v => Complex.exp (-↑s * ↑‖v‖ ^ 2 + Complex.I * ↑(inner ℝ r v))) volume
  refine HasI.congr ⟨I.re, integral_re I⟩ (fun q => ?_) ?_
  --> q : Space  ⊢ RCLike.re (Complex.exp (-↑s * ↑‖q‖ ^ 2 + Complex.I * ↑(inner ℝ r q))) = …
  · simp [Complex.exp_re, ← Complex.ofReal_pow, dot, real_inner_comm]
  --> ⊢ RCLike.re (∫ (x : Space), Complex.exp (-↑s * ↑‖x‖ ^ 2 + Complex.I * ↑(inner ℝ r x))) = 2 * π ^ 2 * Ga s r
  rw [GaussianFourier.integral_cexp_neg_mul_sq_norm_add h', finrank_euclideanSpace_fin]
  --> ⊢ RCLike.re ((↑π / ↑s) ^ (↑3 / 2) * Complex.exp (Complex.I ^ 2 * ↑‖r‖ ^ 2 / (4 * ↑s))) = 2 * π ^ 2 * Ga s r
  trans Complex.re (((π / s) ^ (3 / 2 : ℝ) * Real.exp (-‖r‖ ^ 2 / (4 * s)) : ℝ))
  --> ⊢ … = (↑((π / s) ^ (3 / 2) * rexp (-‖r‖ ^ 2 / (4 * s)))).re
  · rw [Complex.ofReal_mul, Complex.ofReal_cpow (by positivity)]; /-> ⊢ … = (↑(π / s) ^ ↑(3 / 2) * ↑(rexp (-‖r‖ ^ 2 / (4 * s)))).re -/ simp
  --> ⊢ (↑((π / s) ^ (3 / 2) * rexp (-‖r‖ ^ 2 / (4 * s)))).re = 2 * π ^ 2 * Ga s r
  rw [Complex.ofReal_re, Ga, Real.div_rpow Real.pi_pos.le h.le, Real.rpow_neg h.le, pi32]
  --> ⊢ π * √π / s ^ (3 / 2) * rexp (-‖r‖ ^ 2 / (4 * s)) = 2 * π ^ 2 * ((s ^ (3 / 2))⁻¹ * rexp (-‖r‖ ^ 2 / (4 * s)) / (2 * √π))
  field_simp; /-> ⊢ √π ^ 2 = π -/ exact Real.sq_sqrt Real.pi_pos.le

lemma Ga_int {s : ℝ} (h : 0 < s) : HasI volume (Ga s) (4 * π) := by
  refine ((gauss_cos (s := (4 * s)⁻¹) (by positivity) 0).mul (s ^ (-(3 / 2) : ℝ) / (2 * √π))).congr
    (fun r => ?_) ?_
  --> r : Space  ⊢ s ^ (-(3 / 2)) / (2 * √π) * (rexp (-(4 * s)⁻¹ * ‖r‖ ^ 2) * Real.cos (dot r 0)) = Ga s r
  · simp only [Ga, dot_zero, Real.cos_zero]; /-> ⊢ s ^ (-(3 / 2)) / (2 * √π) * (rexp (-(4 * s)⁻¹ * ‖r‖ ^ 2) * 1) = s ^ (-(3 / 2)) * rexp (-‖r‖ ^ 2 / (4 * s)) / (2 * √π) -/ ring_nf
  --> ⊢ s ^ (-(3 / 2)) / (2 * √π) * (2 * π ^ 2 * Ga (4 * s)⁻¹ 0) = 4 * π
  have : (4 : ℝ) ^ (3 / 2 : ℝ) = 8 := by norm_num
  rw [Ga, Real.inv_rpow (by positivity), Real.rpow_neg h.le, Real.rpow_neg (by positivity),
    Real.mul_rpow (by norm_num) h.le, this]
  --> ⊢ (s ^ (3 / 2))⁻¹ / (2 * √π) * (2 * π ^ 2 * ((8 * s ^ (3 / 2))⁻¹⁻¹ * rexp (-‖0‖ ^ 2 / (4 * (4 * s)⁻¹)) / (2 * √π))) = 4 * π
  simp; field_simp; rw [Real.sq_sqrt Real.pi_pos.le]; /-> ⊢ π * 8 = 2 * π * 4 -/ ring

lemma Ga_coul {r : Space} (h : r ≠ 0) : HasI (volume.restrict (Set.Ioi 0)) (Ga · r) (1 / ‖r‖) := by
  have hr := norm_pos_iff.2 h
  --> hr : 0 < ‖r‖
  suffices e : ∫ s in Set.Ioi 0, Ga s r = 1 / ‖r‖ from ⟨.of_integral_ne_zero (by rw [e]; positivity), e⟩
  have := integral_comp_rpow_Ioi (fun t => Real.exp (-(‖r‖ / 2) ^ 2 * t ^ 2) / √π) (p := -(1 / 2)) (by norm_num)
  --> this : ∫ (x : ℝ) in Set.Ioi 0, (|(-(1 / 2))| * x ^ (-(1 / 2) - 1)) • (rexp (-(‖r‖ / 2) ^ 2 * (x ^ (-(1 / 2))) ^ 2) / √π) = ∫ (y : ℝ) in Set.Ioi 0, rexp (-(‖r‖ / 2) ^ 2 * y ^ 2) / √π
  rw [integral_div, integral_gaussian_Ioi, Real.sqrt_div Real.pi_pos.le, Real.sqrt_sq (by positivity)] at this
  --> this : … = √π / (‖r‖ / 2) / 2 / √π
  refine Eq.trans (setIntegral_congr_fun measurableSet_Ioi fun s (hs : 0 < s) => ?_) (this.trans (by field_simp))
  --> s : ℝ;  hs : 0 < s
  --> ⊢ Ga s r = (|(-(1 / 2))| * s ^ (-(1 / 2) - 1)) • (rexp (-(‖r‖ / 2) ^ 2 * (s ^ (-(1 / 2))) ^ 2) / √π)
  have : (s ^ (-(1 / 2) : ℝ)) ^ 2 = s⁻¹ := by
    rw [Real.rpow_neg hs.le, ← Real.sqrt_eq_rpow, inv_pow, Real.sq_sqrt hs.le]
  simp only [this, Ga, smul_eq_mul]; norm_num; /-> ⊢ s ^ (-(3 / 2)) * rexp (-‖r‖ ^ 2 / (4 * s)) / (2 * √π) = 1 / 2 * s ^ (-(3 / 2)) * (rexp (-((‖r‖ / 2) ^ 2 * s⁻¹)) / √π) -/ ring_nf

def wh (s0 q : ℝ) : ℝ := Real.exp (-s0 * q ^ 2) / (2 * π ^ 2 * q ^ 2)
lemma wh_nonneg (s0 q) : 0 ≤ wh s0 q := by unfold wh; /-> ⊢ 0 ≤ rexp (-s0 * q ^ 2) / (2 * π ^ 2 * q ^ 2) -/ positivity
def wl (s0 : ℝ) (r : Space) : ℝ := ∫ s in Set.Ioi s0, Ga s r
def sr (s0 : ℝ) (r : Space) : ℝ := 1 / ‖r‖ - wl s0 r
variable {s0 : ℝ}

lemma Ga_zero (h : 0 < s0) : HasI (volume.restrict (Set.Ioi s0)) (Ga · 0) (1 / √(π * s0)) := by
  refine (HasI.mul ⟨integrableOn_Ioi_rpow_of_lt (a := -(3 / 2)) (by norm_num) h,
    integral_Ioi_rpow_of_lt (by norm_num) h⟩ (1 / (2 * √π))).congr (fun s => by simp [Ga]; ring) ?_
  --> ⊢ 1 / (2 * √π) * (-s0 ^ (-(3 / 2) + 1) / (-(3 / 2) + 1)) = 1 / √(π * s0)
  norm_num; rw [Real.rpow_neg h.le, ← Real.sqrt_eq_rpow, Real.sqrt_mul Real.pi_pos.le]; /-> ⊢ (√π)⁻¹ * (1 / 2) * ((√s0)⁻¹ / (1 / 2)) = (√π * √s0)⁻¹ -/ ring

lemma wl_four (h : 0 < s0) (r : Space) : HasI volume (fun q : Space => wh s0 ‖q‖ * Real.cos (dot q r)) (wl s0 r) := by
  have I0 : Integrable (fun z : ℝ × Space => Real.exp (-z.1 * ‖z.2‖ ^ 2)) ((volume.restrict (Set.Ioi s0)).prod volume) := by
    refine (integrable_prod_iff (by fun_prop)).2 ⟨?_, ((Ga_zero h).1.const_mul (2 * π ^ 2)).congr ?_⟩ <;>
      filter_upwards [ae_restrict_mem measurableSet_Ioi] with s hs
    --> s : ℝ;  hs : s ∈ Set.Ioi s0  ⊢ Integrable (fun y => rexp (-s * ‖y‖ ^ 2)) volume
    · simpa using (gauss_cos (h.trans hs) 0).1
    --> s : ℝ;  hs : s ∈ Set.Ioi s0  ⊢ 2 * π ^ 2 * Ga s 0 = ∫ (y : Space), ‖rexp (-s * ‖y‖ ^ 2)‖
    · simpa using (gauss_cos (h.trans hs) 0).2.symm
  have I := ((Bm.cos (u := fun z : ℝ × Space => dot z.2 r) (by fun_prop)).muli I0).div_const (2 * π ^ 2)
  --> I : Integrable (fun x => rexp (-x.1 * ‖x.2‖ ^ 2) * Real.cos (dot x.2 r) / (2 * π ^ 2)) ((volume.restrict (Set.Ioi s0)).prod volume)
  have e : (fun q : Space => ∫ s in Set.Ioi s0, Real.exp (-s * ‖q‖ ^ 2) * Real.cos (dot q r) / (2 * π ^ 2)) =ᵐ[volume]
      fun q => wh s0 ‖q‖ * Real.cos (dot q r) := by
    filter_upwards [Measure.ae_ne volume (0 : Space)] with q hq
    --> q : Space;  hq : q ≠ 0  ⊢ … = wh s0 ‖q‖ * Real.cos (dot q r)
    have hr := norm_pos_iff.2 hq
    --> hr : 0 < ‖q‖
    simp only [integral_div, integral_mul_const, show ∀ s : ℝ, -s * ‖q‖ ^ 2 = -‖q‖ ^ 2 * s from fun _ => by ring, wh]
    --> ⊢ (∫ (a : ℝ) in Set.Ioi s0, rexp (-‖q‖ ^ 2 * a)) * Real.cos (dot q r) / (2 * π ^ 2) = rexp (-‖q‖ ^ 2 * s0) / (2 * π ^ 2 * ‖q‖ ^ 2) * Real.cos (dot q r)
    rw [integral_exp_mul_Ioi (by nlinarith)]; /-> ⊢ -rexp (-‖q‖ ^ 2 * s0) / -‖q‖ ^ 2 * Real.cos (dot q r) / (2 * π ^ 2) = … -/ field_simp
  refine ⟨I.integral_prod_right.congr e, ?_⟩
  --> ⊢ ∫ (x : Space), (fun q => wh s0 ‖q‖ * Real.cos (dot q r)) x = wl s0 r
  rw [← integral_congr_ae e, ← integral_integral_swap I]
  --> ⊢ ∫ (x : ℝ) in Set.Ioi s0, ∫ (y : Space), rexp (-x * ‖y‖ ^ 2) * Real.cos (dot y r) / (2 * π ^ 2) = wl s0 r
  refine setIntegral_congr_fun measurableSet_Ioi fun s hs => ?_
  --> s : ℝ;  hs : s ∈ Set.Ioi s0
  --> ⊢ ∫ (y : Space), rexp (-s * ‖y‖ ^ 2) * Real.cos (dot y r) / (2 * π ^ 2) = Ga s r
  rw [integral_div, (gauss_cos (h.trans hs) r).2]; /-> ⊢ 2 * π ^ 2 * Ga s r / (2 * π ^ 2) = Ga s r -/ field_simp

lemma wh_int (h : 0 < s0) : HasI volume (fun q : Space => wh s0 ‖q‖) (1 / √(π * s0)) :=
  (wl_four h 0).congr (by simp) (Ga_zero h).2

lemma sr_eq (h : 0 < s0) {r : Space} (hr : r ≠ 0) : sr s0 r = ∫ s in Set.Ioc 0 s0, Ga s r := by
  rw [sr, ← (Ga_coul hr).2, wl, ← integral_diff measurableSet_Ioi (Ga_coul hr).1 (Set.Ioi_subset_Ioi h.le),
    Set.Ioi_diff_Ioi]
lemma sr_nonneg (h : 0 < s0) {r : Space} (hr : r ≠ 0) : 0 ≤ sr s0 r :=
  sr_eq h hr ▸ setIntegral_nonneg measurableSet_Ioc fun s hs => Ga_nonneg hs.1 r
lemma sr_ae (h : 0 < s0) (x : Space) : ∀ᵐ y, 0 ≤ sr s0 (x - y) :=
  (Measure.ae_ne volume x).mono fun y hy => sr_nonneg h (sub_ne_zero.2 hy.symm)

lemma sr_int (h : 0 < s0) : HasI volume (sr s0) (4 * π * s0) := by
  have I : Integrable (uncurry Ga) ((volume.restrict (Set.Ioc 0 s0)).prod volume) := by
    refine (integrable_prod_iff (Measurable.aestronglyMeasurable (by unfold uncurry Ga; fun_prop))).2
      ⟨?_, (integrable_const (4 * π)).congr ?_⟩ <;> filter_upwards [ae_restrict_mem measurableSet_Ioc] with s hs
    --> s : ℝ;  hs : s ∈ Set.Ioc 0 s0  ⊢ Integrable (fun y => uncurry Ga (s, y)) volume
    · exact (Ga_int hs.1).1
    --> s : ℝ;  hs : s ∈ Set.Ioc 0 s0  ⊢ 4 * π = ∫ (y : Space), ‖uncurry Ga (s, y)‖
    · simp [abs_of_nonneg (Ga_nonneg hs.1 _), (Ga_int hs.1).2]
  have e : sr s0 =ᵐ[volume] _ := (Measure.ae_ne volume (0 : Space)).mono fun r hr => sr_eq h hr
  --> e : sr s0 =ᵐ[volume] fun r => ∫ (s : ℝ) in Set.Ioc 0 s0, Ga s r
  refine ⟨I.integral_prod_right.congr e.symm, ?_⟩
  --> ⊢ ∫ (x : Space), sr s0 x = 4 * π * s0
  rw [integral_congr_ae e, ← integral_integral_swap I,
    setIntegral_congr_fun measurableSet_Ioc fun s hs => (Ga_int hs.1).2]
  --> ⊢ ∫ (x : ℝ) in Set.Ioc 0 s0, 4 * π ∂volume = 4 * π * s0
  simp [h.le]; /-> ⊢ s0 * (4 * π) = 4 * π * s0 -/ ring

def box (L : ℝ) : Set Space := {x | ∀ k, x k ∈ Set.Icc 0 L}
lemma box_eq (L) : box L = WithLp.ofLp ⁻¹' Set.Icc (0 : Fin 3 → ℝ) fun _ => L := by
  ext; simp [box, Pi.le_def, forall_and]
lemma box_meas (L) : MeasurableSet (box L) := box_eq L ▸ measurableSet_Icc.preimage (by fun_prop)
lemma box_vol' (L) : volume (box L) = ENNReal.ofReal L ^ 3 := by
  rw [box_eq, (PiLp.volume_preserving_ofLp _).measure_preimage measurableSet_Icc.nullMeasurableSet,
    Real.volume_Icc_pi]; /-> ⊢ ∏ i, ENNReal.ofReal (L - 0 i) = ENNReal.ofReal L ^ 3 -/ simp
lemma box_fin (L) : volume (box L) < ⊤ := by rw [box_vol']; /-> ⊢ ENNReal.ofReal L ^ 3 < ⊤ -/ finiteness
instance (L) : Fact (volume (box L) < ⊤) := ⟨box_fin L⟩
lemma box_vol {L} (h : 0 ≤ L) : volume.real (box L) = L ^ 3 := by simp [Measure.real, box_vol', h]

lemma rs_pos : 0 < rs := by unfold rs; norm_num
lemma side_pos : 0 < side := by have := rs_pos; unfold side; positivity
def rho0 : ℝ := (side ^ 3)⁻¹
lemma rho0_pos : 0 < rho0 := by have := side_pos; unfold rho0; positivity

lemma box_scale {c : ℝ} (hc : 0 < c) (L : ℝ) (F : Space → ℝ) :
    ∫ y in box L, F (c • y) = (c ^ 3)⁻¹ * ∫ y in box (c * L), F y := by
  rw [Measure.setIntegral_comp_smul_of_pos _ _ _ hc, finrank_euclideanSpace_fin, smul_eq_mul]
  --> ⊢ (c ^ 3)⁻¹ * ∫ (x : Space) in c • box L, F x = (c ^ 3)⁻¹ * ∫ (y : Space) in box (c * L), F y
  congr 3; ext x; rw [Set.mem_smul_set_iff_inv_smul_mem₀ hc.ne']
  --> x : Space  ⊢ c⁻¹ • x ∈ box L ↔ x ∈ box (c * L)
  simp [box, hc, inv_mul_le_iff₀]

lemma cell_int (n : ℕ) (F : Space → ℝ) :
    ∫ t in Set.Icc (0 : Fin 3 → ℝ) (fun _ => n), F (∑ k, t k • edge k) = rho0 * ∫ y in box (side * n), F y := by
  rw [rho0, ← box_scale side_pos, box_eq, ← (PiLp.volume_preserving_ofLp _).setIntegral_preimage_emb
    (MeasurableEquiv.toLp 2 _).symm.measurableEmbedding]
  --> ⊢ ∫ (x : WithLp 2 (Fin 3 → ℝ)) in WithLp.ofLp ⁻¹' Set.Icc 0 fun x => ↑n, F (∑ k, x.ofLp k • edge k) ∂volume = ∫ (y : Space) in WithLp.ofLp ⁻¹' Set.Icc 0 fun x => ↑n, F (side • y)
  congr 1; ext y; congr 1; ext k; /-> y : WithLp 2 (Fin 3 → ℝ);  k : Fin 3  ⊢ (∑ k, y.ofLp k • edge k).ofLp k = (side • y).ofLp k -/ fin_cases k <;> simp [edge, Fin.sum_univ_three, mul_comm]

variable {N : ℕ}
def Cl (u : Space → ℝ) (L : ℝ) (x : Cf N) : ℝ :=
  ∑ i, ∑ j ∈ Iio i, u (x i - x j) - ∑ i, rho0 * (∫ y in box L, u (x i - y)) +
    rho0 ^ 2 / 2 * ∫ z in box L, ∫ y in box L, u (z - y)
lemma coulomb_eq (n) (x : Cf N) : coulomb n x = Cl (fun r => 1 / ‖r‖) (side * n) x := by
  have e (r) : background n r = _ := cell_int n fun y => 1 / ‖r - y‖
  --> e : ∀ (r : Space), background n r = rho0 * ∫ (y : Space) in box (side * ↑n), 1 / ‖r - y‖
  rw [coulomb, cell_int n (background n)]; simp only [e, Cl, integral_const_mul]; /-> ⊢ (∑ i, ∑ j < i, 1 / ‖x i - x j‖ - ∑ x_1, rho0 * ∫ (y : Space) in box (side * ↑n), 1 / ‖x x_1 - y‖) + rho0 * (rho0 * ∫ (a : Space) (y : Space) in box (side * ↑n), 1 / ‖a - y‖) / 2 = (∑ i, ∑ j < i, 1 / ‖x i - x j‖ - ∑ x_1, rho0 * ∫ (y : Space) in box (side * ↑n), 1 / ‖x x_1 - y‖) + rho0 ^ 2 / 2 * ∫ (z : Space) (y : Space) in box (side * ↑n), 1 / ‖z - y‖ -/ ring

def beta (L : ℝ) (q : Space) : ℂ := rho0 * ∫ y in box L, ex (-dot q y)
lemma beta_neg (L q) : beta L (-q) = conj (beta L q) := by simp [beta, ← integral_conj]

lemma sum_pairs (F : Fin N → Fin N → ℝ) (h : ∀ i j, F i j = F j i) :
    ∑ i, ∑ j, F i j = ∑ i, F i i + 2 * ∑ i, ∑ j ∈ Iio i, F i j := …  -- left out, as it's proved elsewhere

lemma Cl_cos (L q) (x : Cf N) :
    Cl (fun r => Real.cos (dot q r)) L x = (‖∑ i, ex (-dot q (x i)) - beta L q‖ ^ 2 - N) / 2 := by
  have c (a b : Space) : Real.cos (dot q (a - b)) = inner ℝ (ex (-dot q a)) (ex (-dot q b)) := by
    simp [Real.cos_sub]; /-> ⊢ Real.cos (dot q a) * Real.cos (dot q b) + Real.sin (dot q a) * Real.sin (dot q b) = Real.cos (dot q b) * Real.cos (dot q a) + Real.sin (dot q b) * Real.sin (dot q a) -/ ring
  have I (z : ℂ) := integral_inner (𝕜 := ℝ) (μ := volume.restrict (box L))
    (Bm.ex (u := fun y => -dot q y) (by fun_prop)).int z
  --> I : ∀ (z : ℂ), ∫ (x : Space) in box L, inner ℝ z (ex (-dot q x)) = inner ℝ z (∫ (x : Space) in box L, ex (-dot q x))
  have p := sum_pairs (fun i j => inner ℝ (ex (-dot q (x i))) (ex (-dot q (x j)))) fun _ _ => real_inner_comm _ _
  --> p : ∑ i, ∑ j, inner ℝ (ex (-dot q (x i))) (ex (-dot q (x j))) = ∑ i, inner ℝ (ex (-dot q (x i))) (ex (-dot q (x i))) + 2 * ∑ i, ∑ j < i, inner ℝ (ex (-dot q (x i))) (ex (-dot q (x j)))
  simp only [Cl, c, I]
  --> ⊢ ∑ x_1, ∑ x_2 < x_1, inner ℝ (ex (-dot q (x x_1))) (ex (-dot q (x x_2))) - ∑ x_1, rho0 * inner ℝ (ex (-dot q (x x_1))) (∫ (x : Space) in box L, ex (-dot q x)) + rho0 ^ 2 / 2 * ∫ (z : Space) in box L, inner ℝ (ex (-dot q z)) (∫ (x : Space) in box L, ex (-dot q x)) = …
  rw [funext fun z => real_inner_comm (∫ y in box L, ex (-dot q y)) (ex (-dot q z)), I]
  --> ⊢ … + rho0 ^ 2 / 2 * inner ℝ (∫ (y : Space) in box L, ex (-dot q y)) … = …
  rw [norm_sub_sq_real, ← real_inner_self_eq_norm_sq, ← real_inner_self_eq_norm_sq, beta, ← Complex.real_smul]
  --> ⊢ … = (inner ℝ (∑ i, ex (-dot q (x i))) (∑ i, ex (-dot q (x i))) - 2 * inner ℝ (∑ i, ex (-dot q (x i))) (rho0 • ∫ (y : Space) in box L, ex (-dot q y)) + inner ℝ (rho0 • ∫ (y : Space) in box L, ex (-dot q y)) (rho0 • ∫ (y : Space) in box L, ex (-dot q y)) - ↑N) / 2
  simp only [sum_inner]; simp only [inner_sum, real_inner_smul_left, real_inner_smul_right, p]
  --> ⊢ … + rho0 ^ 2 / 2 * inner ℝ … (∫ (x : Space) in box L, ex (-dot q x)) = (∑ i, inner ℝ (ex (-dot q (x i))) (ex (-dot q (x i))) + 2 * ∑ x_1, ∑ x_2 < x_1, inner ℝ (ex (-dot q (x x_1))) (ex (-dot q (x x_2))) - 2 * ∑ x_1, rho0 * inner ℝ (ex (-dot q (x x_1))) (∫ (x : Space) in box L, ex (-dot q x)) + rho0 * (rho0 * inner ℝ (∫ (x : Space) in box L, ex (-dot q x)) (∫ (x : Space) in box L, ex (-dot q x))) - ↑N) / 2
  simp only [real_inner_self_eq_norm_sq, norm_ex, sum_const, card_univ, Fintype.card_fin, nsmul_eq_mul]; /-> ⊢ … + rho0 ^ 2 / 2 * ‖∫ (x : Space) in box L, ex (-dot q x)‖ ^ 2 = (↑N * 1 ^ 2 + … - … + rho0 * (rho0 * ‖∫ (x : Space) in box L, ex (-dot q x)‖ ^ 2) - ↑N) / 2 -/ ring

lemma box_fub (h : 0 < s0) (L) {K : Space → Space → ℝ} (hK : Bm2 K) {u : Space → ℝ}
    (e : ∀ y, HasI volume (fun q => wh s0 ‖q‖ * K q y) (u y)) : IntegrableOn u (box L) ∧
    HasI volume (fun q => wh s0 ‖q‖ * ∫ y in box L, K q y) (∫ y in box L, u y) := by
  have I := hK.muli ((wh_int h).1.comp_fst (volume.restrict (box L)))
  --> I : Integrable (fun x => wh s0 ‖x.1‖ * K x.1 x.2) (volume.prod (volume.restrict (box L)))
  rw [← funext fun y => (e y).2]; simp only [← integral_const_mul]
  --> ⊢ IntegrableOn (fun y => ∫ (x : Space), wh s0 ‖x‖ * K x y) (box L) volume ∧ HasI volume (fun q => ∫ (a : Space) in box L, wh s0 ‖q‖ * K q a) (∫ (y : Space) in box L, ∫ (x : Space), wh s0 ‖x‖ * K x y)
  exact ⟨I.integral_prod_right, I.integral_prod_left, integral_integral_swap I⟩

lemma Bm.integral {X Y : Type*} [MeasurableSpace X] [MeasurableSpace Y] (μ : Measure Y) [IsFiniteMeasure μ]
    {K : X × Y → ℝ} (h : Bm K) : Bm fun x => ∫ y, K (x, y) ∂μ := by
  obtain ⟨C, hC⟩ := h.b
  --> C : ℝ;  hC : ∀ (x : X × Y), ‖K x‖ ≤ C
  exact ⟨h.m.stronglyMeasurable.integral_prod_right'.measurable, _,
    fun x => norm_integral_le_of_norm_le_const (ae_of_all _ fun y => hC _)⟩

lemma Cl_split (h : 0 < s0) (L) (x : Cf N) :
    HasI volume (fun q => wh s0 ‖q‖ / 2 * ‖∑ i, ex (-dot q (x i)) - beta L q‖ ^ 2)
      (Cl (fun r => 1 / ‖r‖) L x - Cl (sr s0) L x + N / (2 * √(π * s0))) := by
  have a (z) := box_fub h L (K := fun q y => Real.cos (dot q (z - y))) (Bm.cos (by fun_prop)) fun y => wl_four h _
  --> a : ∀ (z : Space), IntegrableOn (fun y => wl s0 (z - y)) (box L) volume ∧ HasI volume (fun q => wh s0 ‖q‖ * ∫ (y : Space) in box L, Real.cos (dot q (z - y))) (∫ (y : Space) in box L, wl s0 (z - y))
  have b := box_fub h L (K := fun q z => ∫ y in box L, Real.cos (dot q (z - y)))
    (Bm.integral _ (K := fun w : (Space × Space) × Space => Real.cos (dot w.1.1 (w.1.2 - w.2))) (Bm.cos (by fun_prop)))
    fun z => (a z).2
  --> b : IntegrableOn (fun z => ∫ (y : Space) in box L, wl s0 (z - y)) (box L) volume ∧ HasI volume (fun q => wh s0 ‖q‖ * ∫ (y : Space) (y_1 : Space) in box L, Real.cos (dot q (y - y_1))) (∫ (y : Space) (y_1 : Space) in box L, wl s0 (y - y_1))
  refine ((((HasI.sum univ fun i _ => HasI.sum (Iio i) fun j _ => wl_four h (x i - x j)).sub
    (HasI.sum univ fun i _ => (a (x i)).2.mul rho0)).add (b.2.mul (rho0 ^ 2 / 2))).add
    ((wh_int h).mul (N / 2))).congr (fun q => ?_) ?_
  --> q : Space
  --> ⊢ ∑ i, ∑ i_1 < i, wh s0 ‖q‖ * Real.cos (dot q (x i - x i_1)) - ∑ i, rho0 * (wh s0 ‖q‖ * ∫ (y : Space) in box L, Real.cos (dot q (x i - y))) + rho0 ^ 2 / 2 * (wh s0 ‖q‖ * ∫ (y : Space) (y_1 : Space) in box L, Real.cos (dot q (y - y_1))) + ↑N / 2 * wh s0 ‖q‖ = …
  · have := Cl_cos L q x
    --> this : Cl (fun r => Real.cos (dot q r)) L x = (‖∑ i, ex (-dot q (x i)) - beta L q‖ ^ 2 - ↑N) / 2
    simp only [Cl, ← mul_sum] at this ⊢; /-> this : (∑ x_1, ∑ x_2 < x_1, Real.cos (dot q (x x_1 - x x_2)) - rho0 * ∑ i, ∫ (y : Space) in box L, Real.cos (dot q (x i - y))) + rho0 ^ 2 / 2 * ∫ (z : Space) (y : Space) in box L, Real.cos (dot q (z - y)) = …  ⊢ wh s0 ‖q‖ * ∑ i, ∑ i_1 < i, Real.cos (dot q (x i - x i_1)) - rho0 * (wh s0 ‖q‖ * ∑ i, …) + … + ↑N / 2 * wh s0 ‖q‖ = … -/ linear_combination wh s0 ‖q‖ * this
  --> ⊢ ((∑ i, ∑ i_1 < i, wl s0 (x i - x i_1) - ∑ i, rho0 * ∫ (y : Space) in box L, wl s0 (x i - y)) + rho0 ^ 2 / 2 * ∫ (y : Space) (y_1 : Space) in box L, wl s0 (y - y_1)) + ↑N / 2 * (1 / √(π * s0)) = … + ↑N / (2 * √(π * s0))
  · have e (r : Space) : 1 / ‖r‖ = sr s0 r + wl s0 r := by simp [sr]
    have I := ((tl_int (box_fin L) (sr_int h).1).mono_measure
      (Measure.prod_mono le_rfl (Measure.restrict_le_self (s := box L)))).integral_prod_left
    --> I : Integrable (fun x => ∫ (y : Space) in box L, sr s0 ((x, y).1 - (x, y).2)) (volume.restrict (box L))
    simp only [Cl, e, integral_add ((sr_int h).1.comp_sub_left _).integrableOn (a _).1]
    rw [integral_add I b.1]; simp only [mul_add, sum_add_distrib]; ring

lemma pair_int {F : Space → ℝ} (hF : Integrable F) {u : Cf N → ℝ} (h : Continuous u) (c : HasCompactSupport u)
    {i j : Fin N} (hij : i ≠ j) : Integrable fun x => F (x i - x j) * u x := by
  obtain ⟨R, hR⟩ := c.isCompact.isBounded.exists_norm_le
  --> R : ℝ;  hR : ∀ x ∈ tsupport u, ‖x‖ ≤ R
  let B : Cf N → ℝ := (Metric.closedBall 0 (max R 1)).indicator 1
  have IB : Integrable B := (integrable_indicator_iff measurableSet_closedBall).2
    (integrableOn_const measure_closedBall_lt_top.ne)
  have mp : MeasurePreserving (fun z : Cf N × Space => (z.1, z.2 - z.1 j)) :=
    (MeasurePreserving.id volume).skew_product (g := fun (p : Cf N) q => q - p j) (by unfold uncurry; /-> ⊢ Measurable fun a => (fun p q => q - p j) a.1 a.2 -/ fun_prop)
      (ae_of_all _ fun p => map_sub_right_eq_self _ _)
  have I := ((nice_cont h c).b.comp measurable_fst).muli
    ((mp.comp (sw_mp i)).integrable_comp_of_integrable (IB.mul_prod hF))
  --> I : Integrable (fun x => ((fun z => B z.1 * F z.2) ∘ (fun z => (z.1, z.2 - z.1 j)) ∘ sw i) x * u x.1) volume
  obtain ⟨k, hk, hb⟩ := (Measure.dense_of_ae I.prod_left_ae).exists_dist_lt 0 one_pos
  --> k : Space
  --> hk : k ∈ {x | Integrable (fun x_1 => ((fun z => B z.1 * F z.2) ∘ (fun z => (z.1, z.2 - z.1 j)) ∘ sw i) (x_1, x) * u (x_1, x).1) volume}
  --> hb : dist 0 k < 1
  refine Integrable.congr hk (ae_of_all _ fun x => ?_)
  --> x : Cf N
  --> ⊢ (fun x => ((fun z => B z.1 * F z.2) ∘ (fun z => (z.1, z.2 - z.1 j)) ∘ sw i) (x, k) * u (x, k).1) x = (fun x => F (x i - x j) * u x) x
  by_cases z : u x = 0
  --> z : u x = 0
  · simp [z]
  --> z : ¬u x = 0
  have : B (update x i k) = 1 := Set.indicator_of_mem (mem_closedBall_zero_iff.2
    ((pi_norm_le_iff_of_nonneg (by simp)).2 fun m => by
      --> m : Fin N  ⊢ ‖update x i k m‖ ≤ max R 1
      rw [update_apply]; split
      --> h✝ : m = i  ⊢ ‖k‖ ≤ max R 1
      · exact le_max_of_le_right (by simpa using hb.le)
      --> h✝ : ¬m = i  ⊢ ‖x m‖ ≤ max R 1
      · exact le_max_of_le_left ((norm_le_pi_norm x m).trans (hR x (subset_tsupport _ z))))) _
  simp [sw, this, hij.symm]

lemma ae_ne_pair {i j : Fin N} (hij : i ≠ j) : ∀ᵐ x : Cf N, x i - x j ≠ 0 := by
  have := Measure.addHaar_submodule (volume : Measure (Cf N))
    (LinearMap.ker (LinearMap.proj (R := ℝ) (φ := fun _ => Space) i - LinearMap.proj j)) (fun e => by
      --> e : (LinearMap.proj i - LinearMap.proj j).ker = ⊤  ⊢ False
      obtain ⟨v, hv⟩ := exists_ne (0 : Space)
      --> v : Space;  hv : v ≠ 0
      have := Submodule.eq_top_iff'.1 e (Pi.single i v)
      --> this : Pi.single i v ∈ (LinearMap.proj i - LinearMap.proj j).ker
      simp [hij.symm, hv] at this)
  --> this : volume ↑(LinearMap.proj i - LinearMap.proj j).ker = 0
  exact measure_eq_zero_iff_ae_notMem.1 this

variable {up : ℕ} {ψ : Cf N → ℝ}
/-- The mean square of the Fourier component of the total charge. -/
def Sq (ψ : Cf N → ℝ) (L : ℝ) (q : Space) : ℝ := ∫ x : Cf N, ‖∑ i, ex (-dot q (x i)) - beta L q‖ ^ 2 * ψ x ^ 2
lemma st_one (h : IsState N up ψ) : HasI volume (ψ · ^ 2) 1 :=
  ⟨.of_integral_ne_zero (by rw [h.2.2.2]; simp), h.2.2.2⟩
lemma beta_bm (L) : Bm (beta L) := by
  have := (Bm.const (rho0 : ℂ)).mul (ft_bm measurable_dot (nice_ind (box_meas L) (box_fin L) (Bm.const (1 : ℂ))))
  --> this : Bm fun x => ↑rho0 * ft dot ((box L).indicator fun x => 1) x
  refine (congrArg Bm (funext fun q => ?_)).mp this
  --> q : Space  ⊢ ↑rho0 * ft dot ((box L).indicator fun x => 1) q = beta L q
  rw [beta, ft, ← integral_indicator (box_meas L)]; congr 2; ext y; /-> y : Space  ⊢ ex (-dot q y) * (box L).indicator (fun x => 1) y = (box L).indicator (fun y => ex (-dot q y)) y -/ by_cases a : y ∈ box L <;> simp [a]

def Vlong (s0 L : ℝ) (ψ : Cf N → ℝ) : ℝ := (∫ q, wh s0 ‖q‖ / 2 * Sq ψ L q) - N / (2 * √(π * s0))

theorem energy_split (h : IsState N up ψ) (hs : 0 < s0) (n : ℕ) :
    Integrable (fun q => wh s0 ‖q‖ / 2 * Sq ψ (side * n) q) ∧
    kinetic ψ + Vlong s0 (side * n) ψ - (N - n ^ 3 / 2) * (rho0 * (4 * π * s0)) -
      rho0 ^ 2 / 2 * tl (box (side * n)) (sr s0) ≤ energy (coulomb n) ψ ∧
    energy (coulomb n) ψ ≤ kinetic ψ + Vlong s0 (side * n) ψ + n ^ 3 / 2 * (rho0 * (4 * π * s0)) +
      ∑ i, ∑ j ∈ Iio i, ∫ x : Cf N, sr s0 (x i - x j) * ψ x ^ 2 := by
  have vol : rho0 * volume.real (box (side * n)) = n ^ 3 := by
    have := side_pos; rw [box_vol (by positivity), rho0]; /-> this : 0 < side  ⊢ (side ^ 3)⁻¹ * (side * ↑n) ^ 3 = ↑n ^ 3 -/ field_simp
  simp only [energy, coulomb_eq]; generalize side * n = L at *
  --> L : ℝ;  vol : rho0 * volume.real (box L) = ↑n ^ 3
  --> ⊢ Integrable (fun q => wh s0 ‖q‖ / 2 * Sq ψ L q) volume ∧ kinetic ψ + Vlong s0 L ψ - … - rho0 ^ 2 / 2 * tl (box L) (sr s0) ≤ kinetic ψ + ∫ (x : Fin N → Space), Cl (fun r => 1 / ‖r‖) L x * ψ x ^ 2 ∧ kinetic ψ + ∫ (x : Fin N → Space), Cl (fun r => 1 / ‖r‖) L x * ψ x ^ 2 ≤ kinetic ψ + Vlong s0 L ψ + ↑n ^ 3 / 2 * (rho0 * (4 * π * s0)) + …
  have one := st_one h
  --> one : HasI volume (fun x => ψ x ^ 2) 1
  have B : Bm fun z : Space × Cf N => ‖∑ i, ex (-dot z.1 (z.2 i)) - beta L z.1‖ ^ 2 :=
    ((Bm.sum _ fun i => Bm.ex (by fun_prop)).sub ((beta_bm L).comp measurable_fst)).norm.pow 2
  have I : Integrable (uncurry fun (q : Space) (x : Cf N) =>
      wh s0 ‖q‖ / 2 * ‖∑ i, ex (-dot q (x i)) - beta L q‖ ^ 2 * ψ x ^ 2) (volume.prod volume) :=
    (B.imul (((wh_int hs).1.div_const 2).mul_prod one.1)).congr (ae_of_all _ fun z => by simp only [uncurry]; /-> z : Space × Cf N  ⊢ ‖∑ i, ex (-dot z.1 (z.2 i)) - beta L z.1‖ ^ 2 * (wh s0 ‖z.1‖ / 2 * ψ z.2 ^ 2) = wh s0 ‖z.1‖ / 2 * ‖∑ i, ex (-dot z.1 (z.2 i)) - beta L z.1‖ ^ 2 * ψ z.2 ^ 2 -/ ring)
  have A : HasI volume _ _ := ⟨I.integral_prod_right, (integral_integral_swap I).symm⟩
  --> A : HasI volume (fun y => ∫ (x : Space), uncurry (fun q x => wh s0 ‖q‖ / 2 * ‖∑ i, ex (-dot q (x i)) - beta L q‖ ^ 2 * ψ x ^ 2) (x, y)) (∫ (x : Space) (y : Cf N), wh s0 ‖x‖ / 2 * ‖∑ i, ex (-dot x (y i)) - beta L x‖ ^ 2 * ψ y ^ 2)
  have I1 := I.integral_prod_left
  --> I1 : Integrable (fun x => ∫ (y : Cf N), uncurry (fun q x => wh s0 ‖q‖ / 2 * ‖∑ i, ex (-dot q (x i)) - beta L q‖ ^ 2 * ψ x ^ 2) (x, y)) volume
  simp only [uncurry, integral_mul_const, (Cl_split hs L _).2] at A
  --> A : HasI volume (fun y => (Cl (fun r => 1 / ‖r‖) L y - Cl (sr s0) L y + ↑N / (2 * √(π * s0))) * ψ y ^ 2) …
  simp only [uncurry, mul_assoc (wh _ _ / 2), integral_const_mul] at A I1
  --> A : HasI volume … (∫ (x : Space), wh s0 ‖x‖ / 2 * ∫ (a : Cf N), ‖∑ i, ex (-dot x (a i)) - beta L x‖ ^ 2 * ψ a ^ 2)
  --> I1 : Integrable (fun x => wh s0 ‖x‖ / 2 * ∫ (a : Cf N), ‖∑ x_1, ex (-dot x (a x_1)) - beta L x‖ ^ 2 * ψ a ^ 2) volume
  refine ⟨I1, ?_⟩
  --> ⊢ kinetic ψ + Vlong s0 L ψ - (↑N - ↑n ^ 3 / 2) * (rho0 * (4 * π * s0)) - rho0 ^ 2 / 2 * tl (box L) (sr s0) ≤ kinetic ψ + ∫ (x : Fin N → Space), Cl (fun r => 1 / ‖r‖) L x * ψ x ^ 2 ∧ kinetic ψ + ∫ (x : Fin N → Space), Cl (fun r => 1 / ‖r‖) L x * ψ x ^ 2 ≤ kinetic ψ + Vlong s0 L ψ + ↑n ^ 3 / 2 * (rho0 * (4 * π * s0)) + ∑ i, ∑ j < i, ∫ (x : Cf N), sr s0 (x i - x j) * ψ x ^ 2
  have T := tl_int (box_fin L) (sr_int hs).1
  --> T : Integrable (fun z => sr s0 (z.1 - z.2)) ((volume.restrict (box L)).prod volume)
  have T' := T.mono_measure (Measure.prod_mono le_rfl (Measure.restrict_le_self (s := box L)))
  --> T' : Integrable (fun z => sr s0 (z.1 - z.2)) ((volume.restrict (box L)).prod (volume.restrict (box L)))
  have bb : (∫ z in box L, ∫ y in box L, sr s0 (z - y)) + tl (box L) (sr s0) = volume.real (box L) * (4 * π * s0) := by
    rw [integral_integral_swap T', tl, integral_add_compl (box_meas L) T.integral_prod_right, ← integral_integral_swap T]
    --> ⊢ ∫ (x : Space) in box L, ∫ (y : Space), sr s0 ((x, y).1 - (x, y).2) ∂volume = volume.real (box L) * (4 * π * s0)
    simp [integral_sub_left_eq_self (sr s0), (sr_int hs).2]
  have t0 : 0 ≤ tl (box L) (sr s0) := integral_nonneg fun x => integral_nonneg_of_ae (ae_restrict_of_ae
    ((Measure.ae_ne volume x).mono fun y hy => sr_nonneg hs (sub_ne_zero.2 hy)))
  have u0 (x) : 0 ≤ ∫ y in box L, sr s0 (x - y) := integral_nonneg_of_ae (ae_restrict_of_ae (sr_ae hs x))
  have u1 (x) : ∫ y in box L, sr s0 (x - y) ≤ 4 * π * s0 :=
    (setIntegral_le_integral ((sr_int hs).1.comp_sub_left x) (sr_ae hs x)).trans_eq
      ((integral_sub_left_eq_self (sr s0) _ _).trans (sr_int hs).2)
  have msr : Measurable (sr s0) := Measurable.sub (by fun_prop) (Measurable.stronglyMeasurable
    (f := fun z : Space × ℝ => Ga z.2 z.1) (by unfold Ga; fun_prop)).integral_prod_right'.measurable
  have ub : Bm fun x => ∫ y in box L, sr s0 (x - y) :=
    ⟨(msr.comp measurable_sub).stronglyMeasurable.integral_prod_right'.measurable, _,
      fun x => (Real.norm_of_nonneg (u0 x)).trans_le (u1 x)⟩
  obtain ⟨U, hU⟩ : ∃ U, HasI volume (fun x : Cf N => (∑ i, ∫ y in box L, sr s0 (x i - y)) * ψ x ^ 2) U :=
    ⟨_, (Bm.sum _ fun i => ub.comp (measurable_pi_apply i)).imul one.1, rfl⟩
  have U0 : 0 ≤ U := hU.2 ▸ integral_nonneg fun x => mul_nonneg (sum_nonneg fun i _ => u0 _) (sq_nonneg _)
  have U1 := hU.le (one.mul (N * (4 * π * s0))) fun x => mul_le_mul_of_nonneg_right
    ((sum_le_sum fun i _ => u1 (x i)).trans (by simp)) (sq_nonneg _)
  --> U1 : U ≤ ↑N * (4 * π * s0) * 1
  have P := HasI.sum univ fun i _ => HasI.sum (μ := volume) (Iio i) fun j hj =>
    ⟨pair_int (sr_int hs).1 (u := (ψ · ^ 2)) (h.1.continuous.pow 2) (h.2.1.comp_left (g := (· ^ 2)) (by simp))
      (mem_Iio.1 hj).ne', rfl⟩
  --> P : HasI volume (fun x => ∑ i, ∑ i_1 < i, sr s0 (x i - x i_1) * ψ x ^ 2) (∑ i, ∑ i_1 < i, ∫ (x : Cf N), sr s0 (x i - x i_1) * ψ x ^ 2)
  have P0 : 0 ≤ ∑ i, ∑ j ∈ Iio i, ∫ x : Cf N, sr s0 (x i - x j) * ψ x ^ 2 :=
    sum_nonneg fun i _ => sum_nonneg fun j hj => integral_nonneg_of_ae
      ((ae_ne_pair (mem_Iio.1 hj).ne').mono fun x hx => mul_nonneg (sr_nonneg hs hx) (sq_nonneg _))
  have E := (((A.add P).sub (hU.mul rho0)).add (one.mul
    (rho0 ^ 2 / 2 * (∫ z in box L, ∫ y in box L, sr s0 (z - y)) - N / (2 * √(π * s0))))).congr
    (G := fun x => Cl (fun r => 1 / ‖r‖) L x * ψ x ^ 2) (fun x => by
      --> x : Cf N
      --> ⊢ (Cl (fun r => 1 / ‖r‖) L x - Cl (sr s0) L x + ↑N / (2 * √(π * s0))) * ψ x ^ 2 + ∑ i, ∑ i_1 < i, sr s0 (x i - x i_1) * ψ x ^ 2 - rho0 * ((∑ i, ∫ (y : Space) in box L, sr s0 (x i - y)) * ψ x ^ 2) + ((rho0 ^ 2 / 2 * ∫ (z : Space) (y : Space) in box L, sr s0 (z - y)) - ↑N / (2 * √(π * s0))) * ψ x ^ 2 = Cl (fun r => 1 / ‖r‖) L x * ψ x ^ 2
      rw [Cl.eq_1 (sr s0), ← mul_sum]; simp only [← sum_mul]; ring) rfl
  --> E : HasI volume (fun x => Cl (fun r => 1 / ‖r‖) L x * ψ x ^ 2) (((∫ (x : Space), wh s0 ‖x‖ / 2 * ∫ (a : Cf N), ‖∑ i, ex (-dot x (a i)) - beta L x‖ ^ 2 * ψ a ^ 2) + ∑ i, ∑ i_1 < i, ∫ (x : Cf N), sr s0 (x i - x i_1) * ψ x ^ 2) - rho0 * U + ((rho0 ^ 2 / 2 * ∫ (z : Space) (y : Space) in box L, sr s0 (z - y)) - ↑N / (2 * √(π * s0))) * 1)
  rw [E.2, eq_sub_of_add_eq bb, ← vol]; simp only [Vlong, Sq]
  have r := rho0_pos
  --> r : 0 < rho0  ⊢ (long)
  constructor <;> nlinarith [mul_nonneg (sq_nonneg rho0) t0]

/-- Almost every point of a large cube is far from its surface. -/
lemma box_interior : ∀ᵐ y ∂(volume.restrict (box 1)), ∀ k, y k ∈ Set.Ioo (0 : ℝ) 1 := by
  have a (k : Fin 3) (c : ℝ) : ∀ᵐ y : Space, y k ≠ c :=
    (PiLp.volume_preserving_ofLp _).quasiMeasurePreserving.ae (Measure.ae_eval_ne (fun _ => volume) k c)
  filter_upwards [ae_restrict_mem (box_meas 1), ae_restrict_of_ae (ae_all_iff.2 (a · 0)),
    ae_restrict_of_ae (ae_all_iff.2 (a · 1))] with y h h0 h1 k
  --> y : Space;  h : y ∈ box 1;  h0 : ∀ (i : Fin 3), y.ofLp i ≠ 0;  h1 : ∀ (i : Fin 3), y.ofLp i ≠ 1
  --> k : Fin 3
  exact ⟨(h k).1.lt_of_ne' (h0 k), (h k).2.lt_of_ne (h1 k)⟩

lemma tl_small {F : Space → ℝ} (hF : Integrable F) : Tendsto (fun L => (L ^ 3)⁻¹ * tl (box L) F) atTop (𝓝 0) := by
  let B (L : ℝ) : Space → ℝ := (box L)ᶜ.indicator fun _ => 1
  have bB (L) : Bm (B L) := (Bm.const _).indicator (box_meas L).compl
  have I0 := hF.comp_snd (volume.restrict (box 1))
  --> I0 : Integrable (fun x => F x.2) ((volume.restrict (box 1)).prod volume)
  have I (L : ℝ) := ((bB L).comp (g := fun z : Space × Space => L • z.1 - z.2) (by fun_prop)).imul I0
  --> I : ∀ (L : ℝ), Integrable (fun x => B L (L • x.1 - x.2) * F x.2) ((volume.restrict (box 1)).prod volume)
  have := tendsto_integral_filter_of_dominated_convergence (l := atTop) (f := fun _ => 0) _
    (.of_forall fun L => (I L).1) (.of_forall fun L => ae_of_all _ fun z => by
      --> L : ℝ;  z : Space × Space  ⊢ ‖B L (L • z.1 - z.2) * F z.2‖ ≤ ‖F z.2‖
      by_cases a : L • z.1 - z.2 ∈ box L <;> simp [B, a]) I0.norm (by
      --> ⊢ ∀ᵐ (a : Space × Space) ∂(volume.restrict (box 1)).prod volume, Tendsto (fun n => B n (n • a.1 - a.2) * F a.2) atTop (𝓝 0)
      filter_upwards [Measure.quasiMeasurePreserving_fst.ae box_interior] with z hz
      --> z : Space × Space;  hz : ∀ (k : Fin 3), z.1.ofLp k ∈ Set.Ioo 0 1
      --> ⊢ Tendsto (fun n => B n (n • z.1 - z.2) * F z.2) atTop (𝓝 0)
      refine tendsto_const_nhds.congr' ?_
      --> ⊢ (fun x => 0) =ᶠ[atTop] fun n => B n (n • z.1 - z.2) * F z.2
      filter_upwards [eventually_all.2 fun k => (tendsto_id.atTop_mul_const (hz k).1).eventually_ge_atTop (z.2 k),
        eventually_all.2 fun k => (tendsto_id.atTop_mul_const (sub_pos.2 (hz k).2)).eventually_ge_atTop (-z.2 k)] with L a b
      --> L : ℝ;  a : ∀ (i : Fin 3), z.2.ofLp i ≤ id L * z.1.ofLp i
      --> b : ∀ (i : Fin 3), -z.2.ofLp i ≤ id L * (1 - z.1.ofLp i)  ⊢ 0 = B L (L • z.1 - z.2) * F z.2
      have : L • z.1 - z.2 ∈ box L := fun k => by
        --> k : Fin 3  ⊢ (L • z.1 - z.2).ofLp k ∈ Set.Icc 0 L
        have a := a k; have b := b k; simp at a b ⊢; /-> a : z.2.ofLp k ≤ L * z.1.ofLp k;  b : -z.2.ofLp k ≤ L * (1 - z.1.ofLp k)  ⊢ z.2.ofLp k ≤ L * z.1.ofLp k ∧ L * z.1.ofLp k ≤ L + z.2.ofLp k -/ constructor <;> linarith
      simp [B, this])
  --> this : Tendsto (fun n => ∫ (a : Space × Space), B n (n • a.1 - a.2) * F a.2 ∂(volume.restrict (box 1)).prod volume) atTop (𝓝 (∫ (a : Space × Space), 0 ∂(volume.restrict (box 1)).prod volume))
  rw [integral_zero] at this
  --> this : Tendsto … atTop (𝓝 0)
  refine this.congr' ((eventually_gt_atTop 0).mono fun L hL => ?_)
  --> L : ℝ;  hL : 0 < L
  --> ⊢ ∫ (a : Space × Space), B L (L • a.1 - a.2) * F a.2 ∂(volume.restrict (box 1)).prod volume = (fun L => (L ^ 3)⁻¹ * tl (box L) F) L
  beta_reduce
  --> ⊢ … = (L ^ 3)⁻¹ * tl (box L) F
  rw [integral_prod _ (I L), box_scale hL 1 fun y => ∫ r, B L (y - r) * F r, mul_one, tl,
    ← integral_integral_swap (f := fun y x => F (y - x)) ((tl_int (box_fin L) hF).mono_measure
      (Measure.prod_mono le_rfl Measure.restrict_le_self))]
  --> ⊢ (L ^ 3)⁻¹ * ∫ (y : Space) in box L, ∫ (r : Space), B L (y - r) * F r = (L ^ 3)⁻¹ * ∫ (x : Space) in box L, ∫ (y : Space) in (box L)ᶜ, F (x - y)
  congr 2; ext y; rw [← integral_sub_left_eq_self _ _ y, ← integral_indicator (box_meas L).compl]
  --> y : Space
  --> ⊢ ∫ (x : Space), B L (y - (y - x)) * F (y - x) ∂volume = ∫ (x : Space), (box L)ᶜ.indicator (fun y_1 => F (y - y_1)) x ∂volume
  congr 1; ext x; /-> x : Space  ⊢ B L (y - (y - x)) * F (y - x) = (box L)ᶜ.indicator (fun y_1 => F (y - y_1)) x -/ by_cases a : x ∈ box L <;> simp [B, a]

end EG
end
end A6

section A7
open MeasureTheory Function Finset Filter
open scoped ComplexConjugate Real Topology
noncomputable section
namespace EG

/-! Subtracting the mean of a local operator, as the background does for the density. -/

variable {N : ℕ} {φ : Cf N → ℂ} {S : Finset (Fin N)} {f g : Space → ℝ}

lemma mean_one (h : Nice φ) (hf : Nice f) (i : Fin N) (L : ℝ) :
    HasI volume (fun q => (conj (beta L q) * ip φ (T1 φ q (fun p k => f p * f k) i)).re)
      (rho0 * ∫ x in box L, ns (Op i e0 (mv x (f ·)) φ)) := by
  have mp : MeasurePreserving (fun z : Cf N × Space => (z.1, z.1 i + z.2)) :=
    (MeasurePreserving.id volume).skew_product (g := fun (p : Cf N) q => p i + q) (by unfold uncurry; /-> ⊢ Measurable fun a => (fun p q => p i + q) a.1 a.2 -/ fun_prop)
      (ae_of_all _ fun p => map_add_left_eq_self _ _)
  have I : Integrable (fun z : Cf N × Space => conj (φ z.1) * T1 φ z.2 (fun p k => f p * f k) i z.1) (volume.prod volume) := by
    refine (((h.cj.prod hf.ofReal).comp mp).mul' ((hf.b.ofReal.comp (g := fun z : Cf N × Space => z.1 i) (by fun_prop)).mul
      (h.b.comp (g := fun z : Cf N × Space => z.1 + update (0 : Cf N) i z.2) (by fun_prop)))).i.congr (ae_of_all _ fun z => ?_)
    --> z : Cf N × Space
    --> ⊢ (fun x => (starRingEnd ℂ) (φ (x.1, x.1 i + x.2).1) * ↑(f (x.1, x.1 i + x.2).2) * (↑(f (x.1 i)) * φ (x.1 + update 0 i x.2))) z = … z
    simp [T1, sh, Pi.single, mul_assoc]
  have J : Integrable (uncurry fun q x : Space => ex (dot q x) * ip φ (T1 φ q (fun p k => f p * f k) i)) (volume.prod (volume.restrict (box L))) :=
    (Bm.ex measurable_dot).imul (I.integral_prod_right.comp_fst _)
  refine (HasI.mul ⟨J.integral_prod_left.re, integral_re J.integral_prod_left⟩ rho0).congr (fun q => ?_) (congrArg _ ?_)
  --> q : Space
  --> ⊢ rho0 * RCLike.re (∫ (y : Space) in box L, uncurry (fun q x => ex (dot q x) * …) (q, y)) = ((starRingEnd ℂ) (beta L q) * ip φ (T1 φ q (fun p k => f p * f k) i)).re
  · simp only [uncurry, integral_mul_const, beta, map_mul, ← integral_conj, conj_ex, neg_neg, Complex.conj_ofReal, mul_assoc,
      Complex.re_ofReal_mul]; /-> ⊢ rho0 * RCLike.re ((∫ (a : Space) in box L, ex (dot q a)) * …) = rho0 * ((∫ (a : Space) in box L, ex (dot q a)) * …).re -/ rfl
  --> ⊢ RCLike.re (∫ (x : Space), ∫ (y : Space) in box L, uncurry (fun q x => ex (dot q x) * …) (x, y)) = …
  refine (congrArg _ (integral_integral_swap J)).trans ((integral_re J.integral_prod_right).symm.trans ?_)
  --> ⊢ ∫ (x : Space) in box L, RCLike.re (∫ (x_1 : Space), uncurry … (x_1, x)) = …
  congr 1; ext x; rw [← ip_op_ns i h (hf.ofReal.mv x)]; refine congrArg Complex.re ?_
  --> x : Space  ⊢ ∫ (x_1 : Space), … = ip φ (Op i (mv x fun x => ↑(f x)) (mv x fun x => ↑(f x)) φ)
  simp only [uncurry, ip, Op, con, ← integral_const_mul]
  --> ⊢ ∫ (x_1 : Space) (a : Cf N), ex (dot x_1 x) * ((starRingEnd ℂ) (φ a) * T1 φ x_1 (fun p k => f p * f k) i a) = ∫ (x_1 : Cf N) (a : Space), (starRingEnd ℂ) (φ x_1) * (mv x (fun x => ↑(f x)) (x_1 i) * ((starRingEnd ℂ) (mv x (fun x => ↑(f x)) a) * φ (update x_1 i a)))
  rw [← integral_integral_swap (f := fun p q => ex (dot q x) * (conj (φ p) * T1 φ q (fun p k => f p * f k) i p))
    ((Bm.ex (by fun_prop)).imul I)]
  --> ⊢ ∫ (x_1 : Cf N) (y : Space), ex (dot y x) * ((starRingEnd ℂ) (φ x_1) * T1 φ y (fun p k => f p * f k) i x_1) = …
  congr 1; ext p; refine Eq.trans ?_ (integral_add_left_eq_self _ (p i)); congr 1; ext q
  --> p : Cf N;  q : Space
  --> ⊢ ex (dot q x) * ((starRingEnd ℂ) (φ p) * T1 φ q (fun p k => f p * f k) i p) = (starRingEnd ℂ) (φ p) * (mv x (fun x => ↑(f x)) (p i) * ((starRingEnd ℂ) (mv x (fun x => ↑(f x)) (p i + q)) * φ (update p i (p i + q))))
  have : update p i (p i + q) = p + Pi.single i q := by funext m; /-> m : Fin N  ⊢ update p i (p i + q) m = (p + Pi.single i q) m -/ by_cases a : m = i <;> simp [update_apply, Pi.single_apply, a]
  simp [T1, sh, mv, this, ex_add, dot_comm q]
  --> ⊢ ex (dot x q) * ((starRingEnd ℂ) (φ p) * (↑(f (p i + q)) * ↑(f (p i)) * φ (p + Pi.single i q))) = (starRingEnd ℂ) (φ p) * (ex (-dot x (p i)) * ↑(f (p i)) * (ex (dot x q) * ex (dot x (p i)) * ↑(f (p i + q)) * φ (p + Pi.single i q)))
  linear_combination -(ex (dot x q) * conj (φ p) * f (p i + q) * f (p i) * φ (p + Pi.single i q)) * ex_neg_mul (dot x (p i))

lemma mean_box (hf : Nice f) {L} (s : Sp (box L) S φ) :
    ∑ i ∈ S, (∫ x in box L, ns (Op i e0 (mv x (f ·)) φ)) ≤ (2 * π) ^ 3 * ∑ i ∈ S, av φ i (f · ^ 2) ∧
    (2 * π) ^ 3 * ∑ i ∈ S, av φ i (f · ^ 2) - tl (box L) (‖ft dot (f ·) ·‖ ^ 2) / (2 * π) ^ 3 ≤
      ∑ i ∈ S, ∫ x in box L, ns (Op i e0 (mv x (f ·)) φ) := by
  have k (i) := int_mv i s.n hf.ofReal
  --> k : ∀ (i : Fin N), Integrable (fun x => ns (Op i e0 (mv x fun x => ↑(f x)) φ)) volume ∧ ∫ (x : Space), ns (Op i e0 (mv x fun x => ↑(f x)) φ) = (2 * π) ^ 3 * ns fun p => ↑(f (p i)) * φ p
  have e : (2 * π) ^ 3 * ∑ i ∈ S, av φ i (f · ^ 2) = ∑ i ∈ S, (∫ x in box L, ns (Op i e0 (mv x (f ·)) φ)) +
      ∫ x in (box L)ᶜ, ∑ i ∈ S, ns (Op i e0 (mv x (f ·)) φ) := by
    rw [integral_finset_sum _ fun i _ => (k i).1.integrableOn, ← sum_add_distrib, mul_sum]
    --> ⊢ (∑ i ∈ S, (2 * π) ^ 3 * av φ i fun x => f x ^ 2) = ∑ x ∈ S, ((∫ (x_1 : Space) in box L, ns (Op x e0 (mv x_1 fun x => ↑(f x)) φ)) + ∫ (a : Space) in (box L)ᶜ, ns (Op x e0 (mv a fun x => ↑(f x)) φ))
    simp only [integral_add_compl (box_meas L) (k _).1, (k _).2]; /-> ⊢ (∑ i ∈ S, (2 * π) ^ 3 * av φ i fun x => f x ^ 2) = ∑ x ∈ S, (2 * π) ^ 3 * ns fun p => ↑(f (p x)) * φ p -/ simp [ns, av, mul_pow]
  rw [e, add_sub_assoc, add_le_iff_nonpos_right, sub_nonpos, tl, ← integral_div]
  --> ⊢ … ≤ (∑ i ∈ S, …) + ∫ (x : Space) in (box L)ᶜ, ∑ i ∈ S, ns (Op i e0 (mv x fun x => ↑(f x)) φ) ∧ ∫ (x : Space) in (box L)ᶜ, ∑ i ∈ S, ns (Op i e0 (mv x fun x => ↑(f x)) φ) ≤ ∫ (a : Space) in (box L)ᶜ, (∫ (y : Space) in box L, ‖ft dot (fun x => ↑(f x)) (y - a)‖ ^ 2) / (2 * π) ^ 3
  refine ⟨le_add_of_nonneg_right (integral_nonneg fun x => sum_nonneg fun _ _ => ns_nonneg _),
    integral_mono (integrable_finset_sum _ fun i _ => (k i).1).integrableOn
      ((tl_int (box_fin L) (planch3 _ _ hf.ofReal hf.ofReal).1).integral_prod_right.div_const _).integrableOn fun x => ?_⟩
  --> x : Space  ⊢ … ≤ (∫ (y : Space) in box L, ‖ft dot (fun x => ↑(f x)) (y - x)‖ ^ 2) / (2 * π) ^ 3
  simp only [ns_op]; refine (s.tail _ (hf.ofReal.mv x)).trans_eq ?_
  --> ⊢ (∫ (y : Space) in box L, ‖ft dot (fun k => (starRingEnd ℂ) (mv x (fun x => ↑(f x)) k)) y‖ ^ 2) / (2 * π) ^ 3 = …
  simp [ft, mv, ← mul_assoc, ← ex_add, neg_add_eq_sub]

lemma mean_sub (hf : Nice f) (hg : Nice g) (c : ℝ) : ∃ F : Space → ℝ, Integrable F ∧
    ∀ (N L S) (φ : Cf N → ℂ), Sp (box L) S φ → Sp (box L) Sᶜ φ → ∃ D,
      HasI volume (fun q => ns (fun p => TT φ 1 q (ch 1 1 f g) p - c * beta L q * φ p) - ns (TT φ 1 q (ch 1 1 f g))) D ∧
      D ≤ rho0 * (2 * π) ^ 3 * (c ^ 2 * rho0 * volume.real (box L) - 4 * c * AV φ fun k => f k * g k) + tl (box L) F := by
  have u := hf.add (hg.mul (Bm.const c)); have v := hf.sub (hg.mul (Bm.const c))
  --> u : Nice fun x => f x + c * g x;  v : Nice fun x => f x - c * g x
  refine ⟨_, (planch3 _ _ u.ofReal u.ofReal).1.const_mul (2 * rho0 / (2 * π) ^ 3), fun N L S φ s1 s2 => ?_⟩
  --> N : ℕ;  L : ℝ;  S : Finset (Fin N);  φ : Cf N → ℂ;  s1 : Sp (box L) S φ;  s2 : Sp (box L) Sᶜ φ
  --> ⊢ ∃ D, … ∧ D ≤ … + tl (box L) fun x => 2 * rho0 / (2 * π) ^ 3 * ‖ft dot (fun x => ↑(f x + c * g x)) x‖ ^ 2
  have h := s1.n
  --> h : Nice φ
  have nb := nice_ind (box_meas L) (box_fin L) (Bm.const (1 : ℂ))
  --> nb : Nice ((box L).indicator fun x => 1)
  have B : HasI volume (‖beta L ·‖ ^ 2) (rho0 ^ 2 * ((2 * π) ^ 3 * volume.real (box L))) := by
    refine (HasI.mul ⟨(planch3 _ _ nb nb).1, planch3.ns nb⟩ (rho0 ^ 2)).congr (fun q => ?_) ?_
    --> q : Space  ⊢ rho0 ^ 2 * ‖ft dot ((box L).indicator fun x => 1) q‖ ^ 2 = ‖beta L q‖ ^ 2
    · rw [beta, norm_mul, mul_pow, Complex.norm_real, Real.norm_eq_abs, sq_abs, ft, ← integral_indicator (box_meas L)]
      --> ⊢ rho0 ^ 2 * ‖∫ (x : Space), ex (-dot q x) * (box L).indicator (fun x => 1) x‖ ^ 2 = rho0 ^ 2 * ‖∫ (x : Space), (box L).indicator (fun y => ex (-dot q y)) x ∂volume‖ ^ 2
      congr 4; ext y; by_cases a : y ∈ box L <;> simp [a]
    --> ⊢ rho0 ^ 2 * ((2 * π) ^ 3 * ns ((box L).indicator fun x => 1)) = rho0 ^ 2 * ((2 * π) ^ 3 * volume.real (box L))
    · rw [ns, ← integral_indicator_one (box_meas L)]; congr 3; ext y; /-> y : Space  ⊢ ‖(box L).indicator (fun x => 1) y‖ ^ 2 = (box L).indicator 1 y -/ by_cases a : y ∈ box L <;> simp [a]
  refine ⟨_, ((B.mul (c ^ 2)).sub (HasI.sum univ fun i _ => (mean_one h u i L).sub (mean_one h v i L))).congr (fun q => ?_) rfl, ?_⟩
  --> q : Space
  --> ⊢ c ^ 2 * ‖beta L q‖ ^ 2 - ∑ i, (((starRingEnd ℂ) (beta L q) * ip φ (T1 φ q (fun p k => (f p + c * g p) * (f k + c * g k)) i)).re - ((starRingEnd ℂ) (beta L q) * ip φ (T1 φ q (fun p k => (f p - c * g p) * (f k - c * g k)) i)).re) = …
  · have t := ch_bm hf.b hg.b 1 1
    --> t : Bm2 (ch 1 1 f g)
    have e (i) : ip φ (T1 φ q (fun p k => (f p + c * g p) * (f k + c * g k)) i) -
        ip φ (T1 φ q (fun p k => (f p - c * g p) * (f k - c * g k)) i) = (2 * c : ℝ) * ip φ (T1 φ q (ch 1 1 f g) i) := by
      rw [← ip_sub_right h (h.t1 (bm_t u.b u.b) _ _) (h.t1 (bm_t v.b v.b) _ _), ← ip_mul_right]; congr 1; ext p; simp [T1, ch]; /-> p : Cf N  ⊢ (↑(f (p i + q)) + ↑c * ↑(g (p i + q))) * (↑(f (p i)) + ↑c * ↑(g (p i))) * sh i q φ p - (↑(f (p i + q)) - ↑c * ↑(g (p i + q))) * (↑(f (p i)) - ↑c * ↑(g (p i))) * sh i q φ p = 2 * ↑c * ((↑(f (p i + q)) * ↑(g (p i)) + ↑(g (p i + q)) * ↑(f (p i))) * sh i q φ p) -/ ring
    have o := s1.one; rw [ns] at o
    --> o : ∫ (x : Cf N), ‖φ x‖ ^ 2 = 1
    rw [ns_sub (h.tt t _ _) (h.mul (Bm.const _)), ip_re_comm, ip_mul_left, ip_TT1 h h t, ns.eq_1 fun p => _ * φ p]
    --> ⊢ … = (ns (TT φ 1 q (ch 1 1 f g)) - 2 * ((starRingEnd ℂ) (↑c * beta L q) * ∑ i, ↑(1 i) * ip φ (T1 φ q (ch 1 1 f g) i)).re + ∫ (x : Cf N), ‖↑c * beta L q * φ x‖ ^ 2) - ns (TT φ 1 q (ch 1 1 f g))
    simp only [← Complex.sub_re, ← mul_sub, e, ← Complex.re_sum, Pi.one_apply, ← mul_sum]
    --> ⊢ c ^ 2 * ‖beta L q‖ ^ 2 - ((starRingEnd ℂ) (beta L q) * (↑(2 * c) * ∑ i, ip φ (T1 φ q (ch 1 1 f g) i))).re = (ns (TT φ 1 q (ch 1 1 f g)) - 2 * ((starRingEnd ℂ) (↑c * beta L q) * (↑1 * ∑ i, ip φ (T1 φ q (ch 1 1 f g) i))).re + …) - ns (TT φ 1 q (ch 1 1 f g))
    generalize ∑ i, ip φ (T1 φ q (ch 1 1 f g) i) = z; simp [mul_pow, integral_const_mul, o]; /-> z : ℂ  ⊢ c ^ 2 * ‖beta L q‖ ^ 2 - ((beta L q).re * (2 * c * z.re) + (beta L q).im * (2 * c * z.im)) = ns (TT φ 1 q (ch 1 1 f g)) - 2 * (c * (beta L q).re * z.re + c * (beta L q).im * z.im) + c ^ 2 * ‖beta L q‖ ^ 2 - ns (TT φ 1 q (ch 1 1 f g)) -/ ring
  --> ⊢ c ^ 2 * (rho0 ^ 2 * ((2 * π) ^ 3 * volume.real (box L))) - ∑ i, ((rho0 * ∫ (x : Space) in box L, ns (Op i e0 (mv x fun x => ↑(f x + c * g x)) φ)) - rho0 * ∫ (x : Space) in box L, ns (Op i e0 (mv x fun x => ↑(f x - c * g x)) φ)) ≤ …
  have e : 4 * c * AV φ (fun k => f k * g k) = AV φ (fun k => (f k + c * g k) ^ 2) - AV φ fun k => (f k - c * g k) ^ 2 := by
    rw [← AV_sub h (u.b.pow 2) (v.b.pow 2), ← AV_mul]; congr 1; ext k; /-> k : Space  ⊢ 4 * c * (f k * g k) = (f k + c * g k) ^ 2 - (f k - c * g k) ^ 2 -/ ring
  have k := mul_le_mul_of_nonneg_left (add_le_add (add_le_add (mean_box u s1).2 (mean_box u s2).2)
    (add_le_add (mean_box v s1).1 (mean_box v s2).1)) rho0_pos.le
  simp only [e, sum_sub_distrib, ← mul_sum]; simp only [AV, ← sum_add_sum_compl S, tl, integral_const_mul] at k ⊢
  linear_combination k

end EG
end
end A7

section B1
open MeasureTheory Function Finset Matrix Filter
open scoped ComplexConjugate Real Topology ComplexOrder
noncomputable section
namespace EG

/-! Slater determinants in a finite basis, labelled by their particle-hole matrix `Z`. -/

section Fro
variable {ι : Type*} [Fintype ι] [DecidableEq ι]
abbrev Mat (ι : Type*) := Matrix ι ι ℂ
def fi (X Y : Mat ι) : ℝ := (trace (Xᴴ * Y)).re
def fro (X : Mat ι) : ℝ := fi X X
lemma fi_eq (X Y : Mat ι) : fi X Y = ∑ i, ∑ j, (conj (X i j) * Y i j).re := by
  rw [sum_comm]; /-> ⊢ fi X Y = ∑ y, ∑ x, ((starRingEnd ℂ) (X x y) * Y x y).re -/ simp [fi, trace, mul_apply]
lemma fro_eq (X : Mat ι) : fro X = ∑ i, ∑ j, ‖X i j‖ ^ 2 := by
  simp [fro, fi_eq, Complex.sq_norm, Complex.normSq_apply]
lemma fro_nonneg (X : Mat ι) : 0 ≤ fro X := by rw [fro_eq]; /-> ⊢ 0 ≤ ∑ i, ∑ j, ‖X i j‖ ^ 2 -/ positivity
lemma fi_comm (X Y : Mat ι) : fi X Y = fi Y X := by simp [fi_eq, mul_comm]
lemma fro_ct (X : Mat ι) : fro Xᴴ = fro X := by rw [fro_eq, sum_comm]; /-> ⊢ ∑ y, ∑ x, ‖Xᴴ x y‖ ^ 2 = fro X -/ simp [fro_eq]
@[simp] lemma fro_neg (X : Mat ι) : fro (-X) = fro X := by simp [fro_eq]
lemma fro_add (X Y : Mat ι) : fro (X + Y) = fro X + fro Y + 2 * fi X Y := by
  have := fi_comm X Y
  --> this : fi X Y = fi Y X
  simp [fro, fi, mul_add, add_mul] at this ⊢; /-> this : (Xᴴ * Y).trace.re = (Yᴴ * X).trace.re  ⊢ (Xᴴ * X).trace.re + (Yᴴ * X).trace.re + ((Xᴴ * Y).trace.re + (Yᴴ * Y).trace.re) = (Xᴴ * X).trace.re + (Yᴴ * Y).trace.re + 2 * (Xᴴ * Y).trace.re -/ linarith
lemma fro_sub (X Y : Mat ι) : fro (X - Y) = fro X + fro Y - 2 * fi X Y := by
  rw [sub_eq_add_neg, fro_add]; simp [fi]; /-> ⊢ fro X + fro Y + -(2 * (Xᴴ * Y).trace.re) = fro X + fro Y - 2 * (Xᴴ * Y).trace.re -/ ring
lemma fro_smul (c : ℝ) (X : Mat ι) : fro (c • X) = c ^ 2 * fro X := by simp [fro_eq, mul_pow, mul_sum]
lemma fi_smul (c : ℝ) (X Y : Mat ι) : fi (c • X) Y = c * fi X Y := by simp [fi]
lemma fi_le (X Y : Mat ι) : 2 * fi X Y ≤ fro X + fro Y := by linarith [fro_sub X Y, fro_nonneg (X - Y)]

structure Pj (G : Mat ι) : Prop where
  h : Gᴴ = G
  i : G * G = G
variable {G P Z Y : Mat ι}
lemma Pj.c (h : Pj G) : Pj (1 - G) := ⟨by simp [h.h], by simp [mul_sub, sub_mul, h.i]⟩
lemma asc {A B C : Mat ι} (h : A * B = C) (X : Mat ι) : A * (B * X) = C * X := by rw [← mul_assoc, h]
lemma Pj.l (h : Pj G) (X) : fro (G * X) + fro ((1 - G) * X) = fro X := by
  have := fro_add (G * X) ((1 - G) * X)
  --> this : fro (G * X + (1 - G) * X) = fro (G * X) + fro ((1 - G) * X) + 2 * fi (G * X) ((1 - G) * X)
  rw [show fi (G * X) ((1 - G) * X) = 0 by simp [fi, h.h, mul_assoc, sub_mul, mul_sub, asc h.i], ← add_mul] at this
  --> this : fro ((G + (1 - G)) * X) = fro (G * X) + fro ((1 - G) * X) + 2 * 0
  simpa using this.symm
lemma Pj.r (h : Pj G) (X) : fro (X * G) + fro (X * (1 - G)) = fro X := by
  rw [← fro_ct X, ← h.l Xᴴ, ← fro_ct (X * G), ← fro_ct (X * _)]; /-> ⊢ fro (X * G)ᴴ + fro (X * (1 - G))ᴴ = fro (G * Xᴴ) + fro ((1 - G) * Xᴴ) -/ simp [h.h]
lemma Pj.ll (h : Pj G) (X) : fro (G * X) ≤ fro X := by linarith [h.l X, fro_nonneg ((1 - G) * X)]
lemma Pj.rr (h : Pj G) (X) : fro (X * G) ≤ fro X := by linarith [h.r X, fro_nonneg (X * (1 - G))]

/-- `Z` takes occupied orbitals to empty ones. -/
structure Ph (P Z : Mat ι) : Prop where
  l : P * Z = 0
  r : Z * P = Z
lemma Ph.mul (h : Ph P Z) (g : Ph P Y) : Z * Y = 0 := by rw [← h.r, mul_assoc, g.l, mul_zero]
lemma Ph.l' (h : Ph P Z) (p : Pj P) : P * Zᴴ = Zᴴ := by simpa [p.h] using congrArg conjTranspose h.r
lemma Ph.r' (h : Ph P Z) (p : Pj P) : Zᴴ * P = 0 := by simpa [p.h] using congrArg conjTranspose h.l
lemma Ph.add (h : Ph P Z) (g : Ph P Y) : Ph P (Z + Y) := ⟨by simp [mul_add, h.l, g.l], by simp [add_mul, h.r, g.r]⟩
lemma Ph.smul (h : Ph P Z) (c : ℂ) : Ph P (c • Z) := ⟨by simp [h.l], by simp [h.r]⟩

def gam (P Z : Mat ι) : Mat ι := (1 + Zᴴ - Z)⁻¹ * (P + Zᴴ)
lemma gam_det (Z : Mat ι) : (1 + Zᴴ - Z).det ≠ 0 := by
  intro h
  --> h : (1 + Zᴴ - Z).det = 0  ⊢ False
  have p : ((1 + Zᴴ - Z)ᴴ * (1 + Zᴴ - Z)).PosDef := by
    rw [show (1 + Zᴴ - Z)ᴴ * (1 + Zᴴ - Z) = 1 + (Zᴴ - Z)ᴴ * (Zᴴ - Z) by simp; /-> ⊢ (1 + Z - Zᴴ) * (1 + Zᴴ - Z) = 1 + (Z - Zᴴ) * (Zᴴ - Z) -/ noncomm_ring]
    --> ⊢ (1 + (Zᴴ - Z)ᴴ * (Zᴴ - Z)).PosDef
    exact PosDef.one.add_posSemidef (posSemidef_conjTranspose_mul_self _)
  exact p.det_pos.ne' (by rw [det_mul, h, mul_zero])
@[fun_prop] lemma gam_cont (P : Mat ι) : Continuous (gam P) := by
  have c : Continuous fun Z : Mat ι => 1 + Zᴴ - Z := by fun_prop
  unfold gam; simp only [Matrix.inv_def, Ring.inverse_eq_inv]
  --> ⊢ Continuous fun Z => (1 + Zᴴ - Z).det⁻¹ • (1 + Zᴴ - Z).adjugate * (P + Zᴴ)
  exact ((c.matrix_det.inv₀ gam_det).smul c.matrix_adjugate).mul (by fun_prop)

/-- `G` projects on the graph of `Z`. -/
structure Gr (P Z G : Mat ι) : Prop where
  p : Pj P
  z : Ph P Z
  g : Pj G
  a : (1 - P) * G = Z * G
  b : P * (1 - G) = -(Zᴴ * (1 - G))
lemma gam_gr (p : Pj P) (z : Ph P Z) : Gr P Z (gam P Z) := by
  have e : (1 + Zᴴ - Z) * gam P Z = P + Zᴴ := mul_nonsing_inv_cancel_left _ _ (gam_det Z).isUnit
  generalize gam P Z = G at e
  --> G : Mat ι;  e : (1 + Zᴴ - Z) * G = P + Zᴴ  ⊢ Gr P Z G
  have e2 := congrArg (P * ·) e
  --> e2 : P * ((1 + Zᴴ - Z) * G) = P * (P + Zᴴ)
  simp only [← mul_assoc, mul_add, mul_sub, z.l, z.l' p, p.i, mul_one, sub_zero] at e2
  --> e2 : (P + Zᴴ) * G = P + Zᴴ
  have a : (P + Z) * G = G := by linear_combination (norm := noncomm_ring) e2 - e
  have c : Gᴴ * (P + Zᴴ) = Gᴴ := by simpa [p.h] using congrArg conjTranspose a
  have d : Gᴴ * G = Gᴴ := by rw [← c, mul_assoc, e2]
  have h : Gᴴ = G := d.symm.trans (by simpa using congrArg conjTranspose d)
  exact ⟨p, z, ⟨h, by rwa [h] at d⟩, by linear_combination (norm := noncomm_ring) -a,
    by linear_combination (norm := noncomm_ring) -e2⟩
lemma Gr.a' (h : Gr P Z G) : G * (1 - P) = G * Zᴴ := by simpa [h.p.h, h.g.h] using congrArg conjTranspose h.a
lemma Gr.b' (h : Gr P Z G) : (1 - G) * P = -((1 - G) * Z) := by
  simpa [h.p.h, h.g.h] using congrArg conjTranspose h.b
lemma Gr.diff {G' : Mat ι} (h : Gr P Z G) (k : Gr P Y G') :
    G' - G = (1 - G') * (Y - Z) * G + G' * (Y - Z)ᴴ * (1 - G) := by
  rw [conjTranspose_sub]
  --> ⊢ G' - G = (1 - G') * (Y - Z) * G + G' * (Yᴴ - Zᴴ) * (1 - G)
  linear_combination (norm := noncomm_ring) -(1 - G') * h.a - k.b' * G + k.a' * (1 - G) + G' * h.b

/-- A block-diagonal operator acts on the determinant through its commutator with `Z`. -/
lemma Gr.comm (h : Gr P Z G) {d : Mat ι} (hd : P * d = d * P) :
    (1 - G) * d * G = (1 - G) * (d * Z - Z * d) * G := by
  have a : Z * d * Z = 0 := by
    nth_rw 1 [← h.z.r]; rw [mul_assoc Z P, hd]; /-> ⊢ Z * (d * P) * Z = 0 -/ simp [mul_assoc, h.z.l]
  have b : (1 - P - Z) * d * (P + Z) = d * Z - Z * d := by
    linear_combination (norm := noncomm_ring) -a - hd * P - d * h.p.i - hd * Z - d * h.z.l + Z * hd - h.z.r * d
  linear_combination (norm := noncomm_ring) (1 - G) * b * G + h.b' * d * (P + Z) * G + (1 - G) * d * h.a

lemma gam_deriv (p : Pj P) {Z : ℝ → Mat ι} (z : ∀ t, Ph P (Z t)) {t : ℝ}
    (d : ∀ i j, HasDerivAt (Z · i j) (Y i j) t) (X : Mat ι) :
    HasDerivAt (fun s => trace (X * gam P (Z s)))
      (trace (X * ((1 - gam P (Z t)) * Y * gam P (Z t) + gam P (Z t) * Yᴴ * (1 - gam P (Z t))))) t := by
  have c1 : Tendsto Z (𝓝[≠] t) (𝓝 (Z t)) := tendsto_pi_nhds.2 fun i => tendsto_pi_nhds.2 fun j =>
    (d i j).continuousAt.tendsto.mono_left nhdsWithin_le_nhds
  have c2 : Tendsto (fun s => (s - t)⁻¹ • (Z s - Z t)) (𝓝[≠] t) (𝓝 Y) :=
    tendsto_pi_nhds.2 fun i => tendsto_pi_nhds.2 fun j => hasDerivAt_iff_tendsto_slope.1 (d i j)
  have c : Continuous fun w : Mat ι × Mat ι =>
      trace (X * ((1 - gam P w.1) * w.2 * gam P (Z t) + gam P w.1 * w.2ᴴ * (1 - gam P (Z t)))) := by fun_prop
  refine hasDerivAt_iff_tendsto_slope.2 (((c.tendsto _).comp (c1.prodMk_nhds c2)).congr fun s => ?_)
  --> s : ℝ
  --> ⊢ ((fun w => (X * ((1 - gam P w.1) * w.2 * gam P (Z t) + gam P w.1 * w.2ᴴ * (1 - gam P (Z t)))).trace) ∘ fun c => (Z c, (c - t)⁻¹ • (Z c - Z t))) s = slope (fun s => (X * gam P (Z s)).trace) t s
  rw [slope, vsub_eq_sub, ← trace_sub, ← mul_sub, (gam_gr p (z t)).diff (gam_gr p (z s))]
  --> ⊢ … = (s - t)⁻¹ • (X * ((1 - gam P (Z s)) * (Z s - Z t) * gam P (Z t) + gam P (Z s) * (Z s - Z t)ᴴ * (1 - gam P (Z t)))).trace
  simp [mul_add]
end Fro

section Sl
variable {ι σ : Type*} [Fintype ι] [DecidableEq ι] [Fintype σ] [DecidableEq σ]

/-- A product of one-particle operators. -/
def kr (M : σ → Mat ι) : Mat (σ → ι) := of fun m m' => ∏ i, M i (m i) (m' i)
lemma kr_mul (M M' : σ → Mat ι) : kr M * kr M' = kr (M * M') := by
  ext m m'; /-> m m' : σ → ι  ⊢ (kr M * kr M') m m' = kr (M * M') m m' -/ simp [kr, Matrix.mul_apply, Fintype.prod_sum, prod_mul_distrib]
lemma kr_ct (M : σ → Mat ι) : (kr M)ᴴ = kr fun i => (M i)ᴴ := by ext m m'; /-> m m' : σ → ι  ⊢ (kr M)ᴴ m m' = kr (fun i => (M i)ᴴ) m m' -/ simp [kr]
lemma kr_one : kr (1 : σ → Mat ι) = 1 := by
  ext m m'; /-> m m' : σ → ι  ⊢ kr 1 m m' = 1 m m' -/ simp [kr, Matrix.one_apply, prod_ite_zero, funext_iff]
def o1 (i : σ) (M : Mat ι) : Mat (σ → ι) := kr (Pi.mulSingle i M)
lemma on_apply (i : σ) (M : Mat ι) (m m') : o1 i M m m' = ∑ k, if m' = update m i k then M (m i) k else 0 := by
  rw [o1, kr, of_apply, ← mul_prod_erase _ _ (mem_univ i),
    prod_congr rfl (g := fun j => if m j = m' j then 1 else 0) fun j hj => by
      --> j : σ;  hj : j ∈ univ.erase i  ⊢ Pi.mulSingle i M j (m j) (m' j) = if m j = m' j then 1 else 0
      simp [ne_of_mem_erase hj, Matrix.one_apply]]
  --> ⊢ (Pi.mulSingle i M i (m i) (m' i) * ∏ j ∈ univ.erase i, if m j = m' j then 1 else 0) = …
  simp [prod_ite_zero, eq_update_iff, ite_and, eq_comm (a := m _)]
lemma on_ct (i : σ) (M : Mat ι) : (o1 i M)ᴴ = o1 i Mᴴ := by
  rw [o1, kr_ct, o1]; congr 1; funext j; /-> j : σ  ⊢ (Pi.mulSingle i M j)ᴴ = Pi.mulSingle i Mᴴ j -/ by_cases a : j = i <;> simp [Pi.mulSingle_apply, a]
lemma on_mul (i : σ) (M M' : Mat ι) : o1 i M * o1 i M' = o1 i (M * M') := by
  simp [o1, kr_mul, Pi.mulSingle_mul]
lemma on_comm {i j : σ} (h : i ≠ j) (M M' : Mat ι) : o1 i M * o1 j M' = o1 j M' * o1 i M := by
  simp only [o1, kr_mul]; /-> ⊢ kr (Pi.mulSingle i M * Pi.mulSingle j M') = kr (Pi.mulSingle j M' * Pi.mulSingle i M) -/ rw [(Pi.mulSingle_commute (f := fun _ => Mat ι) h M M').eq]

variable (σ) in
/-- The sum of a one-particle operator over the particles. -/
def EE : Mat ι →ₗ[ℂ] Mat (σ → ι) where
  toFun M := ∑ i, o1 i M
  map_add' M M' := by ext m m'; /-> m m' : σ → ι  ⊢ (∑ i, o1 i (M + M')) m m' = (∑ i, o1 i M + ∑ i, o1 i M') m m' -/ simp [Matrix.sum_apply, on_apply, ← sum_add_distrib, ite_add_ite]
  map_smul' c M := by ext m m'; /-> m m' : σ → ι  ⊢ (∑ i, o1 i (c • M)) m m' = ((RingHom.id ℂ) c • ∑ i, o1 i M) m m' -/ simp [Matrix.sum_apply, on_apply, mul_sum]
lemma EE_eq (M : Mat ι) : EE σ M = ∑ i, o1 i M := rfl
lemma EE_ct (M : Mat ι) : (EE σ M)ᴴ = EE σ Mᴴ := by simp [EE_eq, conjTranspose_sum, on_ct]
lemma EE_comm (M M' : Mat ι) : EE σ M * EE σ M' - EE σ M' * EE σ M = EE σ (M * M' - M' * M) := by
  rw [map_sub]; simp only [EE_eq, sum_mul_sum]
  --> ⊢ ∑ i, ∑ j, o1 i M * o1 j M' - ∑ i, ∑ j, o1 i M' * o1 j M = ∑ i, o1 i (M * M') - ∑ i, o1 i (M' * M)
  rw [sum_comm (f := fun i j => o1 i M' * o1 j M)]; simp only [← sum_sub_distrib]
  --> ⊢ ∑ x, ∑ x_1, (o1 x M * o1 x_1 M' - o1 x_1 M' * o1 x M) = ∑ x, (o1 x (M * M') - o1 x (M' * M))
  refine sum_congr rfl fun i _ => ?_
  --> i : σ;  x✝ : i ∈ univ  ⊢ ∑ x, (o1 i M * o1 x M' - o1 x M' * o1 i M) = o1 i (M * M') - o1 i (M' * M)
  rw [sum_eq_single i (fun j _ h => by rw [on_comm h, sub_self]) (by simp), on_mul, on_mul]
lemma EE_vec (M : Mat ι) (v : (σ → ι) → ℂ) (m) : (EE σ M *ᵥ v) m = ∑ i, ∑ k, M (m i) k * v (update m i k) := by
  rw [EE_eq, sum_mulVec, Finset.sum_apply]; congr 1; ext i
  --> i : σ  ⊢ (o1 i M *ᵥ v) m = ∑ k, M (m i) k * v (update m i k)
  simp only [mulVec, dotProduct, on_apply, sum_mul]; rw [sum_comm]; /-> ⊢ ∑ y, ∑ x, (if x = update m i y then M (m i) y else 0) * v x = ∑ k, M (m i) k * v (update m i k) -/ simp
lemma EE_diag (θ : ι → ℂ) : EE σ (diagonal θ) = diagonal fun m => ∑ i, θ (m i) := by
  refine ext_iff_mulVec.2 fun v => funext fun m => ?_
  --> v : (σ → ι) → ℂ;  m : σ → ι
  --> ⊢ ((EE σ) (diagonal θ) *ᵥ v) m = ((diagonal fun m => ∑ i, θ (m i)) *ᵥ v) m
  rw [EE_vec, mulVec_diagonal]; /-> ⊢ ∑ i, ∑ k, diagonal θ (m i) k * v (update m i k) = (∑ i, θ (m i)) * v m -/ simp [diagonal_apply, sum_mul]

def sl (C : Matrix ι σ ℂ) (m : σ → ι) : ℂ := (C.submatrix m id).det
lemma EE_sl (M : Mat ι) (C : Matrix ι σ ℂ) (m) :
    (EE σ M *ᵥ sl C) m = ∑ i, ((C.submatrix m id).updateRow i ((M * C) (m i))).det := by
  rw [EE_vec]; congr 1; ext i
  --> i : σ  ⊢ ∑ k, M (m i) k * sl C (update m i k) = ((C.submatrix m id).updateRow i ((M * C) (m i))).det
  rw [show (M * C) (m i) = ∑ k, M (m i) k • C k by ext; simp [Matrix.mul_apply], ← cramer_transpose_apply]
  --> ⊢ ∑ k, M (m i) k * sl C (update m i k) = (C.submatrix m id)ᵀ.cramer (∑ k, M (m i) k • C k) i
  rw [show (C.submatrix m id)ᵀ.cramer (∑ k, M (m i) k • C k) = _ from map_sum _ _ _, Finset.sum_apply]
  --> ⊢ ∑ k, M (m i) k * sl C (update m i k) = ∑ c, (C.submatrix m id)ᵀ.cramer (M (m i) c • C c) i
  refine sum_congr rfl fun k _ => ?_
  --> k : ι;  x✝ : k ∈ univ
  --> ⊢ M (m i) k * sl C (update m i k) = (C.submatrix m id)ᵀ.cramer (M (m i) k • C k) i
  rw [map_smul, Pi.smul_apply, cramer_transpose_apply, sl, smul_eq_mul]
  --> ⊢ M (m i) k * (C.submatrix (update m i k) id).det = M (m i) k * ((C.submatrix m id).updateRow i (C k)).det
  congr 2; ext a b; /-> a b : σ  ⊢ C.submatrix (update m i k) id a b = (C.submatrix m id).updateRow i (C k) a b -/ by_cases h : a = i <;> simp [updateRow_apply, update_apply, h]
lemma EE_eig {M : Mat ι} {C : Matrix ι σ ℂ} {K : Mat σ} (h : M * C = C * K) :
    EE σ M *ᵥ sl C = trace K • sl C := by
  ext m; rw [EE_sl, h]
  --> m : σ → ι  ⊢ ∑ i, ((C.submatrix m id).updateRow i ((C * K) (m i))).det = (trace K • sl C) m
  trans trace (C.submatrix m id * K * adjugate (C.submatrix m id))
  --> ⊢ … = (C.submatrix m id * K * (C.submatrix m id).adjugate).trace
  · simp only [← cramer_transpose_apply, cramer_eq_adjugate_mulVec, ← adjugate_transpose]
    --> ⊢ ∑ x, ((C.submatrix m id).adjugateᵀ *ᵥ (C * K) (m x)) x = …
    exact sum_congr rfl fun i _ => sum_congr rfl fun j _ => mul_comm _ _
  --> ⊢ (C.submatrix m id * K * (C.submatrix m id).adjugate).trace = (trace K • sl C) m
  · rw [trace_mul_cycle, adjugate_mul]; /-> ⊢ ((C.submatrix m id).det • 1 * K).trace = (trace K • sl C) m -/ simp [sl, mul_comm]
lemma sl_deriv (M : Mat ι) (C : Matrix ι σ ℂ) (m) :
    HasDerivAt (fun t : ℝ => sl (C + (t : ℂ) • (M * C)) m) ((EE σ M *ᵥ sl C) m) 0 := by
  let D : ContinuousMultilinearMap ℂ (fun _ : σ => σ → ℂ) ℂ :=
    ⟨(detRowAlternating (n := σ) (R := ℂ)).toMultilinearMap, continuous_id.matrix_det⟩
  let a : σ → σ → ℂ := fun i => C (m i); let b : σ → σ → ℂ := fun i => (M * C) (m i)
  have := ((D.hasFDerivAt _).comp_hasDerivAt ((0 : ℝ) : ℂ) (((hasDerivAt_id _).smul_const b).const_add a)).comp_ofReal
  --> this : HasDerivAt (fun y => (⇑D ∘ fun x => a + id x • b) ↑y) ((D.linearDeriv (a + id ↑0 • b)) (1 • b)) 0
  refine this.congr_deriv ?_
  --> ⊢ (D.linearDeriv (a + id ↑0 • b)) (1 • b) = ((EE σ) M *ᵥ sl C) m
  rw [EE_sl]; simp; /-> ⊢ ∑ i, D (update a i (b i)) = ∑ i, ((C.submatrix m id).updateRow i ((M * C) (m i))).det -/ rfl

def pure (v : ι → ℂ) : Mat ι := (star v ⬝ᵥ v)⁻¹ • vecMulVec v (star v)
def rho (hh : σ → ι) (Z : Mat ι) : Mat (σ → ι) := pure (sl ((1 + Z).submatrix id hh))
def PH (hh : σ → ι) : Mat ι := (1 : Mat ι).submatrix id hh * (1 : Mat ι).submatrix hh id
variable {hh : σ → ι} {G Z Y : Mat ι}
lemma sub_eq (X : Mat ι) : X.submatrix id hh = X * (1 : Mat ι).submatrix id hh := by
  ext; /-> i✝ : ι;  j✝ : σ  ⊢ submatrix X id hh i✝ j✝ = (X * submatrix 1 id hh) i✝ j✝ -/ simp [Matrix.mul_apply, Matrix.one_apply]
lemma left_inv (hi : Injective hh) (z : Ph (PH hh) Z) :
    (1 : Mat ι).submatrix hh id * (1 + Z).submatrix id hh = 1 := by
  have a : (1 : Mat ι).submatrix hh id * (1 : Mat ι).submatrix id hh = 1 := by
    ext; /-> i✝ j✝ : σ  ⊢ (submatrix 1 hh id * submatrix 1 id hh) i✝ j✝ = 1 i✝ j✝ -/ simp [Matrix.mul_apply, Matrix.one_apply, hi.eq_iff]
  have b := congrArg ((1 : Mat ι).submatrix hh id * ·) z.l
  --> b : submatrix 1 hh id * (PH hh * Z) = submatrix 1 hh id * 0
  simp only [PH, ← Matrix.mul_assoc, a, Matrix.one_mul, Matrix.mul_zero] at b
  --> b : submatrix 1 hh id * Z = 0
  rw [sub_eq, ← Matrix.mul_assoc, Matrix.mul_add, b, add_zero, Matrix.mul_one, a]
lemma sl_ne (hi : Injective hh) (z : Ph (PH hh) Z) :
    star (sl ((1 + Z).submatrix id hh)) ⬝ᵥ sl ((1 + Z).submatrix id hh) ≠ 0 := by
  intro h
  --> h : star (sl (submatrix (1 + Z) id hh)) ⬝ᵥ sl (submatrix (1 + Z) id hh) = 0  ⊢ False
  have := congrFun (dotProduct_star_self_eq_zero.1 h) hh
  --> this : sl (submatrix (1 + Z) id hh) hh = 0 hh
  have e : ((1 + Z).submatrix id hh).submatrix hh id = 1 := by
    rw [← left_inv hi z]; generalize 1 + Z = X; ext; /-> X : Mat ι;  i✝ j✝ : σ  ⊢ (submatrix X id hh).submatrix hh id i✝ j✝ = (submatrix 1 hh id * submatrix X id hh) i✝ j✝ -/ simp [Matrix.mul_apply, Matrix.one_apply]
  rw [sl, e] at this; /-> this : det 1 = 0 hh -/ simp at this
lemma rho_psd (Z : Mat ι) : (rho hh Z).PosSemidef :=
  (posSemidef_vecMulVec_self_star _).smul (inv_nonneg.2 (dotProduct_star_self_nonneg _))
lemma rho_ct (Z : Mat ι) : (rho hh Z)ᴴ = rho hh Z := (rho_psd Z).1
lemma rho_tr (hi : Injective hh) (z : Ph (PH hh) Z) : trace (rho hh Z) = 1 := by
  rw [rho, pure, trace_smul, trace_vecMulVec, dotProduct_comm _ (star _)]; /-> ⊢ (star (sl (submatrix (1 + Z) id hh)) ⬝ᵥ sl (submatrix (1 + Z) id hh))⁻¹ • (star (sl (submatrix (1 + Z) id hh)) ⬝ᵥ sl (submatrix (1 + Z) id hh)) = 1 -/ exact inv_mul_cancel₀ (sl_ne hi z)
lemma rho_pj (Z : Mat ι) : Pj (rho hh Z) := by
  refine ⟨rho_ct Z, ?_⟩
  --> ⊢ rho hh Z * rho hh Z = rho hh Z
  rw [rho]; generalize sl (σ := σ) (ι := ι) _ = v
  --> v : (σ → ι) → ℂ  ⊢ pure v * pure v = pure v
  simp [pure, vecMulVec_mul_vecMulVec, smul_smul]; congr 1; /-> ⊢ (star v ⬝ᵥ v)⁻¹ * ((star v ⬝ᵥ v)⁻¹ * star v ⬝ᵥ v) = (star v ⬝ᵥ v)⁻¹ -/ field_simp

lemma rho_eig (hi : Injective hh) (h : Gr (PH hh) Z G) {M : Mat ι} (hM : (1 - G) * M * G = 0) :
    EE σ M * rho hh Z = trace (M * G) • rho hh Z := by
  have a := left_inv hi h.z
  --> a : submatrix 1 hh id * submatrix (1 + Z) id hh = 1
  have b : (1 + Z).submatrix id hh * (1 : Mat ι).submatrix hh id = PH hh + Z := by
    rw [sub_eq, Matrix.mul_assoc, ← PH, add_mul, h.z.r, one_mul]
  rw [rho]; generalize (1 + Z).submatrix id hh = C at *; generalize (1 : Mat ι).submatrix hh id = L at *
  --> C : Matrix ι σ ℂ;  L : Matrix σ ι ℂ;  a : L * C = 1;  b : C * L = PH hh + Z
  --> ⊢ (EE σ) M * pure (sl C) = (M * G).trace • pure (sl C)
  have c : C * L * G = G := by rw [b]; /-> ⊢ (PH hh + Z) * G = G -/ linear_combination (norm := noncomm_ring) -h.a
  have d : G * (C * L) = C * L := by rw [b]; /-> ⊢ G * (PH hh + Z) = PH hh + Z -/ linear_combination (norm := noncomm_ring) -h.b'
  have e : G * C = C := by simpa [Matrix.mul_assoc, a] using congrArg (· * C) d
  have f : G * M * G = M * G := by linear_combination (norm := noncomm_ring) -hM
  have k : M * C = C * (L * (G * M) * C) := by
    simp only [← Matrix.mul_assoc, c]; /-> ⊢ M * C = G * M * C -/ rw [← e, ← Matrix.mul_assoc, ← Matrix.mul_assoc, f]
  rw [pure, Matrix.mul_smul, mul_vecMulVec, EE_eig k, smul_vecMulVec, smul_comm, trace_mul_cycle, ← mul_assoc, c,
    trace_mul_comm]

lemma rho_act (hi : Injective hh) (h : Gr (PH hh) Z G) (M : Mat ι) :
    EE σ M * rho hh Z = trace (M * G) • rho hh Z + EE σ ((1 - G) * M * G) * rho hh Z := by
  have := rho_eig hi h (M := M - (1 - G) * M * G) (by
    --> ⊢ (1 - G) * (M - (1 - G) * M * G) * G = 0
    simp [mul_sub, sub_mul, mul_assoc, h.g.i, asc h.g.i])
  --> this : (EE σ) (M - (1 - G) * M * G) * rho hh Z = ((M - (1 - G) * M * G) * G).trace • rho hh Z
  rw [show trace ((M - (1 - G) * M * G) * G) = trace (M * G) by
    simp [sub_mul, mul_assoc, h.g.i, trace_mul_comm G], map_sub, sub_mul] at this
  --> this : (EE σ) M * rho hh Z - (EE σ) ((1 - G) * M * G) * rho hh Z = (M * G).trace • rho hh Z
  exact eq_add_of_sub_eq this
lemma rho_kill (hi : Injective hh) (h : Gr (PH hh) Z G) (M : Mat ι) : rho hh Z * EE σ ((1 - G) * M * G) = 0 := by
  have := rho_eig hi h (M := G * Mᴴ * (1 - G)) (by simp [mul_sub, sub_mul, mul_assoc, h.g.i])
  --> this : (EE σ) (G * Mᴴ * (1 - G)) * rho hh Z = (G * Mᴴ * (1 - G) * G).trace • rho hh Z
  rw [show G * Mᴴ * (1 - G) * G = 0 by simp [sub_mul, mul_assoc, h.g.i]] at this
  --> this : (EE σ) (G * Mᴴ * (1 - G)) * rho hh Z = trace 0 • rho hh Z
  simpa [rho_ct, EE_ct, h.g.h, mul_assoc] using congrArg conjTranspose this
lemma rho_one (hi : Injective hh) (h : Gr (PH hh) Z G) (M : Mat ι) :
    trace (EE σ M * rho hh Z) = trace (M * G) := by
  rw [rho_act hi h, trace_add, trace_mul_comm (EE _ _), rho_kill hi h]; /-> ⊢ trace ((M * G).trace • rho hh Z) + trace 0 = (M * G).trace -/ simp [rho_tr hi h.z]
lemma rho_two (hi : Injective hh) (h : Gr (PH hh) Z G) (M : Mat ι) :
    (trace (EE σ Mᴴ * EE σ M * rho hh Z)).re = ‖trace (M * G)‖ ^ 2 + fro ((1 - G) * M * G) := by
  rw [mul_assoc, rho_act hi h, mul_add, ← mul_assoc (EE σ _), eq_add_of_sub_eq (EE_comm _ _), add_mul]
  --> ⊢ ((EE σ) Mᴴ * (M * G).trace • rho hh Z + ((EE σ) (Mᴴ * ((1 - G) * M * G) - (1 - G) * M * G * Mᴴ) * rho hh Z + (EE σ) ((1 - G) * M * G) * (EE σ) Mᴴ * rho hh Z)).trace.re = …
  rw [trace_add, trace_add, trace_mul_cycle, rho_kill hi h, Matrix.mul_smul, trace_smul, rho_one hi h, rho_one hi h,
    show trace (Mᴴ * G) = conj (trace (M * G)) by
      rw [← Complex.star_def, ← trace_conjTranspose, trace_mul_comm]; /-> ⊢ (G * Mᴴ).trace = (M * G)ᴴ.trace -/ simp [h.g.h],
    smul_eq_mul, Complex.mul_conj', Complex.add_re]
  --> ⊢ (↑‖(M * G).trace‖ ^ 2).re + ((… * G).trace + (0 * (EE σ) Mᴴ).trace).re = …
  congr 1; /-> ⊢ (↑‖(M * G).trace‖ ^ 2).re = ‖(M * G).trace‖ ^ 2 -/ · norm_cast
  --> ⊢ … = fro ((1 - G) * M * G)
  rw [fro, fi]; congr 1
  --> ⊢ … + (0 * (EE σ) Mᴴ).trace = (((1 - G) * M * G)ᴴ * ((1 - G) * M * G)).trace
  simp [h.g.h, mul_sub, sub_mul, mul_assoc, h.g.i, asc h.g.i, trace_mul_comm G]

lemma rho_deriv (hi : Injective hh) (h : Gr (PH hh) Z G) (y : Ph (PH hh) Y) (m m') :
    HasDerivAt (fun t : ℝ => rho hh (Z + (t : ℂ) • Y) m m')
      ((EE σ Y * rho hh Z - trace (Y * G) • rho hh Z) m m' +
        conj ((EE σ Y * rho hh Z - trace (Y * G) • rho hh Z) m' m)) 0 := by
  have e (t : ℂ) : (1 + (Z + t • Y)).submatrix id hh = (1 + Z).submatrix id hh + t • (Y * (1 + Z).submatrix id hh) := by
    rw [sub_eq, sub_eq (1 + Z), ← Matrix.mul_assoc, mul_add, y.mul h.z]; /-> ⊢ (1 + (Z + t • Y)) * submatrix 1 id hh = (1 + Z) * submatrix 1 id hh + t • ((Y * 1 + 0) * submatrix 1 id hh) -/ simp [Matrix.add_mul, add_assoc]
  have n := sl_ne hi h.z
  --> n : star (sl (submatrix (1 + Z) id hh)) ⬝ᵥ sl (submatrix (1 + Z) id hh) ≠ 0
  rw [← rho_one hi h]; simp only [rho, e]; generalize (1 + Z).submatrix id hh = C at *
  --> C : Matrix ι σ ℂ;  e : ∀ (t : ℂ), submatrix (1 + (Z + t • Y)) id hh = C + t • (Y * C)
  --> n : star (sl C) ⬝ᵥ sl C ≠ 0
  --> ⊢ HasDerivAt (fun t => pure (sl (C + ↑t • (Y * C))) m m') (((EE σ) Y * pure (sl C) - ((EE σ) Y * pure (sl C)).trace • pure (sl C)) m m' + (starRingEnd ℂ) (((EE σ) Y * pure (sl C) - ((EE σ) Y * pure (sl C)).trace • pure (sl C)) m' m)) 0
  have d := sl_deriv Y C
  --> d : ∀ (m : σ → ι), HasDerivAt (fun t => sl (C + ↑t • (Y * C)) m) (((EE σ) Y *ᵥ sl C) m) 0
  have := ((HasDerivAt.fun_sum (u := univ) fun k _ => (d k).star.fun_mul (d k)).fun_inv
    (by simpa [dotProduct] using n)).fun_mul ((d m).fun_mul (d m').star)
  refine this.congr_deriv ?_
  simp only [pure, Matrix.mul_smul, mul_vecMulVec, trace_smul, trace_vecMulVec]
  generalize EE σ Y *ᵥ sl C = w
  --> w : (σ → ι) → ℂ  ⊢ (long)
  simp [vecMulVec_apply, dotProduct, sum_add_distrib, mul_comm (sl C _) (conj _), mul_comm (w _) (conj _)]; ring
end Sl

end EG
end
end B1

section B2
open MeasureTheory Function Finset Filter ProbabilityTheory
open scoped ComplexConjugate Real Topology
noncomputable section
namespace EG

/-! Gaussian integration by parts, and a Poincaré inequality. -/

section PB
variable {V : Type*} [NormedAddCommGroup V]
/-- Continuous, with polynomial growth. -/
@[fun_prop] structure PB (F : V → ℂ) : Prop where
  c : Continuous F
  b : ∃ C n, 0 ≤ C ∧ ∀ x, ‖F x‖ ≤ C * (1 + ‖x‖) ^ (n : ℕ)
variable {F G : V → ℂ}
lemma PB.of_bdd (c : Continuous F) {C : ℝ} (h : ∀ x, ‖F x‖ ≤ C) : PB F :=
  ⟨c, C, 0, (norm_nonneg _).trans (h 0), by simpa using h⟩
@[fun_prop] lemma PB.const (c : ℂ) : PB fun _ : V => c := .of_bdd continuous_const fun _ => le_rfl
@[fun_prop] lemma PB.mul (h : PB F) (g : PB G) : PB fun x => F x * G x := by
  obtain ⟨C, n, c, hC⟩ := h.b; obtain ⟨D, m, d, hD⟩ := g.b
  --> C : ℝ;  n : ℕ;  c : 0 ≤ C;  hC : ∀ (x : V), ‖F x‖ ≤ C * (1 + ‖x‖) ^ n;  D : ℝ;  m : ℕ;  d : 0 ≤ D
  --> hD : ∀ (x : V), ‖G x‖ ≤ D * (1 + ‖x‖) ^ m
  refine ⟨h.c.mul g.c, C * D, n + m, by positivity, fun x => (norm_mul_le_of_le (hC x) (hD x)).trans_eq (by ring)⟩
@[fun_prop] lemma PB.add (h : PB F) (g : PB G) : PB fun x => F x + G x := by
  obtain ⟨C, n, c, hC⟩ := h.b; obtain ⟨D, m, d, hD⟩ := g.b
  --> C : ℝ;  n : ℕ;  c : 0 ≤ C;  hC : ∀ (x : V), ‖F x‖ ≤ C * (1 + ‖x‖) ^ n;  D : ℝ;  m : ℕ;  d : 0 ≤ D
  --> hD : ∀ (x : V), ‖G x‖ ≤ D * (1 + ‖x‖) ^ m
  refine ⟨h.c.add g.c, C + D, n + m, by positivity, fun x => (norm_add_le_of_le (hC x) (hD x)).trans ?_⟩
  --> x : V  ⊢ C * (1 + ‖x‖) ^ n + D * (1 + ‖x‖) ^ m ≤ (C + D) * (1 + ‖x‖) ^ (n + m)
  rw [add_mul]; /-> ⊢ C * (1 + ‖x‖) ^ n + D * (1 + ‖x‖) ^ m ≤ C * (1 + ‖x‖) ^ (n + m) + D * (1 + ‖x‖) ^ (n + m) -/ gcongr <;> simp
@[fun_prop] lemma PB.neg (h : PB F) : PB fun x => -F x := by simpa using (PB.const (-1)).mul h
@[fun_prop] lemma PB.sub (h : PB F) (g : PB G) : PB fun x => F x - G x := h.add g.neg
@[fun_prop] lemma PB.cj (h : PB F) : PB fun x => conj (F x) := ⟨Complex.continuous_conj.comp h.c, by simpa using h.b⟩
@[fun_prop] lemma PB.sum {ι : Type*} (s : Finset ι) {u : ι → V → ℂ} (h : ∀ i, PB (u i)) :
    PB (fun x => ∑ i ∈ s, u i x) := by
  classical
  induction s using Finset.induction_on with
  --> ⊢ PB fun x => ∑ i ∈ ∅, u i x
  | empty => simpa using PB.const 0
  --> a : ι;  ha : a ∉ s;  ih : PB fun x => ∑ i ∈ s, u i x  ⊢ PB fun x => ∑ i ∈ insert a s, u i x
  | insert a s ha ih => simpa [Finset.sum_insert ha] using (h a).add ih
end PB

section G
variable {K : Type*} [Fintype K] [DecidableEq K]
def gs (K : Type*) [Fintype K] : Measure (K → ℝ) := Measure.pi fun _ => gaussianReal 0 (1 / 2)
instance : IsGaussian (gs K) := by
  have := (iIndepFun_pi (μ := fun _ : K => gaussianReal 0 (1 / 2)) (X := fun _ => id) fun _ => aemeasurable_id).hasGaussianLaw
    fun i => ⟨by
      --> i : K  ⊢ IsGaussian (Measure.map (fun ω => id (ω i)) (Measure.pi fun x => gaussianReal 0 (1 / 2)))
      have := (measurePreserving_eval (fun _ : K => gaussianReal 0 (1 / 2)) i).map_eq
      --> this : Measure.map (eval i) (Measure.pi fun x => gaussianReal 0 (1 / 2)) = gaussianReal 0 (1 / 2)
      exact this.symm ▸ (inferInstance : IsGaussian (gaussianReal 0 (1 / 2)))⟩
  --> this : HasGaussianLaw (fun ω x => id (ω x)) (Measure.pi fun x => gaussianReal 0 (1 / 2))
  simpa [gs] using this.1
variable {F G : (K → ℝ) → ℂ}
lemma PB.int (h : PB F) : Integrable F (gs K) := by
  obtain ⟨C, n, c, hC⟩ := h.b
  --> C : ℝ;  n : ℕ;  c : 0 ≤ C;  hC : ∀ (x : K → ℝ), ‖F x‖ ≤ C * (1 + ‖x‖) ^ n
  refine ((((memLp_const (1 : ℝ)).add (IsGaussian.memLp_id (gs K) n (by simp)).norm).integrable_norm_pow').const_mul C).mono'
    h.c.aestronglyMeasurable (ae_of_all _ fun x => (hC x).trans ?_)
  --> x : K → ℝ  ⊢ C * (1 + ‖x‖) ^ n ≤ C * ‖((fun x => 1) + fun x => ‖id x‖) x‖ ^ n
  gcongr; /-> ⊢ 1 + ‖x‖ ≤ ‖((fun x => 1) + fun x => ‖id x‖) x‖ -/ exact le_abs_self _
@[fun_prop] lemma PB.ev (k : K) : PB fun x : K → ℝ => (x k : ℂ) :=
  ⟨by fun_prop, 1, 1, zero_le_one, fun x => by simpa using (norm_le_pi_norm x k).trans (le_add_of_nonneg_left zero_le_one)⟩
lemma PB.sq (h : PB F) : HasI (gs K) (‖F ·‖ ^ 2) (∫ x, conj (F x) * F x ∂gs K).re :=
  HasI.congr ⟨(h.cj.mul h).int.re, integral_re (h.cj.mul h).int⟩ (fun x => by
    --> ⊢ RCLike.re ((starRingEnd ℂ) (F x) * F x) = ‖F x‖ ^ 2
    rw [Complex.conj_mul', RCLike.re_to_complex]; norm_cast) rfl

def gd (x : K → ℝ) : ℝ := ∏ k, gaussianPDFReal 0 (1 / 2) (x k)
lemma gd_nonneg (x : K → ℝ) : 0 ≤ gd x := prod_nonneg fun _ _ => gaussianPDFReal_nonneg _ _ _
lemma gs_eq : gs K = volume.withDensity fun x => ENNReal.ofReal (gd x) := by
  refine Measure.pi_eq fun s hs => ?_
  --> s : K → Set ℝ;  hs : ∀ (i : K), MeasurableSet (s i)
  --> ⊢ (ℙ.withDensity fun x => ENNReal.ofReal (gd x)) (Set.univ.pi s) = ∏ i, (gaussianReal 0 (1 / 2)) (s i)
  rw [withDensity_apply _ (.univ_pi hs), ← ofReal_integral_eq_lintegral_ofReal (f := gd)
    (by exact (Integrable.fintype_prod fun _ => integrable_gaussianPDFReal _ _).integrableOn) (ae_of_all _ gd_nonneg),
    volume_pi, Measure.restrict_pi_pi]
  --> ⊢ ENNReal.ofReal (∫ (x : K → ℝ), gd x ∂Measure.pi fun i => ℙ.restrict (s i)) = ∏ i, (gaussianReal 0 (1 / 2)) (s i)
  unfold gd
  --> ⊢ ENNReal.ofReal (∫ (x : K → ℝ), ∏ k, gaussianPDFReal 0 (1 / 2) (x k) ∂…) = ∏ i, (gaussianReal 0 (1 / 2)) (s i)
  rw [integral_fintype_prod_eq_prod, ENNReal.ofReal_prod_of_nonneg fun _ _ => integral_nonneg (gaussianPDFReal_nonneg _ _)]
  --> ⊢ ∏ i, ENNReal.ofReal (∫ (x : ℝ) in s i, gaussianPDFReal 0 (1 / 2) x ∂ℙ) = ∏ i, (gaussianReal 0 (1 / 2)) (s i)
  exact prod_congr rfl fun k _ => (gaussianReal_apply_eq_integral _ (by simp) _).symm

lemma ibp (k : K) (hF : PB F) (hG : PB G)
    (d : ∀ x, HasDerivAt (fun t : ℝ => F (x + t • Pi.single k 1)) (G x) 0) :
    ∫ x, G x ∂gs K = ∫ x, 2 * x k * F x ∂gs K := by
  have m : Measurable fun x : K → ℝ => ENNReal.ofReal (gd x) := by unfold gd; /-> ⊢ Measurable fun x => ENNReal.ofReal (∏ k, gaussianPDFReal 0 (1 / 2) (x k)) -/ fun_prop
  have I {F : (K → ℝ) → ℂ} (h : PB F) : Integrable fun x => (gd x : ℂ) * F x := by
    have := h.int
    --> this : Integrable F (gs K)
    rw [gs_eq, integrable_withDensity_iff_integrable_smul' m (by simp)] at this
    --> this : Integrable (fun x => (ENNReal.ofReal (gd x)).toReal • F x) ℙ
    simpa [gd_nonneg] using this
  have E (F : (K → ℝ) → ℂ) : ∫ x, F x ∂gs K = ∫ x, (gd x : ℂ) * F x := by
    rw [gs_eq, integral_withDensity_eq_integral_toReal_smul m (by simp)]; /-> ⊢ ∫ (x : K → ℝ), (ENNReal.ofReal (gd x)).toReal • F x ∂ℙ = ∫ (x : K → ℝ), ↑(gd x) * F x -/ simp [gd_nonneg]
  rw [E, E]
  --> ⊢ ∫ (x : K → ℝ), ↑(gd x) * G x = ∫ (x : K → ℝ), ↑(gd x) * (2 * ↑(x k) * F x)
  refine (integral_bilinear_hasLineDerivAt_right_eq_neg_left_of_integrable (B := ContinuousLinearMap.mul ℝ ℂ)
    (v := Pi.single k 1) (f := fun x => (gd x : ℂ)) (f' := fun x => ((gd x * (-2 * x k) : ℝ) : ℂ))
    ((I (F := fun x => -2 * x k * F x) (by fun_prop)).congr (ae_of_all _ fun x => by simp; /-> x : K → ℝ  ⊢ ↑(gd x) * (2 * ↑(x k) * F x) = ↑(gd x) * (2 * ↑(x k)) * F x -/ ring))
    (I hG) (I hF) (fun x _ => HasDerivAt.ofReal_comp ?_) fun x _ => d x).trans ?_
  --> x : K → ℝ;  x✝ : x ∈ tsupport F
  --> ⊢ HasDerivAt (fun t => gd (x + t • Pi.single k 1)) (gd x * (-2 * x k)) 0
  · have e (t : ℝ) : gd (x + t • Pi.single k 1) = gd x * Real.exp (t * (-2 * x k - t)) := by
      rw [← Fintype.prod_ite_eq' k fun _ => Real.exp _, gd, gd, ← prod_mul_distrib]
      --> ⊢ ∏ k_1, gaussianPDFReal 0 (1 / 2) ((x + t • Pi.single k 1) k_1) = ∏ x_1, gaussianPDFReal 0 (1 / 2) (x x_1) * if x_1 = k then rexp (t * (-2 * x k - t)) else 1
      refine prod_congr rfl fun j _ => ?_
      --> j : K;  x✝ : j ∈ univ
      --> ⊢ gaussianPDFReal 0 (1 / 2) ((x + t • Pi.single k 1) j) = gaussianPDFReal 0 (1 / 2) (x j) * if j = k then rexp (t * (-2 * x k - t)) else 1
      by_cases a : j = k
      --> a : j = k
      · simp only [a, gaussianPDFReal, if_true, mul_assoc, ← Real.exp_add]; congr 2; simp; /-> ⊢ -(x k + t) ^ 2 = -x k ^ 2 + t * (-(2 * x k) - t) -/ ring
      --> a : ¬j = k
      · simp [a]
    simp only [e]
    --> ⊢ HasDerivAt (fun t => gd x * rexp (t * (-2 * x k - t))) (gd x * (-2 * x k)) 0
    exact ((((hasDerivAt_id 0).fun_mul ((hasDerivAt_id 0).const_sub _)).exp).const_mul _).congr_deriv (by simp)
  --> ⊢ -∫ (x : K → ℝ), ((ContinuousLinearMap.mul ℝ ℂ) ↑(gd x * (-2 * x k))) (F x) = …
  · rw [← integral_neg]; congr 1; ext x; simp; /-> x : K → ℝ  ⊢ ↑(gd x) * (2 * ↑(x k)) * F x = ↑(gd x) * (2 * ↑(x k) * F x) -/ ring

lemma mom1 (k : K) : ∫ x, (x k : ℂ) ∂gs K = 0 := by
  simpa [integral_const_mul] using ibp k (PB.const 1) (PB.const 0) fun x => hasDerivAt_const _ _
lemma ev_deriv (x v : K → ℝ) (l) : HasDerivAt (fun t : ℝ => ((x + t • v) l : ℂ)) (v l) 0 :=
  (((hasDerivAt_id (0 : ℝ)).mul_const (v l)).const_add (x l)).ofReal_comp.congr_deriv (by simp)
lemma mom2 (k l : K) : ∫ x, (x k * x l : ℂ) ∂gs K = if l = k then 1 / 2 else 0 := by
  have := ibp k (PB.ev l) (PB.const _) fun x => ev_deriv x _ l
  --> this : ∫ (x : K → ℝ), ↑(Pi.single k 1 l) ∂gs K = ∫ (x : K → ℝ), 2 * ↑(x k) * ↑(x l) ∂gs K
  simp [mul_assoc, integral_const_mul, Pi.single_apply] at this
  --> this : ↑(if l = k then 1 else 0) = 2 * ∫ (a : K → ℝ), ↑(a k) * ↑(a l) ∂gs K
  split_ifs at this ⊢ <;> push_cast at this <;> linear_combination -this / 2

lemma sq_int_le {X : Type*} [MeasurableSpace X] {μ : Measure X} [IsFiniteMeasure μ] {f : X → ℂ}
    (h : Integrable f μ) (h2 : Integrable (‖f ·‖ ^ 2) μ) : ‖∫ x, f x ∂μ‖ ^ 2 ≤ μ.real Set.univ * ∫ x, ‖f x‖ ^ 2 ∂μ := by
  have := discrim_le_zero (a := μ.real Set.univ) (b := -2 * ∫ x, ‖f x‖ ∂μ) (c := ∫ x, ‖f x‖ ^ 2 ∂μ) fun t => by
    --> t : ℝ  ⊢ 0 ≤ μ.real Set.univ * (t * t) + (-2 * ∫ (x : X), ‖f x‖ ∂μ) * t + ∫ (x : X), ‖f x‖ ^ 2 ∂μ
    have := (HasI.mul ⟨h.norm, rfl⟩ (2 * t)).le (HasI.add ⟨h2, rfl⟩ ⟨integrable_const (t * t), integral_const _⟩)
      fun x => by nlinarith [sq_nonneg (t - ‖f x‖)]
    --> this : 2 * t * ∫ (x : X), ‖f x‖ ∂μ ≤ ∫ (x : X), ‖f x‖ ^ 2 ∂μ + μ.real Set.univ • (t * t)
    rw [smul_eq_mul] at this; /-> this : 2 * t * ∫ (x : X), ‖f x‖ ∂μ ≤ ∫ (x : X), ‖f x‖ ^ 2 ∂μ + μ.real Set.univ * (t * t) -/ linarith
  --> this : discrim (μ.real Set.univ) (-2 * ∫ (x : X), ‖f x‖ ∂μ) (∫ (x : X), ‖f x‖ ^ 2 ∂μ) ≤ 0
  have k := pow_le_pow_left₀ (norm_nonneg _) (norm_integral_le_integral_norm (μ := μ) f) 2
  --> k : ‖∫ (a : X), f a ∂μ‖ ^ 2 ≤ (∫ (a : X), ‖f a‖ ∂μ) ^ 2
  unfold discrim at this; /-> this : (-2 * ∫ (x : X), ‖f x‖ ∂μ) ^ 2 - 4 * μ.real Set.univ * ∫ (x : X), ‖f x‖ ^ 2 ∂μ ≤ 0 -/ linarith

/-- The Gaussian Poincaré inequality, by the argument of Maurey and Pisier. For even functions it is twice as strong. -/
lemma poincare {D : K → (K → ℝ) → ℂ} (hF : PB F) (hD : ∀ k, PB (D k)) (h0 : ∫ x, F x ∂gs K = 0)
    (d : ∀ (c : ℝ → K → ℝ) v t, HasDerivAt c v t → HasDerivAt (fun s => F (c s)) (∑ k, v k * D k (c t)) t)
    {κ : ℝ} (hκ : κ = 8 ∨ κ = 16 ∧ ∀ x, F (-x) = F x) :
    ∫ x, ‖F x‖ ^ 2 ∂gs K ≤ π ^ 2 / κ / 2 * ∫ x, ∑ k, ‖D k x‖ ^ 2 ∂gs K := by
  let H (z : (K → ℝ) × (K → ℝ)) : ℂ := ∑ k, z.2 k * D k z.1
  have cH : Continuous H := by have := fun k => (hD k).c; /-> this : ∀ (k : K), Continuous (D k) -/ fun_prop
  have pr {F G : (K → ℝ) → ℂ} (h : PB F) (g : PB G) : HasI ((gs K).prod (gs K)) (fun z => (F z.1 * G z.2).re)
      ((∫ x, F x ∂gs K) * ∫ x, G x ∂gs K).re :=
    ⟨(h.int.mul_prod g.int).re, (integral_re (h.int.mul_prod g.int)).trans (by rw [integral_prod_mul]; /-> hF : PB F✝;  h0 : ∫ (x : K → ℝ), F✝ x ∂gs K = 0;  d : ∀ (c : ℝ → K → ℝ) (v : K → ℝ) (t : ℝ), HasDerivAt c v t → HasDerivAt (fun s => F✝ (c s)) (∑ k, ↑(v k) * D k (c t)) t;  hκ : κ = 8 ∨ κ = 16 ∧ ∀ (x : K → ℝ), F✝ (-x) = F✝ x;  G : (K → ℝ) → ℂ;  h : PB F;  g : PB G  ⊢ RCLike.re ((∫ (x : K → ℝ), F x ∂gs K) * ∫ (y : K → ℝ), G y ∂gs K) = ((∫ (x : K → ℝ), F x ∂gs K) * ∫ (x : K → ℝ), G x ∂gs K).re -/ rfl)⟩
  have A : HasI ((gs K).prod (gs K)) (‖H ·‖ ^ 2) ((∫ x, ∑ k, ‖D k x‖ ^ 2 ∂gs K) / 2) := by
    refine (HasI.sum univ fun k _ => HasI.sum univ fun l _ =>
      pr ((hD k).cj.mul (hD l)) ((PB.ev k).mul (PB.ev l))).congr (fun z => ?_) ?_
    --> z : (K → ℝ) × (K → ℝ)
    --> ⊢ ∑ i, ∑ i_1, ((starRingEnd ℂ) (D i z.1) * D i_1 z.1 * (↑(z.2 i) * ↑(z.2 i_1))).re = ‖H z‖ ^ 2
    · rw [← Complex.ofReal_re (_ ^ 2), Complex.ofReal_pow, ← Complex.conj_mul']
      --> ⊢ … = ((starRingEnd ℂ) (H z) * H z).re
      simp only [← Complex.re_sum, H, map_sum, sum_mul_sum]; congr 2; ext k; congr 1; ext l; simp; /-> k l : K  ⊢ (starRingEnd ℂ) (D k z.1) * D l z.1 * (↑(z.2 k) * ↑(z.2 l)) = ↑(z.2 k) * (starRingEnd ℂ) (D k z.1) * (↑(z.2 l) * D l z.1) -/ ring
    --> ⊢ ∑ i, ∑ i_1, ((∫ (x : K → ℝ), (starRingEnd ℂ) (D i x) * D i_1 x ∂gs K) * ∫ (x : K → ℝ), ↑(x i) * ↑(x i_1) ∂gs K).re = … / 2
    · rw [integral_finset_sum _ fun k _ => (hD k).sq.1, sum_div]
      --> ⊢ … = ∑ i, (∫ (a : K → ℝ), ‖D i a‖ ^ 2 ∂gs K) / 2
      simp only [mom2, (hD _).sq.2]; congr 1; ext k; rw [← Complex.re_sum]; /-> k : K  ⊢ (∑ i, (∫ (x : K → ℝ), (starRingEnd ℂ) (D k x) * D i x ∂gs K) * if i = k then 1 / 2 else 0).re = (∫ (x : K → ℝ), (starRingEnd ℂ) (D k x) * D k x ∂gs K).re / 2 -/ simp [div_eq_mul_inv, -Complex.re_sum]
  have B : HasI ((gs K).prod (gs K)) (fun z => ‖F z.2 - F z.1‖ ^ 2) (2 * ∫ x, ‖F x‖ ^ 2 ∂gs K) :=
    (((pr (hF.cj.mul hF) (PB.const 1)).add (pr (PB.const 1) (hF.cj.mul hF))).sub ((pr hF.cj hF).mul 2)).congr
      (fun z => by simp [Complex.sq_norm, Complex.normSq_apply]; ring) (by simp [h0, hF.sq.2, two_mul])
  have mp (θ : ℝ) : MeasurePreserving (ContinuousLinearMap.rotation θ) ((gs K).prod (gs K)) ((gs K).prod (gs K)) :=
    ⟨by fun_prop, IsGaussian.map_rotation_eq_self (funext fun k => by
      --> θ : ℝ;  k : K  ⊢ (∫ (x : K → ℝ), id x ∂gs K) k = 0 k
      have := mom1 k
      --> this : ∫ (x : K → ℝ), ↑(x k) ∂gs K = 0
      rw [integral_complex_ofReal, Complex.ofReal_eq_zero] at this
      --> this : ∫ (x : K → ℝ), x k ∂gs K = 0
      exact ((ContinuousLinearMap.proj (R := ℝ) (φ := fun _ : K => ℝ) k).integral_comp_comm (IsGaussian.integrable_id (μ := gs K))).symm.trans this) θ⟩
  have A' (θ : ℝ) : ∫ z, ‖H (ContinuousLinearMap.rotation θ z)‖ ^ 2 ∂(gs K).prod (gs K) = _ :=
    ((integral_map (f := (‖H ·‖ ^ 2)) (mp θ).aemeasurable (by fun_prop)).symm.trans (by rw [(mp θ).map_eq])).trans A.2
  --> A' : ∀ (θ : ℝ), ∫ (z : (K → ℝ) × (K → ℝ)), ‖H ((ContinuousLinearMap.rotation θ) z)‖ ^ 2 ∂(gs K).prod (gs K) = (∫ (x : K → ℝ), ∑ k, ‖D k x‖ ^ 2 ∂gs K) / 2
  have cR : Continuous fun w : ℝ × (K → ℝ) × (K → ℝ) => H (ContinuousLinearMap.rotation w.1 w.2) :=
    cH.comp (by simp only [ContinuousLinearMap.rotation_apply]; /-> ⊢ Continuous fun w => (Real.cos w.1 • w.2.1 + Real.sin w.1 • w.2.2, -Real.sin w.1 • w.2.1 + Real.cos w.1 • w.2.2) -/ fun_prop)
  have I (a b : ℝ) : Integrable (uncurry fun θ z => ‖H (ContinuousLinearMap.rotation θ z)‖ ^ 2)
      ((volume.restrict (Set.Ioc a b)).prod ((gs K).prod (gs K))) :=
    (integrable_prod_iff (cR.norm.pow 2).aestronglyMeasurable).2
      ⟨ae_of_all _ fun θ => (mp θ).integrable_comp_of_integrable A.1, by simp [A']⟩
  have arc (a w : ℝ) (p : 0 ≤ w) : ∃ G, HasI ((gs K).prod (gs K)) G (w ^ 2 * ((∫ x, ∑ k, ‖D k x‖ ^ 2 ∂gs K) / 2)) ∧
      ∀ z, ‖F (Real.cos (a + w) • z.1 + Real.sin (a + w) • z.2) - F (Real.cos a • z.1 + Real.sin a • z.2)‖ ^ 2 ≤ G z := by
    refine ⟨_, (HasI.mul ⟨(I a (a + w)).integral_prod_right, (integral_integral_swap (I a (a + w))).symm⟩ w).congr (fun _ => rfl)
      (by simp [A', p]; ring), fun z => ?_⟩
    --> z : (K → ℝ) × (K → ℝ)
    --> ⊢ … ≤ w * ∫ (x : ℝ) in Set.Ioc a (a + w), uncurry (fun θ z => ‖H ((ContinuousLinearMap.rotation θ) z)‖ ^ 2) (x, z)
    have c : Continuous fun θ => H (ContinuousLinearMap.rotation θ z) :=
      cH.comp (by simp only [ContinuousLinearMap.rotation_apply]; /-> ⊢ Continuous fun θ => (Real.cos θ • z.1 + Real.sin θ • z.2, -Real.sin θ • z.1 + Real.cos θ • z.2) -/ fun_prop)
    have e := intervalIntegral.integral_eq_sub_of_hasDerivAt (a := a) (b := a + w)
      (f' := fun θ => H (ContinuousLinearMap.rotation θ z))
      (fun θ _ => d _ _ θ (((Real.hasDerivAt_cos θ).smul_const z.1).fun_add ((Real.hasDerivAt_sin θ).smul_const z.2)))
      (c.intervalIntegrable _ _)
    --> e : ∫ (y : ℝ) in a..a + w, H ((ContinuousLinearMap.rotation y) z) = F ((ContinuousLinearMap.rotation (a + w)) z).1 - F ((ContinuousLinearMap.rotation a) z).1
    rw [intervalIntegral.integral_of_le (by linarith)] at e
    --> e : ∫ (x : ℝ) in Set.Ioc a (a + w), H ((ContinuousLinearMap.rotation x) z) ∂ℙ = …
    simpa [ContinuousLinearMap.rotation_apply, p] using (congrArg (‖·‖ ^ 2) e).ge.trans <|
      sq_int_le (μ := volume.restrict (Set.Ioc a (a + w))) c.integrableOn_Ioc (c.norm.pow 2).integrableOn_Ioc
  rcases hκ with rfl | ⟨rfl, even⟩
  --> ⊢ ∫ (x : K → ℝ), ‖F x‖ ^ 2 ∂gs K ≤ π ^ 2 / 8 / 2 * ∫ (x : K → ℝ), ∑ k, ‖D k x‖ ^ 2 ∂gs K
  · obtain ⟨G, i, g⟩ := arc 0 (π / 2) (by positivity)
    --> G : (K → ℝ) × (K → ℝ) → ℝ
    --> i : HasI ((gs K).prod (gs K)) G ((π / 2) ^ 2 * ((∫ (x : K → ℝ), ∑ k, ‖D k x‖ ^ 2 ∂gs K) / 2))
    --> g : ∀ (z : (K → ℝ) × (K → ℝ)), ‖F (Real.cos (0 + π / 2) • z.1 + Real.sin (0 + π / 2) • z.2) - F (Real.cos 0 • z.1 + Real.sin 0 • z.2)‖ ^ 2 ≤ G z
    linarith [B.le i fun z => by simpa using g z]
  --> even : ∀ (x : K → ℝ), F (-x) = F x
  --> ⊢ ∫ (x : K → ℝ), ‖F x‖ ^ 2 ∂gs K ≤ π ^ 2 / 16 / 2 * ∫ (x : K → ℝ), ∑ k, ‖D k x‖ ^ 2 ∂gs K
  choose G i g using fun a => arc a (π / 4) (by positivity)
  --> G : ℝ → (K → ℝ) × (K → ℝ) → ℝ
  --> i : ∀ (a : ℝ), HasI ((gs K).prod (gs K)) (G a) ((π / 4) ^ 2 * ((∫ (x : K → ℝ), ∑ k, ‖D k x‖ ^ 2 ∂gs K) / 2))
  --> g : ∀ (a : ℝ) (z : (K → ℝ) × (K → ℝ)), ‖F (Real.cos (a + π / 4) • z.1 + Real.sin (a + π / 4) • z.2) - F (Real.cos a • z.1 + Real.sin a • z.2)‖ ^ 2 ≤ G a z
  have B' : HasI _ _ _ := ⟨(mp (π / 4)).integrable_comp_of_integrable B.1, ((integral_map (f := fun z : (K → ℝ) × (K → ℝ) => ‖F z.2 - F z.1‖ ^ 2)
    (mp (π / 4)).aemeasurable (by have := hF.c; fun_prop)).symm.trans (by rw [(mp _).map_eq])).trans B.2⟩
  --> B' : HasI ((gs K).prod (gs K)) ((fun z => ‖F z.2 - F z.1‖ ^ 2) ∘ ⇑(ContinuousLinearMap.rotation (π / 4))) (2 * ∫ (x : K → ℝ), ‖F x‖ ^ 2 ∂gs K)
  have := (B.add B').le (((i 0).add (i (π / 4))).add ((i (π / 2)).add (i (π / 4 + π / 2)))) fun z => by
    --> z : (K → ℝ) × (K → ℝ)
    --> ⊢ ‖F z.2 - F z.1‖ ^ 2 + ((fun z => ‖F z.2 - F z.1‖ ^ 2) ∘ ⇑(ContinuousLinearMap.rotation (π / 4))) z ≤ G 0 z + G (π / 4) z + (G (π / 2) z + G (π / 4 + π / 2) z)
    have g1 := g 0 z; have g2 := g (π / 4) z; have g3 := g (π / 2) z; have g4 := g (π / 4 + π / 2) z
    --> g1 : ‖F (Real.cos (0 + π / 4) • z.1 + Real.sin (0 + π / 4) • z.2) - F (Real.cos 0 • z.1 + Real.sin 0 • z.2)‖ ^ 2 ≤ G 0 z
    --> g2 : ‖F (Real.cos (π / 4 + π / 4) • z.1 + Real.sin (π / 4 + π / 4) • z.2) - F (Real.cos (π / 4) • z.1 + Real.sin (π / 4) • z.2)‖ ^ 2 ≤ G (π / 4) z
    --> g3 : ‖F (Real.cos (π / 2 + π / 4) • z.1 + Real.sin (π / 2 + π / 4) • z.2) - F (Real.cos (π / 2) • z.1 + Real.sin (π / 2) • z.2)‖ ^ 2 ≤ G (π / 2) z
    --> g4 : ‖F (Real.cos (π / 4 + π / 2 + π / 4) • z.1 + Real.sin (π / 4 + π / 2 + π / 4) • z.2) - F (Real.cos (π / 4 + π / 2) • z.1 + Real.sin (π / 4 + π / 2) • z.2)‖ ^ 2 ≤ G (π / 4 + π / 2) z
    rw [show π / 4 + π / 4 = π / 2 by ring] at g2; rw [add_comm (π / 2)] at g3; rw [show π / 4 + π / 2 + π / 4 = π by ring] at g4
    --> g2 : ‖F (Real.cos (π / 2) • z.1 + Real.sin (π / 2) • z.2) - …‖ ^ 2 ≤ G (π / 4) z
    --> g3 : ‖F (Real.cos (π / 4 + π / 2) • z.1 + Real.sin (π / 4 + π / 2) • z.2) - …‖ ^ 2 ≤ G (π / 2) z
    --> g4 : ‖F (Real.cos π • z.1 + Real.sin π • z.2) - …‖ ^ 2 ≤ G (π / 4 + π / 2) z
    simp only [zero_add, add_zero, Real.cos_zero, Real.sin_zero, Real.cos_pi_div_two, Real.sin_pi_div_two, Real.cos_pi, Real.sin_pi,
      Real.cos_add_pi_div_two, Real.sin_add_pi_div_two, zero_smul, one_smul, neg_one_smul, even] at g1 g2 g3 g4
    --> g1 : ‖F (Real.cos (π / 4) • z.1 + Real.sin (π / 4) • z.2) - F z.1‖ ^ 2 ≤ G 0 z
    --> g2 : ‖F z.2 - F (Real.cos (π / 4) • z.1 + Real.sin (π / 4) • z.2)‖ ^ 2 ≤ G (π / 4) z
    --> g3 : ‖F (-Real.sin (π / 4) • z.1 + Real.cos (π / 4) • z.2) - F z.2‖ ^ 2 ≤ G (π / 2) z
    --> g4 : ‖F z.1 - F (-Real.sin (π / 4) • z.1 + Real.cos (π / 4) • z.2)‖ ^ 2 ≤ G (π / 4 + π / 2) z
    have quad (a b c d : ℂ) : ‖c - a‖ ^ 2 + ‖d - b‖ ^ 2 ≤ ‖b - a‖ ^ 2 + ‖c - b‖ ^ 2 + (‖d - c‖ ^ 2 + ‖a - d‖ ^ 2) := by
      have := sq_nonneg ‖a - b + c - d‖
      --> this : 0 ≤ ‖a - b + c - d‖ ^ 2
      simp only [Complex.sq_norm, Complex.normSq_apply, Complex.sub_re, Complex.sub_im, Complex.add_re, Complex.add_im] at this ⊢
      --> this : 0 ≤ (a.re - b.re + c.re - d.re) * (a.re - b.re + c.re - d.re) + (a.im - b.im + c.im - d.im) * (a.im - b.im + c.im - d.im)
      --> ⊢ (c.re - a.re) * (c.re - a.re) + (c.im - a.im) * (c.im - a.im) + ((d.re - b.re) * (d.re - b.re) + (d.im - b.im) * (d.im - b.im)) ≤ (b.re - a.re) * (b.re - a.re) + (b.im - a.im) * (b.im - a.im) + ((c.re - b.re) * (c.re - b.re) + (c.im - b.im) * (c.im - b.im)) + ((d.re - c.re) * (d.re - c.re) + (d.im - c.im) * (d.im - c.im) + ((a.re - d.re) * (a.re - d.re) + (a.im - d.im) * (a.im - d.im)))
      linarith only [this]
    simp only [comp, ContinuousLinearMap.rotation_apply]
    --> ⊢ ‖F z.2 - F z.1‖ ^ 2 + ‖F (-Real.sin (π / 4) • z.1 + Real.cos (π / 4) • z.2) - F (Real.cos (π / 4) • z.1 + Real.sin (π / 4) • z.2)‖ ^ 2 ≤ …
    exact (quad _ _ _ _).trans (add_le_add (add_le_add g1 g2) (add_le_add g3 g4))
  --> this : 2 * ∫ (x : K → ℝ), ‖F x‖ ^ 2 ∂gs K + 2 * ∫ (x : K → ℝ), ‖F x‖ ^ 2 ∂gs K ≤ (π / 4) ^ 2 * ((∫ (x : K → ℝ), ∑ k, ‖D k x‖ ^ 2 ∂gs K) / 2) + (π / 4) ^ 2 * ((∫ (x : K → ℝ), ∑ k, ‖D k x‖ ^ 2 ∂gs K) / 2) + ((π / 4) ^ 2 * ((∫ (x : K → ℝ), ∑ k, ‖D k x‖ ^ 2 ∂gs K) / 2) + (π / 4) ^ 2 * ((∫ (x : K → ℝ), ∑ k, ‖D k x‖ ^ 2 ∂gs K) / 2))
  linarith
end G

section C
variable {J : Type*} [Fintype J] [DecidableEq J]
abbrev Om (J : Type*) := J × Bool → ℝ
def un (b : Bool) : ℂ := if b then 1 else Complex.I
/-- Independent standard complex Gaussians. -/
def zz (q : J) (x : Om J) : ℂ := ∑ b, x (q, b) * un b
@[fun_prop] lemma PB.zz (q : J) : PB (zz q) := by unfold EG.zz; /-> ⊢ PB fun x => ∑ b, ↑(x (q, b)) * un b -/ fun_prop
abbrev gm (J : Type*) [Fintype J] := gs (J × Bool)

/-- `A` and `B` are the derivatives of `F` in `z q` and in its conjugate. -/
structure Wi (q : J) (F A B : Om J → ℂ) : Prop where
  f : PB F
  a : PB A
  b : PB B
  d : ∀ b x, HasDerivAt (fun t : ℝ => F (x + t • Pi.single (q, b) 1)) (un b * A x + conj (un b) * B x) 0
variable {F A B F' A' B' : Om J → ℂ} {q : J}
lemma Wi.cj (h : Wi q F A B) : Wi q (fun x => conj (F x)) (fun x => conj (B x)) fun x => conj (A x) :=
  ⟨h.f.cj, h.b.cj, h.a.cj, fun b x => (h.d b x).star.congr_deriv (by simp [add_comm])⟩
lemma Wi.mul (h : Wi q F A B) (g : Wi q F' A' B') :
    Wi q (fun x => F x * F' x) (fun x => A x * F' x + F x * A' x) fun x => B x * F' x + F x * B' x :=
  ⟨h.f.mul g.f, (h.a.mul g.f).add (h.f.mul g.a), (h.b.mul g.f).add (h.f.mul g.b),
    fun b x => ((h.d b x).fun_mul (g.d b x)).congr_deriv (by simp; /-> ⊢ (un b * A x + (starRingEnd ℂ) (un b) * B x) * F' x + F x * (un b * A' x + (starRingEnd ℂ) (un b) * B' x) = un b * (A x * F' x + F x * A' x) + (starRingEnd ℂ) (un b) * (B x * F' x + F x * B' x) -/ ring)⟩
lemma zz_single (p q : J) (b) : zz p (Pi.single (q, b) 1) = if p = q then un b else 0 := by
  by_cases a : p = q <;> cases b <;> simp [zz, a]
lemma zz_add (p : J) (x v : Om J) (t : ℝ) : zz p (x + t • v) = zz p x + t * zz p v := by simp [zz]; /-> ⊢ (↑(x (p, true)) + ↑t * ↑(v (p, true))) * un true + (↑(x (p, false)) + ↑t * ↑(v (p, false))) * un false = ↑(x (p, true)) * un true + ↑(x (p, false)) * un false + ↑t * (↑(v (p, true)) * un true + ↑(v (p, false)) * un false) -/ ring
lemma Wi.z (q p : J) : Wi q (zz p) (fun _ => if p = q then 1 else 0) fun _ => 0 :=
  ⟨PB.zz p, PB.const _, PB.const _, fun b x =>
    (HasDerivAt.fun_sum fun c _ => (ev_deriv x _ (p, c)).mul_const (un c)).congr_deriv
      ((zz_single p q b).trans (by simp))⟩
lemma Wi.ibp (h : Wi q F A B) : ∫ x, conj (zz q x) * F x ∂gm J = ∫ x, A x ∂gm J := by
  obtain ⟨f, a, b, d⟩ := h
  --> f : PB F;  a : PB A;  b : PB B
  --> d : ∀ (b : Bool) (x : Om J), HasDerivAt (fun t => F (x + t • Pi.single (q, b) 1)) (un b * A x + (starRingEnd ℂ) (un b) * B x) 0
  have e (c) := EG.ibp (q, c) f (by fun_prop) (d c)
  --> e : ∀ (c : Bool), ∫ (x : J × Bool → ℝ), un c * A x + (starRingEnd ℂ) (un c) * B x ∂gs (J × Bool) = ∫ (x : J × Bool → ℝ), 2 * ↑(x (q, c)) * F x ∂gs (J × Bool)
  have := sum_congr (s₁ := univ) rfl fun c _ => congrArg (conj (un c) / 2 * ·) (e c)
  --> this : ∑ c, (starRingEnd ℂ) (un c) / 2 * ∫ (x : J × Bool → ℝ), un c * A x + (starRingEnd ℂ) (un c) * B x ∂gs (J × Bool) = ∑ c, (starRingEnd ℂ) (un c) / 2 * ∫ (x : J × Bool → ℝ), 2 * ↑(x (q, c)) * F x ∂gs (J × Bool)
  simp only [← integral_const_mul] at this
  --> this : ∑ x, ∫ (a : J × Bool → ℝ), (starRingEnd ℂ) (un x) / 2 * (un x * A a + (starRingEnd ℂ) (un x) * B a) ∂gs (J × Bool) = ∑ x, ∫ (a : J × Bool → ℝ), (starRingEnd ℂ) (un x) / 2 * (2 * ↑(a (q, x)) * F a) ∂gs (J × Bool)
  rw [← integral_finset_sum _ fun c _ => PB.int (by fun_prop),
    ← integral_finset_sum _ fun c _ => PB.int (by fun_prop)] at this
  --> this : ∫ (a : J × Bool → ℝ), ∑ i, (starRingEnd ℂ) (un i) / 2 * (un i * A a + (starRingEnd ℂ) (un i) * B a) ∂gs (J × Bool) = ∫ (a : J × Bool → ℝ), ∑ i, (starRingEnd ℂ) (un i) / 2 * (2 * ↑(a (q, i)) * F a) ∂gs (J × Bool)
  refine Eq.trans ?_ (this.symm.trans ?_) <;> congr 1 <;> ext x <;> simp [zz, un]
  --> x : J × Bool → ℝ
  --> ⊢ (↑(x (q, true)) + -(↑(x (q, false)) * Complex.I)) * F x = 2⁻¹ * (2 * ↑(x (q, true)) * F x) + -Complex.I / 2 * (2 * ↑(x (q, false)) * F x)
  · ring
  --> x : J × Bool → ℝ  ⊢ 2⁻¹ * (A x + B x) + -Complex.I / 2 * (Complex.I * A x + -(Complex.I * B x)) = A x
  · linear_combination (B x - A x) / 2 * Complex.I_sq
lemma Wi.ibp' (h : Wi q F A B) : ∫ x, zz q x * F x ∂gm J = ∫ x, B x ∂gm J := by
  simpa [← integral_conj] using congrArg conj h.cj.ibp
lemma wick2 (a b : J) : ∫ x, conj (zz a x) * zz b x ∂gm J = if b = a then 1 else 0 := by
  rw [(Wi.z a b).ibp]; /-> ⊢ ∫ (x : J × Bool → ℝ), if b = a then 1 else 0 ∂gm J = if b = a then 1 else 0 -/ simp
lemma wick4 (a b c d : J) : ∫ x, conj (zz a x * conj (zz b x)) * (zz c x * conj (zz d x)) ∂gm J =
    (if b = a then if c = d then 1 else 0 else 0) + if c = a then if b = d then 1 else 0 else 0 := by
  simp only [map_mul, Complex.conj_conj, mul_assoc]
  --> ⊢ ∫ (x : J × Bool → ℝ), (starRingEnd ℂ) (zz a x) * (zz b x * (zz c x * (starRingEnd ℂ) (zz d x))) ∂gm J = …
  rw [((Wi.z a b).mul ((Wi.z a c).mul (Wi.z a d).cj)).ibp, integral_add (PB.int (by fun_prop)) (PB.int (by fun_prop))]
  --> ⊢ ∫ (a_1 : J × Bool → ℝ), (if b = a then 1 else 0) * (zz c a_1 * (starRingEnd ℂ) (zz d a_1)) ∂gs (J × Bool) + ∫ (a_1 : J × Bool → ℝ), zz b a_1 * ((if c = a then 1 else 0) * (starRingEnd ℂ) (zz d a_1) + zz c a_1 * (starRingEnd ℂ) 0) ∂gs (J × Bool) = …
  congr 1
  --> ⊢ … = if b = a then if c = d then 1 else 0 else 0
  · by_cases h : b = a <;> simp [h, mul_comm (zz _ _) (conj _), wick2]
  --> ⊢ ∫ (a_1 : J × Bool → ℝ), zz b a_1 * ((if c = a then 1 else 0) * (starRingEnd ℂ) (zz d a_1) + zz c a_1 * (starRingEnd ℂ) 0) ∂gs (J × Bool) = if c = a then if b = d then 1 else 0 else 0
  · by_cases h : c = a <;> simp [h, mul_comm (zz _ _) (conj _), wick2]
end C

end EG
end
end B2

section B3
open MeasureTheory Function Finset Matrix Filter
open scoped ComplexConjugate Real Topology ComplexOrder MatrixOrder
noncomputable section
namespace EG

/-! A Gaussian mixture of Slater determinants, and its canonical purification. -/

section Spec
variable {ι : Type*} [Fintype ι] [DecidableEq ι]

lemma wy_scalar {a b s t : ℝ} (ha : 0 ≤ a) (hb : 0 ≤ b) (hs : 0 ≤ s) (ht : 0 ≤ t) :
    ∃ y, 3 * s * t * a ^ 2 - s * t ^ 3 * (2 * s * y * a ^ 2 - y ^ 2 * b ^ 2) ≤ 2 * a * b := by
  rcases hb.eq_or_lt with rfl | hb
  --> hb : 0 ≤ 0  ⊢ ∃ y, 3 * s * t * a ^ 2 - s * t ^ 3 * (2 * s * y * a ^ 2 - y ^ 2 * 0 ^ 2) ≤ 2 * a * 0
  · by_cases z : s * t = 0
    --> z : s * t = 0
    · exact ⟨0, by rw [mul_assoc 3 s t, z]; /-> ⊢ 3 * 0 * a ^ 2 - s * t ^ 3 * (2 * s * 0 * a ^ 2 - 0 ^ 2 * 0 ^ 2) ≤ 2 * a * 0 -/ simp⟩
    --> z : ¬s * t = 0
    have := left_ne_zero_of_mul z; have := right_ne_zero_of_mul z
    --> this✝ : s ≠ 0;  this : t ≠ 0
    exact ⟨3 / (2 * s * t ^ 2), le_of_eq (by field_simp; /-> ⊢ 3 * (s ^ 2 * t ^ 2 * a ^ 2 * 2 ^ 2 - (s ^ 2 * t ^ 2 * a ^ 2 * 2 ^ 2 - 3 * 0 ^ 2)) = s * t * a * 2 ^ 3 * 0 -/ ring)⟩
  --> hb : 0 < b
  refine ⟨s * a ^ 2 / b ^ 2, sub_nonneg.1 ((?_ : 0 ≤ a * (b - s * t * a) ^ 2 * (2 * b + s * t * a) / b ^ 2).trans_eq ?_)⟩
  --> ⊢ 0 ≤ a * (b - s * t * a) ^ 2 * (2 * b + s * t * a) / b ^ 2
  · positivity
  --> ⊢ a * (b - s * t * a) ^ 2 * (2 * b + s * t * a) / b ^ 2 = 2 * a * b - (3 * s * t * a ^ 2 - s * t ^ 3 * (2 * s * (s * a ^ 2 / b ^ 2) * a ^ 2 - (s * a ^ 2 / b ^ 2) ^ 2 * b ^ 2))
  · field_simp; /-> ⊢ a * (b - a * s * t) ^ 2 * (b * 2 + a * s * t) = a * (b ^ 3 * 2 - a * s * t * (b ^ 2 * 3 - a ^ 2 * s ^ 2 * t ^ 2 * (2 - 1))) -/ ring

/-- Log-convexity bounds the correlation between the two halves of the purification. -/
lemma wy_lower {R C : Mat ι} (hR : R.PosSemidef) {s t K : ℝ} (hs : 0 ≤ s) (ht : 0 ≤ t)
    (h : ∀ Y, 2 * s * fi (Y * R) (C * R) - fro (R * Y) ≤ K) :
    3 * s * t * fro (C * R) - s * t ^ 3 * K ≤ 2 * fi (C * R) (R * C) := by
  have e := hR.1.spectral_theorem; have r0 := hR.eigenvalues_nonneg
  --> e : R = ((Unitary.conjStarAlgAut ℂ (Matrix ι ι ℂ)) ⋯.eigenvectorUnitary) (diagonal (RCLike.ofReal ∘ ⋯.eigenvalues))
  --> r0 : ∀ (i : ι), 0 ≤ ⋯.eigenvalues i
  generalize hR.1.eigenvalues = r at e r0; generalize hR.1.eigenvectorUnitary = U at e
  --> r : ι → ℝ;  r0 : ∀ (i : ι), 0 ≤ r i;  U : ↥(unitaryGroup ι ℂ)
  --> e : R = ((Unitary.conjStarAlgAut ℂ (Matrix ι ι ℂ)) U) (diagonal (RCLike.ofReal ∘ r))
  have k (X Y) : fi (Unitary.conjStarAlgAut ℂ _ U X) (Unitary.conjStarAlgAut ℂ _ U Y) = fi X Y := by
    rw [fi, ← star_eq_conjTranspose, ← map_star, ← map_mul, Unitary.conjStarAlgAut_apply, trace_mul_cycle]
    --> ⊢ (star ↑U * ↑U * (star X * Y)).trace.re = fi X Y
    simp; /-> ⊢ (star X * Y).trace.re = fi X Y -/ rfl
  --> k : ∀ (X Y : Matrix ι ι ℂ), fi (((Unitary.conjStarAlgAut ℂ (Matrix ι ι ℂ)) U) X) (((Unitary.conjStarAlgAut ℂ (Matrix ι ι ℂ)) U) Y) = fi X Y
  generalize Unitary.conjStarAlgAut ℂ _ U = T at e k
  --> T : Matrix ι ι ℂ ≃⋆ₐ[ℂ] Matrix ι ι ℂ;  e : R = T (diagonal (RCLike.ofReal ∘ r))
  --> k : ∀ (X Y : Matrix ι ι ℂ), fi (T X) (T Y) = fi X Y
  obtain ⟨C, rfl⟩ := EquivLike.surjective T C
  --> C : Matrix ι ι ℂ;  h : ∀ (Y : Mat ι), 2 * s * fi (Y * R) (T C * R) - fro (R * Y) ≤ K
  --> ⊢ 3 * s * t * fro (T C * R) - s * t ^ 3 * K ≤ 2 * fi (T C * R) (R * T C)
  choose y hy using fun i j => wy_scalar (r0 j) (r0 i) hs ht
  --> y : ι → ι → ℝ
  --> hy : ∀ (i j : ι), 3 * s * t * r j ^ 2 - s * t ^ 3 * (2 * s * y i j * r j ^ 2 - y i j ^ 2 * r i ^ 2) ≤ 2 * r j * r i
  have := mul_le_mul_of_nonneg_left (h (T (of fun i j => y i j * C i j))) (mul_nonneg hs (pow_nonneg ht 3))
  --> this : s * t ^ 3 * (2 * s * fi (T (of fun i j => ↑(y i j) * C i j) * R) (T C * R) - fro (R * T (of fun i j => ↑(y i j) * C i j))) ≤ s * t ^ 3 * K
  refine (sub_le_sub_left this _).trans ?_
  --> ⊢ 3 * s * t * fro (T C * R) - s * t ^ 3 * (2 * s * fi (T (of fun i j => ↑(y i j) * C i j) * R) (T C * R) - fro (R * T (of fun i j => ↑(y i j) * C i j))) ≤ 2 * fi (T C * R) (R * T C)
  simp only [e, ← map_mul, fro, k]
  simp only [fi_eq, mul_sum, ← sum_sub_distrib]
  refine sum_le_sum fun i _ => sum_le_sum fun j _ => ?_
  --> i : ι;  x✝¹ : i ∈ univ;  j : ι;  x✝ : j ∈ univ  ⊢ (long)
  have := mul_le_mul_of_nonneg_right (hy i j) (Complex.normSq_nonneg (C i j))
  --> this : (3 * s * t * r j ^ 2 - s * t ^ 3 * (2 * s * y i j * r j ^ 2 - y i j ^ 2 * r i ^ 2)) * Complex.normSq (C i j) ≤ 2 * r j * r i * Complex.normSq (C i j)
  --> ⊢ (long)
  simp [Complex.normSq_apply] at this ⊢; linarith

def Chg (K : Mat ι) (α : ℝ) (M : Mat ι) : Prop := K * M - M * K = (α : ℂ) • M
variable {K M M' : Mat ι} {α β : ℝ}
lemma Chg.mul (h : Chg K α M) (g : Chg K β M') : Chg K (α + β) (M * M') := by
  unfold Chg at *
  --> h : K * M - M * K = ↑α • M;  g : K * M' - M' * K = ↑β • M'
  --> ⊢ K * (M * M') - M * M' * K = ↑(α + β) • (M * M')
  rw [Complex.ofReal_add, add_smul, ← Matrix.smul_mul, ← Matrix.mul_smul, ← h, ← g]; /-> ⊢ K * (M * M') - M * M' * K = (K * M - M * K) * M' + M * (K * M' - M' * K) -/ noncomm_ring
lemma Chg.ct (h : Chg K α M) (k : Kᴴ = K) : Chg K (-α) Mᴴ := by
  simpa [Chg, k] using congrArg (-·ᴴ) h
lemma Chg.tr (h : Chg K α M) (a : α ≠ 0) : trace M = 0 := by
  simpa [trace_mul_comm K, a] using (congrArg trace h).symm
lemma Chg.fi (h : Chg K α M) (g : Chg K β M') (k : Kᴴ = K) (a : α ≠ β) : fi M M' = 0 := by
  rw [EG.fi, ((h.ct k).mul g).tr (fun e => a (by linarith))]; /-> ⊢ Complex.re 0 = 0 -/ rfl
lemma Chg.ee (σ : Type*) [Fintype σ] [DecidableEq σ] (h : Chg K α M) : Chg (EE σ K) α (EE σ M) := by
  rw [Chg, EE_comm, h, map_smul]
lemma fi_three {X Y Z X' Y' Z' : Mat ι} (k : Kᴴ = K) (x : Chg K 0 X) (x' : Chg K 0 X') (y : Chg K (-1) Y)
    (y' : Chg K (-1) Y') (z : Chg K 1 Z) (z' : Chg K 1 Z') (c : ℝ) :
    fi (X + (Y + Z)) (X' + c • (Y' + Z')) = fi X X' + c * (fi Y Y' + fi Z Z') := by
  trans fi X X' + fi Y X' + fi Z X' + c * (fi X Y' + fi Y Y' + fi Z Y' + fi X Z' + fi Y Z' + fi Z Z')
  --> ⊢ … = fi X X' + fi Y X' + fi Z X' + c * (fi X Y' + fi Y Y' + fi Z Y' + fi X Z' + fi Y Z' + fi Z Z')
  · simp [fi, mul_add, add_mul]; ring
  --> ⊢ fi X X' + fi Y X' + fi Z X' + c * (fi X Y' + fi Y Y' + fi Z Y' + fi X Z' + fi Y Z' + fi Z Z') = fi X X' + c * (fi Y Y' + fi Z Z')
  rw [y.fi x' k, z.fi x' k, x.fi y' k, z.fi y' k, x.fi z' k, y.fi z' k] <;> norm_num
end Spec

section Mix
variable {ι σ J : Type*} [Fintype ι] [DecidableEq ι] [Fintype σ] [DecidableEq σ] [Fintype J] [DecidableEq J]

@[fun_prop] def PM (M : Om J → Mat ι) : Prop := ∀ i j, PB (M · i j)
section
variable {M M' : Om J → Mat ι}
@[fun_prop] lemma PM.const (X : Mat ι) : PM fun _ : Om J => X := fun _ _ => PB.const _
@[fun_prop] lemma PM.mul (h : PM M) (g : PM M') : PM fun x => M x * M' x := fun i j => PB.sum _ fun k => (h i k).mul (g k j)
@[fun_prop] lemma PM.sub (h : PM M) (g : PM M') : PM fun x => M x - M' x := fun i j => (h i j).sub (g i j)
lemma PM.tr (h : PM M) : PB fun x => trace (M x) := PB.sum _ fun i => h i i
def Ef (M : Om J → Mat ι) : ℝ := ∫ x, fro (M x) ∂gm J
lemma PM.ef (h : PM M) : HasI (gm J) (fun x => fro (M x)) (Ef M) :=
  ⟨by simp only [fro_eq]; exact integrable_finset_sum _ fun i _ => integrable_finset_sum _ fun j _ => (h i j).sq.1, rfl⟩
lemma ef (M : Om J → Mat ι) (h : PM M := by fun_prop) : HasI (gm J) (fun x => fro (M x)) (Ef M) := h.ef
lemma PM.pj (c : Continuous M) (h : ∀ x, Pj (M x)) : PM M := fun i j =>
  PB.of_bdd (c.matrix_elem i j) fun x => Real.le_sqrt_of_sq_le <| le_trans (by
    --> ⊢ ‖M x i j‖ ^ 2 ≤ fro (M x * 1)
    rw [mul_one, fro_eq, ← Fintype.sum_prod_type']
    --> ⊢ ‖M x i j‖ ^ 2 ≤ ∑ x_1, ‖M x x_1.1 x_1.2‖ ^ 2
    exact single_le_sum (f := fun p : ι × ι => ‖M x p.1 p.2‖ ^ 2) (fun _ _ => sq_nonneg _) (mem_univ (i, j))) ((h x).ll 1)
end
lemma hasI_const (c : ℝ) : HasI (gm J) (fun _ => c) c := ⟨integrable_const _, by simp⟩

lemma fro_comb {L : Type*} [Fintype L] {c : L → Om J → ℂ} (h : ∀ l, PB (c l)) (M : L → Mat ι) :
    HasI (gm J) (fun x => fro (∑ l, c l x • M l))
      (∑ a, ∑ b, (∫ x, conj (c a x) * c b x ∂gm J) * trace ((M a)ᴴ * M b)).re := by
  have p (a b) := ((h a).cj.mul (h b)).mul (PB.const (trace ((M a)ᴴ * M b)))
  --> p : ∀ (a b : L), PB fun x => (starRingEnd ℂ) (c a x) * c b x * ((M a)ᴴ * M b).trace
  refine (HasI.sum univ fun a _ => HasI.sum univ fun b _ => ⟨(p a b).int.re, integral_re (p a b).int⟩).congr (fun x => ?_) ?_
  --> x : J × Bool → ℝ
  --> ⊢ ∑ i, ∑ i_1, RCLike.re ((starRingEnd ℂ) (c i x) * c i_1 x * ((M i)ᴴ * M i_1).trace) = fro (∑ l, c l x • M l)
  · simp only [fro, fi, conjTranspose_sum, sum_mul_sum, trace_sum, Complex.re_sum, conjTranspose_smul,
      smul_mul_smul_comm, trace_smul]; /-> ⊢ … = ∑ x_1, ∑ i, ((star (c x_1 x) * c i x) • ((M x_1)ᴴ * M i).trace).re -/ rfl
  --> ⊢ ∑ i, ∑ i_1, RCLike.re (∫ (x : J × Bool → ℝ), (starRingEnd ℂ) (c i x) * c i_1 x * ((M i)ᴴ * M i_1).trace ∂gs (J × Bool)) = …
  · simp only [integral_mul_const, Complex.re_sum]; /-> ⊢ ∑ x, ∑ x_1, RCLike.re ((∫ (a : J × Bool → ℝ), (starRingEnd ℂ) (c x a) * c x_1 a ∂gs (J × Bool)) * ((M x)ᴴ * M x_1).trace) = ∑ x, ∑ i, ((∫ (x_1 : J × Bool → ℝ), (starRingEnd ℂ) (c x x_1) * c i x_1 ∂gm J) * ((M x)ᴴ * M i).trace).re -/ rfl
lemma fro_two (M : J → Mat ι) : HasI (gm J) (fun x => fro (∑ q, zz q x • M q)) (∑ q, fro (M q)) :=
  (fro_comb PB.zz M).congr (fun _ => rfl) (by simp [wick2, fro, fi])

def ZZ (A : J → Mat ι) (x : Om J) : Mat ι := ∑ q, zz q x • A q
def NL (A : J → Mat ι) (X : Mat ι) : ℝ := ∑ q, fro (X * A q)
abbrev NR (A : J → Mat ι) (X : Mat ι) : ℝ := NL (fun q => (A q)ᴴ) X
def NC (A : J → Mat ι) (d : Mat ι) : ℝ := ∑ q, fro (d * A q - A q * d)
variable {A : J → Mat ι} {hh : σ → ι} {ν nm : ℝ}
lemma twoL (A : J → Mat ι) (X) : HasI (gm J) (fun x => fro (X * ZZ A x)) (NL A X) :=
  (fro_two _).congr (fun x => by simp [ZZ, mul_sum]) rfl
lemma twoR (A : J → Mat ι) (X) : HasI (gm J) (fun x => fro (X * (ZZ A x)ᴴ)) (NR A X) :=
  (fro_two fun q => (X * (A q)ᴴ)ᴴ).congr (fun x => by rw [← fro_ct (X * _)]; simp [ZZ, sum_mul]) (by simp only [fro_ct, NL])
lemma twoC (A : J → Mat ι) (d) : HasI (gm J) (fun x => fro (d * ZZ A x - ZZ A x * d)) (NC A d) :=
  (fro_two _).congr (fun x => by simp [ZZ, mul_sum, sum_mul, smul_sub]) rfl

lemma fro_four (n0 : 0 < ν) (h : ∀ X, NL A X ≤ ν * fro X) (h' : ∀ X, NR A X ≤ ν * fro X) (X : Mat ι) :
    ∃ v ≤ 2 * ν * NL A X,
    HasI (gm J) (fun x => fro (∑ p : J × J, (zz p.1 x * conj (zz p.2 x)) • (X * A p.1 * (A p.2)ᴴ))) v ∧
    HasI (gm J) (fun x => fro (∑ p : J × J, (zz p.2 x * conj (zz p.1 x)) • (X * A p.1 * (A p.2)ᴴ))) v := by
  refine ⟨fro (∑ a, X * A a * (A a)ᴴ) + ∑ a, NR A (X * A a), ?_,
    (fro_comb (fun p => by fun_prop) _).congr (fun _ => rfl) ?_, (fro_comb (fun p => by fun_prop) _).congr (fun _ => rfl) ?_⟩
  --> ⊢ fro (∑ a, X * A a * (A a)ᴴ) + ∑ a, NR A (X * A a) ≤ 2 * ν * NL A X
  · have a : ∑ a, NR A (X * A a) ≤ ν * NL A X := by rw [NL.eq_1 A, mul_sum]; /-> ⊢ ∑ a, NR A (X * A a) ≤ ∑ i, ν * fro (X * A i) -/ exact sum_le_sum fun a _ => h' _
    obtain ⟨Y, e⟩ : ∃ Y, Y = ∑ a, X * A a * (A a)ᴴ := ⟨_, rfl⟩
    have b : fro Y = ∑ a, fi (Y * A a) (X * A a) := by
      rw [fro]; nth_rw 2 [e]; /-> ⊢ fi Y (∑ a, X * A a * (A a)ᴴ) = ∑ a, fi (Y * A a) (X * A a) -/ simp [fi, mul_sum, mul_assoc, trace_mul_comm (A _)ᴴ]
    have c := sum_le_sum (s := univ) fun a _ => fi_le (ν • (X * A a)) (Y * A a)
    --> c : ∑ i, 2 * fi (ν • (X * A i)) (Y * A i) ≤ ∑ i, (fro (ν • (X * A i)) + fro (Y * A i))
    simp only [fi_smul, fro_smul, sum_add_distrib, ← mul_sum, fi_comm (X * _), ← b] at c
    --> c : 2 * (ν * fro Y) ≤ ν ^ 2 * ∑ i, fro (X * A i) + ∑ x, fro (Y * A x)
    have d : fro Y ≤ ν * NL A X := le_of_mul_le_mul_left (by have := h Y; unfold NL at *; linarith) n0
    rw [← e]; /-> ⊢ fro Y + ∑ a, NR A (X * A a) ≤ 2 * ν * NL A X -/ linarith
  --> ⊢ (∑ a, ∑ b, (∫ (x : J × Bool → ℝ), (starRingEnd ℂ) (zz a.1 x * (starRingEnd ℂ) (zz a.2 x)) * (zz b.1 x * (starRingEnd ℂ) (zz b.2 x)) ∂gm J) * ((X * A a.1 * (A a.2)ᴴ)ᴴ * (X * A b.1 * (A b.2)ᴴ)).trace).re = fro (∑ a, X * A a * (A a)ᴴ) + ∑ a, NR A (X * A a)
  all_goals
    simp only [wick4, Fintype.sum_prod_type, add_mul, sum_add_distrib, NL, fro, fi, conjTranspose_sum, sum_mul_sum]
    simp

/-- The hypotheses on the modes `A` that the Gaussian variables excite. -/
structure Cx (hh : σ → ι) (A : J → Mat ι) (ν nm : ℝ) : Prop where
  hi : Injective hh
  p : Pj (PH hh)
  ph : ∀ q, Ph (PH hh) (A q)
  n0 : 0 < ν
  m0 : 0 ≤ nm
  l : ∀ X, NL A X ≤ ν * fro X
  r : ∀ X, NR A X ≤ ν * fro X
  bes : ∀ Y, ∑ q, ‖trace (Y * A q)‖ ^ 2 ≤ nm * fro Y

def GG (hh : σ → ι) (A : J → Mat ι) (x : Om J) : Mat ι := gam (PH hh) (ZZ A x)
def vr (hh : σ → ι) (A : J → Mat ι) : Mat (σ → ι) := of fun m m' => ∫ x, rho hh (ZZ A x) m m' ∂gm J
def Cv (hh : σ → ι) (A : J → Mat ι) (X : Mat ι) : ℝ := ∫ x, ‖trace (X * GG hh A x)‖ ^ 2 ∂gm J
abbrev Qv (hh : σ → ι) (A : J → Mat ι) (X : Mat ι) : ℝ := Ef fun x => (1 - GG hh A x) * X * GG hh A x
/-- `θ` generates a symmetry of the mixture. -/
def Gen (hh : σ → ι) (A : J → Mat ι) (θ : Mat ι) : Prop := θᴴ = θ ∧ PH hh * θ = θ * PH hh ∧ ∀ q, ∃ α, Chg θ α (A q)
def Odd' (hh : σ → ι) (A : J → Mat ι) (X : Mat ι) : Prop := ∃ θ α, Gen hh A θ ∧ α ≠ 0 ∧ Chg θ α X
lemma Odd'.ct {X} : Odd' hh A X → Odd' hh A Xᴴ := fun ⟨θ, α, g, a, c⟩ => ⟨θ, -α, g, neg_ne_zero.2 a, c.ct g.1⟩
lemma ZZ_line (x : Om J) (q b) (t : ℝ) : ZZ A (x + t • Pi.single (q, b) 1) = ZZ A x + (t : ℂ) • un b • A q := by
  simp only [ZZ, zz_add, zz_single, add_smul, sum_add_distrib]; /-> ⊢ ∑ x_1, zz x_1 x • A x_1 + ∑ x, (↑t * if x = q then un b else 0) • A x = ∑ q, zz q x • A q + ↑t • un b • A q -/ simp [← smul_smul]

namespace Cx
variable (c : Cx hh A ν nm)
include c
lemma z (x) : Ph (PH hh) (ZZ A x) :=
  ⟨by simp [ZZ, mul_sum, (c.ph _).l], by simp [ZZ, sum_mul, (c.ph _).r]⟩
lemma gr (x) : Gr (PH hh) (ZZ A x) (GG hh A x) := gam_gr c.p (c.z x)
lemma cz : Continuous (ZZ A) := by unfold ZZ zz; /-> ⊢ Continuous fun x => ∑ q, (∑ b, ↑(x (q, b)) * un b) • A q -/ fun_prop
lemma pg : PM (GG hh A) := PM.pj ((gam_cont _).comp c.cz) fun x => (c.gr x).g
lemma pr : PM fun x => rho hh (ZZ A x) := by
  refine PM.pj ?_ fun _ => rho_pj _
  --> ⊢ Continuous fun x => rho hh (ZZ A x)
  have v : Continuous fun x => sl ((1 + ZZ A x).submatrix id hh) :=
    continuous_pi fun m => (((continuous_const.add c.cz).matrix_submatrix _ _).matrix_submatrix _ _).matrix_det
  exact ((v.star.dotProduct v).inv₀ fun x => sl_ne c.hi (c.z x)).smul (v.matrix_vecMulVec v.star)
lemma fourL (X) : ∃ v ≤ 2 * ν * NL A X, HasI (gm J) (fun x => fro (X * ZZ A x * (ZZ A x)ᴴ)) v := by
  obtain ⟨v, h, a, -⟩ := fro_four c.n0 c.l c.r X
  --> v : ℝ;  h : v ≤ 2 * ν * NL A X
  --> a : HasI (gm J) (fun x => fro (∑ p, (zz p.1 x * (starRingEnd ℂ) (zz p.2 x)) • (X * A p.1 * (A p.2)ᴴ))) v
  refine ⟨v, h, a.congr (fun x => ?_) rfl⟩
  --> x : J × Bool → ℝ
  --> ⊢ fro (∑ p, (zz p.1 x * (starRingEnd ℂ) (zz p.2 x)) • (X * A p.1 * (A p.2)ᴴ)) = fro (X * ZZ A x * (ZZ A x)ᴴ)
  simp [ZZ, Fintype.sum_prod_type_right, conjTranspose_sum, mul_sum, sum_mul, smul_sum, smul_smul, mul_comm (conj _)]
lemma fourR (X) : ∃ v ≤ 2 * ν * NR A X, HasI (gm J) (fun x => fro (X * (ZZ A x)ᴴ * ZZ A x)) v := by
  obtain ⟨v, h, -, a⟩ := fro_four c.n0 c.r (by simpa [NR] using c.l) X
  --> v : ℝ;  h : v ≤ 2 * ν * NL (fun q => (A q)ᴴ) X
  --> a : HasI (gm J) (fun x => fro (∑ p, (zz p.2 x * (starRingEnd ℂ) (zz p.1 x)) • (X * (A p.1)ᴴ * (A p.2)ᴴᴴ))) v
  refine ⟨v, h, a.congr (fun x => ?_) rfl⟩
  --> x : J × Bool → ℝ
  --> ⊢ fro (∑ p, (zz p.2 x * (starRingEnd ℂ) (zz p.1 x)) • (X * (A p.1)ᴴ * (A p.2)ᴴᴴ)) = fro (X * (ZZ A x)ᴴ * ZZ A x)
  simp [ZZ, Fintype.sum_prod_type_right, conjTranspose_sum, mul_sum, sum_mul, smul_sum, smul_smul]

lemma tr_vr (X : Mat (σ → ι)) : trace (X * vr hh A) = ∫ x, trace (X * rho hh (ZZ A x)) ∂gm J := by
  simp only [trace, Matrix.diag_apply, Matrix.mul_apply, vr, of_apply]
  --> ⊢ ∑ i, ∑ j, X i j * ∫ (x : J × Bool → ℝ), rho hh (ZZ A x) j i ∂gm J = ∫ (x : J × Bool → ℝ), ∑ i, ∑ j, X i j * rho hh (ZZ A x) j i ∂gm J
  rw [integral_finset_sum univ fun i _ => integrable_finset_sum univ fun j _ => (c.pr j i).int.const_mul (X i j)]
  --> ⊢ … = ∑ i, ∫ (a : J × Bool → ℝ), ∑ i_1, X i i_1 * (fun x => rho hh (ZZ A x)) a i_1 i ∂gs (J × Bool)
  simp only [integral_finset_sum _ fun j _ => (c.pr j _).int.const_mul _, integral_const_mul]
lemma hasI_vr (X) : HasI (gm J) (fun x => (trace (X * rho hh (ZZ A x))).re) (trace (X * vr hh A)).re :=
  have I := ((PM.const X).mul c.pr).tr.int
  ⟨I.re, c.tr_vr X ▸ integral_re I⟩
lemma vr_psd : (vr hh A).PosSemidef := by
  refine .of_dotProduct_mulVec_nonneg (Matrix.ext fun m m' => ?_) fun v => ?_
  --> m m' : σ → ι  ⊢ (vr hh A)ᴴ m m' = vr hh A m m'
  · simp only [vr, conjTranspose_apply, of_apply, Complex.star_def, ← integral_conj]
    --> ⊢ ∫ (x : J × Bool → ℝ), (starRingEnd ℂ) (rho hh (ZZ A x) m' m) ∂gm J = ∫ (x : J × Bool → ℝ), rho hh (ZZ A x) m m' ∂gm J
    congr 1; ext x; /-> x : J × Bool → ℝ  ⊢ (starRingEnd ℂ) (rho hh (ZZ A x) m' m) = rho hh (ZZ A x) m m' -/ exact congrFun₂ (rho_ct _) m m'
  --> v : (σ → ι) → ℂ  ⊢ 0 ≤ star v ⬝ᵥ vr hh A *ᵥ v
  have e (M : Mat (σ → ι)) : star v ⬝ᵥ (M *ᵥ v) = trace (vecMulVec v (star v) * M) := by
    rw [trace_mul_comm, mul_vecMulVec, trace_vecMulVec, dotProduct_comm]
  rw [e, c.tr_vr]; /-> ⊢ 0 ≤ ∫ (x : J × Bool → ℝ), (vecMulVec v (star v) * rho hh (ZZ A x)).trace ∂gm J -/ exact integral_nonneg fun x => e _ ▸ (rho_psd _).dotProduct_mulVec_nonneg v

lemma wi_rho (q) (Y : Mat (σ → ι)) : ∃ B, Wi q (fun x => trace (Y * rho hh (ZZ A x)))
    (fun x => trace (Y * EE σ (A q) * rho hh (ZZ A x)) - trace (A q * GG hh A x) * trace (Y * rho hh (ZZ A x))) B := by
  have pg := c.pg; have pr := c.pr
  --> pg : PM (GG hh A);  pr : PM fun x => rho hh (ZZ A x)
  have p0 := ((PM.const Y).mul pr).tr; have p1 := ((PM.const (A q)).mul pg).tr
  --> p0 : PB fun x => (Y * rho hh (ZZ A x)).trace;  p1 : PB fun x => (A q * GG hh A x).trace
  refine ⟨fun x => trace (Y * (rho hh (ZZ A x) * (EE σ (A q))ᴴ)) - conj (trace (A q * GG hh A x)) * trace (Y * rho hh (ZZ A x)),
    p0, ((PM.const _).mul pr).tr.sub (p1.mul p0), ((PM.const _).mul (pr.mul (PM.const _))).tr.sub (p1.cj.mul p0), fun b x => ?_⟩
  --> b : Bool;  x : Om J
  --> ⊢ HasDerivAt (fun t => (Y * rho hh (ZZ A (x + t • Pi.single (q, b) 1))).trace) (un b * (… - …) + (starRingEnd ℂ) (un b) * ((Y * (rho hh (ZZ A x) * ((EE σ) (A q))ᴴ)).trace - (starRingEnd ℂ) (A q * GG hh A x).trace * (Y * rho hh (ZZ A x)).trace)) 0
  simp only [ZZ_line]
  --> ⊢ HasDerivAt (fun t => (Y * rho hh (ZZ A x + ↑t • un b • A q)).trace) … 0
  have d := rho_deriv c.hi (c.gr x) ((c.ph q).smul (un b))
  --> d : ∀ (m m' : σ → ι), HasDerivAt (fun t => rho hh (ZZ A x + ↑t • un b • A q) m m') (((EE σ) (un b • A q) * rho hh (ZZ A x) - (un b • A q * GG hh A x).trace • rho hh (ZZ A x)) m m' + (starRingEnd ℂ) (((EE σ) (un b • A q) * rho hh (ZZ A x) - (un b • A q * GG hh A x).trace • rho hh (ZZ A x)) m' m)) 0
  obtain ⟨D, e⟩ : ∃ D, D = EE σ (un b • A q) * rho hh (ZZ A x) - trace (un b • A q * GG hh A x) • rho hh (ZZ A x) := ⟨_, rfl⟩
  rw [← e] at d
  --> d : ∀ (m m' : σ → ι), HasDerivAt … (D m m' + (starRingEnd ℂ) (D m' m)) 0
  refine (HasDerivAt.fun_sum fun m _ => HasDerivAt.fun_sum fun m' _ => (d m' m).const_mul (Y m m')).congr_deriv ?_
  --> ⊢ ∑ i, ∑ i_1, Y i i_1 * (D i_1 i + (starRingEnd ℂ) (D i i_1)) = … + …
  show trace (Y * (D + Dᴴ)) = _
  --> ⊢ (Y * (D + Dᴴ)).trace = …
  simp [e, mul_add, mul_sub, rho_ct, mul_assoc]

lemma sym {θ} (g : Gen hh A θ) : Commute (vr hh A) (EE σ θ) := by
  choose α hα using g.2.2
  --> α : J → ℝ;  hα : ∀ (q : J), Chg θ (α q) (A q)
  have p0 (Y) := ((PM.const Y).mul c.pr).tr; have p1 (X) := ((PM.const X).mul c.pg).tr
  --> p0 : ∀ (Y : Mat (σ → ι)), PB fun x => (Y * rho hh (ZZ A x)).trace
  --> p1 : ∀ (X : Mat ι), PB fun x => (X * GG hh A x).trace
  have k (Y) : trace (Y * EE σ θ * vr hh A) = (∫ x, trace (θ * GG hh A x) * trace (Y * rho hh (ZZ A x)) ∂gm J) +
      ∑ q, α q * ((∫ x, conj (zz q x) * (zz q x * trace (Y * rho hh (ZZ A x))) ∂gm J) - ∫ x, trace (Y * rho hh (ZZ A x)) ∂gm J) := by
    choose B w using fun q => c.wi_rho q Y
    --> B : J → Om J → ℂ
    --> w : ∀ (q : J), Wi q (fun x => (Y * rho hh (ZZ A x)).trace) (fun x => (Y * (EE σ) (A q) * rho hh (ZZ A x)).trace - (A q * GG hh A x).trace * (Y * rho hh (ZZ A x)).trace) (B q)
    simp only [((Wi.z _ _).mul (w _)).ibp, if_true, one_mul, integral_add (p0 Y).int ((PB.zz _).mul (w _).a).int,
      add_sub_cancel_left, ← integral_const_mul]
    --> ⊢ (Y * (EE σ) θ * vr hh A).trace = … + ∑ x, ∫ (a : J × Bool → ℝ), ↑(α x) * (zz x a * ((Y * (EE σ) (A x) * rho hh (ZZ A a)).trace - (A x * GG hh A a).trace * (Y * rho hh (ZZ A a)).trace)) ∂gs (J × Bool)
    have p (q) := (PB.const (α q)).mul ((PB.zz q).mul (w q).a)
    --> p : ∀ (q : J), PB fun x => ↑(α q) * (zz q x * ((Y * (EE σ) (A q) * rho hh (ZZ A x)).trace - (A q * GG hh A x).trace * (Y * rho hh (ZZ A x)).trace))
    rw [← integral_finset_sum _ fun q _ => (p q).int, ← integral_add ((p1 _).mul (p0 _)).int (PB.sum _ p).int, c.tr_vr]
    --> ⊢ ∫ (x : J × Bool → ℝ), (Y * (EE σ) θ * rho hh (ZZ A x)).trace ∂gm J = ∫ (a : J × Bool → ℝ), (θ * GG hh A a).trace * (Y * rho hh (ZZ A a)).trace + ∑ i, ↑(α i) * (zz i a * ((Y * (EE σ) (A i) * rho hh (ZZ A a)).trace - (A i * GG hh A a).trace * (Y * rho hh (ZZ A a)).trace)) ∂gs (J × Bool)
    congr 1; ext x
    --> x : J × Bool → ℝ
    --> ⊢ … = (θ * GG hh A x).trace * (Y * rho hh (ZZ A x)).trace + ∑ i, ↑(α i) * (zz i x * ((Y * (EE σ) (A i) * rho hh (ZZ A x)).trace - (A i * GG hh A x).trace * (Y * rho hh (ZZ A x)).trace))
    have e : θ * ZZ A x - ZZ A x * θ = ∑ q, zz q x • (α q : ℂ) • A q := by
      simp only [Chg] at hα; simp only [← hα]; /-> hα : ∀ (q : J), θ * A q - A q * θ = ↑(α q) • A q  ⊢ θ * ZZ A x - ZZ A x * θ = ∑ x_1, zz x_1 x • (θ * A x_1 - A x_1 * θ) -/ simp [ZZ, mul_sum, sum_mul, smul_sub]
    rw [mul_assoc, rho_act c.hi (c.gr x), (c.gr x).comm g.2.1, ← sub_eq_of_eq_add' (rho_act c.hi (c.gr x) _), e]
    --> ⊢ trace (Y * ((θ * GG hh A x).trace • rho hh (ZZ A x) + ((EE σ) (∑ q, zz q x • ↑(α q) • A q) * rho hh (ZZ A x) - ((∑ q, zz q x • ↑(α q) • A q) * GG hh A x).trace • rho hh (ZZ A x)))) = …
    simp only [map_sum, map_smul, sum_mul, Matrix.smul_mul, mul_add, mul_sub, mul_sum, Matrix.mul_smul, trace_add, trace_sub,
      trace_sum, trace_smul, smul_eq_mul, ← sum_sub_distrib, mul_assoc, mul_left_comm (zz _ _) (α _ : ℂ)]
  have t {X R : Mat (σ → ι)} (h : Rᴴ = R) : conj (trace (Xᴴ * R)) = trace (X * R) := by
    rw [← Complex.star_def, ← trace_conjTranspose, trace_mul_comm X]; /-> ⊢ (Xᴴ * R)ᴴ.trace = (R * X).trace -/ simp [h]
  have t' (x) : conj (trace (θ * GG hh A x)) = trace (θ * GG hh A x) := by
    rw [← Complex.star_def, ← trace_conjTranspose, trace_mul_comm θ]; /-> ⊢ (θ * GG hh A x)ᴴ.trace = (GG hh A x * θ).trace -/ simp [g.1, (c.gr x).g.h]
  refine ext_iff_trace_mul_left.2 fun Y => ?_
  --> Y : Matrix (σ → ι) (σ → ι) ℂ  ⊢ (Y * (vr hh A * (EE σ) θ)).trace = (Y * ((EE σ) θ * vr hh A)).trace
  have := congrArg conj (k Yᴴ)
  --> this : (starRingEnd ℂ) (Yᴴ * (EE σ) θ * vr hh A).trace = (starRingEnd ℂ) (∫ (x : J × Bool → ℝ), (θ * GG hh A x).trace * (Yᴴ * rho hh (ZZ A x)).trace ∂gm J + ∑ q, ↑(α q) * (∫ (x : J × Bool → ℝ), (starRingEnd ℂ) (zz q x) * (zz q x * (Yᴴ * rho hh (ZZ A x)).trace) ∂gm J - ∫ (x : J × Bool → ℝ), (Yᴴ * rho hh (ZZ A x)).trace ∂gm J))
  simp only [map_add, map_sum, map_mul, map_sub, ← integral_conj, t (rho_ct _), t', Complex.conj_ofReal, Complex.conj_conj,
    mul_left_comm (zz _ _) (conj _)] at this
  --> this : … = ∫ (x : J × Bool → ℝ), (θ * GG hh A x).trace * (Y * rho hh (ZZ A x)).trace ∂gm J + ∑ x, ↑(α x) * (∫ (x_1 : J × Bool → ℝ), (starRingEnd ℂ) (zz x x_1) * (zz x x_1 * (Y * rho hh (ZZ A x_1)).trace) ∂gm J - ∫ (x : J × Bool → ℝ), (Y * rho hh (ZZ A x)).trace ∂gm J)
  rw [← k, show Yᴴ * EE σ θ = (EE σ θ * Y)ᴴ by simp [EE_ct, g.1], t c.vr_psd.1] at this
  --> this : ((EE σ) θ * Y * vr hh A).trace = (Y * (EE σ) θ * vr hh A).trace
  rw [← mul_assoc, trace_mul_cycle, this, mul_assoc]

lemma mean0 {X} (h : Odd' hh A X) : ∫ x, trace (X * GG hh A x) ∂gm J = 0 := by
  obtain ⟨θ, α, g, a, k⟩ := h
  --> θ : Mat ι;  α : ℝ;  g : Gen hh A θ;  a : α ≠ 0;  k : Chg θ α X
  have := ((k.ee σ).mul (β := 0) (M' := vr hh A) (by simp [Chg, (c.sym g).eq])).tr (by simpa)
  --> this : ((EE σ) X * vr hh A).trace = 0
  simpa only [c.tr_vr, rho_one c.hi (c.gr _)] using this

lemma gderiv (X : Mat ι) (u : ℝ → Om J) (v t) (d : HasDerivAt u v t) :
    HasDerivAt (fun s => trace (X * ZZ A (u s))) (trace (X * ZZ A v)) t ∧
    HasDerivAt (fun s => trace (X * GG hh A (u s)))
      (trace (GG hh A (u t) * X * (1 - GG hh A (u t)) * ZZ A v) +
        conj (trace (((1 - GG hh A (u t)) * X * GG hh A (u t))ᴴ * ZZ A v))) t := by
  have k (i j) : HasDerivAt (fun s => ZZ A (u s) i j) (ZZ A v i j) t := by
    simp only [ZZ, Matrix.sum_apply, Matrix.smul_apply, smul_eq_mul]
    --> ⊢ HasDerivAt (fun s => ∑ x, zz x (u s) * A x i j) (∑ x, zz x v * A x i j) t
    exact HasDerivAt.fun_sum fun q _ => (HasDerivAt.fun_sum fun b _ => (hasDerivAt_pi.1 d _).ofReal_comp.mul_const _).mul_const _
  refine ⟨HasDerivAt.fun_sum fun i _ => HasDerivAt.fun_sum fun j _ => (k j i).const_mul _,
    (gam_deriv c.p (fun s => c.z (u s)) k X).congr_deriv ?_⟩
  --> ⊢ (X * ((1 - gam (PH hh) (ZZ A (u t))) * ZZ A v * gam (PH hh) (ZZ A (u t)) + gam (PH hh) (ZZ A (u t)) * (ZZ A v)ᴴ * (1 - gam (PH hh) (ZZ A (u t))))).trace = … + …
  rw [← GG, ← Complex.star_def, ← trace_conjTranspose, conjTranspose_mul, conjTranspose_conjTranspose, mul_add, trace_add]
  --> ⊢ trace (X * ((1 - GG hh A (u t)) * ZZ A v * GG hh A (u t))) + trace (X * (GG hh A (u t) * (ZZ A v)ᴴ * (1 - GG hh A (u t)))) = … + ((ZZ A v)ᴴ * …).trace
  generalize 1 - GG hh A (u t) = H; generalize GG hh A (u t) = G
  --> H G : Mat ι
  --> ⊢ trace (X * (H * ZZ A v * G)) + trace (X * (G * (ZZ A v)ᴴ * H)) = (G * X * H * ZZ A v).trace + ((ZZ A v)ᴴ * (H * X * G)).trace
  simp only [mul_assoc, trace_mul_comm G, trace_mul_comm (ZZ A v)ᴴ, trace_mul_comm H]

lemma poin {X} (h : Odd' hh A X) (X' : Mat ι) {κ : ℝ} (hκ : κ = 8 ∨ κ = 16 ∧ ∀ x,
      trace (X * GG hh A (-x)) - trace (X' * ZZ A (-x)) = trace (X * GG hh A x) - trace (X' * ZZ A x)) :
    ∫ x, ‖trace (X * GG hh A x) - trace (X' * ZZ A x)‖ ^ 2 ∂gm J ≤ π ^ 2 / κ * nm *
      (Ef (fun x => PH hh * (GG hh A x * X * (1 - GG hh A x) - X') * (1 - PH hh)) + Qv hh A X) := by
  have pg := c.pg
  --> pg : PM (GG hh A)
  have e (Y x) : trace (Y * ZZ A x) = ∑ q, zz q x * trace (Y * A q) := by simp [ZZ, mul_sum]
  have p1 := ((PM.const X).mul pg).tr
  --> p1 : PB fun x => (X * GG hh A x).trace
  have p2 : PB fun x => trace (X' * ZZ A x) := by simp only [e]; /-> ⊢ PB fun x => ∑ q, zz q x * (X' * A q).trace -/ fun_prop
  let D (k : J × Bool) (x) := un k.2 * trace ((GG hh A x * X * (1 - GG hh A x) - X') * A k.1) +
    conj (un k.2 * trace (((1 - GG hh A x) * X * GG hh A x)ᴴ * A k.1))
  have pD (k) : PB (D k) := ((PB.const _).mul (PM.tr (by fun_prop))).add ((PB.const _).mul
    (PM.tr (by simp only [conjTranspose_mul, (c.gr _).g.h, (c.gr _).g.c.h]; fun_prop))).cj
  have k0 : 0 < κ := by rcases hκ with h | ⟨h, -⟩ <;> linarith only [h]
  refine (poincare (p1.sub p2) pD ?_ (fun u v t d => ((c.gderiv X u v t d).2.sub (c.gderiv X' u v t d).1).congr_deriv ?_) hκ).trans ?_
  --> ⊢ ∫ (x : J × Bool → ℝ), (X * GG hh A x).trace - (X' * ZZ A x).trace ∂gs (J × Bool) = 0
  · rw [integral_sub p1.int p2.int, c.mean0 h]; simp only [e]
    --> ⊢ 0 - ∫ (a : J × Bool → ℝ), ∑ q, zz q a * (X' * A q).trace ∂gs (J × Bool) = 0
    rw [integral_finset_sum _ fun q _ => (PB.zz q).int.mul_const _]
    --> ⊢ 0 - ∑ i, ∫ (a : J × Bool → ℝ), zz i a * (X' * A i).trace ∂gs (J × Bool) = 0
    simp only [integral_mul_const, zz, integral_finset_sum _ fun b _ => (PB.ev (_, b)).int.mul_const _, mom1]; /-> ⊢ 0 - ∑ i, (∑ x, 0 * un x) * (X' * A i).trace = 0 -/ simp
  --> u : ℝ → J × Bool → ℝ;  v : J × Bool → ℝ;  t : ℝ;  d : HasDerivAt u v t
  --> ⊢ (GG hh A (u t) * X * (1 - GG hh A (u t)) * ZZ A v).trace + (starRingEnd ℂ) (((1 - GG hh A (u t)) * X * GG hh A (u t))ᴴ * ZZ A v).trace - (X' * ZZ A v).trace = ∑ k, ↑(v k) * D k (u t)
  · simp only [e, Fintype.sum_prod_type, map_sum, ← sum_add_distrib, ← sum_sub_distrib]
    --> ⊢ ∑ x, (zz x v * (… * A x).trace + (starRingEnd ℂ) (zz x v * (… * A x).trace) - zz x v * (X' * A x).trace) = ∑ x, ∑ y, ↑(v (x, y)) * D (x, y) (u t)
    refine sum_congr rfl fun q _ => ?_
    --> q : J;  x✝ : q ∈ univ
    --> ⊢ zz q v * (… * A q).trace + (starRingEnd ℂ) (zz q v * (… * A q).trace) - zz q v * (X' * A q).trace = ∑ y, ↑(v (q, y)) * D (q, y) (u t)
    simp only [D, sub_mul _ X', trace_sub, zz, Fintype.sum_bool, map_add, map_mul, Complex.conj_ofReal]; ring
  --> ⊢ π ^ 2 / κ / 2 * ∫ (x : J × Bool → ℝ), ∑ k, ‖D k x‖ ^ 2 ∂gs (J × Bool) ≤ …
  · have := HasI.le ⟨integrable_finset_sum univ fun k _ => (pD k).sq.1, rfl⟩
      (((ef fun x => PH hh * (GG hh A x * X * (1 - GG hh A x) - X') * (1 - PH hh)).add
        (ef fun x => (1 - GG hh A x) * X * GG hh A x)).mul (2 * nm)) fun x => by
      --> x : J × Bool → ℝ
      --> ⊢ ∑ i, ‖D i x‖ ^ 2 ≤ 2 * nm * (fro (… * (1 - PH hh)) + fro ((1 - GG hh A x) * X * GG hh A x))
      simp only [D]; generalize GG hh A x * X * (1 - GG hh A x) - X' = U; generalize (1 - GG hh A x) * X * GG hh A x = V
      --> U V : Matrix ι ι ℂ
      --> ⊢ ∑ x, ‖un x.2 * (U * A x.1).trace + (starRingEnd ℂ) (un x.2 * (Vᴴ * A x.1).trace)‖ ^ 2 ≤ 2 * nm * (fro (PH hh * U * (1 - PH hh)) + fro V)
      have a := c.bes (PH hh * U * (1 - PH hh)); have b := c.bes Vᴴ
      --> a : ∑ q, ‖(PH hh * U * (1 - PH hh) * A q).trace‖ ^ 2 ≤ nm * fro (PH hh * U * (1 - PH hh))
      --> b : ∑ q, ‖(Vᴴ * A q).trace‖ ^ 2 ≤ nm * fro Vᴴ
      have k (q) : trace (PH hh * U * (1 - PH hh) * A q) = trace (U * A q) := by
        simp [mul_assoc, sub_mul, (c.ph q).l, trace_mul_comm (PH hh), (c.ph q).r]
      have l (a b : ℂ) : ∑ t, ‖un t * a + conj (un t * b)‖ ^ 2 = 2 * ‖a‖ ^ 2 + 2 * ‖b‖ ^ 2 := by
        simp [un, Complex.sq_norm, Complex.normSq_apply]; /-> ⊢ (a.re + b.re) * (a.re + b.re) + (a.im + -b.im) * (a.im + -b.im) + ((-a.im + -b.im) * (-a.im + -b.im) + (a.re + -b.re) * (a.re + -b.re)) = 2 * (a.re * a.re + a.im * a.im) + 2 * (b.re * b.re + b.im * b.im) -/ ring
      simp only [k, fro_ct] at a b
      --> a : ∑ x, ‖(U * A x).trace‖ ^ 2 ≤ nm * fro (PH hh * U * (1 - PH hh))
      --> b : ∑ q, ‖(Vᴴ * A q).trace‖ ^ 2 ≤ nm * fro V
      simp only [Fintype.sum_prod_type, l, sum_add_distrib, ← mul_sum]; /-> ⊢ 2 * ∑ i, ‖(U * A i).trace‖ ^ 2 + 2 * ∑ i, ‖(Vᴴ * A i).trace‖ ^ 2 ≤ … -/ linarith
    --> this : ∫ (x : J × Bool → ℝ), ∑ i, ‖D i x‖ ^ 2 ∂gs (J × Bool) ≤ 2 * nm * ((Ef fun x => PH hh * (GG hh A x * X * (1 - GG hh A x) - X') * (1 - PH hh)) + Ef fun x => (1 - GG hh A x) * X * GG hh A x)
    exact (mul_le_mul_of_nonneg_left this (by positivity)).trans_eq (by ring)

lemma hasI_cv (X) : HasI (gm J) (fun x => ‖trace (X * GG hh A x)‖ ^ 2) (Cv hh A X) :=
  ⟨((PM.const X).mul c.pg).tr.sq.1, rfl⟩
lemma tr_ct (X : Mat ι) (x) : trace (Xᴴ * GG hh A x) = conj (trace (X * GG hh A x)) := by
  rw [← Complex.star_def, ← trace_conjTranspose, trace_mul_comm]; /-> ⊢ (GG hh A x * Xᴴ).trace = (X * GG hh A x)ᴴ.trace -/ simp [(c.gr x).g.h]
lemma cv_ct (X : Mat ι) : Cv hh A Xᴴ = Cv hh A X := by simp [Cv, c.tr_ct]

lemma occP {X : Mat ι} (h : X * PH hh = 0) :
    (1 - 2 * ν) * NL A X ≤ Ef (X * GG hh A ·) ∧ Ef (X * GG hh A ·) ≤ NL A X := by
  have e (x) : X * GG hh A x = X * ZZ A x * GG hh A x := by
    linear_combination (norm := noncomm_ring) X * (c.gr x).a + h * GG hh A x
  have I := ((PM.const X).mul c.pg).ef
  --> I : HasI (gm J) (fun x => fro (X * GG hh A x)) (Ef fun x => X * GG hh A x)
  obtain ⟨v, hv, f⟩ := c.fourL X
  --> v : ℝ;  hv : v ≤ 2 * ν * NL A X;  f : HasI (gm J) (fun x => fro (X * ZZ A x * (ZZ A x)ᴴ)) v
  have := (twoL A X).le (I.add f) fun x => by
    --> x : J × Bool → ℝ  ⊢ fro (X * ZZ A x) ≤ fro (X * GG hh A x) + fro (X * ZZ A x * (ZZ A x)ᴴ)
    have k : X * ZZ A x * (1 - GG hh A x) = -(X * ZZ A x * (ZZ A x)ᴴ * (1 - GG hh A x)) := by
      linear_combination (norm := noncomm_ring) X * ZZ A x * (c.gr x).b - X * (c.z x).r * (1 - GG hh A x)
    rw [e, ← (c.gr x).g.r (X * ZZ A x), k, fro_neg]; /-> ⊢ fro (X * ZZ A x * GG hh A x) + fro (X * ZZ A x * (ZZ A x)ᴴ * (1 - GG hh A x)) ≤ fro (X * ZZ A x * GG hh A x) + fro (X * ZZ A x * (ZZ A x)ᴴ) -/ exact add_le_add le_rfl ((c.gr x).g.c.rr _)
  --> this : NL A X ≤ (Ef fun x => X * GG hh A x) + v
  exact ⟨by linarith, I.le (twoL A X) fun x => e x ▸ (c.gr x).g.rr _⟩
lemma occH {X : Mat ι} (h : X * PH hh = X) : fro X - NR A X ≤ Ef (X * GG hh A ·) :=
  ((hasI_const _).sub (twoR A X)).le ((PM.const X).mul c.pg).ef fun x => by
    --> ⊢ fro X - fro (X * (ZZ A x)ᴴ) ≤ fro (X * GG hh A x)
    have k : X * (1 - GG hh A x) = -(X * (ZZ A x)ᴴ * (1 - GG hh A x)) := by
      linear_combination (norm := noncomm_ring) X * (c.gr x).b - h * (1 - GG hh A x)
    rw [← (c.gr x).g.r X, k, fro_neg]; /-> ⊢ fro (X * GG hh A x) + fro (X * (ZZ A x)ᴴ * (1 - GG hh A x)) - fro (X * (ZZ A x)ᴴ) ≤ fro (X * GG hh A x) -/ linarith [(c.gr x).g.c.rr (X * (ZZ A x)ᴴ)]

variable {a : Mat ι}
lemma v0 (h : Ph (PH hh) a) : Qv hh A aᴴ ≤ ν * (NL A aᴴ + NR A a) := by
  have pg := c.pg
  --> pg : PM (GG hh A)
  obtain ⟨v, hv, f⟩ := c.fourL aᴴ; obtain ⟨w, hw, g⟩ := c.fourR a
  --> v : ℝ;  hv : v ≤ 2 * ν * NL A aᴴ;  f : HasI (gm J) (fun x => fro (aᴴ * ZZ A x * (ZZ A x)ᴴ)) v;  w : ℝ
  --> hw : w ≤ 2 * ν * NR A a;  g : HasI (gm J) (fun x => fro (a * (ZZ A x)ᴴ * ZZ A x)) w
  have := ((ef fun x => (1 - GG hh A x) * aᴴ * GG hh A x).mul 2).le (f.add g) fun x => by
    --> x : J × Bool → ℝ
    --> ⊢ 2 * fro ((1 - GG hh A x) * aᴴ * GG hh A x) ≤ fro (aᴴ * ZZ A x * (ZZ A x)ᴴ) + fro (a * (ZZ A x)ᴴ * ZZ A x)
    have r := c.gr x
    --> r : Gr (PH hh) (ZZ A x) (GG hh A x)
    generalize GG hh A x = G at r; generalize ZZ A x = Z at r
    --> G Z : Mat ι;  r : Gr (PH hh) Z G  ⊢ 2 * fro ((1 - G) * aᴴ * G) ≤ fro (aᴴ * Z * Zᴴ) + fro (a * Zᴴ * Z)
    have k : (1 - G) * aᴴ * G = -((1 - G) * (Z * aᴴ * Z) * G) := by
      linear_combination (norm := noncomm_ring) (1 - G) * aᴴ * r.a + (1 - G) * h.r' c.p * G +
        r.b' * aᴴ * Z * G - (1 - G) * h.l' c.p * Z * G
    have l : fro (Z * aᴴ * Z) = fi (a * Zᴴ * Z) (aᴴ * Z * Zᴴ)ᴴ := by
      rw [fi_comm]; simp [fro, fi, mul_assoc]
      --> ⊢ (Zᴴ * (a * (Zᴴ * (Z * (aᴴ * Z))))).trace.re = (aᴴ * (Z * (Zᴴ * (a * (Zᴴ * Z))))).trace.re
      simp only [trace_mul_comm Zᴴ, trace_mul_comm Z, trace_mul_comm a, mul_assoc]
    rw [k, fro_neg]
    --> ⊢ 2 * fro ((1 - G) * (Z * aᴴ * Z) * G) ≤ fro (aᴴ * Z * Zᴴ) + fro (a * Zᴴ * Z)
    linarith [r.g.rr ((1 - G) * (Z * aᴴ * Z)), r.g.c.ll (Z * aᴴ * Z), fi_le (a * Zᴴ * Z) (aᴴ * Z * Zᴴ)ᴴ, fro_ct (aᴴ * Z * Zᴴ)]
  --> this : (2 * Ef fun x => (1 - GG hh A x) * aᴴ * GG hh A x) ≤ v + w
  unfold Qv; /-> ⊢ (Ef fun x => (1 - GG hh A x) * aᴴ * GG hh A x) ≤ ν * (NL A aᴴ + NR A a) -/ linarith
lemma v1 (a : Mat ι) : Qv hh A a = Ef (a * GG hh A ·) - Ef (aᴴ * GG hh A ·) + Qv hh A aᴴ := by
  have pg := c.pg
  --> pg : PM (GG hh A)
  refine ((((ef (a * GG hh A ·)).sub (ef (aᴴ * GG hh A ·))).add (ef fun x => (1 - GG hh A x) * aᴴ * GG hh A x)).congr
    (fun x => ?_) rfl).2
  --> x : J × Bool → ℝ
  --> ⊢ fro (a * GG hh A x) - fro (aᴴ * GG hh A x) + fro ((1 - GG hh A x) * aᴴ * GG hh A x) = fro ((fun x => (1 - GG hh A x) * a * GG hh A x) x)
  have g := (c.gr x).g
  --> g : Pj (GG hh A x)
  rw [← g.l (a * _), ← g.l (aᴴ * _), ← fro_ct (_ * (a * _))]; /-> ⊢ fro (GG hh A x * (a * GG hh A x))ᴴ + fro ((1 - GG hh A x) * (a * GG hh A x)) - (fro (GG hh A x * (aᴴ * GG hh A x)) + fro ((1 - GG hh A x) * (aᴴ * GG hh A x))) + … = … -/ simp [g.h, mul_assoc]

lemma rem (h : Ph (PH hh) a) :
    Ef (fun x => PH hh * (GG hh A x * aᴴ * (1 - GG hh A x) - aᴴ) * (1 - PH hh)) ≤ 4 * ν * (NL A aᴴ + NR A a) := by
  have pg := c.pg
  --> pg : PM (GG hh A)
  obtain ⟨v, hv, f⟩ := c.fourL aᴴ; obtain ⟨w, hw, g⟩ := c.fourR a
  --> v : ℝ;  hv : v ≤ 2 * ν * NL A aᴴ;  f : HasI (gm J) (fun x => fro (aᴴ * ZZ A x * (ZZ A x)ᴴ)) v;  w : ℝ
  --> hw : w ≤ 2 * ν * NR A a;  g : HasI (gm J) (fun x => fro (a * (ZZ A x)ᴴ * ZZ A x)) w
  refine ((ef _).le ((f.add g).mul 2) fun x => ?_).trans (by linarith)
  --> x : J × Bool → ℝ
  --> ⊢ fro (… * (1 - PH hh)) ≤ 2 * (fro (aᴴ * ZZ A x * (ZZ A x)ᴴ) + fro (a * (ZZ A x)ᴴ * ZZ A x))
  have r := c.gr x; have h1 := h.l' c.p; have h2 := h.r' c.p; have z1 := r.z.l' c.p; have z2 := r.z.r' c.p
  --> r : Gr (PH hh) (ZZ A x) (GG hh A x);  h1 : PH hh * aᴴ = aᴴ;  h2 : aᴴ * PH hh = 0
  --> z1 : PH hh * (ZZ A x)ᴴ = (ZZ A x)ᴴ;  z2 : (ZZ A x)ᴴ * PH hh = 0
  generalize GG hh A x = G at *; generalize ZZ A x = Z at *; generalize PH hh = P at *
  --> G Z P : Mat ι;  h : Ph P a;  h1 : P * aᴴ = aᴴ;  h2 : aᴴ * P = 0;  z1 : P * Zᴴ = Zᴴ;  z2 : Zᴴ * P = 0
  --> r : Gr P Z G
  --> ⊢ fro (P * (G * aᴴ * (1 - G) - aᴴ) * (1 - P)) ≤ 2 * (fro (aᴴ * Z * Zᴴ) + fro (a * Zᴴ * Z))
  have k1 : P * (1 - G) * P = Zᴴ * Z * G * P := by
    linear_combination (norm := noncomm_ring) r.b * P + Zᴴ * r.a * P - z2 + z2 * G * P
  have k2 : P * (1 - G) * P = P * G * Zᴴ * Z := by simpa [r.p.h, r.g.h, mul_assoc] using congrArg conjTranspose k1
  have k3 : (1 - P) * G * (1 - P) = Z * Zᴴ * (1 - G) * (1 - P) := by
    linear_combination (norm := noncomm_ring) r.a * (1 - P) - Z * r.b * (1 - P) + r.z.r * (1 - G) * (1 - P) - r.z.r
  have k : P * (G * aᴴ * (1 - G) - aᴴ) * (1 - P) =
      -(P * (G * (aᴴ * Z * Zᴴ * (1 - G) + (a * Zᴴ * Z)ᴴ)) * (1 - P)) := by
    simp only [conjTranspose_mul, conjTranspose_conjTranspose]
    --> ⊢ P * (G * aᴴ * (1 - G) - aᴴ) * (1 - P) = -(P * (G * (aᴴ * Z * Zᴴ * (1 - G) + Zᴴ * (Z * aᴴ))) * (1 - P))
    linear_combination (norm := noncomm_ring) -P * G * aᴴ * k3 - P * G * h2 * G * (1 - P) - k2 * aᴴ * (1 - P) +
      P * (1 - G) * h1 * (1 - P)
  rw [k, fro_neg]; refine (r.p.c.rr _).trans ((r.p.ll _).trans ((r.g.ll _).trans ?_))
  --> ⊢ fro (aᴴ * Z * Zᴴ * (1 - G) + (a * Zᴴ * Z)ᴴ) ≤ 2 * (fro (aᴴ * Z * Zᴴ) + fro (a * Zᴴ * Z))
  rw [fro_add]
  --> ⊢ fro (aᴴ * Z * Zᴴ * (1 - G)) + fro (a * Zᴴ * Z)ᴴ + 2 * fi (aᴴ * Z * Zᴴ * (1 - G)) (a * Zᴴ * Z)ᴴ ≤ …
  linarith [fi_le (aᴴ * Z * Zᴴ * (1 - G)) (a * Zᴴ * Z)ᴴ, fro_ct (a * Zᴴ * Z), r.g.c.rr (aᴴ * Z * Zᴴ)]
end Cx

def RR (hh : σ → ι) (A : J → Mat ι) : Mat (σ → ι) := CFC.sqrt (vr hh A)
lemma RR_psd : (RR hh A).PosSemidef := (CFC.sqrt_nonneg _).posSemidef
lemma RR_ct : (RR hh A)ᴴ = RR hh A := RR_psd.1
def Wy (hh : σ → ι) (A : J → Mat ι) (X : Mat ι) : ℝ := fi (EE σ X * RR hh A) (RR hh A * EE σ X)
lemma Wy_ct (X : Mat ι) : Wy hh A Xᴴ = Wy hh A X := by
  simp [Wy, fi, RR_ct, EE_ct, trace_mul_comm (RR hh A * EE σ X)]
/-- Twice the bound on what one mode adds to the structure factor. -/
def gain (s t r V : ℝ) : ℝ :=
  (s ^ 2 * V ^ 2 + r) * ((1 - s * t) ^ 2 * (2 + s * t)) - V * (3 * (s * t) - 2 * (s * t) ^ 3) + s * t ^ 3

namespace Cx
variable (c : Cx hh A ν nm)
include c
lemma rr : RR hh A * RR hh A = vr hh A := CFC.sqrt_mul_sqrt_self _ c.vr_psd.nonneg
lemma fro_R (X) : fro (X * RR hh A) = (trace (Xᴴ * X * vr hh A)).re := by
  simp [fro, fi, RR_ct, ← c.rr, mul_assoc, trace_mul_comm (RR hh A)]
lemma chgR {θ} (g : Gen hh A θ) : Chg (EE σ θ) 0 (RR hh A) := by
  have : Commute (RR hh A) (EE σ θ) := (c.sym g).cfcₙ_nnreal _
  simp [Chg, this.eq]
lemma fro_E (X) : fro (EE σ X * RR hh A) = Cv hh A X + Qv hh A X := by
  have pg := c.pg
  --> pg : PM (GG hh A)
  rw [c.fro_R, ← (c.hasI_vr _).2, EE_ct]; simp only [rho_two c.hi (c.gr _)]
  --> ⊢ ∫ (x : J × Bool → ℝ), ‖(X * GG hh A x).trace‖ ^ 2 + fro ((1 - GG hh A x) * X * GG hh A x) ∂gm J = Cv hh A X + Qv hh A X
  exact ((c.hasI_cv X).add (ef _)).2

lemma mode {a : Mat ι} (h : Ph (PH hh) a) (o : Odd' hh A a) {q : J} {s t : ℝ} (hs : 0 ≤ s) (ht : 0 ≤ t)
    (e : A q = (s : ℂ) • a) (orth : ∀ p ≠ q, trace (aᴴ * A p) = 0) {L lo hi : ℝ}
    (hL : NL A aᴴ + NR A a ≤ L) (hlo : lo ≤ fro a) (hhi : fro a ≤ hi) :
    2 * (Cv hh A a - Wy hh A a) ≤
      max (gain s t (π ^ 2 / 8 * nm * (5 * ν * L)) (lo - L)) (gain s t (π ^ 2 / 8 * nm * (5 * ν * L)) hi) := by
  have pg := c.pg
  --> pg : PM (GG hh A)
  have p1 := ((PM.const a).mul pg).tr
  --> p1 : PB fun x => (a * GG hh A x).trace
  have w : Wi q (fun x => trace (a * GG hh A x)) (fun x => trace (GG hh A x * a * (1 - GG hh A x) * A q))
      fun x => conj (trace (((1 - GG hh A x) * a * GG hh A x)ᴴ * A q)) :=
    ⟨p1, PM.tr (by fun_prop), (PM.tr (by simp only [conjTranspose_mul, (c.gr _).g.h, (c.gr _).g.c.h]; fun_prop)).cj,
      fun b x => (c.gderiv a _ _ 0 (((hasDerivAt_id _).smul_const _).const_add x)).2.congr_deriv
        (by simp [ZZ, zz_single])⟩
  have Z1 : HasI (gm J) (fun x => (zz q x * trace (a * GG hh A x)).re) (s * Qv hh A a) := by
    refine ⟨((PB.zz q).mul p1).int.re, (integral_re ((PB.zz q).mul p1).int).trans ?_⟩
    --> ⊢ RCLike.re (∫ (x : J × Bool → ℝ), zz q x * (a * GG hh A x).trace ∂gs (J × Bool)) = s * Qv hh A a
    rw [w.ibp', ← integral_re w.b.int, Qv, Ef, ← integral_const_mul]; congr 1; ext x
    --> x : J × Bool → ℝ
    --> ⊢ RCLike.re ((starRingEnd ℂ) (((1 - GG hh A x) * a * GG hh A x)ᴴ * A q).trace) = s * fro ((1 - GG hh A x) * a * GG hh A x)
    have g := (c.gr x).g; have g' := g.c
    --> g : Pj (GG hh A x);  g' : Pj (1 - GG hh A x)
    generalize 1 - GG hh A x = H at g'; generalize GG hh A x = G at g
    --> H : Mat ι;  g' : Pj H;  G : Mat ι;  g : Pj G
    --> ⊢ RCLike.re ((starRingEnd ℂ) ((H * a * G)ᴴ * A q).trace) = s * fro (H * a * G)
    simp [e, fro, fi, g.h, g'.h, mul_assoc, asc g'.i, trace_mul_comm G, g.i]
  have Z2 (u v : ℝ) : HasI (gm J) (fun x => ‖u * conj (zz q x) + v * trace (a * GG hh A x)‖ ^ 2)
      (u ^ 2 + 2 * u * v * (s * Qv hh A a) + v ^ 2 * Cv hh A a) :=
    ((((PB.zz q).sq.mul (u ^ 2)).add (Z1.mul (2 * u * v))).add ((c.hasI_cv a).mul (v ^ 2))).congr
      (fun x => by simp [Complex.sq_norm, Complex.normSq_apply]; ring) (by simp [wick2])
  have P := (c.poin o.ct aᴴ (.inl rfl)).trans (mul_le_mul_of_nonneg_left (c := 5 * ν * L)
    (by linarith [c.rem h, c.v0 h, mul_le_mul_of_nonneg_left hL c.n0.le]) (by have := c.m0; /-> this : 0 ≤ nm  ⊢ 0 ≤ π ^ 2 / 8 * nm -/ positivity))
  --> P : ∫ (x : J × Bool → ℝ), ‖(aᴴ * GG hh A x).trace - (aᴴ * ZZ A x).trace‖ ^ 2 ∂gm J ≤ π ^ 2 / 8 * nm * (5 * ν * L)
  rw [((Z2 (-s * fro a) 1).congr (fun x => by
    --> x : J × Bool → ℝ
    --> ⊢ ‖↑(-s * fro a) * (starRingEnd ℂ) (zz q x) + ↑1 * (a * GG hh A x).trace‖ ^ 2 = ‖(aᴴ * GG hh A x).trace - (aᴴ * ZZ A x).trace‖ ^ 2
    have k : trace (aᴴ * a) = fro a := (Complex.eq_re_of_ofReal_le (posSemidef_conjTranspose_mul_self a).trace_nonneg)
    rw [← RCLike.norm_conj, c.tr_ct, ZZ, mul_sum, trace_sum, sum_eq_single q (fun p _ hp => by simp [orth p hp]) (by simp), e]
    --> ⊢ ‖(starRingEnd ℂ) (… + ↑1 * (a * GG hh A x).trace)‖ ^ 2 = ‖(starRingEnd ℂ) (a * GG hh A x).trace - trace (aᴴ * zz q x • ↑s • a)‖ ^ 2
    congr 2; simp [k]; ring) rfl).2] at P
  --> P : (-s * fro a) ^ 2 + 2 * (-s * fro a) * 1 * (s * Qv hh A a) + 1 ^ 2 * Cv hh A a ≤ π ^ 2 / 8 * nm * (5 * ν * L)
  have W := wy_lower (C := EE σ a) (RR_psd (hh := hh) (A := A)) hs ht fun Y => by
    --> Y : Mat (σ → ι)  ⊢ 2 * s * fi (Y * RR hh A) ((EE σ) a * RR hh A) - fro (RR hh A * Y) ≤ ?m.1318
    obtain ⟨B, w⟩ := c.wi_rho q Yᴴ
    --> B : Om J → ℂ
    --> w : Wi q (fun x => (Yᴴ * rho hh (ZZ A x)).trace) (fun x => (Yᴴ * (EE σ) (A q) * rho hh (ZZ A x)).trace - (A q * GG hh A x).trace * (Yᴴ * rho hh (ZZ A x)).trace) B
    have I := (((PB.zz q).cj.mul w.f).add (((PM.const (A q)).mul pg).tr.mul w.f)).int
    --> I : Integrable (fun x => (starRingEnd ℂ) (zz q x) * (Yᴴ * rho hh (ZZ A x)).trace + (A q * GG hh A x).trace * (Yᴴ * rho hh (ZZ A x)).trace) (gs (J × Bool))
    have k : ∫ x, (conj (zz q x) * trace (Yᴴ * rho hh (ZZ A x)) + trace (A q * GG hh A x) * trace (Yᴴ * rho hh (ZZ A x))) ∂gm J =
        trace (Yᴴ * EE σ (A q) * vr hh A) := by
      have I2 := (((PM.const (A q)).mul pg).tr.mul w.f).int
      --> I2 : Integrable (fun x => (A q * GG hh A x).trace * (Yᴴ * rho hh (ZZ A x)).trace) (gs (J × Bool))
      rw [integral_add ((PB.zz q).cj.mul w.f).int I2, w.ibp, ← integral_add w.a.int I2, c.tr_vr]; /-> ⊢ ∫ (a : J × Bool → ℝ), (Yᴴ * (EE σ) (A q) * rho hh (ZZ A a)).trace - (A q * GG hh A a).trace * (Yᴴ * rho hh (ZZ A a)).trace + (A q * GG hh A a).trace * (Yᴴ * rho hh (ZZ A a)).trace ∂gs (J × Bool) = ∫ (x : J × Bool → ℝ), (Yᴴ * (EE σ) (A q) * rho hh (ZZ A x)).trace ∂gm J -/ simp only [sub_add_cancel]
    refine le_of_eq_of_le ?_ (((HasI.mul ⟨I.re, integral_re I⟩ 2).sub (c.hasI_vr (Yᴴᴴ * Yᴴ))).le (Z2 1 s) fun x => ?_)
    --> ⊢ … = 2 * RCLike.re (∫ (x : J × Bool → ℝ), (starRingEnd ℂ) (zz q x) * (Yᴴ * rho hh (ZZ A x)).trace + (A q * GG hh A x).trace * (Yᴴ * rho hh (ZZ A x)).trace ∂gs (J × Bool)) - (Yᴴᴴ * Yᴴ * vr hh A).trace.re
    · rw [k, ← c.fro_R, ← fro_ct (_ * Y)]
      --> ⊢ … - fro (RR hh A * Y)ᴴ = 2 * RCLike.re (Yᴴ * (EE σ) (A q) * vr hh A).trace - fro (Yᴴ * RR hh A)
      simp [RR_ct, e, fi, ← c.rr, mul_assoc, trace_mul_comm (RR hh A)]
    --> x : J × Bool → ℝ
    --> ⊢ 2 * RCLike.re ((starRingEnd ℂ) (zz q x) * (Yᴴ * rho hh (ZZ A x)).trace + (A q * GG hh A x).trace * (Yᴴ * rho hh (ZZ A x)).trace) - (Yᴴᴴ * Yᴴ * rho hh (ZZ A x)).trace.re ≤ ‖↑1 * (starRingEnd ℂ) (zz q x) + ↑s * (a * GG hh A x).trace‖ ^ 2
    · have r := rho_pj (hh := hh) (ZZ A x); have r1 := rho_tr c.hi (c.z x)
      --> r : Pj (rho hh (ZZ A x));  r1 : trace (rho hh (ZZ A x)) = 1
      rw [← add_mul, e, Matrix.smul_mul, trace_smul, smul_eq_mul, Complex.ofReal_one, one_mul]
      --> ⊢ 2 * RCLike.re (((starRingEnd ℂ) (zz q x) + ↑s * (a * GG hh A x).trace) * (Yᴴ * rho hh (ZZ A x)).trace) - … ≤ ‖(starRingEnd ℂ) (zz q x) + ↑s * (a * GG hh A x).trace‖ ^ 2
      generalize rho hh (ZZ A x) = ρ at r r1; generalize conj (zz q x) + _ = ξ
      --> ρ : Mat (σ → ι);  r : Pj ρ;  r1 : trace ρ = 1;  ξ : ℂ
      --> ⊢ 2 * RCLike.re (ξ * (Yᴴ * ρ).trace) - (Yᴴᴴ * Yᴴ * ρ).trace.re ≤ ‖ξ‖ ^ 2
      have n := fro_nonneg (conj ξ • ρ - Yᴴ * ρ)
      --> n : 0 ≤ fro ((starRingEnd ℂ) ξ • ρ - Yᴴ * ρ)
      rw [fro_sub] at n
      --> n : 0 ≤ fro ((starRingEnd ℂ) ξ • ρ) + fro (Yᴴ * ρ) - 2 * fi ((starRingEnd ℂ) ξ • ρ) (Yᴴ * ρ)
      simp [fro, fi, r.h, r.i, r1, mul_assoc, trace_mul_comm ρ] at n
      --> n : 2 * (ξ.re * (Yᴴ * ρ).trace.re - ξ.im * (Yᴴ * ρ).trace.im) ≤ ξ.re * ξ.re + ξ.im * ξ.im + (Y * (Yᴴ * ρ)).trace.re
      simp [Complex.sq_norm, Complex.normSq_apply, mul_assoc]; /-> ⊢ 2 * (ξ.re * (Yᴴ * ρ).trace.re - ξ.im * (Yᴴ * ρ).trace.im) ≤ ξ.re * ξ.re + ξ.im * ξ.im + (trace (Y * (Yᴴ * ρ))).re -/ linarith
  --> W : 3 * s * t * fro ((EE σ) a * RR hh A) - s * t ^ 3 * (1 ^ 2 + 2 * 1 * s * (s * Qv hh A a) + s ^ 2 * Cv hh A a) ≤ 2 * fi ((EE σ) a * RR hh A) (RR hh A * (EE σ) a)
  rw [c.fro_E, ← Wy] at W
  --> W : 3 * s * t * (Cv hh A a + Qv hh A a) - … ≤ 2 * Wy hh A a
  have V0 : lo - L ≤ Qv hh A a := by
    linarith [c.v1 a, c.occH h.r, (c.occP (h.r' c.p)).2, show 0 ≤ Qv hh A aᴴ from integral_nonneg fun _ => fro_nonneg _]
  have V1 : Qv hh A a ≤ hi := (ef _).le (hasI_const hi) fun x => ((c.gr x).g.rr _).trans (((c.gr x).g.c.ll _).trans hhi)
  generalize π ^ 2 / 8 * nm * (5 * ν * L) = r at *; generalize Qv hh A a = V at *
  --> r V : ℝ;  Z1 : HasI (gm J) (fun x => (zz q x * (a * GG hh A x).trace).re) (s * V)
  --> Z2 : ∀ (u v : ℝ), HasI (gm J) … (u ^ 2 + 2 * u * v * (s * V) + v ^ 2 * Cv hh A a)
  --> W : 3 * s * t * (Cv hh A a + V) - s * t ^ 3 * (1 ^ 2 + 2 * 1 * s * (s * V) + s ^ 2 * Cv hh A a) ≤ 2 * Wy hh A a
  --> V0 : lo - L ≤ V;  V1 : V ≤ hi
  --> P : (-s * fro a) ^ 2 + 2 * (-s * fro a) * 1 * (s * V) + 1 ^ 2 * Cv hh A a ≤ r
  --> ⊢ 2 * (Cv hh A a - Wy hh A a) ≤ max (gain s t r (lo - L)) (gain s t r hi)
  have C : Cv hh A a ≤ s ^ 2 * V ^ 2 + r := by nlinarith [sq_nonneg (s * (V - fro a))]
  have k0 : 0 ≤ (1 - s * t) ^ 2 * (2 + s * t) := by positivity
  refine le_trans (b := gain s t r V) (by unfold gain; linarith [mul_le_mul_of_nonneg_right C k0]) ?_
  --> ⊢ gain s t r V ≤ max (gain s t r (lo - L)) (gain s t r hi)
  have cv : ConvexOn ℝ Set.univ (gain s t r) := ⟨convex_univ, fun x _ y _ u v hu hv e => by
    --> x : ℝ;  x✝¹ : x ∈ Set.univ;  y : ℝ;  x✝ : y ∈ Set.univ;  u v : ℝ;  hu : 0 ≤ u;  hv : 0 ≤ v
    --> e : u + v = 1  ⊢ gain s t r (u • x + v • y) ≤ u • gain s t r x + v • gain s t r y
    obtain rfl : v = 1 - u := by linarith
    --> ⊢ gain s t r (u • x + (1 - u) • y) ≤ u • gain s t r x + (1 - u) • gain s t r y
    simp only [gain, smul_eq_mul]
    --> ⊢ (s ^ 2 * (u * x + (1 - u) * y) ^ 2 + r) * ((1 - s * t) ^ 2 * (2 + s * t)) - (u * x + (1 - u) * y) * (3 * (s * t) - 2 * (s * t) ^ 3) + s * t ^ 3 ≤ u * ((s ^ 2 * x ^ 2 + r) * ((1 - s * t) ^ 2 * (2 + s * t)) - x * (3 * (s * t) - 2 * (s * t) ^ 3) + s * t ^ 3) + (1 - u) * ((s ^ 2 * y ^ 2 + r) * ((1 - s * t) ^ 2 * (2 + s * t)) - y * (3 * (s * t) - 2 * (s * t) ^ 3) + s * t ^ 3)
    linarith [mul_nonneg (mul_nonneg hu hv) (mul_nonneg k0 (sq_nonneg (s * (x - y))))]⟩
  exact cv.le_max_of_mem_Icc trivial trivial ⟨V0, V1⟩

lemma dvar {d : Mat ι} (hd : PH hh * d = d * PH hh) (o : Odd' hh A d) {D : ℝ} (h1 : NC A d ≤ D) (h2 : NC A dᴴ ≤ D) :
    fro (EE σ d * RR hh A) ≤ (1 + π ^ 2 / 8 * nm) * D ∧ fro (RR hh A * EE σ d) ≤ (1 + π ^ 2 / 8 * nm) * D := by
  have pg := c.pg
  --> pg : PM (GG hh A)
  have k {d} (hd : PH hh * d = d * PH hh) : Qv hh A d ≤ NC A d := (ef _).le (twoC A d) fun x => by
    --> hd✝ : PH hh * d✝ = d✝ * PH hh;  o : Odd' hh A d✝;  h1 : NC A d✝ ≤ D;  h2 : NC A d✝ᴴ ≤ D
    --> x : J × Bool → ℝ  ⊢ fro ((1 - GG hh A x) * d * GG hh A x) ≤ fro (d * ZZ A x - ZZ A x * d)
    rw [(c.gr x).comm hd]; /-> ⊢ fro ((1 - GG hh A x) * (d * ZZ A x - ZZ A x * d) * GG hh A x) ≤ fro (d * ZZ A x - ZZ A x * d) -/ exact ((c.gr x).g.rr _).trans ((c.gr x).g.c.ll _)
  have a := (k hd).trans h1
  --> a : Qv hh A d ≤ D
  have b := (k (d := dᴴ) (by simpa [c.p.h] using congrArg conjTranspose hd.symm)).trans h2
  --> b : Qv hh A dᴴ ≤ D
  have e : Ef (fun x => PH hh * (GG hh A x * d * (1 - GG hh A x) - 0) * (1 - PH hh)) ≤ Qv hh A dᴴ :=
    (ef _).le (ef _) fun x => (c.p.c.rr _).trans ((c.p.ll _).trans_eq (by
      --> x : J × Bool → ℝ
      --> ⊢ fro (GG hh A x * d * (1 - GG hh A x) - 0) = fro ((1 - GG hh A x) * dᴴ * GG hh A x)
      rw [← fro_ct]; /-> ⊢ fro (GG hh A x * d * (1 - GG hh A x) - 0)ᴴ = fro ((1 - GG hh A x) * dᴴ * GG hh A x) -/ simp [(c.gr x).g.h, mul_assoc]))
  have even (x) : trace (d * GG hh A (-x)) = trace (d * GG hh A x) := by
    have r := c.gr x; have r' := c.gr (-x); have z1 := r.z.l' c.p; have z2 := r.z.r' c.p
    --> r : Gr (PH hh) (ZZ A x) (GG hh A x);  r' : Gr (PH hh) (ZZ A (-x)) (GG hh A (-x))
    --> z1 : PH hh * (ZZ A x)ᴴ = (ZZ A x)ᴴ;  z2 : (ZZ A x)ᴴ * PH hh = 0
    rw [show ZZ A (-x) = -ZZ A x by simp only [ZZ, zz, Pi.neg_apply, Complex.ofReal_neg, neg_mul, sum_neg_distrib, neg_smul]] at r'
    --> r' : Gr (PH hh) (-ZZ A x) (GG hh A (-x))
    generalize GG hh A (-x) = G' at r'; generalize GG hh A x = G at r; generalize ZZ A x = Z at r r' z1 z2
    --> G' G Z : Mat ι;  r : Gr (PH hh) Z G;  r' : Gr (PH hh) (-Z) G';  z1 : PH hh * Zᴴ = Zᴴ
    --> z2 : Zᴴ * PH hh = 0  ⊢ (d * G').trace = (d * G).trace
    generalize PH hh = P at hd r r' z1 z2
    --> P : Mat ι;  hd : P * d = d * P;  r : Gr P Z G;  r' : Gr P (-Z) G';  z1 : P * Zᴴ = Zᴴ;  z2 : Zᴴ * P = 0
    obtain ⟨U, u0, u1, u2, u3, u4, u5⟩ : ∃ U : Mat ι, Uᴴ = U ∧ U * U = 1 ∧ P * U = U * P ∧ Z * U = -(U * Z) ∧
        Zᴴ * U = -(U * Zᴴ) ∧ d * U = U * d := by
      refine ⟨P + P - 1, ?_⟩; /-> ⊢ (P + P - 1)ᴴ = P + P - 1 ∧ (P + P - 1) * (P + P - 1) = 1 ∧ P * (P + P - 1) = (P + P - 1) * P ∧ Z * (P + P - 1) = -((P + P - 1) * Z) ∧ Zᴴ * (P + P - 1) = -((P + P - 1) * Zᴴ) ∧ d * (P + P - 1) = (P + P - 1) * d -/ simp [mul_add, add_mul, mul_sub, sub_mul, r.p.h, r.p.i, r.z.l, r.z.r, z1, z2, hd]
    have k : Gr P (-Z) (U * G * U) := ⟨r.p, r'.z, ⟨by simp [u0, r.g.h, mul_assoc], by simp [mul_assoc, asc u1, asc r.g.i]⟩,
      by linear_combination (norm := noncomm_ring) U * r.a * U - u2 * G * U + u3 * G * U, by
      --> ⊢ P * (1 - U * G * U) = -((-Z)ᴴ * (1 - U * G * U))
      rw [conjTranspose_neg]
      --> ⊢ P * (1 - U * G * U) = -(-Zᴴ * (1 - U * G * U))
      linear_combination (norm := noncomm_ring) U * r.b * U + u2 * (1 - G) * U - u4 * (1 - G) * U - P * u1 + Zᴴ * u1⟩
    have := k.diff r'
    --> this : G' - U * G * U = (1 - G') * (-Z - -Z) * (U * G * U) + G' * (-Z - -Z)ᴴ * (1 - U * G * U)
    simp only [sub_self, conjTranspose_zero, mul_zero, zero_mul, add_zero, sub_eq_zero] at this
    --> this : G' = U * G * U
    simp [this, mul_assoc, asc u5, trace_mul_comm U, u1]
  have P := (c.poin o 0 (.inr ⟨rfl, by simp [even]⟩)).trans (mul_le_mul_of_nonneg_left (c := 2 * D) (by linarith) (by have := c.m0; /-> this : 0 ≤ nm  ⊢ 0 ≤ π ^ 2 / 16 * nm -/ positivity))
  --> P : ∫ (x : J × Bool → ℝ), ‖(d * GG hh A x).trace - (0 * ZZ A x).trace‖ ^ 2 ∂gm J ≤ π ^ 2 / 16 * nm * (2 * D)
  simp only [zero_mul, trace_zero, sub_zero] at P
  --> P : ∫ (x : J × Bool → ℝ), ‖(d * GG hh A x).trace‖ ^ 2 ∂gm J ≤ π ^ 2 / 16 * nm * (2 * D)
  rw [← fro_ct (RR hh A * _), conjTranspose_mul, RR_ct, EE_ct]
  --> ⊢ fro ((EE σ) d * RR hh A) ≤ (1 + π ^ 2 / 8 * nm) * D ∧ fro ((EE σ) dᴴ * RR hh A) ≤ (1 + π ^ 2 / 8 * nm) * D
  simp only [c.fro_E, c.cv_ct]; rw [← Cv] at P; /-> P : Cv hh A d ≤ π ^ 2 / 16 * nm * (2 * D)  ⊢ Cv hh A d + Qv hh A d ≤ (1 + π ^ 2 / 8 * nm) * D ∧ Cv hh A d + Qv hh A dᴴ ≤ (1 + π ^ 2 / 8 * nm) * D -/ constructor <;> linarith

lemma tr_sq (X : Mat ι) : (trace (EE σ (Xᴴ * X) * vr hh A)).re = Ef (X * GG hh A ·) := by
  rw [← (c.hasI_vr _).2, Ef]; congr 1; ext x
  --> x : J × Bool → ℝ  ⊢ (fun x => ((EE σ) (Xᴴ * X) * rho hh (ZZ A x)).trace.re) x = fro (X * GG hh A x)
  simp [rho_one c.hi (c.gr x), fro, fi, (c.gr x).g.h, mul_assoc, trace_mul_comm (GG hh A x), (c.gr x).g.i]
lemma flow {d u : Mat ι} (h : dᴴ * u - u * dᴴ = uᴴ * u - uᴴᴴ * uᴴ) :
    fi (EE σ d * RR hh A) (EE σ u * RR hh A) - fi (RR hh A * EE σ d) (RR hh A * EE σ u) =
      Ef (u * GG hh A ·) - Ef (uᴴ * GG hh A ·) := by
  rw [← c.tr_sq, ← c.tr_sq, ← Complex.sub_re, ← trace_sub, ← sub_mul, ← map_sub, ← h, ← EE_comm, ← c.rr]
  --> ⊢ … = (((EE σ) dᴴ * (EE σ) u - (EE σ) u * (EE σ) dᴴ) * (RR hh A * RR hh A)).trace.re
  simp only [fi, conjTranspose_mul, RR_ct, EE_ct, sub_mul, trace_sub, Complex.sub_re, mul_assoc, trace_mul_comm (RR hh A),
    trace_mul_comm (EE σ u)]

/-- Scattering mostly takes particles outwards, to emptier orbitals, which limits how well the two spins can follow each other. -/
lemma dpart {d u w : Mat ι} (hu : dᴴ * u - u * dᴴ = uᴴ * u - uᴴᴴ * uᴴ) (hw : dᴴ * w - w * dᴴ = wᴴ * w - wᴴᴴ * wᴴ)
    {D E Γ a b : ℝ} (a0 : 0 < a) (b0 : 0 ≤ b) (hD : fro (EE σ d * RR hh A) ≤ D ∧ fro (RR hh A * EE σ d) ≤ D)
    (hE : fro (EE σ (u - w) * RR hh A) ≤ E ∧ fro (RR hh A * EE σ (u - w)) ≤ E)
    (hΓ : 2 * Γ ≤ Ef (u * GG hh A ·) - Ef (uᴴ * GG hh A ·) - (Ef (w * GG hh A ·) - Ef (wᴴ * GG hh A ·))) :
    fro (EE σ d * RR hh A) + Wy hh A d ≤ D + ((a ^ 2 + 1 / 4) * D + b ^ 2 * E - b * Γ) / a := by
  have k (X Y Z : Mat (σ → ι)) (b : ℝ) : 0 ≤ fro X / 4 + a ^ 2 * fro Y + b ^ 2 * fro Z - a * fi X Y + b * fi X Z - 2 * a * b * fi Y Z := by
    have := fro_nonneg ((1 / 2 : ℝ) • X - a • Y + b • Z)
    --> this : 0 ≤ fro ((1 / 2) • X - a • Y + b • Z)
    simp only [fro_add, fro_sub, fro_smul] at this; simp [fi, sub_mul] at this ⊢; /-> this : 0 ≤ (2 ^ 2)⁻¹ * fro X + a ^ 2 * fro Y - 2 * (a * (2⁻¹ * (Xᴴ * Y).trace.re)) + b ^ 2 * fro Z + 2 * (b * (2⁻¹ * (Xᴴ * Z).trace.re - a * (Yᴴ * Z).trace.re))  ⊢ 2 * a * b * (Yᴴ * Z).trace.re ≤ … - a * (Xᴴ * Y).trace.re + b * (Xᴴ * Z).trace.re -/ linarith
  have k1 := k (EE σ d * RR hh A) (RR hh A * EE σ d) (EE σ (u - w) * RR hh A) (-b)
  --> k1 : 0 ≤ fro ((EE σ) d * RR hh A) / 4 + a ^ 2 * fro (RR hh A * (EE σ) d) + (-b) ^ 2 * fro ((EE σ) (u - w) * RR hh A) - a * fi ((EE σ) d * RR hh A) (RR hh A * (EE σ) d) + -b * fi ((EE σ) d * RR hh A) ((EE σ) (u - w) * RR hh A) - 2 * a * -b * fi (RR hh A * (EE σ) d) ((EE σ) (u - w) * RR hh A)
  have k2 := k (RR hh A * EE σ d) (EE σ d * RR hh A) (RR hh A * EE σ (u - w)) b
  --> k2 : 0 ≤ fro (RR hh A * (EE σ) d) / 4 + a ^ 2 * fro ((EE σ) d * RR hh A) + b ^ 2 * fro (RR hh A * (EE σ) (u - w)) - a * fi (RR hh A * (EE σ) d) ((EE σ) d * RR hh A) + b * fi (RR hh A * (EE σ) d) (RR hh A * (EE σ) (u - w)) - 2 * a * b * fi ((EE σ) d * RR hh A) (RR hh A * (EE σ) (u - w))
  have e (X Y) : fi (RR hh A * X) (Y * RR hh A) = fi (X * RR hh A) (RR hh A * Y) := by
    simp [fi, RR_ct, mul_assoc, trace_mul_comm (RR hh A)]
  have s (X Y Z : Mat (σ → ι)) : fi X (Y - Z) = fi X Y - fi X Z := by simp [fi, mul_sub]
  rw [← c.flow hu, ← c.flow hw, sub_sub_sub_comm, ← s, ← s, ← sub_mul, ← mul_sub, ← map_sub] at hΓ
  --> hΓ : 2 * Γ ≤ fi ((EE σ) d * RR hh A) ((EE σ) (u - w) * RR hh A) - fi (RR hh A * (EE σ) d) (RR hh A * (EE σ) (u - w))
  rw [e] at k1 k2; refine add_le_add hD.1 ((le_div_iff₀ a0).2 ?_); rw [Wy]
  --> k1 : 0 ≤ … - 2 * a * -b * fi ((EE σ) d * RR hh A) (RR hh A * (EE σ) (u - w))
  --> k2 : 0 ≤ … - a * fi ((EE σ) d * RR hh A) (RR hh A * (EE σ) d) + … - …
  --> ⊢ fi ((EE σ) d * RR hh A) (RR hh A * (EE σ) d) * a ≤ (a ^ 2 + 1 / 4) * D + b ^ 2 * E - b * Γ
  linarith [mul_le_mul_of_nonneg_left hΓ b0, mul_le_mul_of_nonneg_left (add_le_add hD.1 hD.2) (sq_nonneg a),
    mul_le_mul_of_nonneg_left (add_le_add hE.1 hE.2) (sq_nonneg b)]

lemma total {a b dp dh e : Mat ι} (ha : Ph (PH hh) a) (hb : Ph (PH hh) b) (hp : dp * PH hh = 0) (hq : dh * PH hh = dh)
    (hd : PH hh * (dp + dh) = (dp + dh) * PH hh) (he : e = dp + dh + (a + bᴴ))
    (he2 : eᴴ * e = aᴴ * a + bᴴᴴ * bᴴ + dpᴴ * dp + dhᴴ * dh) :
    fro (EE σ e * RR hh A) - (trace (EE σ (eᴴ * e) * vr hh A)).re +
      fi (EE σ e * RR hh A) (RR hh A * EE σ (dp + dh - (a + bᴴ))) ≤
    -fro dh + NR A dh - (1 - 2 * ν) * (NL A aᴴ + NL A bᴴ + NL A dp) + ν * (NL A aᴴ + NR A a) + ν * (NL A bᴴ + NR A b) +
      (Cv hh A a - Wy hh A a) + (Cv hh A b - Wy hh A b) + (fro (EE σ (dp + dh) * RR hh A) + Wy hh A (dp + dh)) := by
  have ch {a} (h : Ph (PH hh) a) : Chg (PH hh) (-1) a := by simp [Chg, h.l, h.r]
  have R := c.chgR ⟨c.p.h, rfl, fun q => ⟨_, ch (c.ph q)⟩⟩
  --> R : Chg ((EE σ) (PH hh)) 0 (RR hh A)
  have l {X α} (h : Chg (PH hh) α X) : Chg (EE σ (PH hh)) α (EE σ X * RR hh A) := by simpa using (h.ee σ).mul R
  have r {X α} (h : Chg (PH hh) α X) : Chg (EE σ (PH hh)) α (RR hh A * EE σ X) := by simpa using R.mul (h.ee σ)
  have k : (EE σ (PH hh))ᴴ = EE σ (PH hh) := by rw [EE_ct, c.p.h]
  have cd : Chg (PH hh) 0 (dp + dh) := by simp [Chg, hd]
  have cb : Chg (PH hh) 1 bᴴ := by simpa using (ch hb).ct c.p.h
  have e1 := fi_three k (l cd) (l cd) (l (ch ha)) (l (ch ha)) (l cb) (l cb) 1
  --> e1 : fi ((EE σ) (dp + dh) * RR hh A + ((EE σ) a * RR hh A + (EE σ) bᴴ * RR hh A)) ((EE σ) (dp + dh) * RR hh A + 1 • ((EE σ) a * RR hh A + (EE σ) bᴴ * RR hh A)) = fi ((EE σ) (dp + dh) * RR hh A) ((EE σ) (dp + dh) * RR hh A) + 1 * (fi ((EE σ) a * RR hh A) ((EE σ) a * RR hh A) + fi ((EE σ) bᴴ * RR hh A) ((EE σ) bᴴ * RR hh A))
  have e2 := fi_three k (l cd) (r cd) (l (ch ha)) (r (ch ha)) (l cb) (r cb) (-1)
  --> e2 : fi ((EE σ) (dp + dh) * RR hh A + ((EE σ) a * RR hh A + (EE σ) bᴴ * RR hh A)) (RR hh A * (EE σ) (dp + dh) + -1 • (RR hh A * (EE σ) a + RR hh A * (EE σ) bᴴ)) = fi ((EE σ) (dp + dh) * RR hh A) (RR hh A * (EE σ) (dp + dh)) + -1 * (fi ((EE σ) a * RR hh A) (RR hh A * (EE σ) a) + fi ((EE σ) bᴴ * RR hh A) (RR hh A * (EE σ) bᴴ))
  have s := c.tr_sq
  --> s : ∀ (X : Mat ι), ((EE σ) (Xᴴ * X) * vr hh A).trace.re = Ef fun x => X * GG hh A x
  rw [one_smul, ← add_mul, ← add_mul, ← map_add, ← map_add, ← he, ← fro, ← fro, ← fro, ← fro] at e1
  --> e1 : fro ((EE σ) e * RR hh A) = fro ((EE σ) (dp + dh) * RR hh A) + 1 * (fro ((EE σ) a * RR hh A) + fro ((EE σ) bᴴ * RR hh A))
  rw [neg_one_smul, ← sub_eq_add_neg, ← add_mul, ← add_mul, ← mul_add, ← mul_sub, ← map_add, ← map_add, ← map_sub, ← he,
    ← Wy, ← Wy, ← Wy] at e2
  --> e2 : fi ((EE σ) e * RR hh A) (RR hh A * (EE σ) (dp + dh - (a + bᴴ))) = Wy hh A (dp + dh) + -1 * (Wy hh A a + Wy hh A bᴴ)
  rw [e1, e2, he2, c.fro_E a, c.fro_E bᴴ, c.cv_ct, Wy_ct, c.v1 a]
  --> ⊢ fro ((EE σ) (dp + dh) * RR hh A) + 1 * (Cv hh A a + (((Ef fun x => a * GG hh A x) - Ef fun x => aᴴ * GG hh A x) + Qv hh A aᴴ) + (Cv hh A b + Qv hh A bᴴ)) - ((EE σ) (aᴴ * a + bᴴᴴ * bᴴ + dpᴴ * dp + dhᴴ * dh) * vr hh A).trace.re + (Wy hh A (dp + dh) + -1 * (Wy hh A a + Wy hh A b)) ≤ …
  simp only [map_add (EE σ) _ (_ * _), add_mul _ _ (vr hh A), trace_add, Complex.add_re, s]
  --> ⊢ … - ((((Ef fun x => a * GG hh A x) + Ef fun x => bᴴ * GG hh A x) + Ef fun x => dp * GG hh A x) + Ef fun x => dh * GG hh A x) + … ≤ …
  linarith [c.v0 ha, c.v0 hb, (c.occP (ha.r' c.p)).1, (c.occP (hb.r' c.p)).1, (c.occP hp).1, c.occH hq]

lemma R_anti {i j : σ} (hij : i ≠ j) (m m') : RR hh A (m ∘ Equiv.swap i j) m' = -RR hh A m m' := by
  let T : Mat (σ → ι) := 1 + (1 : Mat (σ → ι)).submatrix (· ∘ Equiv.swap i j) id
  have e (X : Mat (σ → ι)) (m m') : (T * X) m m' = X m m' + X (m ∘ Equiv.swap i j) m' := by
    simp only [T, add_mul, one_mul]; /-> ⊢ (X + submatrix 1 (fun x => x ∘ ⇑(Equiv.swap i j)) id * X) m m' = X m m' + X (m ∘ ⇑(Equiv.swap i j)) m' -/ simp [Matrix.mul_apply, Matrix.one_apply]
  have s (C : Matrix ι σ ℂ) (m) : sl C (m ∘ Equiv.swap i j) = -sl C m := by
    simpa [hij, sl] using det_permute (Equiv.swap i j) (C.submatrix m id)
  have : T * (RR hh A * (RR hh A)ᴴ) = 0 := by
    rw [RR_ct, c.rr]; ext m m'; /-> ⊢ (T * vr hh A) m m' = 0 m m' -/ simp [e, vr, rho, pure, vecMulVec_apply, s, integral_neg]
  exact eq_neg_of_add_eq_zero_right ((e _ m m').symm.trans (congrFun₂ ((mul_self_mul_conjTranspose_eq_zero _ _).1 this) m m'))
lemma R_one : fro (RR hh A) = 1 := by
  rw [← one_mul (RR hh A), c.fro_R, c.tr_vr]; /-> ⊢ (∫ (x : J × Bool → ℝ), (1ᴴ * 1 * rho hh (ZZ A x)).trace ∂gm J).re = 1 -/ simp [rho_tr c.hi (c.z _)]
end Cx
end Mix

end EG
end
end B3

section C1
open MeasureTheory Function Finset Filter
open scoped ComplexConjugate Real Topology
noncomputable section
namespace EG

/-! A smooth window that fits periodic plane waves between hard walls, and its Coulomb integrals. -/

abbrev Z3 := Fin 3 → ℤ
def vec (κ : ℝ) : Z3 →+ Space where
  toFun m := WithLp.toLp 2 fun k => κ * m k
  map_zero' := by ext; /-> i✝ : Fin 3  ⊢ (WithLp.toLp 2 fun k => κ * ↑(0 k)).ofLp i✝ = WithLp.ofLp 0 i✝ -/ simp
  map_add' a b := by ext; /-> i✝ : Fin 3  ⊢ (WithLp.toLp 2 fun k => κ * ↑((a + b) k)).ofLp i✝ = ((WithLp.toLp 2 fun k => κ * ↑(a k)) + WithLp.toLp 2 fun k => κ * ↑(b k)).ofLp i✝ -/ simp [mul_add]
@[simp] lemma vec_apply (κ m k) : vec κ m k = κ * m k := rfl

lemma win1 : ∃ C, ∀ w l : ℝ, 0 < w → w ≤ l → ∃ c : ℝ → ℝ, ContDiff ℝ (⊤ : ℕ∞) c ∧
    (∀ t, c t ≠ 0 → t ∈ Set.Icc 0 (l + w)) ∧ (∀ t, c t ^ 2 ≤ l⁻¹) ∧
    (∀ m : ℤ, ∫ t, ex (2 * π / l * m * t) * (c t ^ 2 : ℝ) = if m = 0 then 1 else 0) ∧
    ∫ t, deriv c t ^ 2 ≤ C / (w * l) := by
  have key (f : ℝ → ℝ) (hf : ContDiff ℝ (⊤ : ℕ∞) f) : ∃ u : ℝ → ℝ, (∀ t, u t = f (π / 2 * Real.smoothTransition t)) ∧
      ContDiff ℝ (⊤ : ℕ∞) u ∧ (∀ t ≤ 0, u t = f 0) ∧ (∀ t, 1 ≤ t → u t = f (π / 2)) ∧ Integrable (deriv u · ^ 2) := by
    let u (t : ℝ) := f (π / 2 * Real.smoothTransition t)
    have s : ContDiff ℝ (⊤ : ℕ∞) u := hf.comp (contDiff_const.mul Real.smoothTransition.contDiff)
    have a : ∀ t ≤ 0, u t = f 0 := fun t h => by simp [u, Real.smoothTransition.zero_of_nonpos h]
    have b : ∀ t, 1 ≤ t → u t = f (π / 2) := fun t h => by simp [u, Real.smoothTransition.one_of_one_le h]
    refine ⟨u, fun _ => rfl, s, a, b, ((s.continuous_deriv (by simp)).pow 2).integrable_of_hasCompactSupport
      (.intro (isCompact_Icc (a := 0) (b := 1)) fun t h => ?_)⟩
    --> t : ℝ;  h : t ∉ Set.Icc 0 1  ⊢ (deriv u ^ 2) t = 0
    rw [Set.mem_Icc, not_and_or, not_le, not_le] at h
    --> h : t < 0 ∨ 1 < t
    rcases h with h | h
    --> h : t < 0
    · simp [EventuallyEq.deriv_eq ((eventually_le_nhds h).mono a)]
    --> h : 1 < t
    · simp [EventuallyEq.deriv_eq ((eventually_ge_nhds h).mono b)]
  obtain ⟨u, ue, us, u0, u1, uI⟩ := key _ Real.contDiff_sin
  --> u : ℝ → ℝ;  ue : ∀ (t : ℝ), u t = Real.sin (π / 2 * t.smoothTransition);  us : ContDiff ℝ (↑⊤) u
  --> u0 : ∀ t ≤ 0, u t = Real.sin 0;  u1 : ∀ (t : ℝ), 1 ≤ t → u t = Real.sin (π / 2)
  --> uI : Integrable (fun x => deriv u x ^ 2) volume
  obtain ⟨v, ve, vs, v0, v1, vI⟩ := key _ Real.contDiff_cos
  --> v : ℝ → ℝ;  ve : ∀ (t : ℝ), v t = Real.cos (π / 2 * t.smoothTransition);  vs : ContDiff ℝ (↑⊤) v
  --> v0 : ∀ t ≤ 0, v t = Real.cos 0;  v1 : ∀ (t : ℝ), 1 ≤ t → v t = Real.cos (π / 2)
  --> vI : Integrable (fun x => deriv v x ^ 2) volume
  have one (t) : u t ^ 2 + v t ^ 2 = 1 := by simp [ue, ve]
  refine ⟨2 * ((∫ t, deriv u t ^ 2) + ∫ t, deriv v t ^ 2), fun w l hw hl => ?_⟩
  --> w l : ℝ;  hw : 0 < w;  hl : w ≤ l
  --> ⊢ ∃ c, ContDiff ℝ (↑⊤) c ∧ … ∧ (∀ (t : ℝ), c t ^ 2 ≤ l⁻¹) ∧ … ∧ ∫ (t : ℝ), deriv c t ^ 2 ≤ 2 * ((∫ (t : ℝ), deriv u t ^ 2) + ∫ (t : ℝ), deriv v t ^ 2) / (w * l)
  have l0 := hw.trans_le hl
  --> l0 : 0 < l
  obtain ⟨c, e⟩ : ∃ c : ℝ → ℝ, c = fun t => (u (t / w) + v ((t - l) / w) - 1) / √l := ⟨_, rfl⟩
  have s : ContDiff ℝ (⊤ : ℕ∞) c := by rw [e]; /-> ⊢ ContDiff ℝ ↑⊤ fun t => (u (t / w) + v ((t - l) / w) - 1) / √l -/ fun_prop
  have a (t) (h : t ≤ l) : c t ^ 2 = u (t / w) ^ 2 / l := by
    simp [e, v0 _ (div_nonpos_of_nonpos_of_nonneg (sub_nonpos.2 h) hw.le), div_pow, l0.le]
  have b (t) (h : l ≤ t) : c t ^ 2 = v ((t - l) / w) ^ 2 / l := by
    simp [e, u1 _ ((one_le_div hw).2 (hl.trans h)), div_pow, l0.le]
  have z (t) (h : c t ^ 2 ≠ 0) : t ∈ Set.Ioc 0 (l + w) := by
    constructor <;> contrapose! h
    --> h : t ≤ 0  ⊢ c t ^ 2 = 0
    · simp [a t (by linarith), u0 _ (div_nonpos_of_nonpos_of_nonneg h hw.le)]
    --> h : l + w < t  ⊢ c t ^ 2 = 0
    · simp [b t (by linarith), v1 ((t - l) / w) ((one_le_div hw).2 (by linarith))]
  refine ⟨c, s, fun t h => Set.Ioc_subset_Icc_self (z t (by simpa)), fun t => ?_, fun m => ?_, ?_⟩
  --> t : ℝ  ⊢ c t ^ 2 ≤ l⁻¹
  · rw [← one_div]; rcases le_total t l with h | h
    --> h : t ≤ l  ⊢ c t ^ 2 ≤ 1 / l
    · rw [a t h, ue]; gcongr; /-> ⊢ Real.sin (π / 2 * (t / w).smoothTransition) ^ 2 ≤ 1 -/ exact Real.sin_sq_le_one _
    --> h : l ≤ t  ⊢ c t ^ 2 ≤ 1 / l
    · rw [b t h, ve]; gcongr; /-> ⊢ Real.cos (π / 2 * ((t - l) / w).smoothTransition) ^ 2 ≤ 1 -/ exact Real.cos_sq_le_one _
  --> m : ℤ  ⊢ ∫ (t : ℝ), ex (2 * π / l * ↑m * t) * ↑(c t ^ 2) = if m = 0 then 1 else 0
  · have cc := s.continuous
    --> cc : Continuous c
    rw [← intervalIntegral.integral_eq_integral_of_support_subset (a := 0) (b := l + l) fun t h =>
        Set.Ioc_subset_Ioc_right (by linarith) (z t (by exact_mod_cast right_ne_zero_of_mul h)),
      ← intervalIntegral.integral_add_adjacent_intervals (b := 0 + l) (Continuous.intervalIntegrable (by fun_prop) _ _)
        (Continuous.intervalIntegrable (by fun_prop) _ _), ← intervalIntegral.integral_comp_add_right, zero_add,
      ← intervalIntegral.integral_add (Continuous.intervalIntegrable (by fun_prop) _ _)
        (Continuous.intervalIntegrable (by fun_prop) _ _),
      intervalIntegral.integral_congr (g := fun t => Complex.exp (m * (2 * π * Complex.I) / l * t) / l)]
    --> ⊢ ∫ (x : ℝ) in 0..l, Complex.exp (↑m * (2 * ↑π * Complex.I) / ↑l * ↑x) / ↑l = if m = 0 then 1 else 0
    · have : (l : ℂ) ≠ 0 := by simp [l0.ne']
      split_ifs with h
      --> h : m = 0  ⊢ ∫ (x : ℝ) in 0..l, Complex.exp (↑m * (2 * ↑π * Complex.I) / ↑l * ↑x) / ↑l = 1
      · simp [h, this]
      --> h : ¬m = 0  ⊢ ∫ (x : ℝ) in 0..l, Complex.exp (↑m * (2 * ↑π * Complex.I) / ↑l * ↑x) / ↑l = 0
      · rw [intervalIntegral.integral_div, integral_exp_mul_complex (by simp [h, l0.ne']), div_mul_cancel₀ _ this]; /-> ⊢ (Complex.exp (↑m * (2 * ↑π * Complex.I)) - Complex.exp (↑m * (2 * ↑π * Complex.I) / ↑l * ↑0)) / (↑m * (2 * ↑π * Complex.I) / ↑l) / ↑l = 0 -/ simp
    --> ⊢ Set.EqOn (fun x => ex (2 * π / l * ↑m * x) * ↑(c x ^ 2) + ex (2 * π / l * ↑m * (x + l)) * ↑(c (x + l) ^ 2)) (fun t => Complex.exp (↑m * (2 * ↑π * Complex.I) / ↑l * ↑t) / ↑l) (Set.uIcc 0 l)
    intro t h; rw [Set.uIcc_of_le l0.le] at h; beta_reduce
    --> t : ℝ;  h : t ∈ Set.Icc 0 l
    --> ⊢ ex (2 * π / l * ↑m * t) * ↑(c t ^ 2) + ex (2 * π / l * ↑m * (t + l)) * ↑(c (t + l) ^ 2) = …
    rw [a t h.2, b (t + l) (by linarith [h.1]), add_sub_cancel_right,
      show 2 * π / l * m * (t + l) = 2 * π / l * m * t + m * (2 * π) by field_simp, ex_add,
      show ex (m * (2 * π)) = 1 by simpa [ex, mul_assoc] using Complex.exp_int_mul_two_pi_mul_I m,
      mul_one, ← mul_add, ← Complex.ofReal_add, ← add_div, one, ex]
    --> ⊢ Complex.exp (↑(2 * π / l * ↑m * t) * Complex.I) * ↑(1 / l) = …
    push_cast; /-> ⊢ Complex.exp (2 * ↑π / ↑l * ↑m * ↑t * Complex.I) * (1 / ↑l) = … -/ ring_nf
  --> ⊢ ∫ (t : ℝ), deriv c t ^ 2 ≤ 2 * ((∫ (t : ℝ), deriv u t ^ 2) + ∫ (t : ℝ), deriv v t ^ 2) / (w * l)
  · have d (t) : deriv c t = (deriv u (t / w) * (1 / w) + deriv v ((t - l) / w) * (1 / w)) / √l := e ▸
      (((((us.differentiable (by simp) _).hasDerivAt.comp t ((hasDerivAt_id t).div_const w)).add
        ((vs.differentiable (by simp) _).hasDerivAt.comp t (((hasDerivAt_id t).sub_const l).div_const w))).sub_const 1).div_const _).deriv
    have I := (HasI.add ⟨uI.comp_div hw.ne', Measure.integral_comp_div (deriv u · ^ 2) w⟩
      ⟨(vI.comp_div hw.ne').comp_sub_right l, (integral_sub_right_eq_self (fun t => deriv v (t / w) ^ 2) l).trans
        (Measure.integral_comp_div (deriv v · ^ 2) w)⟩).mul (2 / (w ^ 2 * l))
    --> I : HasI volume (fun x => 2 / (w ^ 2 * l) * (deriv u (x / w) ^ 2 + deriv v ((x - l) / w) ^ 2)) (2 / (w ^ 2 * l) * ((|w| • ∫ (y : ℝ), deriv u y ^ 2) + |w| • ∫ (y : ℝ), deriv v y ^ 2))
    refine (integral_mono_of_nonneg (ae_of_all _ fun _ => sq_nonneg _) I.1 (ae_of_all _ fun t => ?_)).trans_eq (I.2.trans ?_)
    --> t : ℝ
    --> ⊢ deriv c t ^ 2 ≤ (fun x => 2 / (w ^ 2 * l) * (deriv u (x / w) ^ 2 + deriv v ((x - l) / w) ^ 2)) t
    · simp only [d, div_pow, Real.sq_sqrt l0.le]; field_simp; /-> ⊢ (deriv u (t / w) + deriv v ((t - l) / w)) ^ 2 ≤ 2 * (deriv u (t / w) ^ 2 + deriv v ((t - l) / w) ^ 2) -/ nlinarith [sq_nonneg (deriv u (t / w) - deriv v ((t - l) / w))]
    --> ⊢ 2 / (w ^ 2 * l) * ((|w| • ∫ (y : ℝ), deriv u y ^ 2) + |w| • ∫ (y : ℝ), deriv v y ^ 2) = …
    · simp only [abs_of_pos hw, smul_eq_mul]; /-> ⊢ 2 / (w ^ 2 * l) * ((w * ∫ (y : ℝ), deriv u y ^ 2) + w * ∫ (y : ℝ), deriv v y ^ 2) = 2 * ((∫ (y : ℝ), deriv u y ^ 2) + ∫ (y : ℝ), deriv v y ^ 2) / (w * l) -/ field_simp

abbrev ev (k : Fin 3) : Space := EuclideanSpace.single k 1
structure Win (L l : ℝ) (χ : Space → ℝ) : Prop where
  l0 : 0 < l
  L0 : 0 < L
  s : ContDiff ℝ (⊤ : ℕ∞) χ
  z : ∀ x, χ x ≠ 0 → x ∈ box L
  b : ∀ x, χ x ^ 2 ≤ (l ^ 3)⁻¹
  o : ∀ m, ∫ x, ex (dot (vec (2 * π / l) m) x) * (χ x ^ 2 : ℝ) = if m = 0 then 1 else 0

lemma int_prod3 {K : Type*} [RCLike K] (f : Fin 3 → ℝ → K) : ∫ x : Space, ∏ k, f k (x k) = ∏ k, ∫ t, f k t :=
  ((PiLp.volume_preserving_ofLp _).integral_comp (MeasurableEquiv.toLp 2 _).symm.measurableEmbedding
    (fun x => ∏ k, f k (x k))).trans (integral_fintype_prod_volume_eq_prod f)

lemma fderiv_pr {ι E K : Type*} [Fintype ι] [DecidableEq ι] [NormedAddCommGroup E] [NormedSpace ℝ E] [RCLike K]
    {f : ι → E → K} (h : ∀ i, Differentiable ℝ (f i)) (x : ι → E) (i v) :
    fderiv ℝ (fun x : ι → E => ∏ j, f j (x j)) x (Pi.single i v) = ∏ j, update f i (fderiv ℝ (f i) · v) j (x j) := by
  rw [(HasFDerivAt.finset_prod (g := fun j (x : ι → E) => f j (x j)) fun j _ =>
    (h j _).hasFDerivAt.comp x (hasFDerivAt_apply j x)).fderiv, ContinuousLinearMap.sum_apply,
    sum_eq_single i (fun j _ h => by simp [h]) (by simp), ← prod_erase_mul _ _ (mem_univ i)]
  --> ⊢ ((∏ j ∈ univ.erase i, f j (x j)) • fderiv ℝ (f i) (x i) ∘SL ContinuousLinearMap.proj i) (Pi.single i v) = (∏ x_1 ∈ univ.erase i, update f i (fun x => (fderiv ℝ (f i) x) v) x_1 (x x_1)) * update f i (fun x => (fderiv ℝ (f i) x) v) i (x i)
  simp only [ContinuousLinearMap.smul_apply, smul_eq_mul]; congr 1
  --> ⊢ ∏ j ∈ univ.erase i, f j (x j) = ∏ x_1 ∈ univ.erase i, update f i (fun x => (fderiv ℝ (f i) x) v) x_1 (x x_1)
  · exact prod_congr rfl fun j h => by simp [ne_of_mem_erase h]
  --> ⊢ (fderiv ℝ (f i) (x i) ∘SL ContinuousLinearMap.proj i) (Pi.single i v) = …
  · simp

lemma win3 : ∃ C, ∀ w l : ℝ, 0 < w → w ≤ l → ∃ χ, Win (l + w) l χ ∧ ∑ k, ∫ x, fderiv ℝ χ x (ev k) ^ 2 ≤ C / (w * l) := by
  obtain ⟨C, H⟩ := win1
  --> C : ℝ
  --> H : ∀ (w l : ℝ), 0 < w → w ≤ l → ∃ c, ContDiff ℝ (↑⊤) c ∧ (∀ (t : ℝ), c t ≠ 0 → t ∈ Set.Icc 0 (l + w)) ∧ (∀ (t : ℝ), c t ^ 2 ≤ l⁻¹) ∧ (∀ (m : ℤ), ∫ (t : ℝ), ex (2 * π / l * ↑m * t) * ↑(c t ^ 2) = if m = 0 then 1 else 0) ∧ ∫ (t : ℝ), deriv c t ^ 2 ≤ C / (w * l)
  refine ⟨3 * C, fun w l hw hl => ?_⟩
  --> w l : ℝ;  hw : 0 < w;  hl : w ≤ l
  --> ⊢ ∃ χ, Win (l + w) l χ ∧ ∑ k, ∫ (x : Space), (fderiv ℝ χ x) (ev k) ^ 2 ≤ 3 * C / (w * l)
  obtain ⟨c, s, z, b, o, d⟩ := H w l hw hl
  --> c : ℝ → ℝ;  s : ContDiff ℝ (↑⊤) c;  z : ∀ (t : ℝ), c t ≠ 0 → t ∈ Set.Icc 0 (l + w)
  --> b : ∀ (t : ℝ), c t ^ 2 ≤ l⁻¹
  --> o : ∀ (m : ℤ), ∫ (t : ℝ), ex (2 * π / l * ↑m * t) * ↑(c t ^ 2) = if m = 0 then 1 else 0
  --> d : ∫ (t : ℝ), deriv c t ^ 2 ≤ C / (w * l)
  refine ⟨fun x => ∏ k, c (x k), ⟨by linarith, by linarith, contDiff_prod fun k _ => by fun_prop,
    fun x h k => z _ (prod_ne_zero_iff.1 h k (mem_univ _)), fun x => ?_, fun m => ?_⟩, ?_⟩
  --> x : Space  ⊢ (∏ k, c (x.ofLp k)) ^ 2 ≤ (l ^ 3)⁻¹
  · rw [← prod_pow]; /-> ⊢ ∏ x_1, c (x.ofLp x_1) ^ 2 ≤ (l ^ 3)⁻¹ -/ exact (prod_le_prod (fun _ _ => sq_nonneg _) fun k _ => b _).trans (by simp)
  --> m : Z3
  --> ⊢ ∫ (x : Space), ex (dot ((vec (2 * π / l)) m) x) * ↑((∏ k, c (x.ofLp k)) ^ 2) = if m = 0 then 1 else 0
  · refine Eq.trans ?_ ((int_prod3 fun k t => ex (2 * π / l * m k * t) * (c t ^ 2 : ℝ)).trans ?_)
    --> ⊢ … = ∫ (x : Space), ∏ k, ex (2 * π / l * ↑(m k) * x.ofLp k) * ↑(c (x.ofLp k) ^ 2)
    · congr 1; ext x; simp [dot_eq, Fin.sum_univ_three, Fin.prod_univ_three, ex_add]; /-> x : Space  ⊢ ex (2 * π / l * ↑(m 0) * x.ofLp 0) * ex (2 * π / l * ↑(m 1) * x.ofLp 1) * ex (2 * π / l * ↑(m 2) * x.ofLp 2) * (↑(c (x.ofLp 0)) * ↑(c (x.ofLp 1)) * ↑(c (x.ofLp 2))) ^ 2 = ex (2 * π / l * ↑(m 0) * x.ofLp 0) * ↑(c (x.ofLp 0)) ^ 2 * (ex (2 * π / l * ↑(m 1) * x.ofLp 1) * ↑(c (x.ofLp 1)) ^ 2) * (ex (2 * π / l * ↑(m 2) * x.ofLp 2) * ↑(c (x.ofLp 2)) ^ 2) -/ ring
    --> ⊢ ∏ k, ∫ (t : ℝ), ex (2 * π / l * ↑(m k) * t) * ↑(c t ^ 2) = if m = 0 then 1 else 0
    · simp only [o]; /-> ⊢ (∏ x, if m x = 0 then 1 else 0) = if m = 0 then 1 else 0 -/ simp [prod_ite_zero, funext_iff]
  --> ⊢ ∑ k, ∫ (x : Space), (fderiv ℝ (fun x => ∏ k, c (x.ofLp k)) x) (ev k) ^ 2 ≤ 3 * C / (w * l)
  refine (sum_le_sum fun k _ => le_of_eq_of_le ?_ d).trans (by simp [mul_div_assoc])
  --> k : Fin 3;  x✝ : k ∈ univ
  --> ⊢ ∫ (x : Space), (fderiv ℝ (fun x => ∏ k, c (x.ofLp k)) x) (ev k) ^ 2 = ∫ (t : ℝ), deriv c t ^ 2
  have e (x : Space) : fderiv ℝ (fun x : Space => ∏ k, c (x k)) x (ev k) = ∏ j, update (fun _ => c) k (deriv c) j (x j) := by
    refine Eq.trans ?_ (fderiv_pr (f := fun _ => c) (fun _ => s.differentiable (by simp)) x.ofLp k 1)
    --> ⊢ (fderiv ℝ (fun x => ∏ k, c (x.ofLp k)) x) (ev k) = (fderiv ℝ (fun x => ∏ j, c (x j)) x.ofLp) (Pi.single k 1)
    exact congrArg (· (ev k)) ((EuclideanSpace.equiv (Fin 3) ℝ).comp_right_fderiv (f := fun x => ∏ k, c (x k)))
  --> e : ∀ (x : Space), (fderiv ℝ (fun x => ∏ k, c (x.ofLp k)) x) (ev k) = ∏ j, update (fun x => c) k (deriv c) j (x.ofLp j)
  have o0 : ∫ t, c t ^ 2 = 1 := by simpa [-Complex.ofReal_pow, integral_complex_ofReal] using o 0
  simp only [e, ← prod_pow]
  --> ⊢ ∫ (x : Space), ∏ x_1, update (fun x => c) k (deriv c) x_1 (x.ofLp x_1) ^ 2 = ∫ (t : ℝ), deriv c t ^ 2
  rw [int_prod3 fun j t => update (fun _ => c) k (deriv c) j t ^ 2, prod_eq_single k] <;> simp +contextual [o0]

def cou (r : Space) : ℝ := 1 / ‖r‖
lemma cou_eq (s r) : cou r = sr s r + wl s r := by simp [sr, cou]
variable {s L l : ℝ} {χ f g : Space → ℝ}
lemma wl_le (h : 0 < s) (r) : ‖wl s r‖ ≤ 1 / √(π * s) := by
  rw [← (wl_four h r).2, ← (wh_int h).2]
  --> ⊢ ‖∫ (x : Space), (fun q => wh s ‖q‖ * Real.cos (dot q r)) x‖ ≤ ∫ (x : Space), (fun q => wh s ‖q‖) x
  refine norm_integral_le_of_norm_le (wh_int h).1 (ae_of_all _ fun q => ?_)
  --> q : Space  ⊢ ‖wh s ‖q‖ * Real.cos (dot q r)‖ ≤ wh s ‖q‖
  rw [norm_mul, Real.norm_of_nonneg (wh_nonneg _ _)]; /-> ⊢ wh s ‖q‖ * ‖Real.cos (dot q r)‖ ≤ wh s ‖q‖ -/ exact mul_le_of_le_one_right (wh_nonneg _ _) (Real.abs_cos_le_one _)
lemma wl_bm (h : 0 < s) : Bm (wl s) := ⟨(Measurable.stronglyMeasurable
  (f := fun z : Space × ℝ => Ga z.2 z.1) (by unfold Ga; fun_prop)).integral_prod_right'.measurable, _, wl_le h⟩

abbrev v2 : Measure (Space × Space) := volume.prod volume
lemma conv_int {a b} (hf : HasI volume f a) (hg : HasI volume g b) : HasI v2 (fun z => f z.1 * g (z.1 - z.2)) (a * b) := by
  have mp : MeasurePreserving (fun z : Space × Space => (z.1, z.1 - z.2)) v2 v2 :=
    (MeasurePreserving.id _).skew_product (g := fun p q : Space => p - q) (by unfold uncurry; fun_prop)
      (ae_of_all _ fun p => Measure.map_sub_left_eq_self _ _)
  have I := mp.integrable_comp_of_integrable (hf.1.mul_prod hg.1)
  --> I : Integrable ((fun z => f z.1 * g z.2) ∘ fun z => (z.1, z.1 - z.2)) v2
  exact ⟨I, (integral_prod _ I).trans (by
    --> ⊢ ∫ (x : Space), ∫ (y : Space), ((fun z => f z.1 * g z.2) ∘ fun z => (z.1, z.1 - z.2)) (x, y) ∂volume = a * b
    simp [integral_const_mul, integral_sub_left_eq_self g, integral_mul_const, hf.2, hg.2])⟩
lemma sr_int2 (h : 0 < s) (hf : Nice f) (hg : Bm g) : Integrable (fun z => f z.1 * g z.2 * sr s (z.1 - z.2)) v2 :=
  ((hg.comp measurable_snd).imul (conv_int ⟨hf.i, rfl⟩ (sr_int h)).1).congr (ae_of_all _ fun z => by ring)
lemma wl_int2 (h : 0 < s) (hf : Nice f) (hg : Nice g) : Integrable (fun z => f z.1 * g z.2 * wl s (z.1 - z.2)) v2 :=
  ((wl_bm h).comp measurable_sub).muli (hf.prod hg).i
def pot (f : Space → ℝ) (x : Space) : ℝ := ∫ y, f y * cou (x - y)
lemma cou_int2 (hf : Nice f) (hg : Nice g) : HasI v2 (fun z => f z.1 * g z.2 * cou (z.1 - z.2)) (∫ x, f x * pot g x) := by
  have I : Integrable (fun z => f z.1 * g z.2 * cou (z.1 - z.2)) v2 := by
    simp only [cou_eq 1, mul_add]; /-> ⊢ Integrable (fun z => f z.1 * g z.2 * sr 1 (z.1 - z.2) + f z.1 * g z.2 * wl 1 (z.1 - z.2)) v2 -/ exact (sr_int2 one_pos hf hg.b).add (wl_int2 one_pos hf hg)
  exact ⟨I, (integral_prod _ I).trans (by simp only [mul_assoc, integral_const_mul, pot])⟩
lemma pot_le (hf : Nice f) {C} (hC : ∀ x, ‖f x‖ ≤ C) (x) : ‖pot f x‖ ≤ 4 * π * C + ∫ y, ‖f y‖ := by
  have I := (HasI.mul ⟨(sr_int one_pos).1.comp_sub_left x, (integral_sub_left_eq_self (sr 1) _ x).trans (sr_int one_pos).2⟩ C).add
    ⟨hf.i.norm, rfl⟩
  --> I : HasI volume (fun x_1 => C * sr 1 (x - x_1) + ‖f x_1‖) (C * (4 * π * 1) + ∫ (x : Space), ‖f x‖)
  refine (norm_integral_le_of_norm_le I.1 ((sr_ae one_pos x).mono fun y hy => ?_)).trans_eq (I.2.trans (by ring))
  --> y : Space;  hy : 0 ≤ sr 1 (x - y)  ⊢ ‖f y * cou (x - y)‖ ≤ C * sr 1 (x - y) + ‖f y‖
  rw [cou_eq 1, mul_add]
  --> ⊢ ‖f y * sr 1 (x - y) + f y * wl 1 (x - y)‖ ≤ C * sr 1 (x - y) + ‖f y‖
  refine norm_add_le_of_le (norm_mul_le_of_le (hC y) (Real.norm_of_nonneg hy).le)
    ((norm_mul_le_of_le le_rfl ((wl_le one_pos _).trans ?_)).trans_eq (mul_one _))
  --> ⊢ 1 / √(π * 1) ≤ 1
  exact div_le_one_of_le₀ (Real.one_le_sqrt.2 (by linarith [Real.pi_gt_three])) (by positivity)
lemma pot_bm (hf : Nice f) : Bm (pot f) := by
  obtain ⟨m, C, hC⟩ := hf.b
  --> m : Measurable f;  C : ℝ;  hC : ∀ (x : Space), ‖f x‖ ≤ C
  exact ⟨(Measurable.stronglyMeasurable (f := fun z : Space × Space => f z.2 * cou (z.1 - z.2))
    (by unfold cou; fun_prop)).integral_prod_right'.measurable, _, pot_le hf hC⟩

def ib (L : ℝ) : Space → ℝ := (box L).indicator fun _ => 1
lemma ib_nice (L) : Nice (ib L) := nice_ind (box_meas L) (box_fin L) (Bm.const _)
lemma ib_mul (L) (f : Space → ℝ) : ∫ x, ib L x * f x = ∫ x in box L, f x := by
  rw [← integral_indicator (box_meas L)]; congr 1; ext x; /-> x : Space  ⊢ ib L x * f x = (box L).indicator f x -/ by_cases h : x ∈ box L <;> simp [ib, h]
lemma ib_int (h : 0 ≤ L) : HasI volume (ib L) (L ^ 3) :=
  ⟨(ib_nice L).i, by simpa [box_vol h] using ib_mul L 1⟩
lemma box_cpt (L) : IsCompact (box L) :=
  box_eq L ▸ (EuclideanSpace.equiv (Fin 3) ℝ).toHomeomorph.isCompact_preimage.2 isCompact_Icc

lemma sr_cos (h : 0 < s) {q : Space} (hq : q ≠ 0) :
    HasI volume (fun r => sr s r * Real.cos (dot q r)) (4 * π * (1 - Real.exp (-s * ‖q‖ ^ 2)) / ‖q‖ ^ 2) := by
  have I : Integrable (uncurry Ga) ((volume.restrict (Set.Ioc 0 s)).prod volume) := by
    refine (integrable_prod_iff (Measurable.aestronglyMeasurable (by unfold uncurry Ga; fun_prop))).2
      ⟨?_, (integrable_const (4 * π)).congr ?_⟩ <;> filter_upwards [ae_restrict_mem measurableSet_Ioc] with s hs
    --> h : 0 < s✝;  hs : s ∈ Set.Ioc 0 s✝  ⊢ Integrable (fun y => uncurry Ga (s, y)) volume
    · exact (Ga_int hs.1).1
    --> h : 0 < s✝;  hs : s ∈ Set.Ioc 0 s✝  ⊢ 4 * π = ∫ (y : Space), ‖uncurry Ga (s, y)‖
    · simp [abs_of_nonneg (Ga_nonneg hs.1 _), (Ga_int hs.1).2]
  refine ⟨(Bm.cos (by fun_prop)).muli (sr_int h).1, ?_⟩
  --> ⊢ ∫ (x : Space), (fun r => sr s r * Real.cos (dot q r)) x = 4 * π * (1 - rexp (-s * ‖q‖ ^ 2)) / ‖q‖ ^ 2
  have q0 := norm_pos_iff.2 hq
  --> q0 : 0 < ‖q‖
  rw [integral_congr_ae (g := fun r => ∫ t in Set.Ioc 0 s, Ga t r * Real.cos (dot q r))
      ((Measure.ae_ne volume (0 : Space)).mono fun r hr => by simp only [sr_eq h hr, integral_mul_const]),
    ← integral_integral_swap (f := fun t r => Ga t r * Real.cos (dot q r)) ((Bm.cos (by fun_prop)).muli I),
    setIntegral_congr_fun (g := fun t => 4 * π * Real.exp (-‖q‖ ^ 2 * t)) measurableSet_Ioc, integral_const_mul,
    ← intervalIntegral.integral_of_le h.le, intervalIntegral.integral_comp_mul_left Real.exp (by simpa), integral_exp]
  --> ⊢ 4 * π * (-‖q‖ ^ 2)⁻¹ • (rexp (-‖q‖ ^ 2 * s) - rexp (-‖q‖ ^ 2 * 0)) = …
  · simp; /-> ⊢ -(4 * π * ((‖q‖ ^ 2)⁻¹ * (rexp (-(‖q‖ ^ 2 * s)) - 1))) = 4 * π * (1 - rexp (-(s * ‖q‖ ^ 2))) / ‖q‖ ^ 2 -/ ring_nf
  --> ⊢ Set.EqOn (fun x => ∫ (y : Space), Ga x y * Real.cos (dot q y)) (fun t => 4 * π * rexp (-‖q‖ ^ 2 * t)) (Set.Ioc 0 s)
  rintro t ⟨h, -⟩
  --> t : ℝ;  h : 0 < t
  --> ⊢ (fun x => ∫ (y : Space), Ga x y * Real.cos (dot q y)) t = (fun t => 4 * π * rexp (-‖q‖ ^ 2 * t)) t
  refine (((gauss_cos (s := (4 * t)⁻¹) (by positivity) q).mul (t ^ (-(3 / 2) : ℝ) / (2 * √π))).congr (fun r => ?_) ?_).2
  --> r : Space
  --> ⊢ t ^ (-(3 / 2)) / (2 * √π) * (rexp (-(4 * t)⁻¹ * ‖r‖ ^ 2) * Real.cos (dot r q)) = Ga t r * Real.cos (dot q r)
  · simp only [Ga, dot_comm r]; /-> ⊢ t ^ (-(3 / 2)) / (2 * √π) * (rexp (-(4 * t)⁻¹ * ‖r‖ ^ 2) * Real.cos (dot q r)) = t ^ (-(3 / 2)) * rexp (-‖r‖ ^ 2 / (4 * t)) / (2 * √π) * Real.cos (dot q r) -/ ring_nf
  --> ⊢ t ^ (-(3 / 2)) / (2 * √π) * (2 * π ^ 2 * Ga (4 * t)⁻¹ q) = (fun t => 4 * π * rexp (-‖q‖ ^ 2 * t)) t
  have : (4 : ℝ) ^ (3 / 2 : ℝ) = 8 := by norm_num
  rw [Ga, Real.inv_rpow (by positivity), Real.rpow_neg h.le, Real.rpow_neg (by positivity),
    Real.mul_rpow (by norm_num) h.le, this]
  --> ⊢ (t ^ (3 / 2))⁻¹ / (2 * √π) * (2 * π ^ 2 * ((8 * t ^ (3 / 2))⁻¹⁻¹ * rexp (-‖q‖ ^ 2 / (4 * (4 * t)⁻¹)) / (2 * √π))) = …
  simp; field_simp; rw [Real.sq_sqrt Real.pi_pos.le]; ring

def Jq (χ u : Space → ℝ) (q : Space) : ℝ := ∫ z, χ z.1 ^ 2 * χ z.2 ^ 2 * u (z.1 - z.2) * Real.cos (dot q (z.1 - z.2)) ∂v2
def orb (χ : Space → ℝ) (p x : Space) : ℂ := ex (dot p x) * χ x
lemma orb_mul (p q x) : conj (orb χ p x) * orb χ q x = ex (dot (q - p) x) * (χ x ^ 2 : ℝ) := by
  simp [orb, sub_eq_add_neg, ex_add]; /-> ⊢ ex (-dot p x) * ↑(χ x) * (ex (dot q x) * ↑(χ x)) = ex (dot q x) * ex (-dot p x) * ↑(χ x) ^ 2 -/ ring

namespace Win
variable (w : Win L l χ)
include w
lemma cs : HasCompactSupport χ := .intro (box_cpt L) fun x h => not_not.1 (mt (w.z x) h)
lemma n : Nice χ := ⟨⟨w.s.continuous.measurable, w.cs.exists_bound_of_continuous w.s.continuous⟩,
  w.s.continuous.integrable_of_hasCompactSupport w.cs⟩
lemma n2 : Nice (χ · ^ 2) := by simpa [pow_two] using w.n.mul w.n.b
lemma one : HasI volume (χ · ^ 2) 1 := ⟨w.n2.i, by simpa [-Complex.ofReal_pow, integral_complex_ofReal] using w.o 0⟩
lemma no (p) : Nice (orb χ p) := w.n.ofReal.mul (Bm.ex (by fun_prop))
lemma orth (a b) : ip (orb χ (vec (2 * π / l) a)) (orb χ (vec (2 * π / l) b)) = if a = b then 1 else 0 := by
  simp only [ip, orb_mul, ← map_sub, w.o, sub_eq_zero, eq_comm]
lemma le_ib (x) : χ x ^ 2 ≤ (l ^ 3)⁻¹ * ib L x := by
  by_cases h : x ∈ box L
  --> h : x ∈ box L
  · simp [ib, h, w.b]
  --> h : x ∉ box L
  · simp [ib, h, not_not.1 (mt (w.z x) h)]

lemma bessel (S : Finset Z3) (t) : ∑ m ∈ S, ‖ip (orb χ t) (orb χ (vec (2 * π / l) m))‖ ^ 2 ≤ 1 := by
  obtain ⟨c, e⟩ : ∃ c : Z3 → ℂ, ∀ m, ip (orb χ t) (orb χ (vec (2 * π / l) m)) = c m := ⟨_, fun _ => rfl⟩
  have n (m) := (w.no (vec (2 * π / l) m)).mul (Bm.const (conj (c m)))
  --> n : ∀ (m : Z3), Nice fun x => (starRingEnd ℂ) (c m) * orb χ ((vec (2 * π / l)) m) x
  have := (ns_sub (w.no t) (Nice.sum S n)) ▸ ns_nonneg _
  --> this : 0 ≤ ns (orb χ t) - 2 * (ip (orb χ t) fun x => ∑ i ∈ S, (starRingEnd ℂ) (c i) * orb χ ((vec (2 * π / l)) i) x).re + ns fun x => ∑ i ∈ S, (starRingEnd ℂ) (c i) * orb χ ((vec (2 * π / l)) i) x
  rw [ns_sum S n, ip_sum_right S (w.no t) n, show ns (orb χ t) = 1 by simpa [ns, orb] using w.one.2] at this
  --> this : 0 ≤ 1 - 2 * (∑ i ∈ S, ip (orb χ t) fun x => …).re + ∑ i ∈ S, ∑ j ∈ S, (ip (fun x => …) fun x => (starRingEnd ℂ) (c j) * orb χ ((vec (2 * π / l)) j) x).re
  simp only [ip_mul_left, ip_mul_right, w.orth, e, ← Complex.re_sum, mul_ite, mul_zero, sum_ite_eq, sum_ite_mem, inter_self] at this
  --> this : 0 ≤ 1 - 2 * (∑ x ∈ S, (starRingEnd ℂ) (c x) * c x).re + (∑ x ∈ S, (starRingEnd ℂ) (c x) * ((starRingEnd ℂ) ((starRingEnd ℂ) (c x)) * 1)).re
  simp [e, Complex.sq_norm, Complex.normSq_apply] at this ⊢; /-> this : 0 ≤ 1 - 2 * ∑ x ∈ S, ((c x).re * (c x).re + (c x).im * (c x).im) + ∑ x ∈ S, ((c x).re * (c x).re + (c x).im * (c x).im)  ⊢ ∑ m ∈ S, ((c m).re * (c m).re + (c m).im * (c m).im) ≤ 1 -/ linarith

lemma long (h : 0 < s) (S : Finset Z3) : (∀ q, 0 ≤ Jq χ (wl s) q) ∧ ∑ m ∈ S, |Jq χ (wl s) (vec (2 * π / l) m)| ≤ 1 / √(π * s) := by
  have a (t q) : HasI v2 (fun z => χ z.1 ^ 2 * χ z.2 ^ 2 * Real.cos (dot (q - t) (z.1 - z.2))) (‖ip (orb χ t) (orb χ q)‖ ^ 2) := by
    have I := ((w.no t).ipi (w.no q)).mul_prod ((w.no q).ipi (w.no t))
    --> I : Integrable (fun z => (starRingEnd ℂ) (orb χ t z.1) * orb χ q z.1 * ((starRingEnd ℂ) (orb χ q z.2) * orb χ t z.2)) (volume.prod volume)
    refine HasI.congr ⟨I.re, integral_re I⟩ (fun z => ?_) ?_
    --> z : Space × Space
    --> ⊢ RCLike.re ((starRingEnd ℂ) (orb χ t z.1) * orb χ q z.1 * ((starRingEnd ℂ) (orb χ q z.2) * orb χ t z.2)) = …
    · simp only [orb_mul, ← neg_sub q t]; generalize q - t = p
      --> p : Space
      --> ⊢ RCLike.re (ex (dot p z.1) * ↑(χ z.1 ^ 2) * (ex (dot (-p) z.2) * ↑(χ z.2 ^ 2))) = χ z.1 ^ 2 * χ z.2 ^ 2 * Real.cos (dot p (z.1 - z.2))
      simp [-Complex.ofReal_pow, Real.cos_sub]; /-> ⊢ Real.cos (dot p z.1) * χ z.1 ^ 2 * (Real.cos (dot p z.2) * χ z.2 ^ 2) + Real.sin (dot p z.1) * χ z.1 ^ 2 * (Real.sin (dot p z.2) * χ z.2 ^ 2) = χ z.1 ^ 2 * χ z.2 ^ 2 * (Real.cos (dot p z.1) * Real.cos (dot p z.2) + Real.sin (dot p z.1) * Real.sin (dot p z.2)) -/ ring
    --> ⊢ RCLike.re (∫ (x : Space × Space), (starRingEnd ℂ) (orb χ t x.1) * orb χ q x.1 * ((starRingEnd ℂ) (orb χ q x.2) * orb χ t x.2) ∂v2) = ‖ip (orb χ t) (orb χ q)‖ ^ 2
    · rw [integral_prod_mul (fun x => conj (orb χ t x) * orb χ q x) fun x => conj (orb χ q x) * orb χ t x, ← ip, ← ip,
        ← ip_conj (orb χ t) (orb χ q), Complex.mul_conj', RCLike.re_to_complex]; /-> ⊢ (↑‖ip (orb χ t) (orb χ q)‖ ^ 2).re = ‖ip (orb χ t) (orb χ q)‖ ^ 2 -/ norm_cast
  have b (q) : HasI volume (fun t => wh s ‖t‖ / 2 * (‖ip (orb χ t) (orb χ q)‖ ^ 2 + ‖ip (orb χ (-t)) (orb χ q)‖ ^ 2))
      (Jq χ (wl s) q) := by
    have I : Integrable (uncurry fun (t : Space) (z : Space × Space) => χ z.1 ^ 2 * χ z.2 ^ 2 *
        (wh s ‖t‖ * Real.cos (dot t (z.1 - z.2))) * Real.cos (dot q (z.1 - z.2))) (volume.prod v2) :=
      (((Bm.cos (u := fun y : Space × Space × Space => dot y.1 (y.2.1 - y.2.2)) (by fun_prop)).mul
        (Bm.cos (u := fun y : Space × Space × Space => dot q (y.2.1 - y.2.2)) (by fun_prop))).imul
        ((wh_int h).1.mul_prod (w.n2.prod w.n2).i)).congr (ae_of_all _ fun y => by simp only [uncurry]; /-> y : Space × Space × Space  ⊢ Real.cos (dot y.1 (y.2.1 - y.2.2)) * Real.cos (dot q (y.2.1 - y.2.2)) * (wh s ‖y.1‖ * (χ y.2.1 ^ 2 * χ y.2.2 ^ 2)) = χ y.2.1 ^ 2 * χ y.2.2 ^ 2 * (wh s ‖y.1‖ * Real.cos (dot y.1 (y.2.1 - y.2.2))) * Real.cos (dot q (y.2.1 - y.2.2)) -/ ring)
    refine HasI.congr ⟨I.integral_prod_left, integral_integral_swap I⟩ (fun t => ?_) ?_
    --> t : Space
    --> ⊢ ∫ (y : Space × Space), uncurry (fun t z => χ z.1 ^ 2 * χ z.2 ^ 2 * (wh s ‖t‖ * Real.cos (dot t (z.1 - z.2))) * Real.cos (dot q (z.1 - z.2))) (t, y) ∂v2 = …
    · refine ((((a t q).add (a (-t) q)).mul _).congr (fun z => ?_) rfl).2
      --> z : Space × Space
      --> ⊢ wh s ‖t‖ / 2 * (χ z.1 ^ 2 * χ z.2 ^ 2 * Real.cos (dot (q - t) (z.1 - z.2)) + χ z.1 ^ 2 * χ z.2 ^ 2 * Real.cos (dot (q - -t) (z.1 - z.2))) = uncurry … (t, z)
      simp only [uncurry, sub_dot, neg_dot, Real.cos_sub, Real.cos_neg, Real.sin_neg]; /-> ⊢ wh s ‖t‖ / 2 * (χ z.1 ^ 2 * χ z.2 ^ 2 * (Real.cos (dot q (z.1 - z.2)) * Real.cos (dot t (z.1 - z.2)) + Real.sin (dot q (z.1 - z.2)) * Real.sin (dot t (z.1 - z.2))) + χ z.1 ^ 2 * χ z.2 ^ 2 * (Real.cos (dot q (z.1 - z.2)) * Real.cos (dot t (z.1 - z.2)) + Real.sin (dot q (z.1 - z.2)) * -Real.sin (dot t (z.1 - z.2)))) = … -/ ring
    --> ⊢ ∫ (y : Space × Space), ∫ (x : Space), uncurry (fun t z => χ z.1 ^ 2 * χ z.2 ^ 2 * (wh s ‖t‖ * Real.cos (dot t (z.1 - z.2))) * Real.cos (dot q (z.1 - z.2))) (x, y) ∂v2 = Jq χ (wl s) q
    · simp only [uncurry, integral_mul_const, integral_const_mul, (wl_four h _).2, Jq]
  have p (q) : 0 ≤ Jq χ (wl s) q := (b _).2 ▸ integral_nonneg fun t => by have := wh_nonneg s ‖t‖; /-> q t : Space;  this : 0 ≤ wh s ‖t‖  ⊢ 0 t ≤ wh s ‖t‖ / 2 * (‖ip (orb χ t) (orb χ q)‖ ^ 2 + ‖ip (orb χ (-t)) (orb χ q)‖ ^ 2) -/ positivity
  refine ⟨p, ?_⟩; simp only [abs_of_nonneg (p _)]
  --> ⊢ ∑ x ∈ S, Jq χ (wl s) ((vec (2 * π / l)) x) ≤ 1 / √(π * s)
  refine (HasI.sum S fun m _ => b _).le (wh_int h) fun t => ?_
  --> t : Space
  --> ⊢ ∑ i ∈ S, wh s ‖t‖ / 2 * (‖ip (orb χ t) (orb χ ((vec (2 * π / l)) i))‖ ^ 2 + ‖ip (orb χ (-t)) (orb χ ((vec (2 * π / l)) i))‖ ^ 2) ≤ wh s ‖t‖
  rw [← mul_sum, sum_add_distrib]; /-> ⊢ wh s ‖t‖ / 2 * (∑ x ∈ S, ‖ip (orb χ t) (orb χ ((vec (2 * π / l)) x))‖ ^ 2 + ∑ x ∈ S, ‖ip (orb χ (-t)) (orb χ ((vec (2 * π / l)) x))‖ ^ 2) ≤ wh s ‖t‖ -/ nlinarith [w.bessel S t, w.bessel S (-t), wh_nonneg s ‖t‖]

lemma short (h : 0 < s) {q : Space} (hq : q ≠ 0) :
    |4 * π * (1 - Real.exp (-s * ‖q‖ ^ 2)) / ‖q‖ ^ 2 - l ^ 3 * Jq χ (sr s) q| ≤
      (l ^ 3)⁻¹ * (tl (box L) (sr s) + (L ^ 3 - l ^ 3) * (4 * π * s)) := by
  have l0 := pow_pos w.l0 3
  --> l0 : 0 < l ^ 3
  have A := (conv_int w.one (sr_cos h hq)).sub (HasI.mul (a := Jq χ (sr s) q)
    ⟨(Bm.cos (u := fun z : Space × Space => dot q (z.1 - z.2)) (by fun_prop)).muli (sr_int2 h w.n2 w.n2.b), rfl⟩ (l ^ 3))
  --> A : HasI v2 (fun x => χ x.1 ^ 2 * (sr s (x.1 - x.2) * Real.cos (dot q (x.1 - x.2))) - l ^ 3 * (χ x.1 ^ 2 * χ x.2 ^ 2 * sr s (x.1 - x.2) * Real.cos (dot q (x.1 - x.2)))) (1 * (4 * π * (1 - rexp (-s * ‖q‖ ^ 2)) / ‖q‖ ^ 2) - l ^ 3 * Jq χ (sr s) q)
  have I := sr_int2 h (ib_nice L) ((Bm.const 1).sub (ib_nice L).b)
  --> I : Integrable (fun z => ib L z.1 * (1 - ib L z.2) * sr s (z.1 - z.2)) v2
  have B : HasI v2 _ (tl (box L) (sr s)) := ⟨I, (integral_prod_symm _ I).trans (by
    --> ⊢ ∫ (y : Space), ∫ (x : Space), ib L (x, y).1 * (1 - ib L (x, y).2) * sr s ((x, y).1 - (x, y).2) ∂volume = tl (box L) (sr s)
    rw [tl, ← integral_indicator (box_meas L).compl]; congr 1; ext y; simp only [mul_assoc, ib_mul]
    --> y : Space
    --> ⊢ ∫ (x : Space) in box L, (1 - ib L y) * sr s (x - y) = (box L)ᶜ.indicator (fun x => ∫ (y : Space) in box L, sr s (y - x)) y
    by_cases a : y ∈ box L <;> simp [ib, a])⟩
  --> B : HasI v2 (fun z => ib L z.1 * (1 - ib L z.2) * sr s (z.1 - z.2)) (tl (box L) (sr s))
  have C := conv_int ((ib_int w.L0.le).sub (w.one.mul (l ^ 3))) (sr_int h).neg
  --> C : HasI v2 (fun z => (ib L z.1 - l ^ 3 * χ z.1 ^ 2) * sr s (-(z.1 - z.2))) ((L ^ 3 - l ^ 3 * 1) * (4 * π * s))
  have D := (B.add ⟨C.1.swap, (integral_prod_swap _).trans C.2⟩).mul (l ^ 3)⁻¹
  --> D : HasI v2 (fun x => (l ^ 3)⁻¹ * (ib L x.1 * (1 - ib L x.2) * sr s (x.1 - x.2) + ((fun z => (ib L z.1 - l ^ 3 * χ z.1 ^ 2) * sr s (-(z.1 - z.2))) ∘ Prod.swap) x)) ((l ^ 3)⁻¹ * (tl (box L) (sr s) + (L ^ 3 - l ^ 3 * 1) * (4 * π * s)))
  rw [mul_one] at D; rw [one_mul] at A; rw [← A.2, ← D.2, ← Real.norm_eq_abs]
  --> A : HasI v2 … (4 * π * (1 - rexp (-s * ‖q‖ ^ 2)) / ‖q‖ ^ 2 - l ^ 3 * Jq χ (sr s) q)
  --> D : HasI v2 … ((l ^ 3)⁻¹ * (tl (box L) (sr s) + (L ^ 3 - l ^ 3) * (4 * π * s)))
  --> ⊢ ‖∫ (x : Space × Space), (fun x => χ x.1 ^ 2 * (sr s (x.1 - x.2) * Real.cos (dot q (x.1 - x.2))) - l ^ 3 * (χ x.1 ^ 2 * χ x.2 ^ 2 * sr s (x.1 - x.2) * Real.cos (dot q (x.1 - x.2)))) x ∂v2‖ ≤ ∫ (x : Space × Space), (fun x => (l ^ 3)⁻¹ * (ib L x.1 * (1 - ib L x.2) * sr s (x.1 - x.2) + ((fun z => (ib L z.1 - l ^ 3 * χ z.1 ^ 2) * sr s (-(z.1 - z.2))) ∘ Prod.swap) x)) x ∂v2
  refine norm_integral_le_of_norm_le D.1 (((Measure.ae_prod_iff_ae_ae (p := fun z : Space × Space => z.2 ≠ z.1)
    (by measurability)).2 (ae_of_all _ fun x => Measure.ae_ne volume x)).mono fun z hz => ?_)
  --> z : Space × Space;  hz : z.2 ≠ z.1
  --> ⊢ ‖χ z.1 ^ 2 * (sr s (z.1 - z.2) * Real.cos (dot q (z.1 - z.2))) - l ^ 3 * (χ z.1 ^ 2 * χ z.2 ^ 2 * sr s (z.1 - z.2) * Real.cos (dot q (z.1 - z.2)))‖ ≤ (l ^ 3)⁻¹ * (ib L z.1 * (1 - ib L z.2) * sr s (z.1 - z.2) + … z)
  have s0 := sr_nonneg h (sub_ne_zero.2 hz.symm)
  --> s0 : 0 ≤ sr s (z.1 - z.2)
  have i1 (x) : ib L x ≤ 1 := Set.indicator_le_self' (by simp) x
  have b2 := (le_inv_mul_iff₀ l0).1 (w.le_ib z.2)
  --> b2 : l ^ 3 * χ z.2 ^ 2 ≤ ib L z.2
  have p : 0 ≤ 1 - l ^ 3 * χ z.2 ^ 2 := by linarith [i1 z.2]
  calc _ = ‖χ z.1 ^ 2 * ((1 - l ^ 3 * χ z.2 ^ 2) * sr s (z.1 - z.2)) * Real.cos (dot q (z.1 - z.2))‖ := by congr 1; /-> ⊢ χ z.1 ^ 2 * (sr s (z.1 - z.2) * Real.cos (dot q (z.1 - z.2))) - l ^ 3 * (χ z.1 ^ 2 * χ z.2 ^ 2 * sr s (z.1 - z.2) * Real.cos (dot q (z.1 - z.2))) = χ z.1 ^ 2 * ((1 - l ^ 3 * χ z.2 ^ 2) * sr s (z.1 - z.2)) * Real.cos (dot q (z.1 - z.2)) -/ ring
    _ ≤ _ := norm_mul_le_of_le ((Real.norm_of_nonneg (by positivity)).trans_le
      (mul_le_mul_of_nonneg_right (w.le_ib z.1) (by positivity))) (Real.abs_cos_le_one _)
    _ ≤ _ := by
      simp only [comp, Prod.fst_swap, Prod.snd_swap, neg_sub]
      --> ⊢ … ≤ (l ^ 3)⁻¹ * (… + (ib L z.2 - l ^ 3 * χ z.2 ^ 2) * sr s (z.1 - z.2))
      linarith [mul_nonneg (mul_nonneg (inv_pos.2 l0).le s0) (mul_nonneg (sub_nonneg.2 (i1 z.1)) (sub_nonneg.2 b2))]

lemma Jq_split (h : 0 < s) (q) : Jq χ cou q = Jq χ (sr s) q + Jq χ (wl s) q := by
  have b := Bm.cos (u := fun z : Space × Space => dot q (z.1 - z.2)) (by fun_prop)
  --> b : Bm fun x => Real.cos (dot q (x.1 - x.2))
  simp only [Jq, cou_eq s, mul_add, add_mul]
  --> ⊢ ∫ (z : Space × Space), χ z.1 ^ 2 * χ z.2 ^ 2 * sr s (z.1 - z.2) * Real.cos (dot q (z.1 - z.2)) + χ z.1 ^ 2 * χ z.2 ^ 2 * wl s (z.1 - z.2) * Real.cos (dot q (z.1 - z.2)) ∂v2 = ∫ (z : Space × Space), χ z.1 ^ 2 * χ z.2 ^ 2 * sr s (z.1 - z.2) * Real.cos (dot q (z.1 - z.2)) ∂v2 + ∫ (z : Space × Space), χ z.1 ^ 2 * χ z.2 ^ 2 * wl s (z.1 - z.2) * Real.cos (dot q (z.1 - z.2)) ∂v2
  exact integral_add (b.muli (sr_int2 h w.n2 w.n2.b)) (b.muli (wl_int2 h w.n2 w.n2))

lemma Jq_nonneg (q) : 0 ≤ Jq χ cou q := by
  have l0 := pow_pos w.l0 3
  --> l0 : 0 < l ^ 3
  refine le_of_forall_pos_le_add fun ε e => ?_
  --> ε : ℝ;  e : 0 < ε  ⊢ 0 ≤ Jq χ cou q + ε
  have h : 0 < ε * l ^ 3 / (4 * π) := by positivity
  have D := (conv_int w.one (sr_int h)).mul (l ^ 3)⁻¹
  --> D : HasI v2 (fun x => (l ^ 3)⁻¹ * (χ x.1 ^ 2 * sr (ε * l ^ 3 / (4 * π)) (x.1 - x.2))) ((l ^ 3)⁻¹ * (1 * (4 * π * (ε * l ^ 3 / (4 * π)))))
  have : ‖Jq χ (sr (ε * l ^ 3 / (4 * π))) q‖ ≤ ε := by
    refine (norm_integral_le_of_norm_le D.1 (((Measure.ae_prod_iff_ae_ae (p := fun z : Space × Space => z.2 ≠ z.1)
      (by measurability)).2 (ae_of_all _ fun x => Measure.ae_ne volume x)).mono fun z hz => ?_)).trans_eq (D.2.trans (by have := w.l0; /-> this : 0 < l  ⊢ (l ^ 3)⁻¹ * (1 * (4 * π * (ε * l ^ 3 / (4 * π)))) = ε -/ field_simp))
    --> z : Space × Space;  hz : z.2 ≠ z.1
    --> ⊢ ‖χ z.1 ^ 2 * χ z.2 ^ 2 * sr (ε * l ^ 3 / (4 * π)) (z.1 - z.2) * Real.cos (dot q (z.1 - z.2))‖ ≤ (l ^ 3)⁻¹ * (χ z.1 ^ 2 * sr (ε * l ^ 3 / (4 * π)) (z.1 - z.2))
    exact (norm_mul_le_of_le (norm_mul_le_of_le (norm_mul_le_of_le (Real.norm_of_nonneg (sq_nonneg _)).le
      ((Real.norm_of_nonneg (sq_nonneg _)).trans_le (w.b _))) (Real.norm_of_nonneg (sr_nonneg h (sub_ne_zero.2 hz.symm))).le)
      (Real.abs_cos_le_one _)).trans_eq (by ring)
  rw [w.Jq_split h]; /-> ⊢ 0 ≤ Jq χ (sr (ε * l ^ 3 / (4 * π))) q + Jq χ (wl (ε * l ^ 3 / (4 * π))) q + ε -/ linarith [(w.long h ∅).1 q, (abs_le.1 this).1]

lemma hartree {M : ℝ} (hM : rho0 ≤ M / l ^ 3) (M0 : 0 ≤ M) (hN : rho0 * L ^ 3 ≤ M) :
    M * (M - 1) / 2 * Jq χ cou 0 - M * (rho0 * ∫ x, χ x ^ 2 * pot (ib L) x) + rho0 ^ 2 / 2 * (∫ x, ib L x * pot (ib L) x) ≤
      (M / l ^ 3 - rho0) * L ^ 3 * (4 * π * (M / l ^ 3) + 2 * ((M / l ^ 3 - rho0) * L ^ 3)) := by
  have l0 := pow_pos w.l0 3; have r0 := rho0_pos; have L0 := pow_pos w.L0 3
  --> l0 : 0 < l ^ 3;  r0 : 0 < rho0;  L0 : 0 < L ^ 3
  have ni := ib_nice L
  --> ni : Nice (ib L)
  have nd := (w.n2.mul (Bm.const M)).sub (ni.mul (Bm.const rho0))
  --> nd : Nice fun x => M * χ x ^ 2 - rho0 * ib L x
  have X := cou_int2 w.n2 ni
  --> X : HasI v2 (fun z => χ z.1 ^ 2 * ib L z.2 * cou (z.1 - z.2)) (∫ (x : Space), χ x ^ 2 * pot (ib L) x)
  have e := (((((cou_int2 w.n2 w.n2).mul (M ^ 2)).sub ((X.add ⟨X.1.swap, (integral_prod_swap _).trans X.2⟩).mul (M * rho0))).add
    ((cou_int2 ni ni).mul (rho0 ^ 2))).congr (fun z => by
      --> z : Space × Space
      --> ⊢ M ^ 2 * (χ z.1 ^ 2 * χ z.2 ^ 2 * cou (z.1 - z.2)) - M * rho0 * (χ z.1 ^ 2 * ib L z.2 * cou (z.1 - z.2) + ((fun z => χ z.1 ^ 2 * ib L z.2 * cou (z.1 - z.2)) ∘ Prod.swap) z) + rho0 ^ 2 * (ib L z.1 * ib L z.2 * cou (z.1 - z.2)) = (M * χ z.1 ^ 2 - rho0 * ib L z.1) * (M * χ z.2 ^ 2 - rho0 * ib L z.2) * cou (z.1 - z.2)
      simp only [comp, Prod.fst_swap, Prod.snd_swap, cou, norm_sub_rev z.2]; ring) rfl).2.symm.trans (cou_int2 nd nd).2
  --> e : (M ^ 2 * ∫ (x : Space), χ x ^ 2 * pot (fun x => χ x ^ 2) x) - M * rho0 * ((∫ (x : Space), χ x ^ 2 * pot (ib L) x) + ∫ (x : Space), χ x ^ 2 * pot (ib L) x) + rho0 ^ 2 * ∫ (x : Space), ib L x * pot (ib L) x = ∫ (x : Space), (M * χ x ^ 2 - rho0 * ib L x) * pot (fun x => M * χ x ^ 2 - rho0 * ib L x) x
  have J : Jq χ cou 0 = ∫ x, χ x ^ 2 * pot (χ · ^ 2) x := by simpa [Jq] using (cou_int2 w.n2 w.n2).2
  have J0 : 0 ≤ Jq χ cou 0 := integral_nonneg fun z => by simp only [zero_dot, Real.cos_zero, cou]; /-> z : Space × Space  ⊢ 0 z ≤ χ z.1 ^ 2 * χ z.2 ^ 2 * (1 / ‖z.1 - z.2‖) * 1 -/ positivity
  have k (x) : 0 ≤ M * χ x ^ 2 ∧ M * χ x ^ 2 ≤ M / l ^ 3 * ib L x ∧ (ib L x = 0 ∨ ib L x = 1) :=
    ⟨by positivity, (mul_le_mul_of_nonneg_left (w.le_ib x) M0).trans_eq (by ring), Set.indicator_eq_zero_or_self _ _ _⟩
  have n1 : ∫ x, ‖M * χ x ^ 2 - rho0 * ib L x‖ ≤ 2 * ((M / l ^ 3 - rho0) * L ^ 3) :=
    (HasI.le ⟨nd.i.norm, rfl⟩ (((ib_int w.L0.le).mul (2 * (M / l ^ 3) - rho0)).sub (w.one.mul M)) fun x => by
      --> x : Space  ⊢ ‖M * χ x ^ 2 - rho0 * ib L x‖ ≤ (2 * (M / l ^ 3) - rho0) * ib L x - M * χ x ^ 2
      obtain ⟨a, b, c | c⟩ := k x <;> rw [c] at b ⊢ <;> exact abs_le.2 ⟨by linarith, by linarith⟩).trans (by linarith)
  have p (x) := (pot_le nd (C := M / l ^ 3) (fun x => by
    --> x✝ x : Space  ⊢ ‖M * χ x ^ 2 - rho0 * ib L x‖ ≤ M / l ^ 3
    obtain ⟨a, b, c | c⟩ := k x <;> rw [c] at b ⊢ <;> exact abs_le.2 ⟨by linarith, by linarith⟩) x).trans (add_le_add le_rfl n1)
  --> p : ∀ (x : Space), ‖pot (fun x => M * χ x ^ 2 - rho0 * ib L x) x‖ ≤ 4 * π * (M / l ^ 3) + 2 * ((M / l ^ 3 - rho0) * L ^ 3)
  have := (Real.le_norm_self _).trans (norm_integral_le_of_norm_le (nd.i.norm.mul_const _)
    (ae_of_all _ fun x => norm_mul_le_of_le le_rfl (p x)))
  --> this : ∫ (x : Space), (M * χ x ^ 2 - rho0 * ib L x) * pot (fun x => M * χ x ^ 2 - rho0 * ib L x) x ≤ ∫ (x : Space), ‖M * χ x ^ 2 - rho0 * ib L x‖ * (4 * π * (M / l ^ 3) + 2 * ((M / l ^ 3 - rho0) * L ^ 3))
  rw [integral_mul_const, ← e, ← J] at this
  --> this : M ^ 2 * Jq χ cou 0 - M * rho0 * ((∫ (x : Space), χ x ^ 2 * pot (ib L) x) + ∫ (x : Space), χ x ^ 2 * pot (ib L) x) + rho0 ^ 2 * ∫ (x : Space), ib L x * pot (ib L) x ≤ (∫ (a : Space), ‖M * χ a ^ 2 - rho0 * ib L a‖) * …
  linarith [mul_le_mul_of_nonneg_right n1 ((norm_nonneg _).trans (p 0)), mul_nonneg M0 J0]
end Win

end EG
end
end C1

section C2
open MeasureTheory Function Finset Filter
open scoped ComplexConjugate Real Topology
noncomputable section
namespace EG

/-! The energy in the box of a finite combination of plane waves. -/

variable {N up n : ℕ} {L l E0 : ℝ} {χ : Space → ℝ}

structure Adm (up : ℕ) (L : ℝ) (φ : Cf N → ℝ) : Prop where
  s : ContDiff ℝ (⊤ : ℕ∞) φ
  z : ∀ x, φ x ≠ 0 → ∀ i, x i ∈ box L
  a : ∀ i j : Fin N, i ≠ j → (i.val < up ↔ j.val < up) → ∀ x, φ (x ∘ Equiv.swap i j) = -φ x
def dens (n : ℕ) (φ : Cf N → ℝ) (x : Cf N) : ℝ :=
  1 / 2 * (∑ i, ∑ k, fderiv ℝ φ x (Pi.single i (ev k)) ^ 2) + coulomb n x * φ x ^ 2
/-- `E0` is below the energy of every state. -/
def Low (N up n : ℕ) (E0 : ℝ) : Prop :=
  ∀ φ : Cf N → ℝ, Adm up (side * n) φ → E0 * ∫ x, φ x ^ 2 ≤ energy (coulomb n) φ

lemma coulomb_pot (n) (x : Cf N) : coulomb n x = ∑ i, ∑ j ∈ Iio i, cou (x i - x j) -
    ∑ i, rho0 * pot (ib (side * n)) (x i) + rho0 ^ 2 / 2 * ∫ z, ib (side * n) z * pot (ib (side * n)) z := by
  simp only [coulomb_eq, Cl, pot, ib_mul, cou]

variable {φ : Cf N → ℝ}
lemma Adm.cs (h : Adm up L φ) : HasCompactSupport φ :=
  .intro (isCompact_univ_pi fun _ => box_cpt L) fun x k => not_not.1 (mt (fun e i _ => h.z x e i) k)
lemma Adm.sq (h : Adm up L φ) : HasI volume (φ · ^ 2) (∫ x, φ x ^ 2) :=
  ⟨by simpa using (nice_cont h.s.continuous h.cs).sq, rfl⟩
lemma Adm.hasI (h : Adm up L φ) (n) : HasI volume (dens n φ) (energy (coulomb n) φ) := by
  refine HasI.add (HasI.mul ⟨integrable_finset_sum _ fun i _ => integrable_finset_sum _ fun k _ => ?_, rfl⟩ _) ⟨?_, rfl⟩
  --> i : Fin N;  x✝¹ : i ∈ univ;  k : Fin 3;  x✝ : k ∈ univ
  --> ⊢ Integrable (fun x => (fderiv ℝ φ x) (Pi.single i (ev k)) ^ 2) volume
  · simpa only [Real.norm_eq_abs, sq_abs] using
      (nice_cont ((h.s.continuous_fderiv (by simp)).clm_apply continuous_const) (h.cs.fderiv_apply ℝ _)).sq
  --> ⊢ Integrable (fun x => coulomb n x * φ x ^ 2) volume
  simp only [coulomb_pot, add_mul, sub_mul, sum_mul]
  --> ⊢ Integrable (fun x => ∑ x_1, ∑ i < x_1, cou (x x_1 - x i) * φ x ^ 2 - ∑ i, rho0 * pot (ib (side * ↑n)) (x i) * φ x ^ 2 + (rho0 ^ 2 / 2 * ∫ (z : Space), ib (side * ↑n) z * pot (ib (side * ↑n)) z) * φ x ^ 2) volume
  exact ((integrable_finset_sum _ fun i _ => integrable_finset_sum _ fun j hj => by
    --> i : Fin N;  x✝ : i ∈ univ;  j : Fin N;  hj : j ∈ Iio i
    --> ⊢ Integrable (fun a => cou (a i - a j) * φ a ^ 2) volume
    simp only [cou_eq 1, add_mul]
    --> ⊢ Integrable (fun a => sr 1 (a i - a j) * φ a ^ 2 + wl 1 (a i - a j) * φ a ^ 2) volume
    exact (pair_int (sr_int one_pos).1 (u := (φ · ^ 2)) (h.s.continuous.pow 2) (h.cs.comp_left (g := (· ^ 2)) (by simp))
      (mem_Iio.1 hj).ne').add (((wl_bm one_pos).comp (by fun_prop)).imul h.sq.1)).sub
    (integrable_finset_sum _ fun i _ => (((Bm.const _).mul (pot_bm (ib_nice _))).comp (measurable_pi_apply i)).imul h.sq.1)).add
    (h.sq.1.const_mul _)

lemma low_of_gas (H : ∀ φ, IsGas n up φ → E0 ≤ energy (coulomb n) φ) : Low (n ^ 3) up n E0 := by
  intro φ h
  --> φ : Cf (n ^ 3) → ℝ;  h : Adm up (side * ↑n) φ
  --> ⊢ E0 * ∫ (x : Cf (n ^ 3)), φ x ^ 2 ≤ energy (coulomb n) φ
  rcases (integral_nonneg fun x => sq_nonneg (φ x) : 0 ≤ ∫ x, φ x ^ 2).eq_or_lt with z | p
  --> z : 0 = ∫ (x : Cf (n ^ 3)), φ x ^ 2
  · have := Measure.eq_of_ae_eq ((integral_eq_zero_iff_of_nonneg (fun x => sq_nonneg (φ x)) h.sq.1).1 z.symm)
      (h.s.continuous.pow 2) continuous_const
    --> this : (fun x => φ x ^ 2) = 0
    obtain rfl : φ = fun _ => 0 := funext fun x => by simpa using congrFun this x
    --> h : Adm up (side * ↑n) fun x => 0;  z : 0 = ∫ (x : Cf (n ^ 3)), (fun x => 0) x ^ 2
    --> this : (fun x => (fun x => 0) x ^ 2) = 0
    --> ⊢ E0 * ∫ (x : Cf (n ^ 3)), (fun x => 0) x ^ 2 ≤ energy (coulomb n) fun x => 0
    simp [energy, kinetic]
  --> p : 0 < ∫ (x : Cf (n ^ 3)), φ x ^ 2
  obtain ⟨c, hc⟩ : ∃ c : ℝ, c ^ 2 = (∫ x, φ x ^ 2)⁻¹ := ⟨_, Real.sq_sqrt (by positivity)⟩
  have k : Adm up (side * n) fun x => c * φ x :=
    ⟨contDiff_const.mul h.s, fun x e => h.z x (right_ne_zero_of_mul e), fun i j a b x => by simp [h.a i j a b]⟩
  have := H _ ⟨⟨k.s, k.cs, k.a, by simp [mul_pow, integral_const_mul, hc, p.ne']⟩, k.z⟩
  --> this : E0 ≤ energy (coulomb n) fun x => c * φ x
  rwa [← (k.hasI n).2, (((h.hasI n).mul (c ^ 2)).congr (fun x => by
    --> this : E0 ≤ ∫ (x : Cf (n ^ 3)), dens n (fun x => c * φ x) x;  x : Cf (n ^ 3)
    --> ⊢ c ^ 2 * dens n φ x = dens n (fun x => c * φ x) x
    simp [dens, fderiv_const_mul (h.s.differentiable (by simp) x), mul_pow, ← mul_sum]; ring) rfl).2,
    hc, le_inv_mul_iff₀' p] at this

/-- Removing an electron costs at most the deepest potential of the background. -/
lemma Low.succ (H : Low N up n E0) {B} (hB : ∀ x, rho0 * pot (ib (side * n)) x ≤ B) : Low (N + 1) (up + 1) n (E0 - B) := by
  intro φ h
  --> φ : Cf (N + 1) → ℝ;  h : Adm (up + 1) (side * ↑n) φ
  --> ⊢ (E0 - B) * ∫ (x : Cf (N + 1)), φ x ^ 2 ≤ energy (coulomb n) φ
  have k (y) : Adm up (side * n) fun x : Cf N => φ (Fin.cons y x) := by
    refine ⟨h.s.comp (contDiff_pi.2 (Fin.cases contDiff_const fun i => contDiff_apply ℝ _ i)),
      fun x e i => h.z _ e i.succ, fun i j a b x => ?_⟩
    --> i j : Fin N;  a : i ≠ j;  b : ↑i < up ↔ ↑j < up;  x : Fin N → Space
    --> ⊢ φ (Fin.cons y (x ∘ ⇑(Equiv.swap i j))) = -φ (Fin.cons y x)
    rw [← h.a i.succ j.succ (by simpa) (by simpa)]; congr 1; funext m
    --> m : Fin (N + 1)
    --> ⊢ Fin.cons y (x ∘ ⇑(Equiv.swap i j)) m = (Fin.cons y x ∘ ⇑(Equiv.swap i.succ j.succ)) m
    refine Fin.cases ?_ (fun m => ?_) m
    --> ⊢ Fin.cons y (x ∘ ⇑(Equiv.swap i j)) 0 = (Fin.cons y x ∘ ⇑(Equiv.swap i.succ j.succ)) 0
    · simp [Equiv.swap_apply_of_ne_of_ne (Fin.succ_ne_zero i).symm (Fin.succ_ne_zero j).symm]
    --> m : Fin N
    --> ⊢ Fin.cons y (x ∘ ⇑(Equiv.swap i j)) m.succ = (Fin.cons y x ∘ ⇑(Equiv.swap i.succ j.succ)) m.succ
    · simp [(Fin.succ_injective _).swap_apply]
  have I := (h.hasI n).sub (h.sq.mul (E0 - B))
  --> I : HasI volume (fun x => dens n φ x - (E0 - B) * φ x ^ 2) (energy (coulomb n) φ - (E0 - B) * ∫ (x : Cf (N + 1)), φ x ^ 2)
  have mp := (volume_preserving_piFinSuccAbove (fun _ : Fin (N + 1) => Space) 0).symm
  --> mp : MeasurePreserving (⇑(MeasurableEquiv.piFinSuccAbove (fun x => Space) 0).symm) volume volume
  have I2 := mp.integrable_comp_of_integrable I.1
  --> I2 : Integrable ((fun x => dens n φ x - (E0 - B) * φ x ^ 2) ∘ ⇑(MeasurableEquiv.piFinSuccAbove (fun x => Space) 0).symm) volume
  rw [← sub_nonneg, ← I.2, ← mp.integral_comp']
  --> ⊢ 0 ≤ ∫ (x : Space × (Fin N → Space)), dens n φ ((MeasurableEquiv.piFinSuccAbove (fun x => Space) 0).symm x) - (E0 - B) * φ ((MeasurableEquiv.piFinSuccAbove (fun x => Space) 0).symm x) ^ 2 ∂volume
  refine le_of_le_of_eq (integral_nonneg_of_ae (I2.prod_right_ae.mono fun y hy => ?_)) (integral_prod _ I2).symm
  --> y : Space
  --> hy : Integrable (fun y_1 => ((fun x => dens n φ x - (E0 - B) * φ x ^ 2) ∘ ⇑(MeasurableEquiv.piFinSuccAbove (fun x => Space) 0).symm) (y, y_1)) volume
  --> ⊢ 0 y ≤ ∫ (y_1 : Fin N → Space), ((fun x => dens n φ x - (E0 - B) * φ x ^ 2) ∘ ⇑…) (y, y_1)
  refine (sub_nonneg.2 (H _ (k y))).trans ((((k y).hasI n).sub ((k y).sq.mul E0)).le ⟨hy, rfl⟩ fun x => ?_)
  --> x : Cf N  ⊢ dens n (fun x => φ (Fin.cons y x)) x - E0 * φ (Fin.cons y x) ^ 2 ≤ … (y, x)
  have d (i v) : fderiv ℝ (fun x : Cf N => φ (Fin.cons y x)) x (Pi.single i v) = fderiv ℝ φ (Fin.cons y x) (Pi.single i.succ v) := by
    rw [← ((k y).s.differentiable (by simp) _).lineDeriv_eq_fderiv, ← (h.s.differentiable (by simp) _).lineDeriv_eq_fderiv]
    --> ⊢ lineDeriv ℝ (fun x => φ (Fin.cons y x)) x (Pi.single i v) = lineDeriv ℝ φ (Fin.cons y x) (Pi.single i.succ v)
    unfold lineDeriv; congr 1; ext t; beta_reduce; congr 1; funext m
    --> t : ℝ;  m : Fin (N + 1)
    --> ⊢ Fin.cons y (x + t • Pi.single i v) m = (Fin.cons y x + t • Pi.single i.succ v) m
    refine Fin.cases ?_ (fun m => ?_) m <;> simp [Pi.single_apply, (Fin.succ_ne_zero i).symm]
  have e : (MeasurableEquiv.piFinSuccAbove (fun _ : Fin (N + 1) => Space) 0).symm (y, x) = Fin.cons y x := Fin.insertNth_zero' y x
  --> e : (MeasurableEquiv.piFinSuccAbove (fun x => Space) 0).symm (y, x) = Fin.cons y x
  have p {N} (x : Cf N) := sum_pairs (fun i j => cou (x i - x j)) fun i j => by simp [cou, norm_sub_rev]
  --> p : ∀ {N : ℕ} (x : Cf N), ∑ i, ∑ j, cou (x i - x j) = ∑ i, cou (x i - x i) + 2 * ∑ i, ∑ j < i, cou (x i - x j)
  have p1 := p x; have p2 := p (Fin.cons y x)
  --> p1 : ∑ i, ∑ j, cou (x i - x j) = ∑ i, cou (x i - x i) + 2 * ∑ i, ∑ j < i, cou (x i - x j)
  --> p2 : ∑ i, ∑ j, cou (Fin.cons y x i - Fin.cons y x j) = ∑ i, cou (Fin.cons y x i - Fin.cons y x i) + 2 * ∑ i, ∑ j < i, cou (Fin.cons y x i - Fin.cons y x j)
  conv_lhs at p2 => simp only [Fin.sum_univ_succ, sum_add_distrib, Fin.cons_succ]
  --> p2 : cou (Fin.cons y x 0 - Fin.cons y x 0) + ∑ x_1, cou (x x_1 - Fin.cons y x 0) + (∑ x_1, cou (Fin.cons y x 0 - x x_1) + ∑ x_1, ∑ x_2, cou (x x_1 - x x_2)) = …
  simp only [sub_self, show cou 0 = 0 by simp [cou], sum_const_zero, Fin.cons_zero] at p1 p2
  --> p1 : ∑ i, ∑ j, cou (x i - x j) = 0 + 2 * ∑ i, ∑ j < i, cou (x i - x j)
  --> p2 : 0 + ∑ x_1, cou (x x_1 - y) + (∑ x_1, cou (y - x x_1) + ∑ x_1, ∑ x_2, cou (x x_1 - x x_2)) = 0 + …
  have c : coulomb n x - B ≤ coulomb n (Fin.cons y x) := by
    have a : 0 ≤ ∑ i, cou (y - x i) + ∑ i, cou (x i - y) := by unfold cou; /-> ⊢ 0 ≤ ∑ i, 1 / ‖y - x i‖ + ∑ i, 1 / ‖x i - y‖ -/ positivity
    rw [coulomb_pot, coulomb_pot, Fin.sum_univ_succ fun i => rho0 * _]
    --> ⊢ (∑ i, ∑ j < i, cou (x i - x j) - ∑ i, rho0 * pot (ib (side * ↑n)) (x i) + rho0 ^ 2 / 2 * ∫ (z : Space), ib (side * ↑n) z * pot (ib (side * ↑n)) z) - B ≤ ∑ i, ∑ j < i, cou (Fin.cons y x i - Fin.cons y x j) - (rho0 * pot (ib (side * ↑n)) (Fin.cons y x 0) + ∑ i, rho0 * pot (ib (side * ↑n)) (Fin.cons y x i.succ)) + rho0 ^ 2 / 2 * ∫ (z : Space), ib (side * ↑n) z * pot (ib (side * ↑n)) z
    simp only [Fin.cons_succ, Fin.cons_zero]; /-> ⊢ … ≤ … - (rho0 * pot (ib (side * ↑n)) y + ∑ i, rho0 * pot (ib (side * ↑n)) (x i)) + … -/ linarith [hB y]
  simp only [comp, e, dens, d, Fin.sum_univ_succ (n := N)]
  --> ⊢ 1 / 2 * ∑ x_1, ∑ x_2, (fderiv ℝ φ (Fin.cons y x)) (Pi.single x_1.succ (ev x_2)) ^ 2 + coulomb n x * φ (Fin.cons y x) ^ 2 - E0 * φ (Fin.cons y x) ^ 2 ≤ 1 / 2 * (∑ x_1, (fderiv ℝ φ (Fin.cons y x)) (Pi.single 0 (ev x_1)) ^ 2 + ∑ x_1, ∑ x_2, (fderiv ℝ φ (Fin.cons y x)) (Pi.single x_1.succ (ev x_2)) ^ 2) + coulomb n (Fin.cons y x) * φ (Fin.cons y x) ^ 2 - (E0 - B) * φ (Fin.cons y x) ^ 2
  linarith [mul_le_mul_of_nonneg_right c (sq_nonneg (φ (Fin.cons y x))),
    show 0 ≤ ∑ k, fderiv ℝ φ (Fin.cons y x) (Pi.single 0 (ev k)) ^ 2 by positivity]

lemma Low.cplx (H : Low N up n E0) {Ψ : Cf N → ℂ} (s : ContDiff ℝ (⊤ : ℕ∞) Ψ) (z : ∀ x, Ψ x ≠ 0 → ∀ i, x i ∈ box (side * n))
    (a : ∀ i j : Fin N, i ≠ j → (i.val < up ↔ j.val < up) → ∀ x, Ψ (x ∘ Equiv.swap i j) = -Ψ x)
    (one : HasI volume (‖Ψ ·‖ ^ 2) 1) {E}
    (e : HasI volume (fun x => 1 / 2 * (∑ i, ∑ k, ‖fderiv ℝ Ψ x (Pi.single i (ev k))‖ ^ 2) + coulomb n x * ‖Ψ x‖ ^ 2) E) :
    E0 ≤ E := by
  have k (T : ℂ →L[ℝ] ℝ) : Adm up (side * n) (T ∘ Ψ) :=
    ⟨T.contDiff.comp s, fun x h => z x fun e => h (by simp [e]), fun i j b c x => by simp [a i j b c]⟩
  have d (T : ℂ →L[ℝ] ℝ) (x) := (T.hasFDerivAt.comp x (s.differentiable (by simp) x).hasFDerivAt).fderiv
  --> d : ∀ (T : ℂ →L[ℝ] ℝ) (x : Cf N), fderiv ℝ (⇑T ∘ Ψ) x = T ∘SL fderiv ℝ Ψ x
  have e1 := one.2.symm.trans (((k Complex.reCLM).sq.add (k Complex.imCLM).sq).congr
    (fun x => by simp [Complex.sq_norm, Complex.normSq_apply]; ring) rfl).2
  --> e1 : 1 = (∫ (x : Cf N), (⇑Complex.reCLM ∘ Ψ) x ^ 2) + ∫ (x : Cf N), (⇑Complex.imCLM ∘ Ψ) x ^ 2
  have e2 := (((k Complex.reCLM).hasI n).add ((k Complex.imCLM).hasI n)).le e fun x => by
    --> x : Cf N
    --> ⊢ dens n (⇑Complex.reCLM ∘ Ψ) x + dens n (⇑Complex.imCLM ∘ Ψ) x ≤ 1 / 2 * ∑ i, ∑ k, ‖(fderiv ℝ Ψ x) (Pi.single i (ev k))‖ ^ 2 + coulomb n x * ‖Ψ x‖ ^ 2
    simp only [dens, d]; simp [Complex.sq_norm, Complex.normSq_apply, ← pow_two, sum_add_distrib]; /-> ⊢ 2⁻¹ * ∑ x_1, ∑ x_2, ((fderiv ℝ Ψ x) (Pi.single x_1 (ev x_2))).re ^ 2 + coulomb n x * (Ψ x).re ^ 2 + (2⁻¹ * ∑ x_1, ∑ x_2, ((fderiv ℝ Ψ x) (Pi.single x_1 (ev x_2))).im ^ 2 + coulomb n x * (Ψ x).im ^ 2) ≤ 2⁻¹ * (∑ x_1, ∑ x_2, ((fderiv ℝ Ψ x) (Pi.single x_1 (ev x_2))).re ^ 2 + ∑ x_1, ∑ x_2, ((fderiv ℝ Ψ x) (Pi.single x_1 (ev x_2))).im ^ 2) + coulomb n x * ((Ψ x).re ^ 2 + (Ψ x).im ^ 2) -/ linarith
  --> e2 : energy (coulomb n) (⇑Complex.reCLM ∘ Ψ) + energy (coulomb n) (⇑Complex.imCLM ∘ Ψ) ≤ E
  linear_combination H _ (k Complex.reCLM) + H _ (k Complex.imCLM) + e2 + E0 * e1

lemma marg2 {f : Fin N → Space → ℂ} (hf : ∀ i, Integrable (f i)) {i j : Fin N} (hij : i ≠ j) {F : Space → Space → ℂ}
    (hF : Integrable (fun z => f i z.1 * f j z.2 * F z.1 z.2) v2) :
    Integrable (fun x : Cf N => (∏ m, f m (x m)) * F (x i) (x j)) ∧
    ∫ x : Cf N, (∏ m, f m (x m)) * F (x i) (x j) =
      (∫ z, f i z.1 * f j z.2 * F z.1 z.2 ∂v2) * ∏ m, if m = i ∨ m = j then 1 else ∫ y, f m y := by
  obtain _ | N := N
  --> f : Fin 0 → Space → ℂ;  hf : ∀ (i : Fin 0), Integrable (f i) volume;  i j : Fin 0
  --> ⊢ … ∧ ∫ (x : Cf 0), (∏ m, f m (x m)) * F (x i) (x j) = …
  · exact i.elim0
  --> f : Fin (N + 1) → Space → ℂ;  hf : ∀ (i : Fin (N + 1)), Integrable (f i) volume;  i j : Fin (N + 1)
  --> ⊢ … ∧ ∫ (x : Cf (N + 1)), (∏ m, f m (x m)) * F (x i) (x j) = …
  obtain ⟨j, rfl⟩ := Fin.exists_succAbove_eq hij.symm
  --> j : Fin N;  hij : i ≠ i.succAbove j
  --> hF : Integrable (fun z => f i z.1 * f (i.succAbove j) z.2 * F z.1 z.2) v2
  --> ⊢ Integrable (fun x => (∏ m, f m (x m)) * F (x i) (x (i.succAbove j))) volume ∧ ∫ (x : Cf (N + 1)), (∏ m, f m (x m)) * F (x i) (x (i.succAbove j)) = (∫ (z : Space × Space), f i z.1 * f (i.succAbove j) z.2 * F z.1 z.2 ∂v2) * ∏ m, if m = i ∨ m = i.succAbove j then 1 else ∫ (y : Space), f m y
  obtain _ | N := N
  --> f : Fin (0 + 1) → Space → ℂ;  hf : ∀ (i : Fin (0 + 1)), Integrable (f i) volume;  i : Fin (0 + 1)
  --> j : Fin 0  ⊢ … ∧ ∫ (x : Cf (0 + 1)), … = …
  · exact j.elim0
  --> f : Fin (N + 1 + 1) → Space → ℂ;  hf : ∀ (i : Fin (N + 1 + 1)), Integrable (f i) volume
  --> i : Fin (N + 1 + 1);  j : Fin (N + 1)  ⊢ … ∧ ∫ (x : Cf (N + 1 + 1)), … = …
  let T : Cf (N + 2) ≃ᵐ (Space × Space) × Cf N := ((MeasurableEquiv.piFinSuccAbove _ i).trans
    ((MeasurableEquiv.refl _).prodCongr (MeasurableEquiv.piFinSuccAbove (fun _ => Space) j))).trans MeasurableEquiv.prodAssoc.symm
  have mp : MeasurePreserving T volume (v2.prod volume) := (measurePreserving_prodAssoc volume volume volume).symm.comp
    (((MeasurePreserving.id volume).prod (volume_preserving_piFinSuccAbove (fun _ => Space) j)).comp
      (volume_preserving_piFinSuccAbove (fun _ => Space) i))
  have I := hF.mul_prod (Integrable.fintype_prod fun m => hf (i.succAbove (j.succAbove m)))
  --> I : Integrable (fun z => f i z.1.1 * f (i.succAbove j) z.1.2 * F z.1.1 z.1.2 * ∏ i_1, f (i.succAbove (j.succAbove i_1)) (z.2 i_1)) (v2.prod (Measure.pi fun m => volume))
  have e (x : Cf (N + 2)) : (∏ m, f m (x m)) * F (x i) (x (i.succAbove j)) =
      f i (x i) * f (i.succAbove j) (x (i.succAbove j)) * F (x i) (x (i.succAbove j)) *
        ∏ m, f (i.succAbove (j.succAbove m)) (x (i.succAbove (j.succAbove m))) := by
    rw [Fin.prod_univ_succAbove _ i, Fin.prod_univ_succAbove _ j]; /-> ⊢ f i (x i) * (… * ∏ i_1, f (i.succAbove (j.succAbove i_1)) (x (i.succAbove (j.succAbove i_1)))) * F (x i) (x (i.succAbove j)) = f i (x i) * f (i.succAbove j) (x (i.succAbove j)) * F (x i) (x (i.succAbove j)) * … -/ ring
  simp only [e]
  --> ⊢ Integrable (fun x => f i (x i) * f (i.succAbove j) (x (i.succAbove j)) * F (x i) (x (i.succAbove j)) * ∏ m, f (i.succAbove (j.succAbove m)) (x (i.succAbove (j.succAbove m)))) volume ∧ ∫ (x : Cf (N + 1 + 1)), f i (x i) * f (i.succAbove j) (x (i.succAbove j)) * F (x i) (x (i.succAbove j)) * ∏ m, f (i.succAbove (j.succAbove m)) (x (i.succAbove (j.succAbove m))) = …
  refine ⟨mp.integrable_comp_of_integrable I, ((mp.integral_comp' _).trans (integral_prod_mul
    (fun z : Space × Space => f i z.1 * f (i.succAbove j) z.2 * F z.1 z.2)
    fun x : Cf N => ∏ m, f (i.succAbove (j.succAbove m)) (x m))).trans ?_⟩
  --> ⊢ (∫ (x : Space × Space), f i x.1 * f (i.succAbove j) x.2 * F x.1 x.2 ∂v2) * ∫ (y : Cf N), ∏ m, f (i.succAbove (j.succAbove m)) (y m) ∂volume = …
  rw [integral_fintype_prod_volume_eq_prod, Fin.prod_univ_succAbove _ i, Fin.prod_univ_succAbove _ j]; /-> ⊢ … * ∏ i_1, ∫ (x : Space), f (i.succAbove (j.succAbove i_1)) x = … * ((if i = i ∨ i = i.succAbove j then 1 else ∫ (y : Space), f i y) * ((if i.succAbove j = i ∨ i.succAbove j = i.succAbove j then 1 else ∫ (y : Space), f (i.succAbove j) y) * ∏ i_1, if i.succAbove (j.succAbove i_1) = i ∨ i.succAbove (j.succAbove i_1) = i.succAbove j then 1 else ∫ (y : Space), f (i.succAbove (j.succAbove i_1)) y)) -/ simp

variable {Ω : Type*} [Fintype Ω] {c : Ω → ℂ} {mom : Ω → Fin N → Z3}
/-- A normalised, antisymmetric combination of plane waves, with no total momentum. -/
structure Ds (up : ℕ) (c : Ω → ℂ) (mom : Ω → Fin N → Z3) : Prop where
  inj : Injective mom
  one : ∑ a, ‖c a‖ ^ 2 = 1
  tot : ∀ a, c a ≠ 0 → ∑ i, mom a i = 0
  anti : ∀ i j : Fin N, i ≠ j → (i.val < up ↔ j.val < up) → ∀ a, ∃ b, mom b = mom a ∘ Equiv.swap i j ∧ c b = -c a
def wave (c : Ω → ℂ) (mom : Ω → Fin N → Z3) (f : Fin N → Z3 → Space → ℂ) (x : Cf N) : ℂ :=
  ∑ a, c a * ∏ i, f i (mom a i) (x i)
def Cq {τ : Type*} [Fintype τ] [DecidableEq τ] (c : Ω → ℂ) (mom : Ω → τ → Z3) (i j : τ) (q : Z3) : ℂ :=
  ∑ a, ∑ b, if mom a + Pi.single i q = mom b + Pi.single j q then conj (c a) * c b else 0
lemma wave_mul (f g : Fin N → Z3 → Space → ℂ) (x) : conj (wave c mom f x) * wave c mom g x =
    ∑ a, ∑ b, conj (c a) * c b * ∏ i, conj (f i (mom a i) (x i)) * g i (mom b i) (x i) := by
  simp only [wave, map_sum, sum_mul_sum, prod_mul_distrib, map_mul, map_prod, mul_mul_mul_comm (conj (c _))]
abbrev ob (χ : Space → ℝ) (l : ℝ) (m : Z3) : Space → ℂ := orb χ (vec (2 * π / l) m)

lemma one_body (w : Win L l χ) (d : Ds up c mom) (i : Fin N) {u v : Z3 → Space → ℂ} (hu : ∀ m, Nice (u m)) (hv : ∀ m, Nice (v m)) :
    HasI volume (fun x => (conj (wave c mom (update (fun _ => ob χ l) i u) x) * wave c mom (update (fun _ => ob χ l) i v) x).re)
      (∑ a, ‖c a‖ ^ 2 * (ip (u (mom a i)) (v (mom a i))).re) := by
  have n {u : Z3 → Space → ℂ} (hu : ∀ m, Nice (u m)) (j m) : Nice (update (fun _ => ob χ l) i u j m) := by
    rw [update_apply]; split; /-> h✝ : j = i  ⊢ Nice (u m) -/ exacts [hu m, w.no _]
  --> n : ∀ {u : Z3 → Space → ℂ}, (∀ (m : Z3), Nice (u m)) → ∀ (j : Fin N) (m : Z3), Nice (update (fun x => ob χ l) i u j m)
  have I (a b) := (Integrable.fintype_prod fun j => (n hu j (mom a j)).ipi (n hv j (mom b j))).const_mul (conj (c a) * c b)
  --> I : ∀ (a b : Ω), Integrable (fun x => (starRingEnd ℂ) (c a) * c b * ∏ i_1, (starRingEnd ℂ) (update (fun x => ob χ l) i u i_1 (mom a i_1) (x i_1)) * update (fun x => ob χ l) i v i_1 (mom b i_1) (x i_1)) (Measure.pi fun j => volume)
  simp only [wave_mul, Complex.re_sum]
  --> ⊢ HasI volume (fun x => ∑ x_1, ∑ i_1, ((starRingEnd ℂ) (c x_1) * c i_1 * ∏ i_2, (starRingEnd ℂ) (update (fun x => ob χ l) i u i_2 (mom x_1 i_2) (x i_2)) * update (fun x => ob χ l) i v i_2 (mom i_1 i_2) (x i_2)).re) …
  refine HasI.sum _ fun a _ => (HasI.sum univ fun b _ => ⟨(I a b).re, integral_re (I a b)⟩).congr (fun _ => rfl) ?_
  --> a : Ω;  x✝ : a ∈ univ
  --> ⊢ ∑ i_1, RCLike.re (∫ (x : Fin N → Space), (starRingEnd ℂ) (c a) * c i_1 * ∏ i_2, (starRingEnd ℂ) (update (fun x => ob χ l) i u i_2 (mom a i_2) (x i_2)) * … ∂Measure.pi fun j => volume) = …
  simp only [integral_const_mul]
  --> ⊢ ∑ x, RCLike.re ((starRingEnd ℂ) (c a) * c x * ∫ (a_1 : Fin N → Space), ∏ i_1, (starRingEnd ℂ) (update (fun x => ob χ l) i u i_1 (mom a i_1) (a_1 i_1)) * update (fun x => ob χ l) i v i_1 (mom x i_1) (a_1 i_1) ∂Measure.pi fun j => volume) = …
  have e (b) := integral_fintype_prod_eq_prod (μ := fun _ => volume) fun j x =>
    conj (update (fun _ => ob χ l) i u j (mom a j) x) * update (fun _ => ob χ l) i v j (mom b j) x
  --> e : ∀ (b : Ω), (∫ (x : Fin N → Space), ∏ i_1, (starRingEnd ℂ) (update (fun x => ob χ l) i u i_1 (mom a i_1) (x i_1)) * update (fun x => ob χ l) i v i_1 (mom b i_1) (x i_1) ∂Measure.pi fun x => volume) = ∏ i_1, ∫ (x : Space), (starRingEnd ℂ) (update (fun x => ob χ l) i u i_1 (mom a i_1) x) * update (fun x => ob χ l) i v i_1 (mom b i_1) x ∂volume
  simp only [e]; rw [sum_eq_single a _ (by simp)]
  --> ⊢ RCLike.re ((starRingEnd ℂ) (c a) * c a * ∏ i_1, ∫ (x : Space), (starRingEnd ℂ) (update (fun x => ob χ l) i u i_1 (mom a i_1) x) * update (fun x => ob χ l) i v i_1 (mom a i_1) x ∂volume) = …
  · rw [prod_eq_single i (fun j _ h => by simpa [h, ip] using w.orth (mom a j) (mom a j)) (by simp),
      Complex.conj_mul', ← Complex.ofReal_pow]; /-> ⊢ RCLike.re (↑(‖c a‖ ^ 2) * ∫ (x : Space), (starRingEnd ℂ) (update (fun x => ob χ l) i u i (mom a i) x) * update (fun x => ob χ l) i v i (mom a i) x ∂volume) = … -/ simp [ip, -Complex.ofReal_pow]
  --> ⊢ ∀ b ∈ univ, b ≠ a → RCLike.re ((starRingEnd ℂ) (c a) * c b * ∏ i_1, ∫ (x : Space), (starRingEnd ℂ) (update (fun x => ob χ l) i u i_1 (mom a i_1) x) * update (fun x => ob χ l) i v i_1 (mom b i_1) x ∂volume) = 0
  intro b _ h
  --> b : Ω;  a✝ : b ∈ univ;  h : b ≠ a
  by_cases ha : c a = 0; /-> ha : c a = 0 -/ · simp [ha]
  --> ha : ¬c a = 0
  by_cases hb : c b = 0; /-> hb : c b = 0 -/ · simp [hb]
  --> hb : ¬c b = 0
  obtain ⟨j, h1, h2⟩ : ∃ j ≠ i, mom a j ≠ mom b j := by
    contrapose! h
    --> h : ∀ (j : Fin N), j ≠ i → mom a j = mom b j  ⊢ b = a
    have t := (d.tot b hb).trans (d.tot a ha).symm
    --> t : ∑ i, mom b i = ∑ i, mom a i
    rw [← add_sum_erase _ _ (mem_univ i), ← add_sum_erase _ _ (mem_univ i),
      sum_congr rfl fun j hj => h j (ne_of_mem_erase hj), add_left_inj] at t
    --> t : mom b i = mom a i
    exact d.inj (funext fun j => by by_cases k : j = i; /-> j : Fin N;  k : j = i  ⊢ mom b j = mom a j -/ exacts [k ▸ t, (h j k).symm])
  rw [prod_eq_zero (mem_univ j) (by simpa [h1, h2, ip] using w.orth (mom a j) (mom b j))]; /-> ⊢ RCLike.re ((starRingEnd ℂ) (c a) * c b * 0) = 0 -/ simp

lemma wave_pot (w : Win L l χ) (d : Ds up c mom) (i : Fin N) {G : Space → ℝ} (hG : Bm G) :
    HasI volume (fun x => G (x i) * ‖wave c mom (fun _ => ob χ l) x‖ ^ 2) (∫ x, χ x ^ 2 * G x) := by
  refine (one_body w d i (u := ob χ l) (v := fun m x => G x * ob χ l m x) (fun _ => w.no _)
    fun _ => (w.no _).mul hG.ofReal).congr (fun x => ?_) ?_
  --> x : Cf N
  --> ⊢ ((starRingEnd ℂ) (wave c mom (update (fun x => ob χ l) i (ob χ l)) x) * wave c mom (update (fun x => ob χ l) i fun m x => ↑(G x) * ob χ l m x) x).re = …
  · have : wave c mom (update (fun _ => ob χ l) i fun m x => G x * ob χ l m x) x = G (x i) * wave c mom (fun _ => ob χ l) x := by
      simp only [wave, mul_sum, ← mul_prod_erase _ _ (mem_univ i)]; congr 1; ext a
      --> a : Ω
      --> ⊢ c a * (update (fun x => ob χ l) i (fun m x => ↑(G x) * ob χ l m x) i (mom a i) (x i) * ∏ i_1 ∈ univ.erase i, update (fun x => ob χ l) i (fun m x => ↑(G x) * ob χ l m x) i_1 (mom a i_1) (x i_1)) = ↑(G (x i)) * (c a * (ob χ l (mom a i) (x i) * ∏ x_1 ∈ univ.erase i, ob χ l (mom a x_1) (x x_1)))
      rw [prod_congr rfl fun j h => by rw [update_of_ne (ne_of_mem_erase h)]]; simp; /-> ⊢ c a * (↑(G (x i)) * ob χ l (mom a i) (x i) * ∏ j ∈ univ.erase i, ob χ l (mom a j) (x j)) = ↑(G (x i)) * (c a * (ob χ l (mom a i) (x i) * ∏ j ∈ univ.erase i, ob χ l (mom a j) (x j))) -/ ring
    --> this : wave c mom (update (fun x => ob χ l) i fun m x => ↑(G x) * ob χ l m x) x = ↑(G (x i)) * wave c mom (fun x => ob χ l) x
    rw [this, update_eq_self i fun _ => ob χ l, mul_left_comm, Complex.conj_mul']; /-> ⊢ (↑(G (x i)) * ↑‖wave c mom (fun x => ob χ l) x‖ ^ 2).re = G (x i) * ‖wave c mom (fun x => ob χ l) x‖ ^ 2 -/ norm_cast
  --> ⊢ ∑ a, ‖c a‖ ^ 2 * (ip (ob χ l (mom a i)) fun x => ↑(G x) * ob χ l (mom a i) x).re = ∫ (x : Space), χ x ^ 2 * G x
  · have this (m) : ip (ob χ l m) (fun x => G x * ob χ l m x) = (∫ x, χ x ^ 2 * G x : ℝ) := by
      rw [ip, ← integral_complex_ofReal]; congr 1; ext x; rw [mul_left_comm, orb_mul]; /-> x : Space  ⊢ ↑(G x) * (ex (dot ((vec (2 * π / l)) m - (vec (2 * π / l)) m) x) * ↑(χ x ^ 2)) = ↑(χ x ^ 2 * G x) -/ simp [mul_comm]
    simp only [this, ← sum_mul, d.one, one_mul, Complex.ofReal_re]

lemma orb_cd (w : Win L l χ) (p) : ContDiff ℝ (⊤ : ℕ∞) (orb χ p) :=
  (((Complex.ofRealCLM.contDiff.comp (innerSL ℝ p).contDiff).mul contDiff_const).cexp).mul (Complex.ofRealCLM.contDiff.comp w.s)
lemma wave_cd (w : Win L l χ) (a) : ContDiff ℝ (⊤ : ℕ∞) fun x : Cf N => ∏ i, ob χ l (mom a i) (x i) :=
  contDiff_prod fun i _ => (orb_cd w _).comp (contDiff_apply ℝ _ i)

lemma wave_kin (w : Win L l χ) (d : Ds up c mom) (i : Fin N) (k) :
    HasI volume (fun x => ‖fderiv ℝ (wave c mom fun _ => ob χ l) x (Pi.single i (ev k))‖ ^ 2)
      (∑ a, ‖c a‖ ^ 2 * vec (2 * π / l) (mom a i) k ^ 2 + ∫ x, fderiv ℝ χ x (ev k) ^ 2) := by
  have e (p x : Space) : fderiv ℝ (orb χ p) x (ev k) = ex (dot p x) * (fderiv ℝ χ x (ev k) + (p k * χ x : ℝ) * Complex.I) := by
    have : HasFDerivAt (orb χ p) _ x := (((Complex.ofRealCLM.comp (innerSL ℝ p)).hasFDerivAt.mul_const Complex.I).cexp).mul
      (Complex.ofRealCLM.hasFDerivAt.comp x (w.s.differentiable (by simp) x).hasFDerivAt)
    --> this : HasFDerivAt (orb χ p) (Complex.exp ((Complex.ofRealCLM ∘SL (innerSL ℝ) p) x * Complex.I) • Complex.ofRealCLM ∘SL fderiv ℝ χ x + ↑(χ x) • Complex.exp ((Complex.ofRealCLM ∘SL (innerSL ℝ) p) x * Complex.I) • Complex.I • Complex.ofRealCLM ∘SL (innerSL ℝ) p) x
    rw [this.fderiv]; simp [ex, dot, EuclideanSpace.inner_single_right]; /-> ⊢ Complex.exp (↑(inner ℝ p x) * Complex.I) * ↑((fderiv ℝ χ x) (ev k)) + ↑(χ x) * (Complex.exp (↑(inner ℝ p x) * Complex.I) * (Complex.I * ↑(p.ofLp k))) = Complex.exp (↑(inner ℝ p x) * Complex.I) * (↑((fderiv ℝ χ x) (ev k)) + ↑(p.ofLp k) * ↑(χ x) * Complex.I) -/ ring
  have c1 := (w.s.continuous_fderiv (by simp)).clm_apply (continuous_const (y := ev k))
  --> c1 : Continuous fun x => (fderiv ℝ χ x) (ev k)
  have c2 := w.cs.fderiv_apply ℝ (ev k)
  --> c2 : HasCompactSupport fun x => (fderiv ℝ χ x) (ev k)
  have n : Nice fun x => fderiv ℝ χ x (ev k) := ⟨⟨c1.measurable, c2.exists_bound_of_continuous c1⟩, c1.integrable_of_hasCompactSupport c2⟩
  have nu (m) : Nice fun x => fderiv ℝ (ob χ l m) x (ev k) := by
    simp only [e]; /-> ⊢ Nice fun x => ex (dot ((vec (2 * π / l)) m) x) * (↑((fderiv ℝ χ x) (ev k)) + ↑(((vec (2 * π / l)) m).ofLp k * χ x) * Complex.I) -/ exact (n.ofReal.add ((w.n.mul (Bm.const _)).ofReal.mul' (Bm.const _))).mul (Bm.ex (by fun_prop))
  refine (one_body w d i nu nu).congr (fun x => ?_) ?_
  --> x : Cf N
  --> ⊢ ((starRingEnd ℂ) (wave c mom (update (fun x => ob χ l) i fun m x => (fderiv ℝ (ob χ l m) x) (ev k)) x) * wave c mom (update (fun x => ob χ l) i fun m x => (fderiv ℝ (ob χ l m) x) (ev k)) x).re = …
  · rw [Complex.conj_mul', ← Complex.ofReal_pow, Complex.ofReal_re]; congr 2
    --> ⊢ wave c mom (update (fun x => ob χ l) i fun m x => (fderiv ℝ (ob χ l m) x) (ev k)) x = (fderiv ℝ (wave c mom fun x => ob χ l) x) (Pi.single i (ev k))
    have D (a) := (wave_cd (mom := mom) w a).differentiable (by simp) x
    --> D : ∀ (a : Ω), DifferentiableAt ℝ (fun x => ∏ i, ob χ l (mom a i) (x i)) x
    unfold wave; rw [fderiv_fun_sum fun a _ => (D a).const_mul _, ContinuousLinearMap.sum_apply]; congr 1; ext a
    --> a : Ω
    --> ⊢ c a * ∏ i_1, update (fun x => ob χ l) i (fun m x => (fderiv ℝ (ob χ l m) x) (ev k)) i_1 (mom a i_1) (x i_1) = (fderiv ℝ (fun y => c a * ∏ i, ob χ l (mom a i) (y i)) x) (Pi.single i (ev k))
    rw [fderiv_const_mul (D a), ContinuousLinearMap.smul_apply, smul_eq_mul,
      fderiv_pr (f := fun i => ob χ l (mom a i)) fun _ => (orb_cd w _).differentiable (by simp)]
    --> ⊢ … = c a * ∏ j, update (fun i => ob χ l (mom a i)) i (fun x => (fderiv ℝ (ob χ l (mom a i)) x) (ev k)) j (x j)
    congr 2; ext j; /-> j : Fin N  ⊢ update (fun x => ob χ l) i … j (mom a j) (x j) = … -/ by_cases h : j = i <;> simp [update_apply, h]
  --> ⊢ ∑ a, ‖c a‖ ^ 2 * (ip (fun x => (fderiv ℝ (ob χ l (mom a i)) x) (ev k)) fun x => (fderiv ℝ (ob χ l (mom a i)) x) (ev k)).re = … + …
  · have this (m) : ns (fun x => fderiv ℝ (ob χ l m) x (ev k)) = vec (2 * π / l) m k ^ 2 * 1 + ∫ x, ‖fderiv ℝ χ x (ev k)‖ ^ 2 :=
      (((w.one.mul _).add ⟨n.sq, rfl⟩).congr (fun x => by
        --> m : Z3;  x : Space
        --> ⊢ ((vec (2 * π / l)) m).ofLp k ^ 2 * χ x ^ 2 + ‖(fderiv ℝ χ x) (ev k)‖ ^ 2 = ‖(fun x => (fderiv ℝ (ob χ l m) x) (ev k)) x‖ ^ 2
        simp only [e, norm_mul, norm_ex, one_mul, Complex.sq_norm, Complex.normSq_add_mul_I, Real.norm_eq_abs, sq_abs]; ring) rfl).2
    simp only [ip_self, this, Complex.ofReal_re, mul_add, sum_add_distrib, ← sum_mul, d.one, mul_one, one_mul, Real.norm_eq_abs, sq_abs]

def Jc (χ : Space → ℝ) (q : Space) : ℂ := ∫ z, ex (dot q (z.1 - z.2)) * (χ z.1 ^ 2 * χ z.2 ^ 2 * cou (z.1 - z.2) : ℝ) ∂v2
lemma Jc_int (w : Win L l χ) (q) :
    Integrable (fun z => ex (dot q (z.1 - z.2)) * (χ z.1 ^ 2 * χ z.2 ^ 2 * cou (z.1 - z.2) : ℝ)) v2 :=
  (Bm.ex (by fun_prop)).imul (cou_int2 w.n2 w.n2).1.ofReal

lemma wave_pair (w : Win L l χ) (d : Ds up c mom) {i j : Fin N} (hij : i ≠ j) {S : Finset Z3} (hS : ∀ a b, mom b i - mom a i ∈ S) :
    HasI volume (fun x => cou (x i - x j) * ‖wave c mom (fun _ => ob χ l) x‖ ^ 2)
      (∑ q ∈ S, Cq c mom i j q * Jc χ (vec (2 * π / l) q)).re := by
  have k (a b) : HasI volume (fun x : Cf N => (conj (c a) * c b *
      ((∏ m, conj (ob χ l (mom a m) (x m)) * ob χ l (mom b m) (x m)) * cou (x i - x j))).re)
      (∑ q ∈ S, (if mom a + Pi.single i q = mom b + Pi.single j q then conj (c a) * c b else 0) * Jc χ (vec (2 * π / l) q)).re := by
    obtain ⟨I, E⟩ := marg2 (f := fun m x => conj (ob χ l (mom a m) x) * ob χ l (mom b m) x) (F := fun x y => cou (x - y))
      (fun m => (w.no _).ipi (w.no _)) hij (((Bm.ex (u := fun z : Space × Space =>
        dot (vec (2 * π / l) (mom b i) - vec (2 * π / l) (mom a i)) z.1 + dot (vec (2 * π / l) (mom b j) - vec (2 * π / l) (mom a j)) z.2)
        (by fun_prop)).imul (cou_int2 w.n2 w.n2).1.ofReal).congr (ae_of_all _ fun z => by simp [orb_mul, ex_add]; /-> z : Space × Space  ⊢ (long) -/ ring))
    --> I : Integrable (fun x => (∏ m, (starRingEnd ℂ) (ob χ l (mom a m) (x m)) * ob χ l (mom b m) (x m)) * ↑(cou (x i - x j))) volume
    --> E : ∫ (x : Cf N), (∏ m, (starRingEnd ℂ) (ob χ l (mom a m) (x m)) * ob χ l (mom b m) (x m)) * ↑(cou (x i - x j)) = (∫ (z : Space × Space), (starRingEnd ℂ) (ob χ l (mom a i) z.1) * ob χ l (mom b i) z.1 * ((starRingEnd ℂ) (ob χ l (mom a j) z.2) * ob χ l (mom b j) z.2) * ↑(cou (z.1 - z.2)) ∂v2) * ∏ m, if m = i ∨ m = j then 1 else ∫ (y : Space), (starRingEnd ℂ) (ob χ l (mom a m) y) * ob χ l (mom b m) y
    refine ⟨(I.const_mul _).re, (integral_re (I.const_mul _)).trans (congrArg Complex.re ?_)⟩
    --> ⊢ ∫ (x : Cf N), (starRingEnd ℂ) (c a) * c b * … = ∑ q ∈ S, …
    rw [integral_const_mul, E, sum_eq_single_of_mem _ (hS a b) fun q _ h => by
      --> q : Z3;  x✝ : q ∈ S;  h : q ≠ mom b i - mom a i
      --> ⊢ (if mom a + Pi.single i q = mom b + Pi.single j q then (starRingEnd ℂ) (c a) * c b else 0) * Jc χ ((vec (2 * π / l)) q) = 0
      rw [if_neg fun e => h (eq_sub_of_add_eq' (by simpa [hij] using congrFun e i)), zero_mul]]
    by_cases ha : c a = 0; /-> ha : c a = 0  ⊢ (long) -/ · simp [ha]
    --> ha : ¬c a = 0  ⊢ (long)
    by_cases hb : c b = 0; /-> hb : c b = 0  ⊢ (long) -/ · simp [hb]
    --> hb : ¬c b = 0  ⊢ (long)
    have o := w.orth; simp only [ip] at o; simp only [o]
    --> o : ∀ (a b : Z3), ∫ (x : Space), (starRingEnd ℂ) (orb χ ((vec (2 * π / l)) a) x) * orb χ ((vec (2 * π / l)) b) x = if a = b then 1 else 0
    --> ⊢ (long)
    by_cases h : ∀ m, m ≠ i → m ≠ j → mom a m = mom b m
    --> h : ∀ (m : Fin N), m ≠ i → m ≠ j → mom a m = mom b m  ⊢ (long)
    · have t : mom b j - mom a j = -(mom b i - mom a i) := eq_neg_of_add_eq_zero_right <| by
        --> ⊢ mom b i - mom a i + (mom b j - mom a j) = 0
        rw [← Fintype.sum_eq_add (f := fun m => mom b m - mom a m) i j hij fun m k => by simp [h m k.1 k.2],
          sum_sub_distrib, d.tot a ha, d.tot b hb, sub_self]
      rw [prod_eq_one fun m _ => by grind, if_pos, mul_one, Jc]
      --> ⊢ (starRingEnd ℂ) (c a) * c b * ∫ (z : Space × Space), (starRingEnd ℂ) (ob χ l (mom a i) z.1) * ob χ l (mom b i) z.1 * ((starRingEnd ℂ) (ob χ l (mom a j) z.2) * ob χ l (mom b j) z.2) * ↑(cou (z.1 - z.2)) ∂v2 = (starRingEnd ℂ) (c a) * c b * ∫ (z : Space × Space), ex (dot ((vec (2 * π / l)) (mom b i - mom a i)) (z.1 - z.2)) * ↑(χ z.1 ^ 2 * χ z.2 ^ 2 * cou (z.1 - z.2)) ∂v2
      · congr 2; ext z; simp only [orb_mul, ← map_sub, t, map_neg]
        --> z : Space × Space
        --> ⊢ ex (dot … z.1) * ↑(χ z.1 ^ 2) * (ex (dot (-(vec (2 * π / l)) (mom b i - mom a i)) z.2) * ↑(χ z.2 ^ 2)) * ↑(cou (z.1 - z.2)) = ex (dot ((vec (2 * π / l)) (mom b i - mom a i)) (z.1 - z.2)) * …
        rw [dot_sub, sub_eq_add_neg (dot _ _), ex_add, neg_dot]; push_cast; /-> ⊢ … * ↑(χ z.1) ^ 2 * (ex (-dot … z.2) * ↑(χ z.2) ^ 2) * ↑(cou (z.1 - z.2)) = ex (dot ((vec (2 * π / l)) (mom b i - mom a i)) z.1) * ex (-dot ((vec (2 * π / l)) (mom b i - mom a i)) z.2) * (↑(χ z.1) ^ 2 * ↑(χ z.2) ^ 2 * ↑(cou (z.1 - z.2))) -/ ring
      --> ⊢ mom a + Pi.single i (mom b i - mom a i) = mom b + Pi.single j (mom b i - mom a i)
      funext m
      --> m : Fin N
      --> ⊢ (mom a + Pi.single i (mom b i - mom a i)) m = (mom b + Pi.single j (mom b i - mom a i)) m
      by_cases k : m = i; /-> k : m = i -/ · subst k; simp [hij]
      --> k : ¬m = i
      by_cases k' : m = j
      --> k' : m = j
      · subst k'; simp [k]; linear_combination -t
      --> k' : ¬m = j
      simp [k, k', h m k k']
    --> h : ¬∀ (m : Fin N), m ≠ i → m ≠ j → mom a m = mom b m  ⊢ (long)
    · push Not at h; obtain ⟨m, h1, h2, h3⟩ := h
      --> m : Fin N;  h1 : m ≠ i;  h2 : m ≠ j;  h3 : mom a m ≠ mom b m  ⊢ (long)
      rw [prod_eq_zero (mem_univ m) (by simp [h1, h2, h3]), if_neg fun e => h3 (by simpa [h1, h2] using congrFun e m)]; /-> ⊢ (starRingEnd ℂ) (c a) * c b * ((∫ (z : Space × Space), (starRingEnd ℂ) (ob χ l (mom a i) z.1) * ob χ l (mom b i) z.1 * ((starRingEnd ℂ) (ob χ l (mom a j) z.2) * ob χ l (mom b j) z.2) * ↑(cou (z.1 - z.2)) ∂v2) * 0) = 0 * Jc χ ((vec (2 * π / l)) (mom b i - mom a i)) -/ simp
  refine (HasI.sum univ fun a _ => HasI.sum univ fun b _ => k a b).congr (fun x => ?_) ?_
  --> x : Cf N
  --> ⊢ ∑ i_1, ∑ i_2, ((starRingEnd ℂ) (c i_1) * c i_2 * ((∏ m, (starRingEnd ℂ) (ob χ l (mom i_1 m) (x m)) * ob χ l (mom i_2 m) (x m)) * ↑(cou (x i - x j)))).re = …
  · simp only [← Complex.re_sum, ← mul_assoc _ _ (cou _ : ℂ), ← sum_mul]
    --> ⊢ ((∑ i, ∑ i_1, (starRingEnd ℂ) (c i) * c i_1 * ∏ m, (starRingEnd ℂ) (ob χ l (mom i m) (x m)) * ob χ l (mom i_1 m) (x m)) * ↑(cou (x i - x j))).re = …
    rw [← wave_mul (fun _ => ob χ l) (fun _ => ob χ l), Complex.conj_mul', mul_comm]; /-> ⊢ (↑(cou (x i - x j)) * ↑‖wave c mom (fun x => ob χ l) x‖ ^ 2).re = … -/ norm_cast
  --> ⊢ ∑ i_1, ∑ i_2, (∑ q ∈ S, (if mom i_1 + Pi.single i q = mom i_2 + Pi.single j q then (starRingEnd ℂ) (c i_1) * c i_2 else 0) * Jc χ ((vec (2 * π / l)) q)).re = …
  · simp only [← Complex.re_sum, Cq, sum_mul, sum_comm (s := S)]

/-- The variational bound from a periodic trial state. -/
theorem transfer (H : Low N up n E0) (w : Win (side * n) l χ) (d : Ds up c mom) (N0 : 0 < N) {S : Finset Z3}
    (hS : ∀ a b i, mom b i - mom a i ∈ S) (S0 : 0 ∈ S) {tb : Z3 → ℝ}
    (htb : ∀ q, ∑ i, ∑ j, Cq c mom i j q - ∑ i, Cq c mom i i q = tb q) :
    E0 ≤ 1 / 2 * (∑ a, ‖c a‖ ^ 2 * ∑ i, ‖vec (2 * π / l) (mom a i)‖ ^ 2) + N / 2 * (∑ k, ∫ x, fderiv ℝ χ x (ev k) ^ 2) +
      1 / 2 * (∑ q ∈ S.erase 0, tb q * Jq χ cou (vec (2 * π / l) q)) +
      (N * (N - 1) / 2 * Jq χ cou 0 - N * (rho0 * ∫ x, χ x ^ 2 * pot (ib (side * n)) x) +
        rho0 ^ 2 / 2 * ∫ x, ib (side * n) x * pot (ib (side * n)) x) := by
  have one := wave_pot w d ⟨0, N0⟩ (Bm.const 1)
  --> one : HasI volume (fun x => 1 * ‖wave c mom (fun x => ob χ l) x‖ ^ 2) (∫ (x : Space), χ x ^ 2 * 1)
  simp only [one_mul, mul_one, w.one.2] at one
  --> one : HasI volume (fun x => ‖wave c mom (fun x => ob χ l) x‖ ^ 2) 1
  have K := HasI.sum univ fun i _ => HasI.sum univ fun k _ => wave_kin w d i k
  --> K : HasI volume (fun x => ∑ i, ∑ i_1, ‖(fderiv ℝ (wave c mom fun x => ob χ l) x) (Pi.single i (ev i_1))‖ ^ 2) (∑ i, ∑ i_1, (∑ a, ‖c a‖ ^ 2 * ((vec (2 * π / l)) (mom a i)).ofLp i_1 ^ 2 + ∫ (x : Space), (fderiv ℝ χ x) (ev i_1) ^ 2))
  have P := HasI.sum univ fun i _ => HasI.sum (univ.erase i) fun j h => wave_pair w d (ne_of_mem_erase h).symm (hS · · i)
  --> P : HasI volume (fun x => ∑ i, ∑ i_1 ∈ univ.erase i, cou (x i - x i_1) * ‖wave c mom (fun x => ob χ l) x‖ ^ 2) (∑ i, ∑ i_1 ∈ univ.erase i, (∑ q ∈ S, Cq c mom i i_1 q * Jc χ ((vec (2 * π / l)) q)).re)
  have U := HasI.sum univ fun i _ => wave_pot w d i (pot_bm (ib_nice (side * n)))
  --> U : HasI volume (fun x => ∑ i, pot (ib (side * ↑n)) (x i) * ‖wave c mom (fun x => ob χ l) x‖ ^ 2) (∑ i, ∫ (x : Space), χ x ^ 2 * pot (ib (side * ↑n)) x)
  refine (H.cplx (ContDiff.sum fun a _ => contDiff_const.mul (wave_cd w a)) (fun x h i => w.z _ fun e => h ?_)
    (fun i j a b x => ?_) one (((K.mul (1 / 2)).add (((P.mul (1 / 2)).sub (U.mul rho0)).add
      (one.mul (rho0 ^ 2 / 2 * ∫ x, ib (side * n) x * pot (ib (side * n)) x)))).congr (fun x => ?_) rfl)).trans_eq ?_
  --> x : Cf N;  h : ∑ i, c i * ∏ i_1, ob χ l (mom i i_1) (x i_1) ≠ 0;  i : Fin N;  e : χ (x i) = 0
  --> ⊢ ∑ i, c i * ∏ i_1, ob χ l (mom i i_1) (x i_1) = 0
  · exact sum_eq_zero fun a _ => by rw [prod_eq_zero (mem_univ i) (by simp [orb, e]), mul_zero]
  --> i j : Fin N;  a : i ≠ j;  b : ↑i < up ↔ ↑j < up;  x : Fin N → Space
  --> ⊢ ∑ i_1, c i_1 * ∏ i_2, ob χ l (mom i_1 i_2) ((x ∘ ⇑(Equiv.swap i j)) i_2) = -∑ i, c i * ∏ i_1, ob χ l (mom i i_1) (x i_1)
  · choose T h1 h2 using d.anti i j a b
    --> T : Ω → Ω;  h1 : ∀ (a : Ω), mom (T a) = mom a ∘ ⇑(Equiv.swap i j);  h2 : ∀ (a : Ω), c (T a) = -c a
    have : Involutive T := fun a => d.inj (by funext m; /-> a : Ω;  m : Fin N  ⊢ mom (T (T a)) m = mom a m -/ simp [h1])
    rw [← this.bijective.sum_comp, ← sum_neg_distrib]; congr 1; ext a
    --> a : Ω
    --> ⊢ c (T a) * ∏ i_1, ob χ l (mom (T a) i_1) ((x ∘ ⇑(Equiv.swap i j)) i_1) = -(c a * ∏ i, ob χ l (mom a i) (x i))
    rw [h1, h2, neg_mul]; congr 2; /-> ⊢ ∏ i_1, ob χ l ((mom a ∘ ⇑(Equiv.swap i j)) i_1) ((x ∘ ⇑(Equiv.swap i j)) i_1) = ∏ i, ob χ l (mom a i) (x i) -/ exact Equiv.prod_comp (Equiv.swap i j) fun m => ob χ l (mom a m) (x m)
  --> x : Cf N  ⊢ (long)
  · have p := sum_pairs (fun i j => cou (x i - x j)) fun i j => by simp [cou, norm_sub_rev]
    --> p : ∑ i, ∑ j, cou (x i - x j) = ∑ i, cou (x i - x i) + 2 * ∑ i, ∑ j < i, cou (x i - x j)  ⊢ (long)
    simp only [← sum_mul, coulomb_pot, ← mul_sum]
    simp only [sum_erase_eq_sub (mem_univ _), sum_sub_distrib, p]; unfold wave; ring
  have J (q) : (Jc χ q).re = Jq χ cou q := by
    refine (integral_re (Jc_int w q)).symm.trans ?_
    --> ⊢ ∫ (x : Space × Space), RCLike.re (ex (dot q (x.1 - x.2)) * ↑(χ x.1 ^ 2 * χ x.2 ^ 2 * cou (x.1 - x.2))) ∂v2 = Jq χ cou q
    rw [Jq]; congr 1; ext z; /-> z : Space × Space  ⊢ RCLike.re (ex (dot q (z.1 - z.2)) * ↑(χ z.1 ^ 2 * χ z.2 ^ 2 * cou (z.1 - z.2))) = χ z.1 ^ 2 * χ z.2 ^ 2 * cou (z.1 - z.2) * Real.cos (dot q (z.1 - z.2)) -/ rw [RCLike.re_to_complex, Complex.re_mul_ofReal, ex_re, mul_comm]
  have t0 : tb 0 = N * (N - 1) := by
    classical
    have this (i j) : Cq c mom i j 0 = 1 := by simpa [Cq, d.inj.eq_iff, Complex.conj_mul'] using congrArg Complex.ofReal d.one
    simpa [this, mul_sub] using (congrArg Complex.re (htb 0)).symm
  have e : ∑ i, ∑ j ∈ univ.erase i, (∑ q ∈ S, Cq c mom i j q * Jc χ (vec (2 * π / l) q)).re =
      ∑ q ∈ S, tb q * Jq χ cou (vec (2 * π / l) q) := by
    simp only [← Complex.re_sum, ← sum_comm (s := S), ← sum_mul]
    --> ⊢ (∑ x ∈ S, (∑ i, ∑ i_1 ∈ univ.erase i, Cq c mom i i_1 x) * Jc χ ((vec (2 * π / l)) x)).re = …
    simp only [sum_erase_eq_sub (mem_univ _), sum_sub_distrib, htb]; /-> ⊢ (∑ x ∈ S, ↑(tb x) * Jc χ ((vec (2 * π / l)) x)).re = ∑ q ∈ S, tb q * Jq χ cou ((vec (2 * π / l)) q) -/ simp [J]
  rw [e, ← add_sum_erase _ _ S0, t0, map_zero]
  simp only [sum_add_distrib, sum_const, card_univ, Fintype.card_fin, nsmul_eq_mul, ← sum_comm (s := (univ : Finset Ω)),
    ← mul_sum, ← EuclideanSpace.real_norm_sq_eq]
  ring

end EG
end
end C2

section C3
open MeasureTheory Function Finset Matrix Filter
open scoped ComplexConjugate Real Topology ComplexOrder Pointwise
noncomputable section
namespace EG

/-! The trial state on a lattice of momenta: the two spins are the two halves of the purification. -/

variable {B H : Finset Z3} {f g u v : Z3 → ℝ} {q q' : Z3}
def ind (H : Finset Z3) (m : Z3) : ℝ := if m ∈ H then 1 else 0
lemma ind_nonneg (H m) : 0 ≤ ind H m := by unfold ind; /-> ⊢ 0 ≤ if m ∈ H then 1 else 0 -/ split <;> simp
@[simp] lemma ind_sq (H m) : ind H m ^ 2 = ind H m := by simp [ind]
def Sh (B : Finset Z3) (q : Z3) (f : Z3 → ℝ) : Mat B := of fun k m => if k.1 = m.1 + q then (f m : ℂ) else 0
lemma sum_pick {K : Type*} [AddCommMonoid K] (t : Z3) (F : Z3 → K) : (∑ k : B, if k.1 = t then F k else 0) = if t ∈ B then F t else 0 := by
  rw [sum_coe_sort B fun k => if k = t then F k else 0]; /-> ⊢ (∑ i ∈ B, if i = t then F i else 0) = if t ∈ B then F t else 0 -/ simp
lemma Sh_mul (h : ∀ m, m + q' ∉ B → g m = 0) : Sh B q f * Sh B q' g = Sh B (q' + q) fun m => f (m + q') * g m := by
  ext k m; simp only [Matrix.mul_apply, Sh, of_apply, mul_ite, mul_zero]
  --> k m : ↥B
  --> ⊢ (∑ j, if ↑j = ↑m + q' then (if ↑k = ↑j + q then ↑(f ↑j) else 0) * ↑(g ↑m) else 0) = if ↑k = ↑m + (q' + q) then ↑(f (↑m + q') * g ↑m) else 0
  rw [sum_pick _ fun j => (if k.1 = j + q then (f j : ℂ) else 0) * g m]
  --> ⊢ (if ↑m + q' ∈ B then (if ↑k = ↑m + q' + q then ↑(f (↑m + q')) else 0) * ↑(g ↑m) else 0) = …
  by_cases a : m.1 + q' ∈ B <;> simp [a, add_assoc, h]
lemma Sh_ct : (Sh B q f)ᴴ = Sh B (-q) fun m => f (m + -q) := by
  ext k m; simp only [Sh, conjTranspose_apply, of_apply, eq_add_neg_iff_add_eq, eq_comm (a := k.1 + q)]
  --> k m : ↥B  ⊢ star (if ↑m = ↑k + q then ↑(f ↑k) else 0) = if ↑m = ↑k + q then ↑(f (↑m + -q)) else 0
  split_ifs with h <;> simp [h]
lemma Sh_zero : Sh B 0 f = diagonal fun k => (f k.1 : ℂ) := by
  ext k m; /-> k m : ↥B  ⊢ Sh B 0 f k m = diagonal (fun k => ↑(f ↑k)) k m -/ by_cases h : k = m <;> simp [Sh, h]
lemma Sh_fi (h : ∀ m, m + q ∉ B → g m = 0) : fi (Sh B q f) (Sh B q g) = ∑ m ∈ B, f m * g m := by
  rw [fi, Sh_ct, Sh_mul h, add_neg_cancel, Sh_zero, ← sum_coe_sort B]; /-> ⊢ (diagonal fun k => ↑(f (↑k + q + -q) * g ↑k)).trace.re = ∑ i, f ↑i * g ↑i -/ simp
def col (X : Mat B) (k : B) : ℝ := ((Xᴴ * X) k k).re
lemma col_nonneg (X : Mat B) (k) : 0 ≤ col X k := ((posSemidef_conjTranspose_mul_self X).diag_nonneg).1
lemma fro_col (X : Mat B) : fro X = ∑ k, col X k := Complex.re_sum _ _
/-- The block of the shift by `q` that goes from the orbitals `V` to the orbitals `U`. -/
def bl (B U V : Finset Z3) (q : Z3) : Mat B := Sh B q fun m => ind V m * ind U (m + q)
variable {U V : Finset Z3}
lemma bl_ct : (bl B U V q)ᴴ = bl B V U (-q) := by simp [bl, Sh_ct, mul_comm]
lemma bl_ok (h : U ⊆ B) (m) (k : m + q ∉ B) : ind V m * ind U (m + q) = 0 := by simp [ind, mt (@h _) k]
lemma bl_sq (h : U ⊆ B) : (bl B U V q)ᴴ * bl B U V q = diagonal fun k => ((ind V k.1 * ind U (k.1 + q) : ℝ) : ℂ) := by
  rw [bl, Sh_ct, Sh_mul (bl_ok h), add_neg_cancel, Sh_zero]; /-> ⊢ (diagonal fun k => ↑(ind V (↑k + q + -q) * ind U (↑k + q + -q + q) * (ind V ↑k * ind U (↑k + q)))) = … -/ simp only [add_neg_cancel_right, ← pow_two, mul_pow, ind_sq]
lemma bl_col (h : U ⊆ B) (k) : col (bl B U V q) k = ind V k * ind U (k + q) := by simp [col, bl_sq h]
lemma sum_ind (h : V ⊆ B) (F : Z3 → ℝ) : ∑ k : B, ind V k * F k = ∑ k ∈ V, F k := by
  rw [sum_coe_sort B fun k => ind V k * F k]; /-> ⊢ ∑ i ∈ B, ind V i * F i = ∑ k ∈ V, F k -/ simp [ind, inter_eq_right.2 h]
lemma fro_mul_bl (h : V ⊆ B) (X : Mat B) : fro (X * bl B U V q) = ∑ k, col X k * (ind U k * ind V (k + -q)) := by
  have := bl_sq (V := U) (q := -q) h
  --> this : (bl B V U (-q))ᴴ * bl B V U (-q) = diagonal fun k => ↑(ind U ↑k * ind V (↑k + -q))
  rw [← bl_ct, conjTranspose_conjTranspose] at this
  --> this : bl B U V q * (bl B U V q)ᴴ = diagonal fun k => ↑(ind U ↑k * ind V (↑k + -q))
  rw [fro, fi, conjTranspose_mul, mul_assoc, trace_mul_comm, ← mul_assoc, mul_assoc, this]
  --> ⊢ (Xᴴ * X * diagonal fun k => ↑(ind U ↑k * ind V (↑k + -q))).trace.re = …
  simp [trace, col]
lemma Sh_chg (c : Fin 3) : Chg (diagonal fun k : B => ((k.1 c : ℝ) : ℂ)) (q c) (Sh B q f) := by
  ext k m; by_cases h : k.1 = m.1 + q <;> simp [Sh, h]; /-> k m : ↥B;  h : ↑k = ↑m + q  ⊢ (↑(↑m c) + ↑(q c)) * ↑(f ↑m) - ↑(f ↑m) * ↑(↑m c) = ↑(q c) * ↑(f ↑m) -/ ring

/-- A lattice convolution with the indicator of `U`. -/
def cv (V : Finset Z3) (F : Z3 → ℝ) (U : Finset Z3) (q : Z3) : ℝ := ∑ m ∈ V, F m * ind U (m + q)
def nb (B : Finset Z3) (s : Z3 → ℝ) (U : Finset Z3) : Z3 → ℝ := cv (B - B) (s · ^ 2) U
def AA (B H : Finset Z3) (s : Z3 → ℝ) (q : (B - B : Finset Z3)) : Mat B := s q • bl B (B \ H) H q
def crs (B H : Finset Z3) (q q' : Z3) : ℝ := ∑ m ∈ H, ind H (m + q) * ind (B \ H) (m + q') * ind (B \ H) (m + q + q')
variable {s : Z3 → ℝ}
lemma neg_mem_sub (h : q ∈ B - B) : -q ∈ B - B := by
  obtain ⟨a, ha, b, hb, rfl⟩ := mem_sub.1 h; rw [neg_sub]; /-> a : Z3;  ha : a ∈ B;  b : Z3;  hb : b ∈ B;  h : a - b ∈ B - B  ⊢ b - a ∈ B - B -/ exact sub_mem_sub hb ha
lemma NL_eq (hB : H ⊆ B) (se : ∀ q, s (-q) = s q) (X) : NL (AA B H s) X = ∑ k, col X k * (ind (B \ H) k * nb B s H k) := by
  simp only [NL, AA, Matrix.mul_smul, fro_smul, fro_mul_bl hB, mul_sum, nb, cv]
  --> ⊢ ∑ x, ∑ i, s ↑x ^ 2 * (col X i * (ind (B \ H) ↑i * ind H (↑i + -↑x))) = ∑ x, ∑ i ∈ B - B, col X x * (ind (B \ H) ↑x * (s i ^ 2 * ind H (i + ↑x)))
  rw [sum_comm]; congr 1; ext k; rw [← sum_coe_sort (B - B)]
  --> k : ↥B
  --> ⊢ ∑ x, s ↑x ^ 2 * (col X k * (ind (B \ H) ↑k * ind H (↑k + -↑x))) = ∑ i, col X k * (ind (B \ H) ↑k * (s ↑i ^ 2 * ind H (↑i + ↑k)))
  refine Fintype.sum_bijective (fun q : (B - B : Finset Z3) => (⟨-q.1, neg_mem_sub q.2⟩ : (B - B : Finset Z3))) (Involutive.bijective fun q => by simp) _ _ fun q => ?_
  --> q : ↥(B - B)
  --> ⊢ s ↑q ^ 2 * (col X k * (ind (B \ H) ↑k * ind H (↑k + -↑q))) = col X k * (ind (B \ H) ↑k * (s ↑⟨-↑q, ⋯⟩ ^ 2 * ind H (↑⟨-↑q, ⋯⟩ + ↑k)))
  simp only [se]; /-> ⊢ … = col X k * (ind (B \ H) ↑k * (s ↑q ^ 2 * ind H (-↑q + ↑k))) -/ ring
lemma NR_eq (X) : NR (AA B H s) X = ∑ k, col X k * (ind H k * nb B s (B \ H) k) := by
  simp only [NL, AA, conjTranspose_smul, star_trivial, bl_ct, Matrix.mul_smul, fro_smul, fro_mul_bl sdiff_subset, mul_sum, nb, cv]
  --> ⊢ ∑ x, ∑ i, s ↑x ^ 2 * (col X i * (ind H ↑i * ind (B \ H) (↑i + - -↑x))) = ∑ x, ∑ i ∈ B - B, col X x * (ind H ↑x * (s i ^ 2 * ind (B \ H) (i + ↑x)))
  rw [sum_comm]; congr 1; ext k; rw [← sum_coe_sort (B - B)]; congr 1; ext q
  --> k : ↥B;  q : ↥(B - B)
  --> ⊢ s ↑q ^ 2 * (col X k * (ind H ↑k * ind (B \ H) (↑k + - -↑q))) = col X k * (ind H ↑k * (s ↑q ^ 2 * ind (B \ H) (↑q + ↑k)))
  simp only [neg_neg, add_comm]; /-> ⊢ s ↑q ^ 2 * (col X k * (ind H ↑k * ind (B \ H) (↑k + ↑q))) = col X k * (ind H ↑k * (s ↑q ^ 2 * ind (B \ H) (↑k + ↑q))) -/ ring
lemma col_cv (hU : U ⊆ B) (hV : V ⊆ B) (F : Z3 → ℝ) : ∑ k, col (bl B U V q) k * (ind V k * F k) = cv V F U q := by
  rw [cv, ← sum_ind hV]; congr 1; ext k; rw [bl_col hU]; /-> k : ↥B  ⊢ ind V ↑k * ind U (↑k + q) * (ind V ↑k * F ↑k) = ind V ↑k * (F ↑k * ind U (↑k + q)) -/ linear_combination F k * ind U (k + q) * ind_sq V k
lemma fro_bl (hU : U ⊆ B) (hV : V ⊆ B) : fro (bl B U V q) = cv V 1 U q := by
  rw [cv, ← sum_ind hV, fro_col]; /-> ⊢ ∑ k, col (bl B U V q) k = ∑ k, ind V ↑k * (1 ↑k * ind U (↑k + q)) -/ simp only [bl_col hU, Pi.one_apply, one_mul]
def dd (B H : Finset Z3) (q : Z3) : Mat B := bl B (B \ H) (B \ H) q + bl B H H q
lemma NC_eq (hB : H ⊆ B) : NC (AA B H s) (dd B H q) =
    NL (AA B H s) (bl B (B \ H) (B \ H) q) + NR (AA B H s) (bl B H H (-q)) - 2 * ∑ q' ∈ B - B, s q' ^ 2 * crs B H q q' := by
  rw [← sum_coe_sort (B - B)]; simp only [NC, NL, mul_sum, ← sum_add_distrib, ← sum_sub_distrib]; congr 1; ext p
  --> p : ↥(B - B)
  --> ⊢ fro (dd B H q * AA B H s p - AA B H s p * dd B H q) = fro (bl B (B \ H) (B \ H) q * AA B H s p) + fro (bl B H H (-q) * (AA B H s p)ᴴ) - 2 * (s ↑p ^ 2 * crs B H q ↑p)
  have z (U V q q') (h : U = H ∧ V = B \ H ∨ U = B \ H ∧ V = H) (X Y) : bl B X U q * bl B V Y q' = 0 := by
    rw [bl, bl, Sh_mul (bl_ok (by grind))]; ext k m; simp [Sh, ind]; /-> k m : ↥B  ⊢ ↑k = ↑m + (q' + q) → ↑m + q' ∈ V → ↑m ∈ Y → ↑m + q' + q ∈ X → ↑m + q' ∉ U -/ grind
  rw [← fro_ct (_ * (AA B H s p)ᴴ), conjTranspose_mul, conjTranspose_conjTranspose, bl_ct, neg_neg]
  --> ⊢ … = … + fro (AA B H s p * bl B H H q) - 2 * (s ↑p ^ 2 * crs B H q ↑p)
  simp only [AA, Matrix.mul_smul, Matrix.smul_mul, ← smul_sub, fro_smul]
  --> ⊢ s ↑p ^ 2 * fro (dd B H q * bl B (B \ H) H ↑p - bl B (B \ H) H ↑p * dd B H q) = s ↑p ^ 2 * fro (bl B (B \ H) (B \ H) q * bl B (B \ H) H ↑p) + s ↑p ^ 2 * fro (bl B (B \ H) H ↑p * bl B H H q) - 2 * (s ↑p ^ 2 * crs B H q ↑p)
  rw [dd, add_mul, mul_add, z H (B \ H) _ _ (by simp), z H (B \ H) _ _ (by simp), add_zero, zero_add, fro_sub]
  --> ⊢ s ↑p ^ 2 * (… + … - 2 * fi (bl B (B \ H) (B \ H) q * bl B (B \ H) H ↑p) (bl B (B \ H) H ↑p * bl B H H q)) = s ↑p ^ 2 * fro (bl B (B \ H) (B \ H) q * bl B (B \ H) H ↑p) + s ↑p ^ 2 * fro (bl B (B \ H) H ↑p * bl B H H q) - 2 * (s ↑p ^ 2 * crs B H q ↑p)
  suffices fi (bl B (B \ H) (B \ H) q * bl B (B \ H) H p) (bl B (B \ H) H p * bl B H H q) = crs B H q p by rw [this]; /-> this : fi (bl B (B \ H) (B \ H) q * bl B (B \ H) H ↑p) (bl B (B \ H) H ↑p * bl B H H q) = crs B H q ↑p  ⊢ s ↑p ^ 2 * (… - 2 * crs B H q ↑p) = … -/ ring
  simp only [bl]
  --> ⊢ fi ((Sh B q fun m => ind (B \ H) m * ind (B \ H) (m + q)) * Sh B ↑p fun m => ind H m * ind (B \ H) (m + ↑p)) ((Sh B ↑p fun m => ind H m * ind (B \ H) (m + ↑p)) * Sh B q fun m => ind H m * ind H (m + q)) = crs B H q ↑p
  rw [Sh_mul (bl_ok sdiff_subset), Sh_mul (bl_ok hB), add_comm p.1, Sh_fi fun m h => by simp [ind, add_assoc, h],
    crs, ← sum_ind hB, ← sum_coe_sort B]
  --> ⊢ ∑ i, ind (B \ H) (↑i + ↑p) * ind (B \ H) (↑i + ↑p + q) * (ind H ↑i * ind (B \ H) (↑i + ↑p)) * (ind H (↑i + q) * ind (B \ H) (↑i + q + ↑p) * (ind H ↑i * ind H (↑i + q))) = ∑ k, ind H ↑k * (ind H (↑k + q) * ind (B \ H) (↑k + ↑p) * ind (B \ H) (↑k + q + ↑p))
  congr 1; ext m; rw [add_right_comm m.1 p]; unfold ind; split_ifs <;> simp

section Pur
variable {n : ℕ}
lemma Chg.entry {κ : Type*} [Fintype κ] [DecidableEq κ] {θ : κ → ℝ} {α} {M : Mat κ}
    (h : Chg (diagonal fun k => (θ k : ℂ)) α M) {a b} (z : M a b ≠ 0) : θ a = α + θ b := by
  have := congrFun₂ h a b; simp at this
  --> this : ↑(θ a) * M a b - M a b * ↑(θ b) = ↑α * M a b
  exact Complex.ofReal_injective (mul_right_cancel₀ z (by push_cast; /-> ⊢ ↑(θ a) * M a b = (↑α + ↑(θ b)) * M a b -/ linear_combination this))
def mom0 (a : (Fin n → B) × (Fin n → B)) : Fin n ⊕ Fin n → Z3 := Sum.elim (fun i => a.1 i) fun i => -a.2 i
def moms (a : (Fin n → B) × (Fin n → B)) (i : Fin (n + n)) : Z3 := mom0 a (finSumFinEquiv.symm i)

lemma pair_sum (C : Mat (Fin n → B)) (q) :
    ∑ i, ∑ j, Cq (fun a => C a.1 a.2) moms i j q - ∑ i, Cq (fun a => C a.1 a.2) moms i i q =
      let X := EE (Fin n) (Sh B q 1); let T := Xᴴ * X - EE (Fin n) ((Sh B q 1)ᴴ * Sh B q 1)
      trace (Cᴴ * T * C) + trace (Cᴴ * C * T) + trace (Cᴴ * Xᴴ * C * X) + trace (Cᴴ * X * C * Xᴴ) := by
  let K (u : Fin n → Z3) : Mat (Fin n → B) := kr fun t => Sh B (u t) 1
  have e (i j) : Cq (fun a => C a.1 a.2) moms (finSumFinEquiv i) (finSumFinEquiv j) q =
      trace (Cᴴ * K ((Pi.single j q : _ → Z3) ∘ Sum.inl - (Pi.single i q : _ → Z3) ∘ Sum.inl) * C *
        K ((Pi.single j q : _ → Z3) ∘ Sum.inr - (Pi.single i q : _ → Z3) ∘ Sum.inr)) := by
    simp only [mul_assoc]; simp only [Cq, trace, Matrix.diag_apply, Matrix.mul_apply, mul_sum]
    --> ⊢ (∑ x, ∑ x_1, if moms x + Pi.single (finSumFinEquiv i) q = moms x_1 + Pi.single (finSumFinEquiv j) q then (starRingEnd ℂ) (C x.1 x.2) * C x_1.1 x_1.2 else 0) = ∑ i_1, ∑ x, ∑ x_1, ∑ i_2, Cᴴ i_1 x * (K … x x_1 * (C x_1 i_2 * K … i_2 i_1))
    rw [Fintype.sum_prod_type_right]; simp only [Fintype.sum_prod_type]
    --> ⊢ (∑ x, ∑ x_1, ∑ x_2, ∑ x_3, if moms (x_1, x) + Pi.single (finSumFinEquiv i) q = moms (x_2, x_3) + Pi.single (finSumFinEquiv j) q then (starRingEnd ℂ) (C x_1 x) * C x_2 x_3 else 0) = …
    congr! 4 with m' _ m _ k _ k' _
    --> m' : Fin n → ↥B;  a✝³ : m' ∈ univ;  m : Fin n → ↥B;  a✝² : m ∈ univ;  k : Fin n → ↥B;  a✝¹ : k ∈ univ
    --> k' : Fin n → ↥B;  a✝ : k' ∈ univ
    --> ⊢ (if moms (m, m') + Pi.single (finSumFinEquiv i) q = moms (k, k') + Pi.single (finSumFinEquiv j) q then (starRingEnd ℂ) (C m m') * C k k' else 0) = Cᴴ m' m * (K … m k * (C k k' * K … k' m'))
    have : moms (m, m') + Pi.single (finSumFinEquiv i) q = moms (k, k') + Pi.single (finSumFinEquiv j) q ↔
        (∀ t, (m t).1 = k t + ((Pi.single j q : _ → Z3) (.inl t) - (Pi.single i q : _ → Z3) (.inl t))) ∧
        ∀ t, (k' t).1 = m' t + ((Pi.single j q : _ → Z3) (.inr t) - (Pi.single i q : _ → Z3) (.inr t)) := by
      rw [funext_iff, finSumFinEquiv.surjective.forall, Sum.forall]
      --> ⊢ ((∀ (a : Fin n), (moms (m, m') + Pi.single (finSumFinEquiv i) q) (finSumFinEquiv (Sum.inl a)) = (moms (k, k') + Pi.single (finSumFinEquiv j) q) (finSumFinEquiv (Sum.inl a))) ∧ ∀ (b : Fin n), (moms (m, m') + Pi.single (finSumFinEquiv i) q) (finSumFinEquiv (Sum.inr b)) = (moms (k, k') + Pi.single (finSumFinEquiv j) q) (finSumFinEquiv (Sum.inr b))) ↔ …
      simp only [Pi.add_apply, moms, Equiv.symm_apply_apply, Pi.single_apply, Equiv.apply_eq_iff_eq, mom0, Sum.elim_inl, Sum.elim_inr]
      --> ⊢ ((∀ (a : Fin n), (↑(m a) + if Sum.inl a = i then q else 0) = ↑(k a) + if Sum.inl a = j then q else 0) ∧ ∀ (b : Fin n), (-↑(m' b) + if Sum.inr b = i then q else 0) = -↑(k' b) + if Sum.inr b = j then q else 0) ↔ (∀ (t : Fin n), ↑(m t) = ↑(k t) + ((if Sum.inl t = j then q else 0) - if Sum.inl t = i then q else 0)) ∧ ∀ (t : Fin n), ↑(k' t) = ↑(m' t) + ((if Sum.inr t = j then q else 0) - if Sum.inr t = i then q else 0)
      refine and_congr (forall_congr' fun t => ?_) (forall_congr' fun t => ?_) <;> constructor <;> intro h <;> linear_combination h
    --> this : moms (m, m') + Pi.single (finSumFinEquiv i) q = moms (k, k') + Pi.single (finSumFinEquiv j) q ↔ (∀ (t : Fin n), ↑(m t) = ↑(k t) + (Pi.single j q (Sum.inl t) - Pi.single i q (Sum.inl t))) ∧ ∀ (t : Fin n), ↑(k' t) = ↑(m' t) + (Pi.single j q (Sum.inr t) - Pi.single i q (Sum.inr t))
    simp only [this, K, kr, Sh, of_apply, Pi.one_apply, Complex.ofReal_one, Fintype.prod_boole, Pi.sub_apply, Function.comp]
    split_ifs <;> first | tauto | simp
  --> e : ∀ (i j : Fin n ⊕ Fin n), Cq (fun a => C a.1 a.2) moms (finSumFinEquiv i) (finSumFinEquiv j) q = (Cᴴ * K (Pi.single j q ∘ Sum.inl - Pi.single i q ∘ Sum.inl) * C * K (Pi.single j q ∘ Sum.inr - Pi.single i q ∘ Sum.inr)).trace
  have o : Sh B 0 1 = 1 := by simp [Sh_zero]
  have c : Sh B (-q) 1 = (Sh B q 1)ᴴ := by rw [Sh_ct]; /-> ⊢ Sh B (-q) 1 = Sh B (-q) fun m => 1 (m + -q) -/ rfl
  have s1 (i : Fin n) : (Pi.single (.inl i) q : Fin n ⊕ Fin n → Z3) ∘ Sum.inl = Pi.single i q := by funext t; /-> t : Fin n  ⊢ (Pi.single (Sum.inl i) q ∘ Sum.inl) t = Pi.single i q t -/ simp [Pi.single_apply]
  have s2 (i : Fin n) : (Pi.single (.inr i) q : Fin n ⊕ Fin n → Z3) ∘ Sum.inr = Pi.single i q := by funext t; /-> t : Fin n  ⊢ (Pi.single (Sum.inr i) q ∘ Sum.inr) t = Pi.single i q t -/ simp [Pi.single_apply]
  have s3 (i : Fin n) : (Pi.single (.inl i) q : Fin n ⊕ Fin n → Z3) ∘ Sum.inr = 0 := by funext t; /-> t : Fin n  ⊢ (Pi.single (Sum.inl i) q ∘ Sum.inr) t = 0 t -/ simp
  have s4 (i : Fin n) : (Pi.single (.inr i) q : Fin n ⊕ Fin n → Z3) ∘ Sum.inl = 0 := by funext t; /-> t : Fin n  ⊢ (Pi.single (Sum.inr i) q ∘ Sum.inl) t = 0 t -/ simp
  have k0 : K 0 = 1 := by simp only [K, Pi.zero_apply, o]; /-> ⊢ (kr fun t => 1) = 1 -/ exact kr_one
  have k1 (i q) : K (Pi.single i q) = o1 i (Sh B q 1) :=
    congrArg kr (funext fun t => by by_cases h : t = i <;> simp [Pi.single_apply, Pi.mulSingle_apply, h, o])
  have k2 : ∑ i, ∑ j, K (Pi.single j q - Pi.single i q) = ∑ _i : Fin n, 1 +
      ((EE (Fin n) (Sh B q 1))ᴴ * EE (Fin n) (Sh B q 1) - EE (Fin n) ((Sh B q 1)ᴴ * Sh B q 1)) := by
    rw [EE_ct]; simp only [EE_eq, sum_mul_sum, ← sum_sub_distrib, ← sum_add_distrib]; congr! 1 with i
    --> i : Fin n;  a✝ : i ∈ univ
    --> ⊢ … = 1 + (∑ j, o1 i (Sh B q 1)ᴴ * o1 j (Sh B q 1) - o1 i ((Sh B q 1)ᴴ * Sh B q 1))
    rw [← add_sum_erase _ _ (mem_univ i), sub_self, k0, ← on_mul, ← sum_erase_eq_sub (mem_univ i)]
    --> ⊢ 1 + ∑ x ∈ univ.erase i, K (Pi.single x q - Pi.single i q) = 1 + ∑ x ∈ univ.erase i, o1 i (Sh B q 1)ᴴ * o1 x (Sh B q 1)
    congr! 2 with j h; rw [o1, o1, kr_mul, ← c]; refine congrArg kr (funext fun t => ?_)
    --> j : Fin n;  h : j ∈ univ.erase i;  t : Fin n
    --> ⊢ Sh B ((Pi.single j q - Pi.single i q) t) 1 = (Pi.mulSingle i (Sh B (-q) 1) * Pi.mulSingle j (Sh B q 1)) t
    have := ne_of_mem_erase h
    --> this : j ≠ i
    by_cases a : t = i <;> by_cases b : t = j <;> simp [Pi.single_apply, Pi.mulSingle_apply, a, b, o, this, this.symm]
  clear_value K
  simp only [← finSumFinEquiv.sum_comp, e, Fintype.sum_sum_type, s1, s2, s3, s4, sub_self, k0, zero_sub, sub_zero,
    ← Pi.single_neg, k1, sum_add_distrib, ← trace_sum, ← sum_mul, ← mul_sum, k2, c, ← EE_eq]
  repeat erw [k0]
  simp only [mul_sum, sum_mul, mul_add, add_mul, trace_add, mul_one, EE_ct]; ring

variable {J : Type*} [Fintype J] [DecidableEq J] {hh : Fin n → B} {A : J → Mat B} {ν nm : ℝ}
lemma purify (c : Cx hh A ν nm) {θ : B → ℝ} (hP : PH hh = diagonal fun k => (θ k : ℂ))
    (g : ∀ k, Gen hh A (diagonal fun m : B => ((m.1 k : ℝ) : ℂ))) :
    ∃ C : (Fin n → B) × (Fin n → B) → ℂ, Ds n C moms ∧
      (∀ F : Z3 → ℝ, (∀ m, F (-m) = F m) → ∑ a, ‖C a‖ ^ 2 * ∑ i, F (moms a i) =
        2 * (trace (EE (Fin n) (diagonal fun k : B => (F k : ℂ)) * vr hh A)).re) ∧
      ∀ q d a b, Chg (PH hh) 0 d → Ph (PH hh) a → Ph (PH hh) b → Sh B q 1 = d + (a + bᴴ) →
        ∑ i, ∑ j, Cq C moms i j q - ∑ i, Cq C moms i i q =
        (2 * (fro (EE (Fin n) (Sh B q 1) * RR hh A) - (trace (EE (Fin n) ((Sh B q 1)ᴴ * Sh B q 1) * vr hh A)).re +
          fi (EE (Fin n) (Sh B q 1) * RR hh A) (RR hh A * EE (Fin n) (d - (a + bᴴ)))) : ℝ) := by
  obtain ⟨U, hU⟩ : ∃ U : Mat (Fin n → B), U = diagonal fun m => ex (π * ∑ i, θ (m i)) := ⟨_, rfl⟩
  have h (m m') : RR hh A m' m = conj (RR hh A m m') := (congrFun₂ RR_ct m' m).symm
  refine ⟨fun a => (RR hh A * U) a.1 a.2, ⟨fun a b e => ?_, ?_, fun a z => ?_, ?_⟩, fun F hF => ?_, fun q d a b hd ha hb e => ?_⟩
  --> a b : (Fin n → ↥B) × (Fin n → ↥B);  e : moms a = moms b  ⊢ a = b
  · have k (t) := congrFun e (finSumFinEquiv t)
    --> k : ∀ (t : Fin n ⊕ Fin n), moms a (finSumFinEquiv t) = moms b (finSumFinEquiv t)
    simp only [moms, Equiv.symm_apply_apply] at k
    --> k : ∀ (t : Fin n ⊕ Fin n), mom0 a t = mom0 b t
    exact Prod.ext (funext fun i => Subtype.ext (k (.inl i))) (funext fun i => Subtype.ext (neg_injective (k (.inr i))))
  --> ⊢ ∑ a, ‖(RR hh A * U) a.1 a.2‖ ^ 2 = 1
  · simpa [hU, fro_eq, Fintype.sum_prod_type] using c.R_one
  --> a : (Fin n → ↥B) × (Fin n → ↥B);  z : (RR hh A * U) a.1 a.2 ≠ 0  ⊢ ∑ i, moms a i = 0
  · funext k
    --> k : Fin 3  ⊢ (∑ i, moms a i) k = 0 k
    have := c.chgR (g k); simp only [EE_diag, ← Complex.ofReal_sum] at this
    --> this : Chg (diagonal fun m => ↑(∑ i, ↑(↑(m i) k))) 0 (RR hh A)
    have := this.entry (a := a.1) (b := a.2) fun e => z (by simp [hU, e])
    --> this : ∑ i, ↑(↑(a.1 i) k) = 0 + ∑ i, ↑(↑(a.2 i) k)
    simp [moms, finSumFinEquiv.symm.sum_comp (mom0 a · k)]
    --> ⊢ ∑ a₁, mom0 a (Sum.inl a₁) k + ∑ a₂, mom0 a (Sum.inr a₂) k = 0
    rw [zero_add] at this; simp [mom0, add_neg_eq_zero]; /-> this : ∑ i, ↑(↑(a.1 i) k) = ∑ i, ↑(↑(a.2 i) k)  ⊢ ∑ a₁, ↑(a.1 a₁) k = ∑ x, ↑(a.2 x) k -/ exact_mod_cast this
  --> ⊢ ∀ (i j : Fin (n + n)), i ≠ j → (↑i < n ↔ ↑j < n) → ∀ (a : (Fin n → ↥B) × (Fin n → ↥B)), ∃ b, moms b = moms a ∘ ⇑(Equiv.swap i j) ∧ (RR hh A * U) b.1 b.2 = -(RR hh A * U) a.1 a.2
  · refine finSumFinEquiv.surjective.forall₂.2 fun i j ne e a => ?_
    --> i j : Fin n ⊕ Fin n;  ne : finSumFinEquiv i ≠ finSumFinEquiv j
    --> e : ↑(finSumFinEquiv i) < n ↔ ↑(finSumFinEquiv j) < n;  a : (Fin n → ↥B) × (Fin n → ↥B)
    --> ⊢ ∃ b, moms b = moms a ∘ ⇑(Equiv.swap (finSumFinEquiv i) (finSumFinEquiv j)) ∧ …
    rw [finSumFinEquiv.injective.ne_iff] at ne
    --> ne : i ≠ j
    suffices ∃ b, mom0 b = mom0 a ∘ Equiv.swap i j ∧ (RR hh A * U) b.1 b.2 = -(RR hh A * U) a.1 a.2 from
      this.imp fun b k => ⟨funext (finSumFinEquiv.surjective.forall.2 fun t => by
        --> this : ∃ b, mom0 b = mom0 a ∘ ⇑(Equiv.swap i j) ∧ (RR hh A * U) b.1 b.2 = -(RR hh A * U) a.1 a.2
        --> b : (Fin n → ↥B) × (Fin n → ↥B)
        --> k : mom0 b = mom0 a ∘ ⇑(Equiv.swap i j) ∧ (RR hh A * U) b.1 b.2 = -(RR hh A * U) a.1 a.2
        --> t : Fin n ⊕ Fin n
        --> ⊢ moms b (finSumFinEquiv t) = (moms a ∘ ⇑(Equiv.swap (finSumFinEquiv i) (finSumFinEquiv j))) (finSumFinEquiv t)
        simp only [moms, Function.comp, finSumFinEquiv.injective.swap_apply, Equiv.symm_apply_apply, k.1]), k.2⟩
    rcases i with i | i <;> rcases j with j | j <;> simp at e ne
    --> i j : Fin n;  e : True;  ne : ¬i = j
    --> ⊢ ∃ b, mom0 b = mom0 a ∘ ⇑(Equiv.swap (Sum.inl i) (Sum.inl j)) ∧ (RR hh A * U) b.1 b.2 = -(RR hh A * U) a.1 a.2
    · refine ⟨(a.1 ∘ Equiv.swap i j, a.2), funext fun t => ?_, by simp [hU, c.R_anti ne]⟩
      --> t : Fin n ⊕ Fin n
      --> ⊢ mom0 (a.1 ∘ ⇑(Equiv.swap i j), a.2) t = (mom0 a ∘ ⇑(Equiv.swap (Sum.inl i) (Sum.inl j))) t
      rcases t with t | t <;> simp [mom0, Sum.inl_injective.swap_apply, Equiv.swap_apply_of_ne_of_ne]
    --> i j : Fin n;  e : True;  ne : ¬i = j
    --> ⊢ ∃ b, mom0 b = mom0 a ∘ ⇑(Equiv.swap (Sum.inr i) (Sum.inr j)) ∧ (RR hh A * U) b.1 b.2 = -(RR hh A * U) a.1 a.2
    · refine ⟨(a.1, a.2 ∘ Equiv.swap i j), funext fun t => ?_, ?_⟩
      --> t : Fin n ⊕ Fin n
      --> ⊢ mom0 (a.1, a.2 ∘ ⇑(Equiv.swap i j)) t = (mom0 a ∘ ⇑(Equiv.swap (Sum.inr i) (Sum.inr j))) t
      · rcases t with t | t <;> simp [mom0, Sum.inr_injective.swap_apply, Equiv.swap_apply_of_ne_of_ne]
      --> ⊢ (RR hh A * U) (a.1, a.2 ∘ ⇑(Equiv.swap i j)).1 (a.1, a.2 ∘ ⇑(Equiv.swap i j)).2 = -(RR hh A * U) a.1 a.2
      · simp only [hU, mul_diagonal]; rw [h, c.R_anti ne, h a.2]; /-> ⊢ (starRingEnd ℂ) (-RR hh A a.2 a.1) * ex (π * ∑ i_1, θ ((a.2 ∘ ⇑(Equiv.swap i j)) i_1)) = -((starRingEnd ℂ) (RR hh A a.2 a.1) * ex (π * ∑ i, θ (a.2 i))) -/ simp [Equiv.sum_comp (Equiv.swap i j) fun t => θ (a.2 t)]
  --> F : Z3 → ℝ;  hF : ∀ (m : Z3), F (-m) = F m
  --> ⊢ ∑ a, ‖(fun a => (RR hh A * U) a.1 a.2) a‖ ^ 2 * ∑ i, F (moms a i) = …
  · have e (a : (Fin n → B) × (Fin n → B)) : ∑ i, F (moms a i) = ∑ t, F (mom0 a t) := finSumFinEquiv.symm.sum_comp fun t => F (mom0 a t)
    simp only [e]
    --> ⊢ ∑ x, ‖(RR hh A * U) x.1 x.2‖ ^ 2 * ∑ t, F (mom0 x t) = …
    simp only [Fintype.sum_sum_type, mom0, Sum.elim_inl, Sum.elim_inr, hF, hU, mul_diagonal, norm_mul, norm_ex, mul_one,
      mul_add, sum_add_distrib, two_mul]
    --> ⊢ ∑ x, ‖RR hh A x.1 x.2‖ ^ 2 * ∑ a₁, F ↑(x.1 a₁) + ∑ x, ‖RR hh A x.1 x.2‖ ^ 2 * ∑ a₂, F ↑(x.2 a₂) = … + ((EE (Fin n)) (diagonal fun k => ↑(F ↑k)) * vr hh A).trace.re
    have k : (trace (EE (Fin n) (diagonal fun k : B => (F k : ℂ)) * vr hh A)).re = ∑ m, ∑ m', ‖RR hh A m m'‖ ^ 2 * ∑ i, F (m i) := by
      simp only [EE_diag, trace, Matrix.diag_apply, diagonal_mul]
      --> ⊢ (∑ x, (∑ i, ↑(F ↑(x i))) * vr hh A x x).re = ∑ m, ∑ m', ‖RR hh A m m'‖ ^ 2 * ∑ i, F ↑(m i)
      simp only [← c.rr, Matrix.mul_apply, mul_sum univ _ (_ : ℂ), Complex.re_sum]; congr! 2 with m _ m'
      --> m : Fin n → ↥B;  a✝¹ : m ∈ univ;  m' : Fin n → ↥B;  a✝ : m' ∈ univ
      --> ⊢ ((∑ i, ↑(F ↑(m i))) * (RR hh A m m' * RR hh A m' m)).re = ‖RR hh A m m'‖ ^ 2 * ∑ i, F ↑(m i)
      rw [h m m', Complex.mul_conj', mul_comm]; /-> ⊢ (↑‖RR hh A m m'‖ ^ 2 * ∑ i, ↑(F ↑(m i))).re = ‖RR hh A m m'‖ ^ 2 * ∑ i, F ↑(m i) -/ norm_cast
    rw [k, Fintype.sum_prod_type, Fintype.sum_prod_type_right]; congr! 5 with m _ m'; rw [h]; /-> m : Fin n → ↥B;  a✝¹ : m ∈ univ;  m' : Fin n → ↥B;  a✝ : m' ∈ univ  ⊢ ‖(starRingEnd ℂ) (RR hh A (m', m).2 (m', m).1)‖ = ‖RR hh A m m'‖ -/ simp
  --> q : Z3;  d a b : Mat ↥B;  hd : Chg (PH hh) 0 d;  ha : Ph (PH hh) a;  hb : Ph (PH hh) b
  --> e : Sh B q 1 = d + (a + bᴴ)
  --> ⊢ ∑ i, ∑ j, Cq (fun a => (RR hh A * U) a.1 a.2) moms i j q - ∑ i, Cq (fun a => (RR hh A * U) a.1 a.2) moms i i q = …
  have cm {α M} (k : Chg (EE (Fin n) (PH hh)) α M) : U * M = ex (π * α) • (M * U) := by
    simp only [hP, EE_diag, ← Complex.ofReal_sum] at k
    --> k : Chg (diagonal fun m => ↑(∑ i, θ (m i))) α M
    ext m m'; by_cases z : M m m' = 0
    --> m m' : Fin n → ↥B;  z : M m m' = 0  ⊢ (U * M) m m' = (ex (π * α) • (M * U)) m m'
    · simp [hU, z]
    --> m m' : Fin n → ↥B;  z : ¬M m m' = 0  ⊢ (U * M) m m' = (ex (π * α) • (M * U)) m m'
    · simp [hU, k.entry z, mul_add, ex_add]; /-> ⊢ ex (π * α) * ex (π * ∑ i, θ (m' i)) * M m m' = ex (π * α) * (M m m' * ex (π * ∑ i, θ (m' i))) -/ ring
  have ch {a} (h : Ph (PH hh) a) : Chg (PH hh) (-1) a := by simp [Chg, h.l, h.r]
  have r : U * RR hh A = RR hh A * U := by simpa using cm (c.chgR ⟨c.p.h, rfl, fun q => ⟨_, ch (c.ph q)⟩⟩)
  have x : U * EE (Fin n) (Sh B q 1) = EE (Fin n) (d - (a + bᴴ)) * U := by
    simp [e, mul_add, cm (hd.ee _), cm ((ch ha).ee _), cm (((ch hb).ct c.p.h).ee _), ex, Complex.exp_neg]; /-> ⊢ (EE (Fin n)) d * U + (-((EE (Fin n)) a * U) + -((EE (Fin n)) bᴴ * U)) = ((EE (Fin n)) d - ((EE (Fin n)) a + (EE (Fin n)) bᴴ)) * U -/ noncomm_ring
  have u1 : Uᴴ * U = 1 := by simp [hU, ex_neg_mul]
  have u2 := mul_eq_one_comm.1 u1
  --> u2 : U * Uᴴ = 1
  rw [pair_sum, c.fro_R, ← Complex.sub_re, ← trace_sub, ← sub_mul, fi, ← Complex.add_re, ← Complex.add_conj, map_add]
  dsimp only
  have t : ((EE (Fin n) (Sh B q 1))ᴴ * EE (Fin n) (Sh B q 1) - EE (Fin n) ((Sh B q 1)ᴴ * Sh B q 1)).IsHermitian := by
    simp [IsHermitian, EE_ct]
  generalize (EE (Fin n) (Sh B q 1))ᴴ * EE (Fin n) (Sh B q 1) - _ = T at t
  --> T : Matrix (Fin n → ↥B) (Fin n → ↥B) ℂ;  t : T.IsHermitian  ⊢ (long)
  generalize EE (Fin n) (Sh B q 1) = X at x; generalize EE (Fin n) (d - (a + bᴴ)) = X' at x
  --> X X' : Mat (Fin n → ↥B);  x : U * X = X' * U
  --> ⊢ ((RR hh A * U)ᴴ * T * (RR hh A * U)).trace + ((RR hh A * U)ᴴ * (RR hh A * U) * T).trace + ((RR hh A * U)ᴴ * Xᴴ * (RR hh A * U) * X).trace + ((RR hh A * U)ᴴ * X * (RR hh A * U) * Xᴴ).trace = (T * vr hh A).trace + ((X * RR hh A)ᴴ * (RR hh A * X')).trace + ((starRingEnd ℂ) (T * vr hh A).trace + (starRingEnd ℂ) ((X * RR hh A)ᴴ * (RR hh A * X')).trace)
  have rc := RR_ct (hh := hh) (A := A); rw [← c.rr]; generalize RR hh A = R at r rc
  --> R : Mat (Fin n → ↥B);  r : U * R = R * U;  rc : Rᴴ = R
  --> ⊢ ((R * U)ᴴ * T * (R * U)).trace + ((R * U)ᴴ * (R * U) * T).trace + ((R * U)ᴴ * Xᴴ * (R * U) * X).trace + ((R * U)ᴴ * X * (R * U) * Xᴴ).trace = (T * (R * R)).trace + ((X * R)ᴴ * (R * X')).trace + ((starRingEnd ℂ) (T * (R * R)).trace + (starRingEnd ℂ) ((X * R)ᴴ * (R * X')).trace)
  have e1 : trace ((R * U)ᴴ * T * (R * U)) = trace (T * (R * R)) := by
    simp [mul_assoc, trace_mul_comm Uᴴ, u2, rc]; /-> ⊢ (R * (T * R)).trace = (T * (R * R)).trace -/ rw [trace_mul_comm, mul_assoc]
  have e2 : (R * U)ᴴ * (R * U) = R * R := by simp [← r, mul_assoc, asc u1, rc]
  have e3 : trace ((R * U)ᴴ * Xᴴ * (R * U) * X) = trace ((X * R)ᴴ * (R * X')) := by
    simp [mul_assoc, x, trace_mul_comm Uᴴ, u2]
  rw [e1, e2, ← e3]; generalize R * U = C
  --> C : Matrix (Fin n → ↥B) (Fin n → ↥B) ℂ
  --> ⊢ (T * (R * R)).trace + (R * R * T).trace + (Cᴴ * Xᴴ * C * X).trace + (Cᴴ * X * C * Xᴴ).trace = (T * (R * R)).trace + (Cᴴ * Xᴴ * C * X).trace + ((starRingEnd ℂ) (T * (R * R)).trace + (starRingEnd ℂ) (Cᴴ * Xᴴ * C * X).trace)
  simp only [← Complex.star_def, ← trace_conjTranspose, conjTranspose_mul, conjTranspose_conjTranspose, t.eq, rc, trace_mul_comm Xᴴ, mul_assoc]
  --> ⊢ (T * (R * R)).trace + (R * (R * T)).trace + (Cᴴ * (Xᴴ * (C * X))).trace + (Cᴴ * (X * (C * Xᴴ))).trace = (T * (R * R)).trace + (Cᴴ * (Xᴴ * (C * X))).trace + ((R * (R * T)).trace + (Cᴴ * (X * (C * Xᴴ))).trace)
  ring
end Pur

/-- The bounds at one momentum transfer `q` that the estimate of the structure factor uses. -/
structure Bq (B H : Finset Z3) (s : Z3 → ℝ) (q : Z3) (lo hi lp L Dp Dh cr : ℝ) : Prop where
  lo : lo ≤ cv H 1 (B \ H) q
  hi : cv H 1 (B \ H) q ≤ hi
  lp : lp ≤ cv (B \ H) (nb B s H) H (-q)
  L : cv (B \ H) (nb B s H) H (-q) + cv H (nb B s (B \ H)) (B \ H) q ≤ L
  dp : cv (B \ H) (nb B s H) (B \ H) q ≤ Dp
  dh : cv H (nb B s (B \ H)) H q ≤ Dh
  cr : cr ≤ ∑ q' ∈ B - B, s q' ^ 2 * crs B H q q'
lemma dd_flow (hV : V ⊆ B \ H) : (dd B H q)ᴴ * bl B (B \ H) V q - bl B (B \ H) V q * (dd B H q)ᴴ =
    (bl B (B \ H) V q)ᴴ * bl B (B \ H) V q - (bl B (B \ H) V q)ᴴᴴ * (bl B (B \ H) V q)ᴴ := by
  have e (k m k' m' : B) (h : k = k' ∨ m = m') :
      star (dd B H q k' m') * bl B (B \ H) V q k m = star (bl B (B \ H) V q k' m') * bl B (B \ H) V q k m := by
    by_cases a : k.1 = m.1 + q; swap; /-> a : ¬↑k = ↑m + q -/ · simp [bl, Sh, a]
    --> a : ↑k = ↑m + q
    by_cases b : k'.1 = m'.1 + q; swap; /-> b : ¬↑k' = ↑m' + q -/ · simp [dd, bl, Sh, b]
    --> b : ↑k' = ↑m' + q
    obtain rfl : m = m' := h.elim (fun e => Subtype.ext (add_right_cancel (a.symm.trans (e ▸ b)))) id
    --> ⊢ star (dd B H q k' m) * bl B (B \ H) V q k m = star (bl B (B \ H) V q k' m) * bl B (B \ H) V q k m
    by_cases v : m.1 ∈ V
    --> v : ↑m ∈ V
    · simp [dd, bl, Sh, a, b, ind, v, (Finset.mem_sdiff.1 (hV v)).2]
    --> v : ↑m ∉ V
    · simp [bl, Sh, ind, v]
  rw [conjTranspose_conjTranspose]; congr 1 <;> ext i j <;> simp only [Matrix.mul_apply, conjTranspose_apply] <;> congr! 1 with k
  --> i j k : ↥B;  a✝ : k ∈ univ
  --> ⊢ star (dd B H q k i) * bl B (B \ H) V q k j = star (bl B (B \ H) V q k i) * bl B (B \ H) V q k j
  · exact e _ _ _ _ (.inl rfl)
  --> i j k : ↥B;  a✝ : k ∈ univ
  --> ⊢ bl B (B \ H) V q i k * star (dd B H q j k) = bl B (B \ H) V q i k * star (bl B (B \ H) V q j k)
  · simpa only [mul_comm] using e i k j k (.inr rfl)
def tbound (ν nm s t lo hi lp L Dp Dh cr dp a b ou : ℝ) : ℝ :=
  Dh - (1 - 2 * ν) * (2 * lp + dp) + 2 * ν * L + ((1 + π ^ 2 / 8 * nm) * (Dp + Dh - 2 * cr) +
    ((a ^ 2 + 1 / 4) * ((1 + π ^ 2 / 8 * nm) * (Dp + Dh - 2 * cr)) + b ^ 2 * ((1 + π ^ 2 / 8 * nm) * Dp) - b * ((2 - 2 * ν) * ou - Dp)) / a) +
    max (gain s t (π ^ 2 / 8 * nm * (5 * ν * L)) (lo - L)) (gain s t (π ^ 2 / 8 * nm * (5 * ν * L)) hi)

lemma scatter {n : ℕ} {hh : Fin n → B} {ν nm D Dp a b ou : ℝ} (c : Cx hh (AA B H s) ν nm) (hB : H ⊆ B) (se : ∀ q, s (-q) = s q)
    (hP : PH hh = diagonal fun k => (ind H k.1 : ℂ)) (od : ∀ f, Odd' hh (AA B H s) (Sh B q f)) (n1 : 2 * ν ≤ 1) (a0 : 0 < a) (b0 : 0 ≤ b)
    (hV : V ⊆ B \ H) (hD : fro (EE (Fin n) (dd B H q) * RR hh (AA B H s)) ≤ D ∧ fro (RR hh (AA B H s) * EE (Fin n) (dd B H q)) ≤ D)
    (d1 : cv (B \ H) (nb B s H) (B \ H) q ≤ Dp) (d2 : cv (B \ H) (nb B s H) (B \ H) (-q) ≤ Dp)
    (u1 : ou ≤ cv V (nb B s H) (B \ H) q) (u2 : ou ≤ cv (B \ H) (nb B s H) ((B \ H) \ V) (-q)) :
    fro (EE (Fin n) (dd B H q) * RR hh (AA B H s)) + Wy hh (AA B H s) (dd B H q) ≤
      D + ((a ^ 2 + 1 / 4) * D + b ^ 2 * ((1 + π ^ 2 / 8 * nm) * Dp) - b * ((2 - 2 * ν) * ou - Dp)) / a := by
  have hW : (B \ H) \ V ⊆ B \ H := sdiff_subset
  have hQ : B \ H ⊆ B \ H := Subset.rfl
  have z {U V} (h : V ⊆ B \ H) (q) : bl B U V q * PH hh = 0 := by
    ext k m; by_cases v : m.1 ∈ V
    --> k m : ↥B;  v : ↑m ∈ V  ⊢ (bl B U V q * PH hh) k m = 0 k m
    · simp [hP, ind, (Finset.mem_sdiff.1 (h v)).2]
    --> k m : ↥B;  v : ↑m ∉ V  ⊢ (bl B U V q * PH hh) k m = 0 k m
    · simp [hP, bl, Sh, ind, v]
  have z' {U V} (h : U ⊆ B \ H) (q) : PH hh * bl B U V q = 0 := by
    simpa [bl_ct, c.p.h] using congrArg conjTranspose (z (U := V) h (-q))
  have nl {U V} (g : U ⊆ B \ H) (h : V ⊆ B \ H) (q) : NL (AA B H s) (bl B U V q) = cv V (nb B s H) U q := by
    rw [NL_eq hB se, ← col_cv (g.trans sdiff_subset) (h.trans sdiff_subset)]; congr! 1 with k
    --> k : ↥B;  a✝ : k ∈ univ
    --> ⊢ col (bl B U V q) k * (ind (B \ H) ↑k * nb B s H ↑k) = col (bl B U V q) k * (ind V ↑k * nb B s H ↑k)
    by_cases v : k.1 ∈ V
    --> v : ↑k ∈ V
    · rw [ind, ind, if_pos v, if_pos (h v)]
    --> v : ↑k ∉ V
    · simp [bl_col (g.trans sdiff_subset), ind, v]
  have i (m) : ind (B \ H) m = ind V m + ind ((B \ H) \ V) m ∧ ind V m * ind ((B \ H) \ V) m = 0 := by
    generalize B \ H = Q at hV; /-> Q : Finset Z3;  hV : V ⊆ Q  ⊢ ind Q m = ind V m + ind (Q \ V) m ∧ ind V m * ind (Q \ V) m = 0 -/ by_cases v : m ∈ V <;> simp [ind, v, @hV m]
  have s1 : cv (B \ H) (nb B s H) (B \ H) q = cv ((B \ H) \ V) (nb B s H) (B \ H) q + cv V (nb B s H) (B \ H) q := (sum_sdiff hV).symm
  have s2 : cv (B \ H) (nb B s H) (B \ H) (-q) = cv (B \ H) (nb B s H) V (-q) + cv (B \ H) (nb B s H) ((B \ H) \ V) (-q) := by
    simp only [cv, (i _).1, mul_add, sum_add_distrib]
  have nc {X Y : Mat B} (x : PH hh * X = 0) (y : PH hh * Y = 0) (o : Xᴴ * Y = 0) :
      NC (AA B H s) (X - Y) = NL (AA B H s) X + NL (AA B H s) Y := by
    simp only [NC, NL, ← sum_add_distrib]; congr! 1 with p
    --> p : ↥(B - B);  a✝ : p ∈ univ
    --> ⊢ fro ((X - Y) * AA B H s p - AA B H s p * (X - Y)) = fro (X * AA B H s p) + fro (Y * AA B H s p)
    rw [show AA B H s p * (X - Y) = 0 by rw [← (c.ph p).r, mul_assoc, mul_sub, x, y]; simp, sub_zero, sub_mul, fro_sub]
    --> ⊢ … - 2 * fi (X * AA B H s p) (Y * AA B H s p) = fro (X * AA B H s p) + fro (Y * AA B H s p)
    simp [fi, mul_assoc, asc o]
  refine c.dpart (dd_flow hV) (dd_flow hW) a0 b0 hD (c.dvar (by simp [mul_sub, sub_mul, z hV, z hW, z' hQ]) ?_ ?_ ?_) ?_
  --> ⊢ Odd' hh (AA B H s) (bl B (B \ H) V q - bl B (B \ H) ((B \ H) \ V) q)
  · convert od fun m => ind V m * ind (B \ H) (m + q) - ind ((B \ H) \ V) m * ind (B \ H) (m + q)
    --> ⊢ bl B (B \ H) V q - bl B (B \ H) ((B \ H) \ V) q = Sh B q fun m => ind V m * ind (B \ H) (m + q) - ind ((B \ H) \ V) m * ind (B \ H) (m + q)
    ext k m; /-> k m : ↥B  ⊢ (bl B (B \ H) V q - bl B (B \ H) ((B \ H) \ V) q) k m = Sh B q (fun m => …) k m -/ by_cases a : k.1 = m.1 + q <;> simp [bl, Sh, a]
  --> ⊢ NC (AA B H s) (bl B (B \ H) V q - bl B (B \ H) ((B \ H) \ V) q) ≤ Dp
  · rw [nc (z' hQ _) (z' hQ _), nl hQ hV, nl hQ hW]; /-> ⊢ cv V (nb B s H) (B \ H) q + cv ((B \ H) \ V) (nb B s H) (B \ H) q ≤ Dp -/ · linarith
    --> ⊢ (bl B (B \ H) V q)ᴴ * bl B (B \ H) ((B \ H) \ V) q = 0
    rw [bl, bl, Sh_ct, Sh_mul (bl_ok sdiff_subset)]; ext
    --> i✝ j✝ : ↥B
    --> ⊢ Sh B (q + -q) (fun m => ind V (m + q + -q) * ind (B \ H) (m + q + -q + q) * (ind ((B \ H) \ V) m * ind (B \ H) (m + q))) i✝ j✝ = 0 i✝ j✝
    rename_i k m; have := mul_eq_zero.1 (i m).2; simp [Sh]; /-> k m : ↥B;  this : ind V ↑m = 0 ∨ ind ((B \ H) \ V) ↑m = 0  ⊢ k = m → (ind V ↑m = 0 ∨ ind (B \ H) (↑m + q) = 0) ∨ ind ((B \ H) \ V) ↑m = 0 ∨ ind (B \ H) (↑m + q) = 0 -/ tauto
  --> ⊢ NC (AA B H s) (bl B (B \ H) V q - bl B (B \ H) ((B \ H) \ V) q)ᴴ ≤ Dp
  · rw [conjTranspose_sub, bl_ct, bl_ct, nc (z' hV _) (z' hW _), nl hV hQ, nl hW hQ]; /-> ⊢ cv (B \ H) (nb B s H) V (-q) + cv (B \ H) (nb B s H) ((B \ H) \ V) (-q) ≤ Dp -/ · linarith
    --> ⊢ (bl B V (B \ H) (-q))ᴴ * bl B ((B \ H) \ V) (B \ H) (-q) = 0
    rw [bl, bl, Sh_ct, Sh_mul (bl_ok (hW.trans sdiff_subset))]; ext
    --> i✝ j✝ : ↥B
    --> ⊢ Sh B (-q + - -q) (fun m => ind (B \ H) (m + -q + - -q) * ind V (m + -q + - -q + -q) * (ind (B \ H) m * ind ((B \ H) \ V) (m + -q))) i✝ j✝ = 0 i✝ j✝
    simp only [add_neg_cancel_right, mul_mul_mul_comm _ (ind V _), (i _).2]; /-> ⊢ Sh B (-q + - -q) (fun m => ind (B \ H) m * ind (B \ H) m * 0) i✝ j✝ = 0 i✝ j✝ -/ simp [Sh]
  --> ⊢ 2 * ((2 - 2 * ν) * ou - Dp) ≤ ((Ef fun x => bl B (B \ H) V q * GG hh (AA B H s) x) - Ef fun x => (bl B (B \ H) V q)ᴴ * GG hh (AA B H s) x) - ((Ef fun x => bl B (B \ H) ((B \ H) \ V) q * GG hh (AA B H s) x) - Ef fun x => (bl B (B \ H) ((B \ H) \ V) q)ᴴ * GG hh (AA B H s) x)
  have p1 := (c.occP (z (U := B \ H) hV q)).1; have p2 := (c.occP (z (U := V) hQ (-q))).2
  --> p1 : (1 - 2 * ν) * NL (AA B H s) (bl B (B \ H) V q) ≤ Ef fun x => bl B (B \ H) V q * GG hh (AA B H s) x
  --> p2 : (Ef fun x => bl B V (B \ H) (-q) * GG hh (AA B H s) x) ≤ NL (AA B H s) (bl B V (B \ H) (-q))
  have p3 := (c.occP (z (U := B \ H) hW q)).2; have p4 := (c.occP (z (U := (B \ H) \ V) hQ (-q))).1
  --> p3 : (Ef fun x => bl B (B \ H) ((B \ H) \ V) q * GG hh (AA B H s) x) ≤ NL (AA B H s) (bl B (B \ H) ((B \ H) \ V) q)
  --> p4 : (1 - 2 * ν) * NL (AA B H s) (bl B ((B \ H) \ V) (B \ H) (-q)) ≤ Ef fun x => bl B ((B \ H) \ V) (B \ H) (-q) * GG hh (AA B H s) x
  rw [nl ‹_› ‹_›] at p1 p2 p3 p4; simp only [bl_ct]
  --> p1 : (1 - 2 * ν) * cv V (nb B s H) (B \ H) q ≤ Ef fun x => bl B (B \ H) V q * GG hh (AA B H s) x
  --> p2 : (Ef fun x => bl B V (B \ H) (-q) * GG hh (AA B H s) x) ≤ cv (B \ H) (nb B s H) V (-q)
  --> p3 : (Ef fun x => bl B (B \ H) ((B \ H) \ V) q * GG hh (AA B H s) x) ≤ cv ((B \ H) \ V) (nb B s H) (B \ H) q
  --> p4 : (1 - 2 * ν) * cv (B \ H) (nb B s H) ((B \ H) \ V) (-q) ≤ …
  --> ⊢ 2 * ((2 - 2 * ν) * ou - Dp) ≤ (… - Ef fun x => bl B V (B \ H) (-q) * GG hh (AA B H s) x) - (… - Ef fun x => bl B ((B \ H) \ V) (B \ H) (-q) * GG hh (AA B H s) x)
  linarith [mul_le_mul_of_nonneg_left (add_le_add u1 u2) (sub_nonneg.2 n1)]

theorem trial {n : ℕ} {ν nm : ℝ} (hB : H ⊆ B) (hn : H.card = n) (s0 : ∀ q, 0 ≤ s q) (se : ∀ q, s (-q) = s q)
    (n0 : 0 < ν) (n1 : 2 * ν ≤ 1) (m0 : 0 ≤ nm) (h1 : ∀ k ∈ B \ H, nb B s H k ≤ ν) (h2 : ∀ k ∈ H, nb B s (B \ H) k ≤ ν)
    (h3 : ∀ q ∈ B - B, s q ^ 2 * cv H 1 (B \ H) q ≤ nm) :
    ∃ (C : (Fin n → B) × (Fin n → B) → ℂ) (tb : Z3 → ℝ), Ds n C moms ∧
      (∀ (F : Z3 → ℝ) (μ), (∀ m, F (-m) = F m) → ∑ a, ‖C a‖ ^ 2 * ∑ i, F (moms a i) ≤
        2 * (∑ k ∈ H, (F k + max 0 (μ - F k) * nb B s (B \ H) k) + ∑ k ∈ B \ H, max 0 (F k - μ) * nb B s H k)) ∧
      (∀ q, ∑ i, ∑ j, Cq C moms i j q - ∑ i, Cq C moms i i q = (2 * tb q : ℝ)) ∧
      ∀ q ∈ B - B, q ≠ 0 → ∀ t lo hi lp L Dp Dh cr dp, 0 ≤ t → Bq B H s q lo hi lp L Dp Dh cr →
        Bq B H s (-q) lo hi lp L Dp Dh cr → dp ≤ cv (B \ H) (nb B s H) (B \ H) q →
        ∀ a b ou, 0 < a → 0 ≤ b → ∀ V ⊆ B \ H, ou ≤ cv V (nb B s H) (B \ H) q → ou ≤ cv (B \ H) (nb B s H) ((B \ H) \ V) (-q) →
        tb q ≤ tbound ν nm (s q) t lo hi lp L Dp Dh cr dp a b ou - cv H 1 H q := by
  have hQ : B \ H ⊆ B := sdiff_subset
  let e := (H.equivFinOfCardEq hn).symm
  let hh (i : Fin n) : B := ⟨e i, hB (e i).2⟩
  have hP : PH hh = diagonal fun k => (ind H k.1 : ℂ) := by
    ext k m
    --> k m : ↥B  ⊢ PH hh k m = diagonal (fun k => ↑(ind H ↑k)) k m
    have p := sum_pick (B := H) k.1 fun j => if j = m.1 then (1 : ℂ) else 0
    --> p : (∑ k_1, if ↑k_1 = ↑k then if ↑k_1 = ↑m then 1 else 0 else 0) = if ↑k ∈ H then if ↑k = ↑m then 1 else 0 else 0
    rw [← Equiv.sum_comp (M := ℂ) e] at p; refine Eq.trans ?_ (p.trans ?_)
    --> p : (∑ i, if ↑(e i) = ↑k then if ↑(e i) = ↑m then 1 else 0 else 0) = …
    --> ⊢ PH hh k m = ∑ i, if ↑(e i) = ↑k then if ↑(e i) = ↑m then 1 else 0 else 0
    · rw [PH, Matrix.mul_apply]; congr 1; ext i
      --> i : Fin n
      --> ⊢ submatrix 1 id hh k i * submatrix 1 hh id i m = if ↑(e i) = ↑k then if ↑(e i) = ↑m then 1 else 0 else 0
      simp only [submatrix_apply, Matrix.one_apply, Subtype.ext_iff, hh, id, eq_comm (a := k.1), boole_mul]
    --> p : (∑ i, if ↑(e i) = ↑k then if ↑(e i) = ↑m then 1 else 0 else 0) = …
    --> ⊢ (if ↑k ∈ H then if ↑k = ↑m then 1 else 0 else 0) = diagonal (fun k => ↑(ind H ↑k)) k m
    · by_cases h : k = m <;> simp [h, ind, apply_ite]
  have ph (q) : Ph (PH hh) (bl B (B \ H) H q) := by
    constructor <;> ext k m <;> by_cases a : k.1 = m.1 + q <;> by_cases b : m.1 ∈ H <;> by_cases d : m.1 + q ∈ H <;> simp [hP, bl, Sh, a, b, d, ind]
  have c : Cx hh (AA B H s) ν nm := by
    refine ⟨fun i j h => e.injective (Subtype.ext (congrArg (·.1) h)), ⟨by simp [hP, Pi.star_def], ?_⟩,
      fun q => (ph q).smul (s q), n0, m0, fun X => ?_, fun X => ?_, fun Y => ?_⟩
    --> ⊢ PH hh * PH hh = PH hh
    · rw [hP, diagonal_mul_diagonal]; /-> ⊢ (diagonal fun i => ↑(ind H ↑i) * ↑(ind H ↑i)) = diagonal fun k => ↑(ind H ↑k) -/ simp only [← pow_two, ← Complex.ofReal_pow, ind_sq]
    --> X : Mat ↥B  ⊢ NL (AA B H s) X ≤ ν * fro X
    · rw [NL_eq hB se, mul_comm, fro_col, sum_mul]; gcongr with k; /-> k : ↥B;  a✝ : k ∈ univ  ⊢ 0 ≤ col X k -/ · exact col_nonneg _ _
      --> k : ↥B;  a✝ : k ∈ univ  ⊢ ind (B \ H) ↑k * nb B s H ↑k ≤ ν
      unfold ind; /-> ⊢ (if ↑k ∈ B \ H then 1 else 0) * nb B s H ↑k ≤ ν -/ split_ifs with h <;> simp [h1 k, h, n0.le, -Finset.mem_sdiff]
    --> X : Mat ↥B  ⊢ NR (AA B H s) X ≤ ν * fro X
    · rw [NR_eq, mul_comm, fro_col, sum_mul]; gcongr with k; · exact col_nonneg _ _
      --> k : ↥B;  a✝ : k ∈ univ  ⊢ ind H ↑k * nb B s (B \ H) ↑k ≤ ν
      unfold ind; /-> ⊢ (if ↑k ∈ H then 1 else 0) * nb B s (B \ H) ↑k ≤ ν -/ split_ifs with h <;> simp [h2 k, h, n0.le]
    --> Y : Mat ↥B  ⊢ ∑ q, ‖(Y * AA B H s q).trace‖ ^ 2 ≤ nm * fro Y
    refine le_trans (sum_le_sum (g := fun q => nm * ∑ p : B × B, if q.1 = p.2.1 - p.1.1 then ‖Y p.1 p.2‖ ^ 2 else 0) fun q _ => ?_) ?_
    --> q : ↥(B - B);  x✝ : q ∈ univ
    --> ⊢ ‖(Y * AA B H s q).trace‖ ^ 2 ≤ nm * ∑ p, if ↑q = ↑p.2 - ↑p.1 then ‖Y p.1 p.2‖ ^ 2 else 0
    · refine le_trans ?_ (mul_le_mul_of_nonneg_right (h3 q q.2) (sum_nonneg fun _ _ => by positivity))
      --> ⊢ ‖(Y * AA B H s q).trace‖ ^ 2 ≤ s ↑q ^ 2 * cv H 1 (B \ H) ↑q * …
      rw [← fro_bl hQ hB, ← fro_smul, ← AA, fro_eq, sum_comm, ← Fintype.sum_prod_type',
        show trace (Y * AA B H s q) = ∑ p : B × B, Y p.1 p.2 * AA B H s q p.2 p.1 from (Fintype.sum_prod_type' _).symm]
      --> ⊢ ‖∑ p, Y p.1 p.2 * AA B H s q p.2 p.1‖ ^ 2 ≤ (∑ x, ‖AA B H s q x.2 x.1‖ ^ 2) * …
      refine (pow_le_pow_left₀ (norm_nonneg _) (norm_sum_le _ _) 2).trans (sum_sq_le_sum_mul_sum_of_sq_le_mul _
        (fun _ _ => by positivity) (fun _ _ => by positivity) fun p _ => ?_)
      --> p : ↥B × ↥B;  x✝ : p ∈ univ  ⊢ ‖Y p.1 p.2 * AA B H s q p.2 p.1‖ ^ 2 ≤ ‖AA B H s q p.2 p.1‖ ^ 2 * …
      split_ifs with h
      --> h : ↑q = ↑p.2 - ↑p.1
      --> ⊢ ‖Y p.1 p.2 * AA B H s q p.2 p.1‖ ^ 2 ≤ ‖AA B H s q p.2 p.1‖ ^ 2 * ‖Y p.1 p.2‖ ^ 2
      · rw [norm_mul, mul_pow, mul_comm]
      --> h : ¬↑q = ↑p.2 - ↑p.1  ⊢ ‖Y p.1 p.2 * AA B H s q p.2 p.1‖ ^ 2 ≤ ‖AA B H s q p.2 p.1‖ ^ 2 * 0
      · simp [AA, bl, Sh, show p.2.1 ≠ p.1.1 + q from fun e => h (by simp [e])]
    --> ⊢ (∑ i, nm * ∑ p, if ↑i = ↑p.2 - ↑p.1 then ‖Y p.1 p.2‖ ^ 2 else 0) ≤ nm * fro Y
    · rw [← mul_sum, sum_comm, fro_eq, ← Fintype.sum_prod_type' fun i j => ‖Y i j‖ ^ 2]; gcongr with p
      --> p : ↥B × ↥B;  a✝ : p ∈ univ
      --> ⊢ (∑ x, if ↑x = ↑p.2 - ↑p.1 then ‖Y p.1 p.2‖ ^ 2 else 0) ≤ ‖Y p.1 p.2‖ ^ 2
      rw [sum_pick _ fun _ => ‖Y p.1 p.2‖ ^ 2]; /-> ⊢ (if ↑p.2 - ↑p.1 ∈ B - B then ‖Y p.1 p.2‖ ^ 2 else 0) ≤ ‖Y p.1 p.2‖ ^ 2 -/ split_ifs <;> simp
  have g (k) : Gen hh (AA B H s) (diagonal fun m : B => ((m.1 k : ℝ) : ℂ)) :=
    ⟨by simp [Pi.star_def], by simp [hP, mul_comm], fun q => ⟨q.1 k, by
      --> k : Fin 3;  q : ↥(B - B)  ⊢ Chg (diagonal fun m => ↑↑(↑m k)) (↑(↑q k)) (AA B H s q)
      rw [Chg, AA, Matrix.mul_smul, Matrix.smul_mul, ← smul_sub, bl, Sh_chg, smul_comm]⟩⟩
  obtain ⟨C, ds, kin, pair⟩ := purify c hP g
  --> C : (Fin n → ↥B) × (Fin n → ↥B) → ℂ;  ds : Ds n C moms
  --> kin : ∀ (F : Z3 → ℝ), (∀ (m : Z3), F (-m) = F m) → ∑ a, ‖C a‖ ^ 2 * ∑ i, F (moms a i) = 2 * ((EE (Fin n)) (diagonal fun k => ↑(F ↑k)) * vr hh (AA B H s)).trace.re
  --> pair : ∀ (q : Z3) (d a b : Mat ↥B), Chg (PH hh) 0 d → Ph (PH hh) a → Ph (PH hh) b → Sh B q 1 = d + (a + bᴴ) → ∑ i, ∑ j, Cq C moms i j q - ∑ i, Cq C moms i i q = ↑(2 * (fro ((EE (Fin n)) (Sh B q 1) * RR hh (AA B H s)) - ((EE (Fin n)) ((Sh B q 1)ᴴ * Sh B q 1) * vr hh (AA B H s)).trace.re + fi ((EE (Fin n)) (Sh B q 1) * RR hh (AA B H s)) (RR hh (AA B H s) * (EE (Fin n)) (d - (a + bᴴ)))))
  have hd (q) : PH hh * dd B H q = dd B H q * PH hh := by
    ext k m; /-> k m : ↥B  ⊢ (PH hh * dd B H q) k m = (dd B H q * PH hh) k m -/ by_cases a : k.1 = m.1 + q <;> by_cases b : m.1 ∈ H <;> by_cases d : m.1 + q ∈ H <;> simp [hP, dd, bl, Sh, a, b, d, ind]
  have he (q) : Sh B q 1 = dd B H q + (bl B (B \ H) H q + (bl B (B \ H) H (-q))ᴴ) := by
    rw [bl_ct, neg_neg]; ext k m; by_cases a : k.1 = m.1 + q
    --> k m : ↥B;  a : ↑k = ↑m + q  ⊢ Sh B q 1 k m = (dd B H q + (bl B (B \ H) H q + bl B H (B \ H) q)) k m
    · by_cases b : m.1 ∈ H <;> by_cases d : k.1 ∈ H <;> simp [dd, bl, Sh, ← a, b, d, ind]
    --> k m : ↥B;  a : ¬↑k = ↑m + q  ⊢ Sh B q 1 k m = (dd B H q + (bl B (B \ H) H q + bl B H (B \ H) q)) k m
    · simp [dd, bl, Sh, a]
  let pk (k : B) : Mat B := diagonal (Pi.single k 1)
  have cp (k m) : col (pk k) m = if m = k then 1 else 0 := by by_cases a : m = k <;> simp [col, pk, a]
  have occ (F : B → ℝ) : (trace (EE (Fin n) (diagonal fun k : B => (F k : ℂ)) * vr hh (AA B H s))).re =
      ∑ k, F k * Ef (pk k * GG hh (AA B H s) ·) := by
    refine (c.hasI_vr _).2.symm.trans ((HasI.sum univ fun k _ => (((PM.const (pk k)).mul c.pg).ef).mul (F k)).congr (fun x => ?_) rfl).2
    --> x : ↥(B - B) × Bool → ℝ
    --> ⊢ ∑ i, F i * fro (pk i * GG hh (AA B H s) x) = (… * rho hh (ZZ (AA B H s) x)).trace.re
    have t (X : Mat B) : fro (X * GG hh (AA B H s) x) = (trace (Xᴴ * X * GG hh (AA B H s) x)).re := by
      simp [fro, fi, (c.gr x).g.h, mul_assoc, trace_mul_comm (GG hh _ x), (c.gr x).g.i]
    rw [rho_one c.hi (c.gr x)]; simp only [t]; /-> ⊢ ∑ x_1, F x_1 * ((pk x_1)ᴴ * pk x_1 * GG hh (AA B H s) x).trace.re = ((diagonal fun k => ↑(F k)) * GG hh (AA B H s) x).trace.re -/ simp [trace, pk, Pi.single_apply, apply_ite Complex.re]
  have o0 (k) : 0 ≤ Ef (pk k * GG hh (AA B H s) ·) := integral_nonneg fun _ => fro_nonneg _
  have o1 (k) : Ef (pk k * GG hh (AA B H s) ·) ≤ 1 :=
    ((PM.const _).mul c.pg).ef.le (hasI_const 1) fun x => ((c.gr x).g.rr _).trans (by simp [fro_col, cp])
  have on' : ∑ k, Ef (pk k * GG hh (AA B H s) ·) = n := by
    have a := c.fro_R 1; have b := occ 1; rw [one_mul, c.R_one] at a
    --> a : 1 = (1ᴴ * 1 * vr hh (AA B H s)).trace.re
    --> b : ((EE (Fin n)) (diagonal fun k => ↑(1 k)) * vr hh (AA B H s)).trace.re = ∑ k, 1 k * Ef fun x => pk k * GG hh (AA B H s) x
    simp only [Pi.one_apply, one_mul] at b
    --> b : ((EE (Fin n)) (diagonal fun k => ↑1) * vr hh (AA B H s)).trace.re = ∑ x, Ef fun x_1 => pk x * GG hh (AA B H s) x_1
    rw [← b, EE_diag, ← smul_one_eq_diagonal]; simp at a; /-> a : 1 = (trace (vr hh (AA B H s))).re  ⊢ ((∑ i, ↑1) • 1 * vr hh (AA B H s)).trace.re = ↑n -/ simp [← a]
  refine ⟨C, _, ds, fun F μ hF => ?_, fun q => pair q _ _ _ (by simp [Chg, hd]) (ph q) (ph (-q)) (he q), fun q hq q0 => ?_⟩
  --> F : Z3 → ℝ;  μ : ℝ;  hF : ∀ (m : Z3), F (-m) = F m
  --> ⊢ ∑ a, ‖C a‖ ^ 2 * ∑ i, F (moms a i) ≤ 2 * (∑ k ∈ H, (F k + max 0 (μ - F k) * nb B s (B \ H) k) + ∑ k ∈ B \ H, max 0 (F k - μ) * nb B s H k)
  · rw [kin F hF, occ, ← sum_ind hB, ← sum_ind hQ, ← sum_add_distrib]; gcongr 2 * ?_
    --> ⊢ (∑ k, F ↑k * Ef fun x => pk k * GG hh (AA B H s) x) ≤ ∑ x, (ind H ↑x * (F ↑x + max 0 (μ - F ↑x) * nb B s (B \ H) ↑x) + ind (B \ H) ↑x * (max 0 (F ↑x - μ) * nb B s H ↑x))
    have z : ∑ k : B, μ * (Ef (pk k * GG hh (AA B H s) ·) - ind H k * 1) = 0 := by
      rw [← mul_sum, sum_sub_distrib, on', sum_ind hB fun _ => 1]; /-> ⊢ μ * (↑n - ∑ k ∈ H, 1) = 0 -/ simp [hn]
    refine le_of_le_of_eq ?_ (add_zero _); conv_rhs => rhs; rw [← z]
    --> ⊢ … ≤ … + ∑ k, μ * ((Ef fun x => pk k * GG hh (AA B H s) x) - ind H ↑k * 1)
    rw [← sum_add_distrib]; gcongr with k
    --> k : ↥B;  a✝ : k ∈ univ
    --> ⊢ (F ↑k * …) ≤ ind H ↑k * (F ↑k + max 0 (μ - F ↑k) * nb B s (B \ H) ↑k) + ind (B \ H) ↑k * (max 0 (F ↑k - μ) * nb B s H ↑k) + …
    by_cases a : k.1 ∈ H
    --> a : ↑k ∈ H
    · have := c.occH (X := pk k) (by simp +contextual [pk, hP, Pi.single_apply, ind, a])
      --> this : fro (pk k) - NR (AA B H s) (pk k) ≤ Ef fun x => pk k * GG hh (AA B H s) x
      simp [fro_col, NR_eq, cp] at this; simp [ind, a] at this ⊢
      --> this : 1 ≤ (Ef fun x => pk k * GG hh (AA B H s) x) + nb B s (B \ H) ↑k  ⊢ … ≤ F ↑k + … + μ * (… - 1)
      nlinarith [mul_le_mul_of_nonneg_right (le_max_right 0 (μ - F k)) (sub_nonneg.2 (o1 k)),
        mul_le_mul_of_nonneg_left this (le_max_left 0 (μ - F k))]
    --> a : ↑k ∉ H
    · have := (c.occP (X := pk k) (by simp +contextual [pk, hP, Pi.single_apply, ind, a])).2
      --> this : (Ef fun x => pk k * GG hh (AA B H s) x) ≤ NL (AA B H s) (pk k)
      simp [NL_eq hB se, cp] at this; simp [ind, a] at this ⊢
      --> this : (Ef fun x => pk k * GG hh (AA B H s) x) ≤ nb B s H ↑k
      --> ⊢ … ≤ max 0 (F ↑k - μ) * nb B s H ↑k + μ * Ef fun x => pk k * GG hh (AA B H s) x
      nlinarith [mul_le_mul_of_nonneg_right (le_max_right 0 (F k - μ)) (o0 k), mul_le_mul_of_nonneg_left this (le_max_left 0 (F k - μ))]
  --> q : Z3;  hq : q ∈ B - B;  q0 : q ≠ 0  ⊢ (long)
  intro t lo hi lp L Dp Dh cr dp t0 b1 b2 hdp α β ou a0 b0 V hV ou1 ou2
  --> t lo hi lp L Dp Dh cr dp : ℝ;  t0 : 0 ≤ t;  b1 : Bq B H s q lo hi lp L Dp Dh cr
  --> b2 : Bq B H s (-q) lo hi lp L Dp Dh cr;  hdp : dp ≤ cv (B \ H) (nb B s H) (B \ H) q;  α β ou : ℝ
  --> a0 : 0 < α;  b0 : 0 ≤ β;  V : Finset Z3;  hV : V ⊆ B \ H;  ou1 : ou ≤ cv V (nb B s H) (B \ H) q
  --> ou2 : ou ≤ cv (B \ H) (nb B s H) ((B \ H) \ V) (-q)
  --> ⊢ fro ((EE (Fin n)) (Sh B q 1) * RR hh (AA B H s)) - ((EE (Fin n)) ((Sh B q 1)ᴴ * Sh B q 1) * vr hh (AA B H s)).trace.re + fi ((EE (Fin n)) (Sh B q 1) * RR hh (AA B H s)) (RR hh (AA B H s) * (EE (Fin n)) (dd B H q - (bl B (B \ H) H q + (bl B (B \ H) H (-q))ᴴ))) ≤ tbound ν nm (s q) t lo hi lp L Dp Dh cr dp α β ou - cv H 1 H q
  have od {q} (q0 : q ≠ 0) (f) : Odd' hh (AA B H s) (Sh B q f) := by
    obtain ⟨k, hk⟩ := ne_iff.1 q0; /-> k : Fin 3;  hk : q k ≠ 0 k -/ exact ⟨_, _, g k, by simpa using hk, Sh_chg k⟩
  have hL {q} (b : Bq B H s q lo hi lp L Dp Dh cr) : NL (AA B H s) (bl B (B \ H) H q)ᴴ + NR (AA B H s) (bl B (B \ H) H q) ≤ L := by
    rw [bl_ct, NL_eq hB se, NR_eq, col_cv hB hQ, col_cv hQ hB]; /-> ⊢ cv (B \ H) (nb B s H) H (-q) + cv H (nb B s (B \ H)) (B \ H) q ≤ L -/ exact b.L
  have md {q} (hq : q ∈ B - B) (q0 : q ≠ 0) (b : Bq B H s q lo hi lp L Dp Dh cr) :=
    c.mode (ph q) (od q0 _) (q := ⟨q, hq⟩) (s0 q) t0 rfl (fun p hp => by
      --> hq✝ : q✝ ∈ B - B;  q0✝ : q✝ ≠ 0;  b1 : Bq B H s q✝ lo hi lp L Dp Dh cr
      --> b2 : Bq B H s (-q✝) lo hi lp L Dp Dh cr;  hdp : dp ≤ cv (B \ H) (nb B s H) (B \ H) q✝
      --> ou1 : ou ≤ cv V (nb B s H) (B \ H) q✝;  ou2 : ou ≤ cv (B \ H) (nb B s H) ((B \ H) \ V) (-q✝)
      --> b : Bq B H s q lo hi lp L Dp Dh cr;  p : ↥(B - B);  hp : p ≠ ⟨q, hq⟩
      --> ⊢ ((bl B (B \ H) H q)ᴴ * AA B H s p).trace = 0
      have : p.1 + -q ≠ 0 := fun e => hp (Subtype.ext (add_neg_eq_zero.1 e))
      rw [AA, Matrix.mul_smul, bl, bl, Sh_ct, Sh_mul (bl_ok hQ)]; /-> ⊢ (s ↑p • Sh B (↑p + -q) fun m => ind H (m + ↑p + -q) * ind (B \ H) (m + ↑p + -q + q) * (ind H m * ind (B \ H) (m + ↑p))).trace = 0 -/ simp [trace, Sh, this])
      (hL b) (fro_bl hQ hB ▸ b.lo) (fro_bl hQ hB ▸ b.hi)
  --> md : ∀ {q : Z3}, q ∈ B - B → q ≠ 0 → Bq B H s q lo hi lp L Dp Dh cr → 2 * (Cv hh (AA B H s) (bl B (B \ H) H q) - Wy hh (AA B H s) (bl B (B \ H) H q)) ≤ max (gain (s q) t (π ^ 2 / 8 * nm * (5 * ν * L)) (lo - L)) (gain (s q) t (π ^ 2 / 8 * nm * (5 * ν * L)) hi)
  have nc {q} (b1 : Bq B H s q lo hi lp L Dp Dh cr) (b2 : Bq B H s (-q) lo hi lp L Dp Dh cr) :
      NC (AA B H s) (dd B H q) ≤ Dp + Dh - 2 * cr := by
    rw [NC_eq hB, NL_eq hB se, NR_eq, col_cv hB hB, col_cv hQ hQ]; /-> ⊢ cv (B \ H) (nb B s H) (B \ H) q + cv H (nb B s (B \ H)) H (-q) - 2 * ∑ q' ∈ B - B, s q' ^ 2 * crs B H q q' ≤ Dp + Dh - 2 * cr -/ linarith [b1.dp, b2.dh, b1.cr]
  have D := c.dvar (hd q) (by
    --> ⊢ Odd' hh (AA B H s) (dd B H q)
    convert od q0 fun m => ind (B \ H) m * ind (B \ H) (m + q) + ind H m * ind H (m + q)
    --> ⊢ dd B H q = Sh B q fun m => ind (B \ H) m * ind (B \ H) (m + q) + ind H m * ind H (m + q)
    ext; simp [dd, bl, Sh, ite_add_ite]) (nc b1 b2) (by
    --> ⊢ NC (AA B H s) (dd B H q)ᴴ ≤ Dp + Dh - 2 * cr
    rw [dd, conjTranspose_add, bl_ct, bl_ct]; /-> ⊢ NC (AA B H s) (bl B (B \ H) (B \ H) (-q) + bl B H H (-q)) ≤ Dp + Dh - 2 * cr -/ exact nc b2 (by rwa [neg_neg]))
  --> D : fro ((EE (Fin n)) (dd B H q) * RR hh (AA B H s)) ≤ (1 + π ^ 2 / 8 * nm) * (Dp + Dh - 2 * cr) ∧ fro (RR hh (AA B H s) * (EE (Fin n)) (dd B H q)) ≤ (1 + π ^ 2 / 8 * nm) * (Dp + Dh - 2 * cr)
  replace D := scatter c hB se hP (od q0) n1 a0 b0 hV D b1.dp b2.dp ou1 ou2
  --> D : … + Wy hh (AA B H s) (dd B H q) ≤ … + ((α ^ 2 + 1 / 4) * ((1 + π ^ 2 / 8 * nm) * (Dp + Dh - 2 * cr)) + β ^ 2 * ((1 + π ^ 2 / 8 * nm) * Dp) - β * ((2 - 2 * ν) * ou - Dp)) / α
  have T := c.total (ph q) (ph (-q)) (by ext k m; simp [hP, bl, Sh, ind]; /-> k m : ↥B  ⊢ ↑k = ↑m + q → (↑m + q ∈ B → ↑m + q ∉ H → ↑m ∈ H) ∨ ↑m ∉ H -/ tauto)
    (by ext k m; by_cases b : m.1 ∈ H <;> simp [hP, bl, Sh, ind, b]) (hd q) (he q) (by
      --> ⊢ (Sh B q 1)ᴴ * Sh B q 1 = (bl B (B \ H) H q)ᴴ * bl B (B \ H) H q + (bl B (B \ H) H (-q))ᴴᴴ * (bl B (B \ H) H (-q))ᴴ + (bl B (B \ H) (B \ H) q)ᴴ * bl B (B \ H) (B \ H) q + (bl B H H q)ᴴ * bl B H H q
      have : Sh B q 1 = bl B B B q := by ext k m; by_cases a : k.1 = m.1 + q; simp [bl, Sh, ← a, ind]; /-> k m : ↥B;  a : ¬↑k = ↑m + q  ⊢ Sh B q 1 k m = bl B B B q k m -/ simp [bl, Sh, a]
      rw [this, bl_ct (q := -q), neg_neg]; simp only [bl_sq hB, bl_sq hQ, bl_sq Subset.rfl, diagonal_add]; congr 1; ext m
      --> m : ↥B
      --> ⊢ ↑(ind B ↑m * ind B (↑m + q)) = ↑(ind H ↑m * ind (B \ H) (↑m + q)) + ↑(ind (B \ H) ↑m * ind H (↑m + q)) + ↑(ind (B \ H) ↑m * ind (B \ H) (↑m + q)) + ↑(ind H ↑m * ind H (↑m + q))
      by_cases b : m.1 ∈ H <;> by_cases d : m.1 + q ∈ H <;> simp [ind, b, d, @hB (m.1 + q)])
  have m1 := md hq q0 b1; have m2 := md (neg_mem_sub hq) (neg_ne_zero.2 q0) b2
  --> m1 : 2 * (Cv hh (AA B H s) (bl B (B \ H) H q) - Wy hh (AA B H s) (bl B (B \ H) H q)) ≤ max (gain (s q) t (π ^ 2 / 8 * nm * (5 * ν * L)) (lo - L)) (gain (s q) t (π ^ 2 / 8 * nm * (5 * ν * L)) hi)
  --> m2 : 2 * (Cv hh (AA B H s) (bl B (B \ H) H (-q)) - Wy hh (AA B H s) (bl B (B \ H) H (-q))) ≤ max (gain (s (-q)) t (π ^ 2 / 8 * nm * (5 * ν * L)) (lo - L)) (gain (s (-q)) t (π ^ 2 / 8 * nm * (5 * ν * L)) hi)
  have l : 2 * lp + dp ≤ NL (AA B H s) (bl B (B \ H) H q)ᴴ + NL (AA B H s) (bl B (B \ H) H (-q))ᴴ + NL (AA B H s) (bl B (B \ H) (B \ H) q) := by
    simp only [bl_ct, NL_eq hB se, col_cv hB hQ, col_cv hQ hQ]; /-> ⊢ 2 * lp + dp ≤ cv (B \ H) (nb B s H) H (-q) + cv (B \ H) (nb B s H) H (- -q) + cv (B \ H) (nb B s H) (B \ H) q -/ linarith [b1.lp, b2.lp]
  rw [NR_eq (bl B H H q), col_cv hB hB, fro_bl hB hB, ← dd] at T; rw [se] at m2
  --> m2 : … ≤ max (gain (s q) t (π ^ 2 / 8 * nm * (5 * ν * L)) (lo - L)) (gain (s q) t (π ^ 2 / 8 * nm * (5 * ν * L)) hi)
  unfold tbound
  --> ⊢ … ≤ Dh - (1 - 2 * ν) * (2 * lp + dp) + 2 * ν * L + ((1 + π ^ 2 / 8 * nm) * (Dp + Dh - 2 * cr) + ((α ^ 2 + 1 / 4) * ((1 + π ^ 2 / 8 * nm) * (Dp + Dh - 2 * cr)) + β ^ 2 * ((1 + π ^ 2 / 8 * nm) * Dp) - β * ((2 - 2 * ν) * ou - Dp)) / α) + max (gain (s q) t (π ^ 2 / 8 * nm * (5 * ν * L)) (lo - L)) (gain (s q) t (π ^ 2 / 8 * nm * (5 * ν * L)) hi) - cv H 1 H q
  linarith [b1.dh, mul_le_mul_of_nonneg_left l (sub_nonneg.2 n1), mul_le_mul_of_nonneg_left (hL b1) n0.le,
    mul_le_mul_of_nonneg_left (hL b2) n0.le]

end EG
end
end C3

section D1
open MeasureTheory Function Finset Filter
open scoped ComplexConjugate Real Topology
noncomputable section
namespace EG

/-! Integrals over shells, and over intersections of shells. -/

lemma ball_vol {r : ℝ} (h : 0 ≤ r) : volume.real (Metric.ball (0 : Space) r) = 4 * π / 3 * r ^ 3 := by
  rw [Measure.real, EuclideanSpace.volume_ball_fin_three, ENNReal.toReal_mul, ENNReal.toReal_pow,
    ENNReal.toReal_ofReal h, ENNReal.toReal_ofReal (by positivity)]; /-> ⊢ r ^ 3 * (π * 4 / 3) = 4 * π / 3 * r ^ 3 -/ ring
lemma radial (F : ℝ → ℝ) : ∫ x : Space, F ‖x‖ = 4 * π * ∫ t in Set.Ioi 0, t ^ 2 * F t := by
  rw [integral_fun_norm_addHaar, ball_vol zero_le_one]; simp; ring

def io (a b t : ℝ) : ℝ := if a ≤ t ∧ t < b then 1 else 0
@[fun_prop] lemma io_bm (a b) : Bm (io a b) := by
  convert (Bm.const (1 : ℝ)).indicator (measurableSet_Ico (a := a) (b := b)); ext t; /-> t : ℝ  ⊢ io a b t = (Set.Ico a b).indicator (fun x => 1) t -/ simp [io, Set.indicator_apply]
lemma io_nonneg (a b t) : 0 ≤ io a b t := by unfold io; /-> ⊢ 0 ≤ if a ≤ t ∧ t < b then 1 else 0 -/ split <;> simp
lemma io_mul (a b t) (F : ℝ → ℝ) : io a b t * F t = (Set.Ico a b).indicator F t := by simp [io, Set.indicator_apply]
lemma io_int {a b : ℝ} (h0 : 0 ≤ a) (h : a ≤ b) (F : ℝ → ℝ) : ∫ t in Set.Ioi 0, io a b t * F t = ∫ t in a..b, F t := by
  simp only [io_mul]
  --> ⊢ ∫ (t : ℝ) in Set.Ioi 0, (Set.Ico a b).indicator F t = ∫ (t : ℝ) in a..b, F t
  rw [← integral_Ici_eq_integral_Ioi, setIntegral_indicator measurableSet_Ico,
    Set.inter_eq_right.2 (show Set.Ico a b ⊆ Set.Ici 0 from fun t ht => h0.trans ht.1), intervalIntegral.integral_of_le h, integral_Ico_eq_integral_Ioc]
lemma io_loc (a b) : Loc fun x : Space => io a b ‖x‖ :=
  ⟨(io_bm a b).comp measurable_norm, b, fun k h => by simp [io] at h; /-> h : a ≤ ‖k‖ ∧ ‖k‖ < b  ⊢ ‖k‖ ≤ b -/ exact h.2.le⟩
lemma shell {a b : ℝ} (h0 : 0 ≤ a) (h : a ≤ b) {F G : ℝ → ℝ} (c : Continuous G) (e : ∀ t, 0 < t → t ^ 2 * F t = G t) :
    HasI volume (fun x : Space => io a b ‖x‖ * F ‖x‖) (4 * π * ∫ t in a..b, G t) := by
  have k : Set.EqOn (fun t => io a b t * G t) (fun t => t ^ 2 * (io a b t * F t)) (Set.Ioi 0) := fun t h => by
    --> t : ℝ;  h : t ∈ Set.Ioi 0  ⊢ (fun t => io a b t * G t) t = (fun t => t ^ 2 * (io a b t * F t)) t
    simp only [← e t h]; /-> ⊢ io a b t * (t ^ 2 * F t) = t ^ 2 * (io a b t * F t) -/ ring
  constructor
  --> ⊢ Integrable (fun x => io a b ‖x‖ * F ‖x‖) volume
  · refine (integrable_fun_norm_addHaar volume (f := fun t => io a b t * F t)).2 ?_
    --> ⊢ IntegrableOn (fun y => y ^ (Module.finrank ℝ Space - 1) • (io a b y * F y)) (Set.Ioi 0) volume
    rw [finrank_euclideanSpace_fin]; refine IntegrableOn.congr_fun ?_ k measurableSet_Ioi
    --> ⊢ IntegrableOn (fun t => io a b t * G t) (Set.Ioi 0) volume
    simp only [io_mul]
    --> ⊢ IntegrableOn (fun t => (Set.Ico a b).indicator G t) (Set.Ioi 0) volume
    exact ((integrable_indicator_iff measurableSet_Ico).2 (c.integrableOn_Icc.mono_set Set.Ico_subset_Icc_self)).integrableOn
  --> ⊢ ∫ (x : Space), (fun x => io a b ‖x‖ * F ‖x‖) x = 4 * π * ∫ (t : ℝ) in a..b, G t
  · rw [radial fun t => io a b t * F t, ← setIntegral_congr_fun measurableSet_Ioi k, io_int h0 h]
lemma shell_vol {a b : ℝ} (h0 : 0 ≤ a) (h : a ≤ b) : HasI volume (fun x : Space => io a b ‖x‖) (4 * π / 3 * (b ^ 3 - a ^ 3)) :=
  (shell h0 h (F := 1) (continuous_pow 2) (by simp)).congr (by simp) (by simp; /-> ⊢ 4 * π * ((b ^ 3 - a ^ 3) / (2 + 1)) = 4 * π / 3 * (b ^ 3 - a ^ 3) -/ ring)

lemma sq_sub (F : ℝ → ℝ) : ∫ u in Set.Ioi 0, F u = 2 * ∫ t in Set.Ioi 0, t * F (t ^ 2) := by
  rw [← integral_comp_rpow_Ioi F two_ne_zero, ← integral_const_mul]; congr 1; ext t; norm_num; /-> t : ℝ  ⊢ 2 * t * F (t ^ 2) = 2 * (t * F (t ^ 2)) -/ ring

lemma cyl {K : ℝ → ℝ → ℝ} (hK : Bm fun p : ℝ × ℝ => K p.1 p.2) {R : ℝ} (hR : ∀ u z, K u z ≠ 0 → √u ≤ R) :
    ∫ x : Space, K (‖x‖ ^ 2) (x 0) = 2 * π * ∫ t in Set.Ioi 0, t * ∫ z in -t..t, K (t ^ 2) z := by
  let T : ℝ × EuclideanSpace ℝ (Fin 2) ≃ᵐ Space := (((MeasurableEquiv.refl ℝ).prodCongr (MeasurableEquiv.toLp 2 _).symm).trans
    (MeasurableEquiv.piFinSuccAbove (fun _ : Fin 3 => ℝ) 0).symm).trans (MeasurableEquiv.toLp 2 _)
  have mp : MeasurePreserving T (volume.prod volume) := (PiLp.volume_preserving_toLp _).comp
    ((volume_preserving_piFinSuccAbove (fun _ : Fin 3 => ℝ) 0).symm.comp ((MeasurePreserving.id _).prod (PiLp.volume_preserving_ofLp _)))
  have I : Integrable fun x : Space => K (‖x‖ ^ 2) (x 0) :=
    (Loc.nice ⟨hK.comp (g := fun x : Space => (‖x‖ ^ 2, x 0)) (by fun_prop), R, fun k h => by simpa using hR _ _ h⟩).i
  have e (z y) : K (‖T (z, y)‖ ^ 2) (T (z, y) 0) = K (‖y‖ ^ 2 + z ^ 2) z := by
    rw [show T (z, y) = WithLp.toLp 2 (Fin.cons z y.ofLp) from congrArg (WithLp.toLp 2) (Fin.insertNth_zero' z y.ofLp)]
    --> ⊢ K (‖WithLp.toLp 2 (Fin.cons z y.ofLp)‖ ^ 2) ((WithLp.toLp 2 (Fin.cons z y.ofLp)).ofLp 0) = K (‖y‖ ^ 2 + z ^ 2) z
    simp only [EuclideanSpace.real_norm_sq_eq, Fin.sum_univ_succ (n := 2)]; /-> ⊢ K (Fin.cons z y.ofLp 0 ^ 2 + ∑ i, Fin.cons z y.ofLp i.succ ^ 2) (Fin.cons z y.ofLp 0) = K (∑ x, y.ofLp x ^ 2 + z ^ 2) z -/ simp [add_comm]
  have e2 (z) : ∫ y : EuclideanSpace ℝ (Fin 2), K (‖y‖ ^ 2 + z ^ 2) z = π * ∫ u, if z ^ 2 < u then K u z else 0 := by
    rw [integral_fun_norm_addHaar volume fun t => K (t ^ 2 + z ^ 2) z,
      ← integral_add_right_eq_self (fun u => if z ^ 2 < u then K u z else 0) (z ^ 2)]
    --> ⊢ Module.finrank ℝ (EuclideanSpace ℝ (Fin 2)) • volume.real (Metric.ball 0 1) • ∫ (y : ℝ) in Set.Ioi 0, y ^ (Module.finrank ℝ (EuclideanSpace ℝ (Fin 2)) - 1) • K (y ^ 2 + z ^ 2) z = π * ∫ (x : ℝ), if z ^ 2 < x + z ^ 2 then K (x + z ^ 2) z else 0 ∂volume
    have := sq_sub fun u => K (u + z ^ 2) z
    --> this : ∫ (u : ℝ) in Set.Ioi 0, K (u + z ^ 2) z = 2 * ∫ (t : ℝ) in Set.Ioi 0, t * K (t ^ 2 + z ^ 2) z
    rw [← integral_indicator measurableSet_Ioi] at this
    --> this : ∫ (x : ℝ), (Set.Ioi 0).indicator (fun u => K (u + z ^ 2) z) x = …
    simp only [Set.indicator_apply, Set.mem_Ioi] at this
    --> this : (∫ (x : ℝ), if 0 < x then K (x + z ^ 2) z else 0) = 2 * ∫ (t : ℝ) in Set.Ioi 0, t * K (t ^ 2 + z ^ 2) z
    simp [this, Measure.real, Real.pi_pos.le]; /-> ⊢ 2 * (π * ∫ (y : ℝ) in Set.Ioi 0, y * K (y ^ 2 + z ^ 2) z) = π * (2 * ∫ (y : ℝ) in Set.Ioi 0, y * K (y ^ 2 + z ^ 2) z) -/ ring
  have I2 : Integrable (uncurry fun z u : ℝ => if z ^ 2 < u then K u z else 0) (volume.prod volume) := by
    have : Fact ((volume.prod volume) (Set.Icc (-R) R ×ˢ Set.Icc 0 (R ^ 2)) < ⊤) := ⟨(isCompact_Icc.prod isCompact_Icc).measure_lt_top⟩
    refine (integrableOn_iff_integrable_of_support_subset (s := Set.Icc (-R) R ×ˢ Set.Icc 0 (R ^ 2)) fun p h => ?_).1 (Bm.int ?_)
    --> p : ℝ × ℝ;  h : p ∈ support (uncurry fun z u => if z ^ 2 < u then K u z else 0)
    --> ⊢ p ∈ Set.Icc (-R) R ×ˢ Set.Icc 0 (R ^ 2)
    · simp [uncurry] at h
      --> h : p.1 ^ 2 < p.2 ∧ ¬K p.2 p.1 = 0
      exact ⟨abs_le.1 ((Real.abs_le_sqrt h.1.le).trans (hR _ _ h.2)), (sq_nonneg _).trans h.1.le, (Real.sqrt_le_iff.1 (hR _ _ h.2)).2⟩
    --> ⊢ Bm (uncurry fun z u => if z ^ 2 < u then K u z else 0)
    · convert (hK.comp measurable_swap).indicator (s := {p | p.1 ^ 2 < p.2}) (measurableSet_lt (by fun_prop) (by fun_prop))
      --> ⊢ … = {p | p.1 ^ 2 < p.2}.indicator fun x => K x.swap.1 x.swap.2
      ext p; /-> p : ℝ × ℝ  ⊢ uncurry (fun z u => if z ^ 2 < u then K u z else 0) p = {p | p.1 ^ 2 < p.2}.indicator (fun x => K x.swap.1 x.swap.2) p -/ simp [uncurry, Set.indicator_apply]
  rw [← mp.integral_comp']; refine (integral_prod _ (mp.integrable_comp_of_integrable I)).trans ?_
  --> ⊢ ∫ (x : ℝ) (y : EuclideanSpace ℝ (Fin 2)), ((fun x => K (‖x‖ ^ 2) (x.ofLp 0)) ∘ ⇑T) (x, y) = …
  simp only [comp, e, e2]
  --> ⊢ (∫ (x : ℝ), π * ∫ (u : ℝ), if x ^ 2 < u then K u x else 0) = …
  rw [integral_const_mul, integral_integral_swap I2, ← setIntegral_eq_integral_of_forall_compl_eq_zero (s := Set.Ioi 0)
    fun u h => by simp [fun z : ℝ => ((not_lt.1 h).trans (sq_nonneg z)).not_gt], sq_sub, ← mul_assoc, mul_comm π]
  --> ⊢ (2 * π * ∫ (t : ℝ) in Set.Ioi 0, t * ∫ (x : ℝ), if x ^ 2 < t ^ 2 then K (t ^ 2) x else 0) = …
  congr 1; refine setIntegral_congr_fun measurableSet_Ioi fun t (h : 0 < t) => ?_
  --> t : ℝ;  h : 0 < t
  --> ⊢ (t * ∫ (x : ℝ), if x ^ 2 < t ^ 2 then K (t ^ 2) x else 0) = t * ∫ (z : ℝ) in -t..t, K (t ^ 2) z
  rw [intervalIntegral.integral_of_le (by linarith), integral_Ioc_eq_integral_Ioo, ← integral_indicator measurableSet_Ioo]
  --> ⊢ … = t * ∫ (x : ℝ), (Set.Ioo (-t) t).indicator (K (t ^ 2)) x ∂volume
  simp [Set.indicator_apply, sq_lt_sq, abs_of_pos h, abs_lt]

/-- Bipolar coordinates. -/
lemma bipolar {a c : ℝ} (h0 : 0 ≤ a) (h : a ≤ c) {w b : ℝ → ℝ} (hw : Bm fun t => io a c t * w t) (hb : Bm b) {k : Space} (hk : k ≠ 0) :
    HasI volume (fun q : Space => io a c ‖q‖ * w ‖q‖ * b (‖k - q‖ ^ 2))
      (π / ‖k‖ * ∫ t in a..c, t * w t * ∫ v in (t - ‖k‖) ^ 2..(t + ‖k‖) ^ 2, b v) := by
  have z (t) (h : io a c t ≠ 0) : t ≤ c := by simp [io] at h; /-> h : a ≤ t ∧ t < c -/ exact h.2.le
  refine ⟨(Loc.nice ⟨(hw.comp measurable_norm).mul (hb.comp (by fun_prop)), c,
    fun q h => z _ (left_ne_zero_of_mul (left_ne_zero_of_mul h))⟩).i, ?_⟩
  --> ⊢ ∫ (x : Space), … x = π / ‖k‖ * …
  have d0 := norm_pos_iff.2 hk
  --> d0 : 0 < ‖k‖
  obtain ⟨T, hT⟩ : ∃ T : Space ≃ₗᵢ[ℝ] Space, T (EuclideanSpace.single 0 ‖k‖) = k := ⟨_, Submodule.reflection_sub (by simp)⟩
  generalize ‖k‖ = d at *
  --> d : ℝ;  d0 : 0 < d;  hT : T (EuclideanSpace.single 0 d) = k
  --> ⊢ … = π / d * ∫ (t : ℝ) in a..c, t * w t * ∫ (v : ℝ) in (t - d) ^ 2..(t + d) ^ 2, b v
  have e (x) : ‖k - T x‖ ^ 2 = d ^ 2 + ‖x‖ ^ 2 - 2 * d * x 0 := by
    rw [← hT, ← map_sub, T.norm_map, norm_sub_sq_real]; simp [EuclideanSpace.inner_single_left]; /-> ⊢ d ^ 2 - 2 * (d * x.ofLp 0) + ‖x‖ ^ 2 = d ^ 2 + ‖x‖ ^ 2 - 2 * d * x.ofLp 0 -/ ring
  have := cyl (K := fun u z => io a c √u * w √u * b (d ^ 2 + u - 2 * d * z))
    ((hw.comp (g := fun p : ℝ × ℝ => √p.1) (by fun_prop)).mul (hb.comp (by fun_prop)))
    fun u _ h => z _ (left_ne_zero_of_mul (left_ne_zero_of_mul h))
  --> this : ∫ (x : Space), io a c √(‖x‖ ^ 2) * w √(‖x‖ ^ 2) * b (d ^ 2 + ‖x‖ ^ 2 - 2 * d * x.ofLp 0) = 2 * π * ∫ (t : ℝ) in Set.Ioi 0, t * ∫ (z : ℝ) in -t..t, io a c √(t ^ 2) * w √(t ^ 2) * b (d ^ 2 + t ^ 2 - 2 * d * z)
  rw [← T.measurePreserving.integral_comp T.toHomeomorph.measurableEmbedding]
  --> ⊢ ∫ (x : Space), io a c ‖T x‖ * w ‖T x‖ * b (‖k - T x‖ ^ 2) ∂volume = …
  simp only [Real.sqrt_sq (norm_nonneg _), e, T.norm_map] at this ⊢
  --> this : ∫ (x : Space), io a c ‖x‖ * w ‖x‖ * … = …
  --> ⊢ ∫ (x : Space), io a c ‖x‖ * w ‖x‖ * b (d ^ 2 + ‖x‖ ^ 2 - 2 * d * x.ofLp 0) ∂volume = …
  rw [this, ← io_int h0 h, ← integral_const_mul, ← integral_const_mul]
  --> ⊢ ∫ (a_1 : ℝ) in Set.Ioi 0, 2 * π * (a_1 * ∫ (z : ℝ) in -a_1..a_1, io a c √(a_1 ^ 2) * w √(a_1 ^ 2) * b (d ^ 2 + a_1 ^ 2 - 2 * d * z)) = ∫ (a_1 : ℝ) in Set.Ioi 0, π / d * (io a c a_1 * (a_1 * w a_1 * ∫ (v : ℝ) in (a_1 - d) ^ 2..(a_1 + d) ^ 2, b v))
  refine setIntegral_congr_fun measurableSet_Ioi fun t (h : 0 < t) => ?_
  --> t : ℝ;  h : 0 < t
  --> ⊢ 2 * π * (t * ∫ (z : ℝ) in -t..t, io a c √(t ^ 2) * w √(t ^ 2) * b (d ^ 2 + t ^ 2 - 2 * d * z)) = π / d * (io a c t * (t * w t * ∫ (v : ℝ) in (t - d) ^ 2..(t + d) ^ 2, b v))
  rw [intervalIntegral.integral_const_mul, intervalIntegral.integral_comp_sub_mul _ (by positivity), Real.sqrt_sq h.le,
    show d ^ 2 + t ^ 2 - 2 * d * t = (t - d) ^ 2 by ring, show d ^ 2 + t ^ 2 - 2 * d * -t = (t + d) ^ 2 by ring, smul_eq_mul]
  --> ⊢ 2 * π * (t * (io a c t * w t * ((2 * d)⁻¹ * ∫ (x : ℝ) in (t - d) ^ 2..(t + d) ^ 2, b x))) = …
  field_simp

def hump (r x : ℝ) : ℝ := max 0 (r ^ 2 - x ^ 2)
@[fun_prop] lemma hump_cont (r) : Continuous (hump r) := by unfold hump; /-> ⊢ Continuous fun x => max 0 (r ^ 2 - x ^ 2) -/ fun_prop
lemma io_ivl (a b : ℝ) {x y : ℝ} (h : x ≤ y) : ∫ v in x..y, io a b v = max 0 (min y b - max x a) := by
  rw [intervalIntegral.integral_of_le h, ← integral_Ico_eq_integral_Ioc,
    funext fun t => (mul_one _).symm.trans (io_mul a b t fun _ => 1), setIntegral_indicator measurableSet_Ico, Set.Ico_inter_Ico]
  --> ⊢ ∫ (x : ℝ) in Set.Ico (max x a) (min y b), 1 ∂volume = max 0 (min y b - max x a)
  simp [max_comm]
lemma bip_ball {a c r : ℝ} (h0 : 0 ≤ a) (h : a ≤ c) (r0 : 0 ≤ r) {w : ℝ → ℝ} (hw : Bm fun t => io a c t * w t) {k : Space} (hk : k ≠ 0) :
    HasI volume (fun q : Space => io a c ‖q‖ * w ‖q‖ * io 0 r ‖k - q‖)
      (π / ‖k‖ * ∫ t in a..c, t * w t * (hump r (t - ‖k‖) - hump r (t + ‖k‖))) := by
  refine (bipolar h0 h hw (io_bm 0 (r ^ 2)) hk).congr (fun q => by simp [io, sq_lt_sq, abs_of_nonneg r0]) ?_
  --> ⊢ π / ‖k‖ * ∫ (t : ℝ) in a..c, t * w t * ∫ (v : ℝ) in (t - ‖k‖) ^ 2..(t + ‖k‖) ^ 2, io 0 (r ^ 2) v = π / ‖k‖ * …
  congr 1; refine intervalIntegral.integral_congr fun t ht => ?_
  --> t : ℝ;  ht : t ∈ Set.uIcc a c
  --> ⊢ t * w t * ∫ (v : ℝ) in (t - ‖k‖) ^ 2..(t + ‖k‖) ^ 2, io 0 (r ^ 2) v = t * w t * (hump r (t - ‖k‖) - hump r (t + ‖k‖))
  rw [Set.uIcc_of_le h] at ht
  --> ht : t ∈ Set.Icc a c
  have : (t - ‖k‖) ^ 2 ≤ (t + ‖k‖) ^ 2 := by nlinarith [norm_nonneg k, ht.1]
  simp only [io_ivl _ _ this, hump, max_eq_left (sq_nonneg (t - ‖k‖))]; congr 1; /-> ⊢ max 0 (min ((t + ‖k‖) ^ 2) (r ^ 2) - (t - ‖k‖) ^ 2) = max 0 (r ^ 2 - (t - ‖k‖) ^ 2) - max 0 (r ^ 2 - (t + ‖k‖) ^ 2) -/ grind

def prim (w0 w1 w2 r k x : ℝ) : ℝ :=
  let u := x * x; let v := r * r; x * ((w0 + k * (w1 + k * w2)) * (v - u / 3) + (w1 + 2 * k * w2) * x * (v / 2 - u / 4) + w2 * u * (v / 3 - u / 5))
def cap (w0 w1 w2 r k a c : ℝ) : ℝ :=
  if max (a - k) (-r) < min (c - k) r then prim w0 w1 w2 r k (min (c - k) r) - prim w0 w1 w2 r k (max (a - k) (-r)) else 0
lemma cap_eq (w0 w1 w2 k : ℝ) {r a c : ℝ} (r0 : 0 ≤ r) (h : a ≤ c) :
    ∫ t in a..c, (w0 + t * (w1 + t * w2)) * hump r (t - k) = cap w0 w1 w2 r k a c := by
  let F (x : ℝ) := (w0 + (x + k) * (w1 + (x + k) * w2)) * (r ^ 2 - x ^ 2)
  have e (t) : (w0 + t * (w1 + t * w2)) * hump r (t - k) = (Set.Ioc (-r) r).indicator F (t - k) := by
    by_cases h : t - k ∈ Set.Ioc (-r) r
    --> h : t - k ∈ Set.Ioc (-r) r
    · rw [Set.indicator_of_mem h, hump, max_eq_right (by nlinarith [h.1, h.2])]; /-> ⊢ (w0 + t * (w1 + t * w2)) * (r ^ 2 - (t - k) ^ 2) = F (t - k) -/ simp [F]
    --> h : t - k ∉ Set.Ioc (-r) r
    · rw [Set.indicator_of_notMem h, hump, max_eq_left, mul_zero]
      --> ⊢ r ^ 2 - (t - k) ^ 2 ≤ 0
      rw [Set.mem_Ioc, not_and_or] at h; /-> h : ¬-r < t - k ∨ ¬t - k ≤ r -/ rcases h with h | h <;> nlinarith
  simp only [e]
  --> ⊢ ∫ (t : ℝ) in a..c, (Set.Ioc (-r) r).indicator F (t - k) = cap w0 w1 w2 r k a c
  rw [intervalIntegral.integral_comp_sub_right, intervalIntegral.integral_of_le (by linarith),
    setIntegral_indicator measurableSet_Ioc, Set.Ioc_inter_Ioc, cap]
  --> ⊢ ∫ (x : ℝ) in Set.Ioc (max (a - k) (-r)) (min (c - k) r), F x ∂volume = if max (a - k) (-r) < min (c - k) r then prim w0 w1 w2 r k (min (c - k) r) - prim w0 w1 w2 r k (max (a - k) (-r)) else 0
  split_ifs with p
  --> p : max (a - k) (-r) < min (c - k) r
  --> ⊢ ∫ (x : ℝ) in Set.Ioc (max (a - k) (-r)) (min (c - k) r), F x ∂volume = prim w0 w1 w2 r k (min (c - k) r) - prim w0 w1 w2 r k (max (a - k) (-r))
  · rw [← intervalIntegral.integral_of_le p.le]
    --> ⊢ ∫ (x : ℝ) in max (a - k) (-r)..min (c - k) r, F x = …
    refine intervalIntegral.integral_deriv_eq_sub' _ (funext fun x => ?_) (fun _ _ => by unfold prim; fun_prop) (by fun_prop)
    --> x : ℝ  ⊢ deriv (prim w0 w1 w2 r k) x = F x
    unfold prim
    --> ⊢ deriv (fun x => have u := x * x; have v := r * r; x * ((w0 + k * (w1 + k * w2)) * (v - u / 3) + (w1 + 2 * k * w2) * x * (v / 2 - u / 4) + w2 * u * (v / 3 - u / 5))) x = F x
    simp (disch := fun_prop) only [deriv_fun_mul, deriv_fun_add, deriv_fun_sub, deriv_div_const, deriv_const', deriv_id'', deriv_const_mul_id, F]; ring
  --> p : ¬max (a - k) (-r) < min (c - k) r
  --> ⊢ ∫ (x : ℝ) in Set.Ioc (max (a - k) (-r)) (min (c - k) r), F x ∂volume = 0
  · simp [Set.Ioc_eq_empty p]
lemma cap_two (w0 w1 w2 k : ℝ) {r a c : ℝ} (r0 : 0 ≤ r) (h : a ≤ c) :
    ∫ t in a..c, (w0 + t * (w1 + t * w2)) * (hump r (t - k) - hump r (t + k)) = cap w0 w1 w2 r k a c - cap w0 w1 w2 r (-k) a c := by
  rw [← cap_eq _ _ _ _ r0 h, ← cap_eq _ _ _ _ r0 h, ← intervalIntegral.integral_sub
    (Continuous.intervalIntegrable (by fun_prop) _ _) (Continuous.intervalIntegrable (by fun_prop) _ _)]
  --> ⊢ … = ∫ (x : ℝ) in a..c, (w0 + x * (w1 + x * w2)) * hump r (x - k) - (w0 + x * (w1 + x * w2)) * hump r (x - -k)
  simp only [mul_sub, sub_neg_eq_add]

def lens (R d : ℝ) : ℝ := π / 12 * (4 * R + d) * max 0 (2 * R - d) ^ 2
lemma lens_int {R : ℝ} (h : 0 ≤ R) (k : Space) : HasI volume (fun q : Space => io 0 R ‖q‖ * io 0 R ‖k - q‖) (lens R ‖k‖) := by
  by_cases hk : k = 0
  --> hk : k = 0
  · exact (shell_vol le_rfl h).congr (fun q => by simp +contextual [hk, io]) (by simp [hk, lens, h]; /-> ⊢ 4 * π / 3 * R ^ 3 = π / 12 * (4 * R) * (2 * R) ^ 2 -/ ring)
  --> hk : ¬k = 0
  have d0 := norm_pos_iff.2 hk
  --> d0 : 0 < ‖k‖
  refine (bip_ball le_rfl h h (w := 1) (by simpa using io_bm 0 R) hk).congr (by simp) ?_
  --> ⊢ π / ‖k‖ * ∫ (t : ℝ) in 0..R, t * 1 t * (hump R (t - ‖k‖) - hump R (t + ‖k‖)) = lens R ‖k‖
  have := cap_two 0 1 0 ‖k‖ h h
  --> this : ∫ (t : ℝ) in 0..R, (0 + t * (1 + t * 0)) * (hump R (t - ‖k‖) - hump R (t + ‖k‖)) = cap 0 1 0 R ‖k‖ 0 R - cap 0 1 0 R (-‖k‖) 0 R
  simp only [mul_zero, add_zero, zero_add] at this
  --> this : ∫ (t : ℝ) in 0..R, t * 1 * … = …
  simp only [Pi.one_apply, this, cap, lens]; generalize ‖k‖ = d at d0
  --> d : ℝ;  d0 : 0 < d
  --> ⊢ π / d * ((if max (0 - d) (-R) < min (R - d) R then prim 0 1 0 R d (min (R - d) R) - prim 0 1 0 R d (max (0 - d) (-R)) else 0) - if max (0 - -d) (-R) < min (R - -d) R then prim 0 1 0 R (-d) (min (R - -d) R) - prim 0 1 0 R (-d) (max (0 - -d) (-R)) else 0) = π / 12 * (4 * R + d) * max 0 (2 * R - d) ^ 2
  rw [min_eq_left (by linarith : R - d ≤ R), min_eq_right (by linarith : R ≤ R - -d), max_eq_left (by linarith : -R ≤ 0 - -d)]
  --> ⊢ π / d * ((if max (0 - d) (-R) < R - d then prim 0 1 0 R d (R - d) - prim 0 1 0 R d (max (0 - d) (-R)) else 0) - if 0 - -d < R then prim 0 1 0 R (-d) R - prim 0 1 0 R (-d) (0 - -d) else 0) = …
  rcases lt_or_ge d R with a | a
  --> a : d < R
  · rw [max_eq_left (by linarith), if_pos (by linarith), if_pos (by linarith), max_eq_right (by linarith)]
    --> ⊢ π / d * (prim 0 1 0 R d (R - d) - prim 0 1 0 R d (0 - d) - (prim 0 1 0 R (-d) R - prim 0 1 0 R (-d) (0 - -d))) = π / 12 * (4 * R + d) * (2 * R - d) ^ 2
    simp only [prim]; field_simp; ring
  --> a : R ≤ d
  rw [max_eq_right (by linarith), if_neg (by linarith : ¬0 - -d < R)]
  --> ⊢ π / d * ((if -R < R - d then prim 0 1 0 R d (R - d) - prim 0 1 0 R d (-R) else 0) - 0) = …
  split_ifs with b
  --> b : -R < R - d
  --> ⊢ π / d * (prim 0 1 0 R d (R - d) - prim 0 1 0 R d (-R) - 0) = π / 12 * (4 * R + d) * max 0 (2 * R - d) ^ 2
  · rw [max_eq_right (by linarith)]; simp only [prim]; field_simp; /-> ⊢ ((R - d) * (((0 + d * (1 + d * 0)) * (R ^ 2 * 3 - (R - d) ^ 2) * 2 * 4 + (R - d) * 3 * (1 + d * 0 * 2) * (R ^ 2 * 4 - (R - d) ^ 2 * 2)) * 5 + (R - d) ^ 2 * 0 * 2 * 4 * (R ^ 2 * 5 - (R - d) ^ 2 * 3)) - -(R ^ 3 * (5 * ((0 + d * (1 + d * 0)) * 2 * 4 * (3 - 1) + -(R * 3 * (1 + d * 0 * 2) * (4 - 2))) + R ^ 2 * 0 * 2 * 4 * (5 - 3))) - 0 * 3 * 2 * 4 * 5) * 12 = d * 3 * 2 * 4 * 5 * (R * 4 + d) * (R * 2 - d) ^ 2 -/ ring
  --> b : ¬-R < R - d  ⊢ π / d * (0 - 0) = π / 12 * (4 * R + d) * max 0 (2 * R - d) ^ 2
  · rw [max_eq_left (by linarith)]; /-> ⊢ π / d * (0 - 0) = π / 12 * (4 * R + d) * 0 ^ 2 -/ simp
lemma lens_anti {R d e : ℝ} (h : 0 ≤ R) (d0 : 0 ≤ d) (de : d ≤ e) : lens R e ≤ lens R d := by
  unfold lens; rw [mul_assoc, mul_assoc]; gcongr _ * ?_
  --> ⊢ (4 * R + e) * max 0 (2 * R - e) ^ 2 ≤ (4 * R + d) * max 0 (2 * R - d) ^ 2
  rcases le_total (2 * R) e with a | a
  --> a : 2 * R ≤ e
  · rw [max_eq_left (by linarith)]; simp; /-> ⊢ 0 ≤ (4 * R + d) * max 0 (2 * R - d) ^ 2 -/ positivity
  --> a : e ≤ 2 * R
  rw [max_eq_right (by linarith), max_eq_right (by linarith)]
  --> ⊢ (4 * R + e) * (2 * R - e) ^ 2 ≤ (4 * R + d) * (2 * R - d) ^ 2
  have : 0 ≤ 12 * R ^ 2 - d ^ 2 - d * e - e ^ 2 := by nlinarith
  nlinarith [mul_nonneg (sub_nonneg.2 de) this]

/-- The hump stays near its chord, unless a kink lies between the ends. -/
lemma hump_chord {r x d u : ℝ} (r0 : 0 ≤ r) (d0 : 0 ≤ d) (u0 : 0 ≤ u) (u1 : u ≤ 1) :
    |hump r (x + u * d) - ((1 - u) * hump r x + u * hump r (x + d))| ≤ d / 2 * (d / 2 + r * (io (r - d) r x + io (-r - d) (-r) x)) := by
  have i1 := io_nonneg (r - d) r x; have i2 := io_nonneg (-r - d) (-r) x
  --> i1 : 0 ≤ io (r - d) r x;  i2 : 0 ≤ io (-r - d) (-r) x
  have v0 := sub_nonneg.2 u1
  --> v0 : 0 ≤ 1 - u
  have a (x) : 0 ≤ hump r x := le_max_left _ _
  have b (x) : r ^ 2 - x ^ 2 ≤ hump r x := le_max_right _ _
  have q := mul_nonneg (sq_nonneg (2 * u - 1)) (sq_nonneg d)
  --> q : 0 ≤ (2 * u - 1) ^ 2 * d ^ 2
  have q2 := mul_nonneg (sq_nonneg (2 * u - 1)) (mul_nonneg r0 d0)
  --> q2 : 0 ≤ (2 * u - 1) ^ 2 * (r * d)
  have p1 := mul_nonneg (mul_nonneg r0 d0) i1; have p2 := mul_nonneg (mul_nonneg r0 d0) i2
  --> p1 : 0 ≤ r * d * io (r - d) r x;  p2 : 0 ≤ r * d * io (-r - d) (-r) x
  have ud := mul_nonneg u0 d0; have vd := mul_nonneg v0 d0
  --> ud : 0 ≤ u * d;  vd : 0 ≤ (1 - u) * d
  refine abs_le.2 ⟨?_, sub_le_iff_le_add.2 (max_le ?_ ?_)⟩
  rotate_left
  --> ⊢ 0 ≤ d / 2 * (d / 2 + r * (io (r - d) r x + io (-r - d) (-r) x)) + ((1 - u) * hump r x + u * hump r (x + d))
  · linarith [mul_nonneg v0 (a x), mul_nonneg u0 (a (x + d)), sq_nonneg d]
  --> ⊢ r ^ 2 - (x + u * d) ^ 2 ≤ … + ((1 - u) * hump r x + u * hump r (x + d))
  · linarith [mul_le_mul_of_nonneg_left (b x) v0, mul_le_mul_of_nonneg_left (b (x + d)) u0]
  --> ⊢ -(d / 2 * …) ≤ hump r (x + u * d) - ((1 - u) * hump r x + u * hump r (x + d))
  have z1 (x) (h : x ≤ -r ∨ r ≤ x) : hump r x = 0 := max_eq_left (by rcases h with h | h <;> nlinarith)
  have z2 (x) (h : -r ≤ x) (k : x ≤ r) : hump r x = r ^ 2 - x ^ 2 := max_eq_right (by nlinarith)
  have A := a (x + u * d); have B := b (x + u * d)
  --> A : 0 ≤ hump r (x + u * d);  B : r ^ 2 - (x + u * d) ^ 2 ≤ hump r (x + u * d)
  by_cases h1 : x < -r ∨ r ≤ x <;> by_cases h2 : x + d < -r ∨ r ≤ x + d
  --> h1 : x < -r ∨ r ≤ x;  h2 : x + d < -r ∨ r ≤ x + d
  · rw [z1 x (by grind), z1 (x + d) (by grind)]; /-> ⊢ -(d / 2 * (d / 2 + r * (io (r - d) r x + io (-r - d) (-r) x))) ≤ hump r (x + u * d) - ((1 - u) * 0 + u * 0) -/ linarith [sq_nonneg d]
  --> h1 : x < -r ∨ r ≤ x;  h2 : ¬(x + d < -r ∨ r ≤ x + d)
  · rw [z1 x (by grind), z2 (x + d) (by grind) (by grind), show io (-r - d) (-r) x = 1 from if_pos (by grind)]
    --> ⊢ -(d / 2 * (d / 2 + r * (io (r - d) r x + 1))) ≤ hump r (x + u * d) - ((1 - u) * 0 + u * (r ^ 2 - (x + d) ^ 2))
    linarith [mul_nonneg v0 A, mul_le_mul_of_nonneg_left B u0, mul_nonneg (mul_nonneg ud v0) (by grind : 0 ≤ x + d + r),
      mul_nonneg (mul_nonneg ud ud) v0]
  --> h1 : ¬(x < -r ∨ r ≤ x);  h2 : x + d < -r ∨ r ≤ x + d
  · rw [z2 x (by grind) (by grind), z1 (x + d) (by grind), show io (r - d) r x = 1 from if_pos (by grind)]
    --> ⊢ -(d / 2 * (d / 2 + r * (1 + io (-r - d) (-r) x))) ≤ hump r (x + u * d) - ((1 - u) * (r ^ 2 - x ^ 2) + u * 0)
    linarith [mul_nonneg u0 A, mul_le_mul_of_nonneg_left B v0, mul_nonneg (mul_nonneg ud v0) (by grind : 0 ≤ r - x),
      mul_nonneg (mul_nonneg vd vd) u0]
  --> h1 : ¬(x < -r ∨ r ≤ x);  h2 : ¬(x + d < -r ∨ r ≤ x + d)
  · rw [z2 x (by grind) (by grind), z2 (x + d) (by grind) (by grind)]; /-> ⊢ … ≤ hump r (x + u * d) - ((1 - u) * (r ^ 2 - x ^ 2) + u * (r ^ 2 - (x + d) ^ 2)) -/ linarith [sq_nonneg d, mul_nonneg ud vd]

def ovl (a c x y : ℝ) : ℝ := max 0 (min c y - max a x)
def peak (w0 w1 w2 m d : ℝ) : ℝ := |w0 + m * (w1 + m * w2)| + d * (|w1 + 2 * m * w2| + d * |w2|)
def bend (w0 w1 w2 r k0 k1 a c : ℝ) : ℝ := peak w0 w1 w2 ((a + c) / 2) ((c - a) / 2) * ((k1 - k0) / 2 *
  ((k1 - k0) * ovl a c (max (k0 - r) (r - k1)) (k1 + r) + r * (ovl a c (k0 + r) (k1 + r) + ovl a c (k0 - r) (k1 - r) + ovl a c (r - k1) (r - k0))))
lemma cap_chord (w0 w1 w2 : ℝ) {r a c k0 k1 u : ℝ} (r0 : 0 ≤ r) (a0 : 0 ≤ a) (h : a ≤ c) (z : 0 ≤ k0) (k : k0 ≤ k1) (u0 : 0 ≤ u) (u1 : u ≤ 1) :
    (1 - u) * (cap w0 w1 w2 r k0 a c - cap w0 w1 w2 r (-k0) a c) + u * (cap w0 w1 w2 r k1 a c - cap w0 w1 w2 r (-k1) a c) -
      bend w0 w1 w2 r k0 k1 a c ≤
    ∫ t in a..c, (w0 + t * (w1 + t * w2)) * (hump r (t - (k0 + u * (k1 - k0))) - hump r (t + (k0 + u * (k1 - k0)))) := by
  have C (k) : HasI (volume.restrict (Set.Ioc a c)) _ (∫ t in a..c, (w0 + t * (w1 + t * w2)) * (hump r (t - k) - hump r (t + k))) :=
    ⟨Continuous.integrableOn_Ioc (by fun_prop), (intervalIntegral.integral_of_le h).symm⟩
  --> C : ∀ (k : ℝ), HasI (volume.restrict (Set.Ioc a c)) (fun t => (w0 + t * (w1 + t * w2)) * (hump r (t - k) - hump r (t + k))) (∫ (t : ℝ) in a..c, (w0 + t * (w1 + t * w2)) * (hump r (t - k) - hump r (t + k)))
  have O (x y) : HasI (volume.restrict (Set.Ioc a c)) (io x y) (ovl a c x y) :=
    ⟨(io_bm x y).int, (intervalIntegral.integral_of_le h).symm.trans (io_ivl x y h)⟩
  have I := (((C k0).mul (1 - u)).add ((C k1).mul u)).sub (((HasI.add ((O (max (k0 - r) (r - k1)) (k1 + r)).mul (k1 - k0))
    ((((O (k0 + r) (k1 + r)).add (O (k0 - r) (k1 - r))).add (O (r - k1) (r - k0))).mul r)).mul ((k1 - k0) / 2)).mul (peak w0 w1 w2 ((a + c) / 2) ((c - a) / 2)))
  rw [← cap_two _ _ _ _ r0 h, ← cap_two _ _ _ _ r0 h, bend, ← I.2, ← (C (k0 + _)).2]
  refine setIntegral_mono_on I.1 (C _).1 measurableSet_Ioc fun t ht => ?_
  --> t : ℝ;  ht : t ∈ Set.Ioc a c
  --> ⊢ (1 - u) * ((w0 + t * (w1 + t * w2)) * (hump r (t - k0) - hump r (t + k0))) + u * ((w0 + t * (w1 + t * w2)) * (hump r (t - k1) - hump r (t + k1))) - peak w0 w1 w2 ((a + c) / 2) ((c - a) / 2) * ((k1 - k0) / 2 * ((k1 - k0) * io (max (k0 - r) (r - k1)) (k1 + r) t + r * (io (k0 + r) (k1 + r) t + io (k0 - r) (k1 - r) t + io (r - k1) (r - k0) t))) ≤ …
  have t0 := a0.trans ht.1.le
  --> t0 : 0 ≤ t
  rw [io.eq_1 (max _ _)]; split_ifs with o; swap
  --> o : ¬(max (k0 - r) (r - k1) ≤ t ∧ t < k1 + r)  ⊢ … - … * ((k1 - k0) / 2 * ((k1 - k0) * 0 + …)) ≤ …
  · have e : hump r (t - (k0 + u * (k1 - k0))) - hump r (t + (k0 + u * (k1 - k0))) =
        (1 - u) * (hump r (t - k0) - hump r (t + k0)) + u * (hump r (t - k1) - hump r (t + k1)) := by
      obtain ⟨A, e⟩ : ∃ A, ∀ y, k0 ≤ y → y ≤ k1 → hump r (t - y) - hump r (t + y) = A * y := by
        have z1 (x) (h : x ≤ -r ∨ r ≤ x) : hump r x = 0 := max_eq_left (by rcases h with h | h <;> nlinarith only [h, r0])
        have z2 (x) (h : -r ≤ x) (k : x ≤ r) : hump r x = r ^ 2 - x ^ 2 := max_eq_right (by nlinarith only [h, k])
        clear I C O
        by_cases i : t < r - k1
        --> i : t < r - k1
        · exact ⟨4 * t, fun y p q => by rw [z2, z2] <;> linarith⟩
        --> i : ¬t < r - k1
        · exact ⟨0, fun y p q => by rw [z1 (t - y) (by grind), z1 (t + y) (by grind)]; /-> y : ℝ;  p : k0 ≤ y;  q : y ≤ k1  ⊢ 0 - 0 = 0 * y -/ simp⟩
      rw [e k0 le_rfl k, e k1 k le_rfl, e _ (by nlinarith) (by nlinarith)]; /-> ⊢ A * (k0 + u * (k1 - k0)) = (1 - u) * (A * k0) + u * (A * k1) -/ ring
    have := io_nonneg (k0 + r) (k1 + r) t; have := io_nonneg (k0 - r) (k1 - r) t; have := io_nonneg (r - k1) (r - k0) t
    --> this✝¹ : 0 ≤ io (k0 + r) (k1 + r) t;  this✝ : 0 ≤ io (k0 - r) (k1 - r) t
    --> this : 0 ≤ io (r - k1) (r - k0) t
    have := sub_nonneg.2 k; have := sub_nonneg.2 h
    --> this✝ : 0 ≤ k1 - k0;  this : 0 ≤ c - a
    exact (sub_le_self _ (by unfold peak; positivity)).trans_eq (by rw [e]; /-> ⊢ … = (w0 + t * (w1 + t * w2)) * ((1 - u) * (hump r (t - k0) - hump r (t + k0)) + u * (hump r (t - k1) - hump r (t + k1))) -/ ring)
  --> o : max (k0 - r) (r - k1) ≤ t ∧ t < k1 + r  ⊢ … - … * ((k1 - k0) / 2 * ((k1 - k0) * 1 + …)) ≤ …
  have p := hump_chord (x := t + k0) r0 (sub_nonneg.2 k) u0 u1
  --> p : |hump r (t + k0 + u * (k1 - k0)) - ((1 - u) * hump r (t + k0) + u * hump r (t + k0 + (k1 - k0)))| ≤ (k1 - k0) / 2 * ((k1 - k0) / 2 + r * (io (r - (k1 - k0)) r (t + k0) + io (-r - (k1 - k0)) (-r) (t + k0)))
  have m := hump_chord (x := t - k1) r0 (sub_nonneg.2 k) (sub_nonneg.2 u1) (by linarith)
  --> m : |hump r (t - k1 + (1 - u) * (k1 - k0)) - ((1 - (1 - u)) * hump r (t - k1) + (1 - u) * hump r (t - k1 + (k1 - k0)))| ≤ (k1 - k0) / 2 * ((k1 - k0) / 2 + r * (io (r - (k1 - k0)) r (t - k1) + io (-r - (k1 - k0)) (-r) (t - k1)))
  have s {a b x a' b'} (h : a - x = a' - t) (g : b - x = b' - t) : io a b x = io a' b' t := if_congr (by grind) rfl rfl
  rw [show io (-r - (k1 - k0)) (-r) (t + k0) = 0 from if_neg (by grind), s (a' := r - k1) (b' := r - k0) (by ring) (by ring),
    add_assoc, show t + k0 + (k1 - k0) = t + k1 by ring] at p
  --> p : |hump r (t + (k0 + u * (k1 - k0))) - ((1 - u) * hump r (t + k0) + u * hump r (t + k1))| ≤ (k1 - k0) / 2 * ((k1 - k0) / 2 + r * (io (r - k1) (r - k0) t + 0))
  rw [s (b := r) (a' := k0 + r) (b' := k1 + r) (by ring) (by ring), s (b := -r) (a' := k0 - r) (b' := k1 - r) (by ring) (by ring),
    sub_add_sub_cancel, show t - k1 + (1 - u) * (k1 - k0) = t - (k0 + u * (k1 - k0)) by ring] at m
  --> m : |hump r (t - (k0 + u * (k1 - k0))) - ((1 - (1 - u)) * hump r (t - k1) + (1 - u) * hump r (t - k0))| ≤ (k1 - k0) / 2 * ((k1 - k0) / 2 + r * (io (k0 + r) (k1 + r) t + io (k0 - r) (k1 - r) t))
  have tc : ‖t - (a + c) / 2‖ ≤ (c - a) / 2 := abs_le.2 ⟨by linarith [ht.1], by linarith [ht.2]⟩
  have w : ‖w0 + t * (w1 + t * w2)‖ ≤ peak w0 w1 w2 ((a + c) / 2) ((c - a) / 2) := by
    generalize (a + c) / 2 = m at tc
    --> m : ℝ;  tc : ‖t - m‖ ≤ (c - a) / 2  ⊢ ‖w0 + t * (w1 + t * w2)‖ ≤ peak w0 w1 w2 m ((c - a) / 2)
    rw [show w0 + t * (w1 + t * w2) = w0 + m * (w1 + m * w2) + (t - m) * (w1 + 2 * m * w2 + (t - m) * w2) by ring]
    --> ⊢ ‖w0 + m * (w1 + m * w2) + (t - m) * (w1 + 2 * m * w2 + (t - m) * w2)‖ ≤ peak w0 w1 w2 m ((c - a) / 2)
    exact norm_add_le_of_le le_rfl (norm_mul_le_of_le tc (norm_add_le_of_le le_rfl (norm_mul_le_of_le tc le_rfl)))
  linarith [(abs_le.1 (norm_mul_le_of_le w (norm_sub_le_of_le (E := ℝ) m p))).1]

end EG
end
end D1

section E1
open MeasureTheory Function Finset Filter
open scoped ComplexConjugate Real Topology
noncomputable section
namespace EG
open Numerics (nI nJ nM ke qe fo go theta Rc Rs Rt lam mu cut ff gg fg al be y0 amp loc deficit lower sphere jf Rf Xf mean)

/-! The numerical facts give a lower bound on the energy plus `lam` times the number inside. -/

lemma cube_root {x : ℝ} (h : 0 ≤ x) : (x ^ (1 / 3 : ℝ)) ^ 3 = x := by
  rw [← Real.rpow_natCast, ← Real.rpow_mul h]; norm_num
lemma dens_eq : Numerics.dens = rho0 := by
  rw [rho0, side, mul_pow, cube_root (by positivity), Numerics.dens, rs]; /-> ⊢ 3 / (4 * π * 1 ^ 3) = (4 * π / 3 * 1 ^ 3)⁻¹ -/ ring
lemma sphere_eq : sphere = (radius * fermiMomentum) ^ 3 ∧ 0 ≤ radius * fermiMomentum := by
  constructor
  --> ⊢ sphere = (radius * fermiMomentum) ^ 3
  · rw [fermiMomentum, mul_pow, div_pow, cube_root (by positivity), sphere, rs, radius]; /-> ⊢ 1 ^ 3 * (9 * π / 4) / 1 ^ 3 = 1 ^ 3 * (9 * π / 4 / 1 ^ 3) -/ ring
  --> ⊢ 0 ≤ radius * fermiMomentum
  · have := rs_pos; unfold fermiMomentum radius; /-> this : 0 < rs  ⊢ 0 ≤ 1 * ((9 * π / 4) ^ (1 / 3) / rs) -/ positivity

lemma mono_of {u : ℕ → ℝ} {n : ℕ} (h : ∀ a < n, u a < u (a + 1)) {a b : ℕ} (ab : a ≤ b) (bn : b ≤ n) : u a ≤ u b := by
  induction b, ab using Nat.le_induction with
  | base => rfl
  | succ b _ ih => exact (ih (by omega)).trans (h b bn).le
lemma contr_of {A B : ℕ} {R : ℕ → ℕ → ℝ}
    (h : Numerics.psd B fun x y => (if x = y then 1 else 0) - ∑ m ∈ range A, R m x * R m y) : Contr A B R := by
  intro x y
  --> x y : ℕ → ℝ
  --> ⊢ ∑ a ∈ range A, ∑ b ∈ range B, 2 * R a b * (x a * y b) ≤ ∑ a ∈ range A, x a ^ 2 + ∑ b ∈ range B, y b ^ 2
  have a : ∑ m ∈ range A, (∑ b ∈ range B, R m b * y b) ^ 2 ≤ ∑ b ∈ range B, y b ^ 2 := by
    have := h y
    simp only [mul_sub, sub_mul, sum_sub_distrib, sub_nonneg] at this
    --> this : ∑ x ∈ range B, ∑ x_1 ∈ range B, (y x * ∑ m ∈ range A, R m x * R m x_1) * y x_1 ≤ ∑ x ∈ range B, ∑ x_1 ∈ range B, (y x * if x = x_1 then 1 else 0) * y x_1
    refine le_of_eq_of_le ?_ (this.trans_eq (sum_congr rfl fun i hi => by simp [mem_range.1 hi, pow_two]))
    --> ⊢ … = ∑ x ∈ range B, ∑ x_1 ∈ range B, (y x * ∑ m ∈ range A, R m x * R m x_1) * y x_1
    simp only [pow_two, sum_mul, mul_sum]; rw [sum_comm]; congr! 1; rw [sum_comm]; congr! 2; /-> a✝² : x✝² ∈ range B;  a✝¹ : x✝¹ ∈ range B;  a✝ : x✝ ∈ range A  ⊢ R x✝ x✝¹ * y x✝¹ * (R x✝ x✝² * y x✝²) = y x✝² * (R x✝ x✝² * R x✝ x✝¹) * y x✝¹ -/ ring
  refine le_trans ?_ (add_le_add le_rfl a); rw [← sum_add_distrib]; gcongr with m
  --> m : ℕ;  a✝ : m ∈ range A
  --> ⊢ ∑ b ∈ range B, 2 * R m b * (x m * y b) ≤ x m ^ 2 + (∑ b ∈ range B, R m b * y b) ^ 2
  refine le_of_eq_of_le ?_ (two_mul_le_add_sq _ _); rw [mul_sum]; congr! 1; /-> a✝ : x✝ ∈ range B  ⊢ 2 * R m x✝ * (x m * y x✝) = 2 * x m * (R m x✝ * y x✝) -/ ring

open Classical in
def cel (t : ℝ) : ℕ := Nat.find (⟨nI, .inl rfl⟩ : ∃ a, a = nI ∨ t < ke (a + 1))
lemma cel_le (t) : cel t ≤ nI := Nat.find_le (.inl rfl)
lemma cel_bm (X : ℕ → ℝ) : Bm fun k : Space => X (cel ‖k‖) := by
  have : Monotone cel := fun a b h => Nat.find_mono fun n => Or.imp_right h.trans_lt
  exact ⟨(measurable_from_nat (f := X)).comp (this.measurable.comp measurable_norm), ∑ a ∈ range (nI + 1), ‖X a‖,
    fun k => single_le_sum (f := (‖X ·‖)) (fun _ _ => norm_nonneg _) (mem_range_succ_iff.2 (cel_le _))⟩

def TD (a b l : ℕ) : ℝ := 2 * (fo (nM + l) a * go (nM + l) b - go (nM + l) a * fo (nM + l) b)
def X0 (a j b : ℕ) : ℝ := ∑ m ∈ range nM, (fo m a * go m b + go m a * fo m b) * ∑ l ∈ range nM, Rt j m l * TD a b l
def X1 (a j b : ℕ) : ℝ := ∑ l ∈ range nM, Rc j nM l * TD a b l
def ww (G : ℝ → ℝ → ℝ → ℝ → ℝ → ℝ → ℝ) (a : ℕ) : ℝ := ∑ j ∈ range nJ, ∑ b ∈ range nI,
  G ((X1 a j b - X1 a j (b + 1)) * al j) (X0 a j b - X0 a j (b + 1)) ((X1 a j b - X1 a j (b + 1)) * be j) (ke (b + 1)) (qe j) (qe (j + 1))
def gap (a : ℕ) (k : ℝ) : ℝ := k * (mu - loc a - if ke (a + 1) ^ 3 ≤ sphere then lam else 0) -
  ((ke a + ke (a + 1)) / 2) ^ 2 * (3 * k - 2 * ((ke a + ke (a + 1)) / 2)) / 2 -
  π * (ww (fun u v w r x y => cap u v w r k x y - cap u v w r (-k) x y) a - ww (fun u v w r => bend u v w r (ke a) (ke (a + 1))) a)
lemma deficit_eq (a) : deficit a = 2 * π / 3 * (ke (a + 1) - ke a) *
    (max 0 (gap a (ke a)) * (2 * ke a + ke (a + 1)) + max 0 (gap a (ke (a + 1))) * (ke a + 2 * ke (a + 1))) := rfl
def YY (t : ℝ) (p h : Space) : ℝ := ∑ j ∈ range nJ,
  io (qe j) (qe (j + 1)) t * (X0 (cel ‖p‖) j (cel ‖h‖) + (al j / t + be j * t) * X1 (cel ‖p‖) j (cel ‖h‖))
lemma wt_bm {a c : ℝ} (h : 0 < a) (u v w : ℝ) : Bm fun t => io a c t * (v + (u / t + w * t)) := by
  refine ⟨(io_bm a c).m.mul (by fun_prop), ?_⟩
  --> ⊢ ∃ C, ∀ (x : ℝ), ‖io a c x * (v + (u / x + w * x))‖ ≤ C
  obtain ⟨C, hC⟩ := (isCompact_Icc (a := a) (b := c)).exists_bound_of_continuousOn (f := fun t => v + (u / t + w * t))
    fun t ht => ContinuousAt.continuousWithinAt (by have := (h.trans_le ht.1).ne'; /-> t : ℝ;  ht : t ∈ Set.Icc a c;  this : t ≠ 0  ⊢ ContinuousAt (fun t => v + (u / t + w * t)) t -/ fun_prop (disch := assumption))
  --> C : ℝ;  hC : ∀ x ∈ Set.Icc a c, ‖v + (u / x + w * x)‖ ≤ C
  refine ⟨max 0 C, fun t => ?_⟩
  --> t : ℝ  ⊢ ‖io a c t * (v + (u / t + w * t))‖ ≤ max 0 C
  unfold io; split_ifs with k
  --> k : a ≤ t ∧ t < c  ⊢ ‖1 * (v + (u / t + w * t))‖ ≤ max 0 C
  · rw [one_mul]; /-> ⊢ ‖v + (u / t + w * t)‖ ≤ max 0 C -/ exact le_max_of_le_right (hC t ⟨k.1, k.2.le⟩)
  --> k : ¬(a ≤ t ∧ t < c)  ⊢ ‖0 * (v + (u / t + w * t))‖ ≤ max 0 C
  · simp

section
variable (F : Facts)
include F
lemma ke_nonneg {a} (h : a ≤ nI) : 0 ≤ ke a := F.1.2.2.1 ▸ mono_of F.2.1 (Nat.zero_le a) h
lemma qe_pos {j} (h : j ≤ nJ) : 0 < qe j := F.1.2.2.2.1.trans_le (mono_of F.2.2.1 (Nat.zero_le j) h)
lemma cel_iff {b} (h : b < nI) (t) : cel t ≤ b ↔ t < ke (b + 1) := by
  rw [cel, Nat.find_le_iff]
  --> ⊢ (∃ m ≤ b, m = nI ∨ t < ke (m + 1)) ↔ t < ke (b + 1)
  exact ⟨fun ⟨a, k, e⟩ => (e.resolve_left (by omega)).trans_le (mono_of F.2.1 (by omega) h), fun e => ⟨b, le_rfl, .inr e⟩⟩
lemma step_sum {X : ℕ → ℝ} (h : X nI = 0) (k : Space) : X (cel ‖k‖) = ∑ b ∈ range nI, (X b - X (b + 1)) * io 0 (ke (b + 1)) ‖k‖ := by
  rw [sum_congr rfl (g := fun b => X (max b (cel ‖k‖)) - X (max (b + 1) (cel ‖k‖))), sum_range_sub']
  --> ⊢ X (cel ‖k‖) = X (max 0 (cel ‖k‖)) - X (max nI (cel ‖k‖))
  · simp [cel_le, h]
  --> ⊢ ∀ x ∈ range nI, (X x - X (x + 1)) * io 0 (ke (x + 1)) ‖k‖ = X (max x (cel ‖k‖)) - X (max (x + 1) (cel ‖k‖))
  intro b hb; simp only [io, norm_nonneg, true_and, ← cel_iff F (mem_range.1 hb)]
  --> b : ℕ;  hb : b ∈ range nI
  --> ⊢ ((X b - X (b + 1)) * if cel ‖k‖ ≤ b then 1 else 0) = X (max b (cel ‖k‖)) - X (max (b + 1) (cel ‖k‖))
  split_ifs with e
  --> e : cel ‖k‖ ≤ b  ⊢ (X b - X (b + 1)) * 1 = X (max b (cel ‖k‖)) - X (max (b + 1) (cel ‖k‖))
  · rw [max_eq_left e, max_eq_left (by omega), mul_one]
  --> e : ¬cel ‖k‖ ≤ b  ⊢ (X b - X (b + 1)) * 0 = X (max b (cel ‖k‖)) - X (max (b + 1) (cel ‖k‖))
  · rw [max_eq_right (by omega), max_eq_right (by omega)]; /-> ⊢ (X b - X (b + 1)) * 0 = X (cel ‖k‖) - X (cel ‖k‖) -/ simp
lemma step_int {X : ℕ → ℝ} (h : X nI = 0) :
    ∫ k : Space, X (cel ‖k‖) = ∑ b ∈ range nI, (X b - X (b + 1)) * (4 * π / 3 * ke (b + 1) ^ 3) :=
  ((HasI.sum _ fun b hb => (shell_vol le_rfl (ke_nonneg F (mem_range.1 hb))).mul _).congr (fun k => (step_sum F h k).symm) (by simp)).2
lemma cel_top {t} (h : ke nI ≤ t) : cel t = nI := (cel_le t).eq_of_not_lt fun e =>
  (((cel_iff F e t).1 le_rfl).trans_le (mono_of F.2.1 e le_rfl)).not_ge h
lemma step_loc {X : ℕ → ℝ} (h : X nI = 0) : Loc fun k => X (cel ‖k‖) :=
  ⟨cel_bm X, ke nI, fun k e => le_of_not_ge fun g => e (by simp only [cel_top F g, h])⟩
lemma X_top (j) {a b} (h : a = nI ∨ b = nI) : X0 a j b = 0 ∧ X1 a j b = 0 := by
  have this (l) (hl : l < nM) : TD a b l = 0 := by
    obtain ⟨f, g, -⟩ := F.2.2.2.2.1 (nM + l) (by omega)
    --> f : fo (nM + l) nI = 0;  g : go (nM + l) nI = 0
    rcases h with h | h <;> simp [TD, h, f, g]
  have z (R : ℕ → ℝ) : ∑ l ∈ range nM, R l * TD a b l = 0 := sum_eq_zero fun l hl => by simp [this l (mem_range.1 hl)]
  simp [X0, X1, z]

lemma Xf_top {a b} (h : a = nI ∨ b = nI) : Xf a b = 0 :=
  sum_eq_zero fun m _ => mul_eq_zero_of_right _ (sum_eq_zero fun l hl => by
    --> ⊢ Rf m l * (2 * (fo (nM + l) a * go (nM + l) b - go (nM + l) a * fo (nM + l) b)) = 0
    obtain ⟨f, g, -⟩ := F.2.2.2.2.1 (nM + l) (by simpa using hl)
    --> f : fo (nM + l) nI = 0;  g : go (nM + l) nI = 0
    rcases h with h | h <;> simp [h, f, g])
def far (a : ℕ) : ℝ := ∑ b ∈ range nI, (Xf a b - Xf a (b + 1)) * (4 * π / 3 * ke (b + 1) ^ 3)
lemma cel_bm2 (X : ℕ → ℕ → ℝ) (h : ∀ a, X a nI = 0) : Bm fun z : Space × Space => X (cel ‖z.2‖) (cel ‖z.2 - z.1‖) := by
  rw [funext fun z : Space × Space => step_sum F (h (cel ‖z.2‖)) (z.2 - z.1)]
  --> ⊢ Bm fun z => ∑ b ∈ range nI, (X (cel ‖z.2‖) b - X (cel ‖z.2‖) (b + 1)) * io 0 (ke (b + 1)) ‖z.2 - z.1‖
  exact Bm.sum _ fun b => ((cel_bm fun a => X a b - X a (b + 1)).comp measurable_snd).mul ((io_bm _ _).comp (by fun_prop))

lemma YY_int {k : Space} (hk : k ≠ 0) : ∫ q, YY ‖q‖ k (k - q) = π / ‖k‖ *
    ww (fun u v w r x y => ∫ t in x..y, (u + t * (v + t * w)) * (hump r (t - ‖k‖) - hump r (t + ‖k‖))) (cel ‖k‖) := by
  simp only [ww, YY, mul_sum]; generalize cel ‖k‖ = a
  --> a : ℕ
  --> ⊢ ∫ (q : Space), ∑ j ∈ range nJ, io (qe j) (qe (j + 1)) ‖q‖ * (X0 a j (cel ‖k - q‖) + (al j / ‖q‖ + be j * ‖q‖) * X1 a j (cel ‖k - q‖)) = ∑ x ∈ range nJ, ∑ i ∈ range nI, π / ‖k‖ * ∫ (t : ℝ) in qe x..qe (x + 1), ((X1 a x i - X1 a x (i + 1)) * al x + t * (X0 a x i - X0 a x (i + 1) + t * ((X1 a x i - X1 a x (i + 1)) * be x))) * (hump (ke (i + 1)) (t - ‖k‖) - hump (ke (i + 1)) (t + ‖k‖))
  refine (HasI.sum _ fun j hj => ?_).2
  --> j : ℕ;  hj : j ∈ range nJ
  --> ⊢ HasI volume (fun q => …) (∑ i ∈ range nI, π / ‖k‖ * ∫ (t : ℝ) in qe j..qe (j + 1), ((X1 a j i - X1 a j (i + 1)) * al j + t * (X0 a j i - X0 a j (i + 1) + t * ((X1 a j i - X1 a j (i + 1)) * be j))) * …)
  rw [mem_range] at hj
  --> hj : j < nJ
  have q0 := qe_pos F hj.le; have q1 := (F.2.2.1 j hj).le
  --> q0 : 0 < qe j;  q1 : qe j ≤ qe (j + 1)
  refine (HasI.sum (range nI) fun b hb => bip_ball q0.le q1 (ke_nonneg F (mem_range.1 hb))
    (wt_bm q0 ((X1 a j b - X1 a j (b + 1)) * al j) (X0 a j b - X0 a j (b + 1)) ((X1 a j b - X1 a j (b + 1)) * be j)) hk).congr (fun q => ?_) ?_
  --> q : Space
  --> ⊢ ∑ i ∈ range nI, io (qe j) (qe (j + 1)) ‖q‖ * (X0 a j i - X0 a j (i + 1) + ((X1 a j i - X1 a j (i + 1)) * al j / ‖q‖ + (X1 a j i - X1 a j (i + 1)) * be j * ‖q‖)) * io 0 (ke i.succ) ‖k - q‖ = …
  · rw [step_sum F (X_top F j (.inr rfl)).1, step_sum F (X_top F j (.inr rfl)).2, mul_sum, ← sum_add_distrib, mul_sum]
    --> ⊢ … = ∑ i ∈ range nI, io (qe j) (qe (j + 1)) ‖q‖ * ((X0 a j i - X0 a j (i + 1)) * io 0 (ke (i + 1)) ‖k - q‖ + (al j / ‖q‖ + be j * ‖q‖) * ((X1 a j i - X1 a j (i + 1)) * io 0 (ke (i + 1)) ‖k - q‖))
    congr! 1; /-> a✝ : x✝ ∈ range nI  ⊢ io (qe j) (qe (j + 1)) ‖q‖ * (X0 a j x✝ - X0 a j (x✝ + 1) + ((X1 a j x✝ - X1 a j (x✝ + 1)) * al j / ‖q‖ + (X1 a j x✝ - X1 a j (x✝ + 1)) * be j * ‖q‖)) * io 0 (ke x✝.succ) ‖k - q‖ = io (qe j) (qe (j + 1)) ‖q‖ * ((X0 a j x✝ - X0 a j (x✝ + 1)) * io 0 (ke (x✝ + 1)) ‖k - q‖ + (al j / ‖q‖ + be j * ‖q‖) * ((X1 a j x✝ - X1 a j (x✝ + 1)) * io 0 (ke (x✝ + 1)) ‖k - q‖)) -/ ring
  --> ⊢ ∑ i ∈ range nI, π / ‖k‖ * ∫ (t : ℝ) in qe j..qe (j + 1), t * (X0 a j i - X0 a j (i + 1) + ((X1 a j i - X1 a j (i + 1)) * al j / t + (X1 a j i - X1 a j (i + 1)) * be j * t)) * (hump (ke i.succ) (t - ‖k‖) - hump (ke i.succ) (t + ‖k‖)) = ∑ i ∈ range nI, …
  · congr! 2; refine intervalIntegral.integral_congr fun t ht => ?_
    --> a✝ : x✝ ∈ range nI;  t : ℝ;  ht : t ∈ Set.uIcc (qe j) (qe (j + 1))
    --> ⊢ t * (X0 a j x✝ - X0 a j (x✝ + 1) + ((X1 a j x✝ - X1 a j (x✝ + 1)) * al j / t + (X1 a j x✝ - X1 a j (x✝ + 1)) * be j * t)) * (hump (ke x✝.succ) (t - ‖k‖) - hump (ke x✝.succ) (t + ‖k‖)) = ((X1 a j x✝ - X1 a j (x✝ + 1)) * al j + t * (X0 a j x✝ - X0 a j (x✝ + 1) + t * ((X1 a j x✝ - X1 a j (x✝ + 1)) * be j))) * (hump (ke (x✝ + 1)) (t - ‖k‖) - hump (ke (x✝ + 1)) (t + ‖k‖))
    rw [Set.uIcc_of_le q1] at ht; have := q0.trans_le ht.1; simp only [Nat.succ_eq_add_one]; field_simp; /-> ht : t ∈ Set.Icc (qe j) (qe (j + 1));  this : 0 < t  ⊢ (t * (X0 a j x✝ - X0 a j (x✝ + 1)) + (X1 a j x✝ - X1 a j (x✝ + 1)) * (al j + t ^ 2 * be j)) * … = (hump (ke (x✝ + 1)) (t - ‖k‖) - hump (ke (x✝ + 1)) (t + ‖k‖)) * ((X1 a j x✝ - X1 a j (x✝ + 1)) * al j + t * (X0 a j x✝ - X0 a j (x✝ + 1) + t * (X1 a j x✝ - X1 a j (x✝ + 1)) * be j)) -/ ring

lemma one_body_bound {k : Space} (hk : k ≠ 0) :
    max 0 (mu - (min ‖k‖ (ke nI) ^ 2 / 2 + lam * ins k + (∫ q, YY ‖q‖ k (k - q)) + loc (cel ‖k‖))) ≤
    ∑ a ∈ range nI, io (ke a) (ke (a + 1)) ‖k‖ *
      (((ke (a + 1) - ‖k‖) * max 0 (gap a (ke a)) + (‖k‖ - ke a) * max 0 (gap a (ke (a + 1)))) / (ke (a + 1) - ke a) / ‖k‖) := by
  have t0 := norm_pos_iff.2 hk
  --> t0 : 0 < ‖k‖
  have i0 : 0 ≤ lam * ins k := mul_nonneg F.1.1.le (by unfold ins; /-> ⊢ 0 ≤ if ‖k‖ < radius * fermiMomentum then 1 else 0 -/ split <;> simp)
  have pos (a) (_ : a ∈ range nI) : 0 ≤ io (ke a) (ke (a + 1)) ‖k‖ *
      (((ke (a + 1) - ‖k‖) * max 0 (gap a (ke a)) + (‖k‖ - ke a) * max 0 (gap a (ke (a + 1)))) / (ke (a + 1) - ke a) / ‖k‖) := by
    unfold io; split_ifs with h
    --> h : ke a ≤ ‖k‖ ∧ ‖k‖ < ke (a + 1)
    --> ⊢ 0 ≤ 1 * (((ke (a + 1) - ‖k‖) * max 0 (gap a (ke a)) + (‖k‖ - ke a) * max 0 (gap a (ke (a + 1)))) / (ke (a + 1) - ke a) / ‖k‖)
    · have := sub_nonneg.2 h.1; have := sub_pos.2 h.2; have := sub_pos.2 (h.1.trans_lt h.2); /-> this✝¹ : 0 ≤ ‖k‖ - ke a;  this✝ : 0 < ke (a + 1) - ‖k‖;  this : 0 < ke (a + 1) - ke a -/ positivity
    --> h : ¬(ke a ≤ ‖k‖ ∧ ‖k‖ < ke (a + 1))
    --> ⊢ 0 ≤ 0 * (((ke (a + 1) - ‖k‖) * max 0 (gap a (ke a)) + (‖k‖ - ke a) * max 0 (gap a (ke (a + 1)))) / (ke (a + 1) - ke a) / ‖k‖)
    · simp
  refine max_le (sum_nonneg pos) ?_
  --> ⊢ mu - ((min ‖k‖ (ke nI) ^ 2 / 2 + lam * ins k + ∫ (q : Space), YY ‖q‖ k (k - q)) + loc (cel ‖k‖)) ≤ ∑ a ∈ range nI, io (ke a) (ke (a + 1)) ‖k‖ * (((ke (a + 1) - ‖k‖) * max 0 (gap a (ke a)) + (‖k‖ - ke a) * max 0 (gap a (ke (a + 1)))) / (ke (a + 1) - ke a) / ‖k‖)
  rcases (cel_le ‖k‖).eq_or_lt with e | e
  --> e : cel ‖k‖ = nI
  · refine le_trans ?_ (sum_nonneg pos)
    --> ⊢ mu - ((min ‖k‖ (ke nI) ^ 2 / 2 + lam * ins k + ∫ (q : Space), YY ‖q‖ k (k - q)) + loc (cel ‖k‖)) ≤ 0
    have l : loc nI = 0 := by
      simp only [loc, Xf_top F (.inl rfl), sub_self, zero_mul, sum_const_zero, zero_add]
      --> ⊢ ∑ m ∈ range (nM + nM), ((4 * theta m - 2) * (gg m * fo m nI ^ 2 + ff m * go m nI ^ 2) - (((4 * if m < nM then 1 else -1) + 8 * theta m) * fg m - 4 * mean m) * (fo m nI * go m nI)) = 0
      exact sum_eq_zero fun m hm => by obtain ⟨f, g, -⟩ := F.2.2.2.2.1 m (mem_range.1 hm); /-> m : ℕ;  hm : m ∈ range (nM + nM);  f : fo m nI = 0;  g : go m nI = 0  ⊢ (4 * theta m - 2) * (gg m * fo m nI ^ 2 + ff m * go m nI ^ 2) - (((4 * if m < nM then 1 else -1) + 8 * theta m) * fg m - 4 * mean m) * (fo m nI * go m nI) = 0 -/ simp [f, g]
    have g : ke nI ≤ ‖k‖ := by
      rcases h : nI with _ | b
      --> h : nI = 0  ⊢ ke 0 ≤ ‖k‖
      · rw [F.1.2.2.1]; /-> ⊢ 0 ≤ ‖k‖ -/ exact t0.le
      --> b : ℕ;  h : nI = b + 1  ⊢ ke (b + 1) ≤ ‖k‖
      · exact not_lt.1 (mt (cel_iff F (by omega) _).2 (by omega))
    simp [YY, e, X_top F _ (.inl rfl), l, g]; /-> ⊢ mu ≤ ke nI ^ 2 / 2 + lam * ins k -/ linarith [F.1.2.2.2.2.1]
  --> e : cel ‖k‖ < nI
  refine le_trans ?_ (single_le_sum pos (mem_range.2 e))
  --> ⊢ … ≤ io (ke (cel ‖k‖)) (ke (cel ‖k‖ + 1)) ‖k‖ * (((ke (cel ‖k‖ + 1) - ‖k‖) * max 0 (gap (cel ‖k‖) (ke (cel ‖k‖))) + (‖k‖ - ke (cel ‖k‖)) * max 0 (gap (cel ‖k‖) (ke (cel ‖k‖ + 1)))) / (ke (cel ‖k‖ + 1) - ke (cel ‖k‖)) / ‖k‖)
  have h1 := (cel_iff F e _).1 le_rfl
  --> h1 : ‖k‖ < ke (cel ‖k‖ + 1)
  have h0 : ke (cel ‖k‖) ≤ ‖k‖ := by
    rcases h : cel ‖k‖ with _ | b
    --> h : cel ‖k‖ = 0  ⊢ ke 0 ≤ ‖k‖
    · rw [F.1.2.2.1]; exact t0.le
    --> b : ℕ;  h : cel ‖k‖ = b + 1  ⊢ ke (b + 1) ≤ ‖k‖
    · exact not_lt.1 (mt (cel_iff F (by omega) _).2 (by omega))
  have i1 : (if ke (cel ‖k‖ + 1) ^ 3 ≤ sphere then lam else 0) ≤ lam * ins k := by
    split_ifs with h
    --> h : ke (cel ‖k‖ + 1) ^ 3 ≤ sphere  ⊢ lam ≤ lam * ins k
    · rw [ins, if_pos (h1.trans_le (le_of_pow_le_pow_left₀ three_ne_zero sphere_eq.2 (sphere_eq.1 ▸ h))), mul_one]
    --> h : ¬ke (cel ‖k‖ + 1) ^ 3 ≤ sphere  ⊢ 0 ≤ lam * ins k
    · exact i0
  rw [YY_int F hk, io, if_pos ⟨h0, h1⟩, one_mul, min_eq_left (h1.le.trans (mono_of F.2.1 e le_rfl)), le_div_iff₀ t0]
  --> ⊢ (mu - (‖k‖ ^ 2 / 2 + lam * ins k + π / ‖k‖ * ww (fun u v w r x y => ∫ (t : ℝ) in x..y, (u + t * (v + t * w)) * (hump r (t - ‖k‖) - hump r (t + ‖k‖))) (cel ‖k‖) + loc (cel ‖k‖))) * ‖k‖ ≤ …
  clear pos; generalize cel ‖k‖ = a at *; generalize ‖k‖ = t at *
  --> a : ℕ;  e : a < nI;  i1 : (if ke (a + 1) ^ 3 ≤ sphere then lam else 0) ≤ lam * ins k;  t : ℝ
  --> t0 : 0 < t;  h1 : t < ke (a + 1);  h0 : ke a ≤ t
  --> ⊢ (mu - (t ^ 2 / 2 + lam * ins k + π / t * ww (fun u v w r x y => ∫ (t_1 : ℝ) in x..y, (u + t_1 * (v + t_1 * w)) * (hump r (t_1 - t) - hump r (t_1 + t))) a + loc a)) * t ≤ ((ke (a + 1) - t) * max 0 (gap a (ke a)) + (t - ke a) * max 0 (gap a (ke (a + 1)))) / (ke (a + 1) - ke a)
  have d0 := sub_pos.2 (F.2.1 a e); have k0 := ke_nonneg F e.le
  --> d0 : 0 < ke (a + 1) - ke a;  k0 : 0 ≤ ke a
  obtain ⟨u, u0, u1, hu⟩ : ∃ u, 0 ≤ u ∧ u ≤ 1 ∧ ke a + u * (ke (a + 1) - ke a) = t :=
    ⟨(t - ke a) / (ke (a + 1) - ke a), div_nonneg (by linarith) d0.le, (div_le_one d0).2 (by linarith), by field_simp; /-> ⊢ ke a + (t - ke a) = t -/ ring⟩
  have C : (1 - u) * ww (fun u v w r x y => cap u v w r (ke a) x y - cap u v w r (-ke a) x y) a +
      u * ww (fun u v w r x y => cap u v w r (ke (a + 1)) x y - cap u v w r (-ke (a + 1)) x y) a -
      ww (fun u v w r => bend u v w r (ke a) (ke (a + 1))) a ≤
      ww (fun u v w r x y => ∫ s in x..y, (u + s * (v + s * w)) * (hump r (s - t) - hump r (s + t))) a := by
    simp only [ww, mul_sum, ← sum_add_distrib, ← sum_sub_distrib, ← hu]
    exact sum_le_sum fun j hj => sum_le_sum fun b hb => cap_chord _ _ _ (ke_nonneg F (mem_range.1 hb))
      (qe_pos F (mem_range.1 hj).le).le (F.2.2.1 j (mem_range.1 hj)).le k0 (F.2.1 a e).le u0 u1
  refine le_trans (b := (1 - u) * gap a (ke a) + u * gap a (ke (a + 1))) ?_ ((add_le_add
    (mul_le_mul_of_nonneg_left (le_max_right 0 _) (sub_nonneg.2 u1)) (mul_le_mul_of_nonneg_left (le_max_right 0 _) u0)).trans_eq
    (by rw [← hu]; field_simp; /-> ⊢ ((1 - u) * max 0 (gap a (ke a)) + u * max 0 (gap a (ke (a + 1)))) * (ke (a + 1) - ke a) = max 0 (gap a (ke a)) * (ke (a + 1) - (ke a + u * (ke (a + 1) - ke a))) + max 0 (gap a (ke (a + 1))) * (ke a + u * (ke (a + 1) - ke a) - ke a) -/ ring))
  --> ⊢ … ≤ (1 - u) * gap a (ke a) + u * gap a (ke (a + 1))
  unfold gap
  generalize ww (fun u v w r x y => ∫ s in x..y, (u + s * (v + s * w)) * (hump r (s - t) - hump r (s + t))) a = W at *
  --> W : ℝ
  --> C : (1 - u) * ww (fun u v w r x y => cap u v w r (ke a) x y - cap u v w r (-ke a) x y) a + u * ww (fun u v w r x y => cap u v w r (ke (a + 1)) x y - cap u v w r (-ke (a + 1)) x y) a - ww (fun u v w r => bend u v w r (ke a) (ke (a + 1))) a ≤ W
  --> ⊢ (long)
  have c1 : π / t * W * t = π * W := by field_simp
  have c2 : 0 ≤ (t - (ke a + ke (a + 1)) / 2) ^ 2 * (t + ke a + ke (a + 1)) := mul_nonneg (sq_nonneg _) (by linarith)
  have c3 := mul_le_mul_of_nonneg_left i1 t0.le
  --> c3 : (t * if ke (a + 1) ^ 3 ≤ sphere then lam else 0) ≤ t * (lam * ins k)  ⊢ (long)
  generalize π / t = z at c1; subst hu
  --> z : ℝ;  t0 : 0 < ke a + u * (ke (a + 1) - ke a);  h1 : ke a + u * (ke (a + 1) - ke a) < ke (a + 1)
  --> h0 : ke a ≤ ke a + u * (ke (a + 1) - ke a)
  --> c2 : 0 ≤ (ke a + u * (ke (a + 1) - ke a) - (ke a + ke (a + 1)) / 2) ^ 2 * (ke a + u * (ke (a + 1) - ke a) + ke a + ke (a + 1))
  --> c3 : ((ke a + u * (ke (a + 1) - ke a)) * …) ≤ (ke a + u * (ke (a + 1) - ke a)) * (lam * ins k)
  --> c1 : z * W * (ke a + u * (ke (a + 1) - ke a)) = π * W  ⊢ (long)
  linarith [mul_le_mul_of_nonneg_left C Real.pi_pos.le]

def fn (u : ℕ → ℕ → ℝ) (m : ℕ) (k : Space) : ℝ := if m < nM + nM then u m (cel ‖k‖) else 0
omit F in
lemma fn_eq (u) {m} (h : m < nM + nM) : fn u m = fun k => u m (cel ‖k‖) := funext fun _ => if_pos h

lemma YY_form (r : ℝ) : ∃ σ Rc Rs, σ ^ 2 ≤ wh cut r / 2 ∧ Contr (nM + 1) nM Rc ∧ Contr nM nM Rs ∧ ∀ p k, YY r p k + Xf (cel ‖p‖) (cel ‖k‖) =
    XX (nM + 1) nM Rc (evn nM σ fun m => ch 1 1 (fn fo m) (fn go m)) (fun m => ch 1 (-1) (fn fo (nM + m)) (fn go (nM + m))) p k +
    XX nM nM Rs (fun m => ch 1 1 (fn fo m) (fn go m)) (fun m => ch 1 (-1) (fn fo (nM + m)) (fn go (nM + m))) p k := by
  have form (j σ) (p k : Space) : X0 (cel ‖p‖) j (cel ‖k‖) + σ * X1 (cel ‖p‖) j (cel ‖k‖) + Xf (cel ‖p‖) (cel ‖k‖) =
      XX (nM + 1) nM (Rc j) (evn nM σ fun m => ch 1 1 (fn fo m) (fn go m)) (fun m => ch 1 (-1) (fn fo (nM + m)) (fn go (nM + m))) p k +
      XX nM nM (Rs j) (fun m => ch 1 1 (fn fo m) (fn go m)) (fun m => ch 1 (-1) (fn fo (nM + m)) (fn go (nM + m))) p k := by
    rw [add_right_comm]; conv_rhs => rw [XX, sum_range_succ, add_right_comm, XX, ← sum_add_distrib]
    congr 1
    --> ⊢ X0 (cel ‖p‖) j (cel ‖k‖) + Xf (cel ‖p‖) (cel ‖k‖) = ∑ x ∈ range nM, (∑ b ∈ range nM, 2 * Rc j x b * (evn nM σ … x p k * ch 1 (-1) (fn fo (nM + b)) (fn go (nM + b)) p k) + ∑ b ∈ range nM, 2 * Rs j x b * (ch 1 1 (fn fo x) (fn go x) p k * ch 1 (-1) (fn fo (nM + b)) (fn go (nM + b)) p k))
    · rw [X0, Xf, ← sum_add_distrib]; refine sum_congr rfl fun m hm => ?_
      --> m : ℕ;  hm : m ∈ range nM  ⊢ (long)
      simp only [mul_sum, ← sum_add_distrib]; refine sum_congr rfl fun l hl => ?_
      --> l : ℕ;  hl : l ∈ range nM  ⊢ (long)
      rw [mem_range] at hm hl
      --> hm : m < nM;  hl : l < nM  ⊢ (long)
      simp [evn, ch, fn, hm, hl, show m < nM + nM by omega, TD, Rt]; ring
    --> ⊢ σ * X1 (cel ‖p‖) j (cel ‖k‖) = ∑ b ∈ range nM, 2 * Rc j nM b * (evn nM σ … nM p k * ch 1 (-1) (fn fo (nM + b)) (fn go (nM + b)) p k)
    · rw [X1, mul_sum]; refine sum_congr rfl fun l hl => ?_
      --> l : ℕ;  hl : l ∈ range nM
      --> ⊢ σ * (Rc j nM l * TD (cel ‖p‖) (cel ‖k‖) l) = 2 * Rc j nM l * (… * ch 1 (-1) (fn fo (nM + l)) (fn go (nM + l)) p k)
      simp [evn, ch, fn, mem_range.1 hl, TD]; /-> ⊢ σ * (Rc j nM l * (2 * (fo (nM + l) (cel ‖p‖) * go (nM + l) (cel ‖k‖) - go (nM + l) (cel ‖p‖) * fo (nM + l) (cel ‖k‖)))) = 2 * Rc j nM l * (σ * (fo (nM + l) (cel ‖p‖) * go (nM + l) (cel ‖k‖) + -(go (nM + l) (cel ‖p‖) * fo (nM + l) (cel ‖k‖)))) -/ ring
  by_cases h : ∃ j < nJ, qe j ≤ r ∧ r < qe (j + 1)
  swap
  --> h : ¬∃ j < nJ, qe j ≤ r ∧ r < qe (j + 1)
  · have c := F.2.2.2.1 jf F.1.2.2.2.2.2
    --> c : (Numerics.psd nM fun x y => (if x = y then 1 else 0) - ∑ m ∈ range (nM + 1), Rc jf m x * Rc jf m y) ∧ Numerics.psd nM fun x y => (if x = y then 1 else 0) - ∑ m ∈ range nM, Rs jf m x * Rs jf m y
    refine ⟨0, Rc jf, Rs jf, by linarith [wh_nonneg cut r], contr_of c.1, contr_of c.2, fun p k => ?_⟩
    --> p k : Space
    --> ⊢ YY r p k + Xf (cel ‖p‖) (cel ‖k‖) = XX (nM + 1) nM (Rc jf) (evn nM 0 fun m => ch 1 1 (fn fo m) (fn go m)) … p k + XX nM nM (Rs jf) … … p k
    rw [show YY r p k = 0 from sum_eq_zero fun j hj => by rw [io, if_neg fun e => h ⟨j, mem_range.1 hj, e⟩, zero_mul], ← form]
    --> ⊢ 0 + Xf (cel ‖p‖) (cel ‖k‖) = X0 (cel ‖p‖) jf (cel ‖k‖) + 0 * X1 (cel ‖p‖) jf (cel ‖k‖) + Xf (cel ‖p‖) (cel ‖k‖)
    simp [X0, Rt, Rf]
  --> h : ∃ j < nJ, qe j ≤ r ∧ r < qe (j + 1)
  obtain ⟨j, hj, h0, h1⟩ := h
  --> j : ℕ;  hj : j < nJ;  h0 : qe j ≤ r;  h1 : r < qe (j + 1)
  have r0 := (qe_pos F hj.le).trans_le h0; have c0 := F.1.2.1
  --> r0 : 0 < r;  c0 : 0 < cut
  refine ⟨al j / r + be j * r, Rc j, Rs j, ?_, contr_of (F.2.2.2.1 j hj).1, contr_of (F.2.2.2.1 j hj).2, fun p k => ?_⟩
  --> ⊢ (al j / r + be j * r) ^ 2 ≤ wh cut r / 2
  · rw [al, be, amp]; split_ifs with a
    swap; /-> a : ¬cut * qe (j + 1) ^ 2 / 2 ≤ 1 + y0 j  ⊢ (0 * (1 + y0 j) / r + -0 * cut / 2 * r) ^ 2 ≤ wh cut r / 2 -/ · simp; /-> ⊢ 0 ≤ wh cut r / 2 -/ linarith [wh_nonneg cut r]
    --> a : cut * qe (j + 1) ^ 2 / 2 ≤ 1 + y0 j
    --> ⊢ (rexp (-y0 j) / (2 * π) * (1 + y0 j) / r + -(rexp (-y0 j) / (2 * π)) * cut / 2 * r) ^ 2 ≤ wh cut r / 2
    have b : cut * r ^ 2 / 2 ≤ 1 + y0 j := le_trans (by gcongr) a
    calc _ = (Real.exp (-y0 j) * (y0 j - cut * r ^ 2 / 2 + 1)) ^ 2 / (2 * π ^ 2 * r ^ 2) / 2 := by field_simp; /-> ⊢ (2 * (1 + y0 j) + -(r ^ 2 * cut)) ^ 2 = (y0 j * 2 - r ^ 2 * cut + 2) ^ 2 -/ ring
      _ ≤ (Real.exp (-y0 j) * Real.exp (y0 j - cut * r ^ 2 / 2)) ^ 2 / (2 * π ^ 2 * r ^ 2) / 2 := by
        have : 0 ≤ y0 j - cut * r ^ 2 / 2 + 1 := by linarith
        gcongr; /-> ⊢ y0 j - cut * r ^ 2 / 2 + 1 ≤ rexp (y0 j - cut * r ^ 2 / 2) -/ exact Real.add_one_le_exp _
      _ = _ := by rw [wh, pow_two (_ * _)]; simp only [← Real.exp_add]; congr 3; /-> ⊢ -y0 j + (y0 j - cut * r ^ 2 / 2) + (-y0 j + (y0 j - cut * r ^ 2 / 2)) = -cut * r ^ 2 -/ ring
  --> p k : Space
  --> ⊢ YY r p k + Xf (cel ‖p‖) (cel ‖k‖) = XX (nM + 1) nM (Rc j) (evn nM (al j / r + be j * r) fun m => ch 1 1 (fn fo m) (fn go m)) … p k + XX nM nM (Rs j) … … p k
  rw [YY, sum_eq_single_of_mem j (mem_range.2 hj), io, if_pos ⟨h0, h1⟩, one_mul, form]
  --> ⊢ ∀ b ∈ range nJ, b ≠ j → io (qe b) (qe (b + 1)) r * (X0 (cel ‖p‖) b (cel ‖k‖) + (al b / r + be b * r) * X1 (cel ‖p‖) b (cel ‖k‖)) = 0
  intro i hi ne; rw [io, if_neg, zero_mul]; rintro ⟨a, b⟩
  --> i : ℕ;  hi : i ∈ range nJ;  ne : i ≠ j;  a : qe i ≤ r;  b : r < qe (i + 1)  ⊢ False
  rcases ne.lt_or_gt with l | l
  --> l : i < j
  · linarith [mono_of F.2.2.1 (show i + 1 ≤ j from l) hj.le]
  --> l : j < i
  · linarith [mono_of F.2.2.1 (show j + 1 ≤ i from l) (mem_range.1 hi).le]

lemma YY_fub : Bm (fun k => ∫ q, YY ‖q‖ k (k - q)) ∧ ∀ N (φ : Cf N → ℂ), Nice φ →
    HasI volume (fun q => AV φ fun k => YY ‖q‖ k (k - q) + Xf (cel ‖k‖) (cel ‖k - q‖))
      (AV φ (fun k => ∫ q, YY ‖q‖ k (k - q)) + AV φ fun k => far (cel ‖k‖)) := by
  have B : Bm fun z : Space × Space => YY ‖z.1‖ z.2 (z.2 - z.1) := by
    have x := cel_bm2 F
    --> x : ∀ (X : ℕ → ℕ → ℝ), (∀ (a : ℕ), X a nI = 0) → Bm fun z => X (cel ‖z.2‖) (cel ‖z.2 - z.1‖)
    simp only [YY, sum_range (n := nJ)]; refine Bm.sum _ fun j => ?_
    --> j : Fin nJ
    --> ⊢ Bm fun z => io (qe ↑j) (qe (↑j + 1)) ‖z.1‖ * (X0 (cel ‖z.2‖) (↑j) (cel ‖z.2 - z.1‖) + (al ↑j / ‖z.1‖ + be ↑j * ‖z.1‖) * X1 (cel ‖z.2‖) (↑j) (cel ‖z.2 - z.1‖))
    refine (congrArg Bm (funext fun z => ?_)).mp ((((io_bm (qe j) (qe (j + 1))).comp measurable_fst.norm).mul
      (x (X0 · j) fun _ => (X_top F j (.inr rfl)).1)).add
      (((wt_bm (c := qe (j + 1)) (qe_pos F j.2.le) (al j) 0 (be j)).comp measurable_fst.norm).mul (x (X1 · j) fun _ => (X_top F j (.inr rfl)).2)))
    --> z : Space × Space
    --> ⊢ io (qe ↑j) (qe (↑j + 1)) ‖z.1‖ * … + io (qe ↑j) (qe (↑j + 1)) ‖z.1‖ * (0 + (al ↑j / ‖z.1‖ + be ↑j * ‖z.1‖)) * … = io (qe ↑j) (qe (↑j + 1)) ‖z.1‖ * (X0 (cel ‖z.2‖) (↑j) (cel ‖z.2 - z.1‖) + (al ↑j / ‖z.1‖ + be ↑j * ‖z.1‖) * X1 (cel ‖z.2‖) (↑j) (cel ‖z.2 - z.1‖))
    ring
  have z (q : Space) (h : ¬‖q‖ < qe nJ) (p k) : YY ‖q‖ p k = 0 := sum_eq_zero fun j hj => by
    --> q : Space;  h : ¬‖q‖ < qe nJ;  p k : Space;  j : ℕ;  hj : j ∈ range nJ
    --> ⊢ io (qe j) (qe (j + 1)) ‖q‖ * (X0 (cel ‖p‖) j (cel ‖k‖) + (al j / ‖q‖ + be j * ‖q‖) * X1 (cel ‖p‖) j (cel ‖k‖)) = 0
    rw [io, if_neg fun e => h (e.2.trans_le (mono_of F.2.2.1 (mem_range.1 hj) le_rfl)), zero_mul]
  constructor
  --> ⊢ Bm fun k => ∫ (q : Space), YY ‖q‖ k (k - q)
  · have : Fact (volume (Metric.ball (0 : Space) (qe nJ)) < ⊤) := ⟨measure_ball_lt_top⟩
    exact (congrArg Bm (funext fun k => setIntegral_eq_integral_of_forall_compl_eq_zero fun q h => z q (by simpa using h) _ _)).mp
      ((B.comp measurable_swap).integral (volume.restrict (Metric.ball (0 : Space) (qe nJ))))
  --> ⊢ ∀ (N : ℕ) (φ : Cf N → ℂ), Nice φ → HasI volume (fun q => AV φ fun k => YY ‖q‖ k (k - q) + Xf (cel ‖k‖) (cel ‖k - q‖)) ((AV φ fun k => ∫ (q : Space), YY ‖q‖ k (k - q)) + AV φ fun k => far (cel ‖k‖))
  intro N φ h
  --> N : ℕ;  φ : Cf N → ℂ;  h : Nice φ
  have B' := cel_bm2 F Xf fun _ => Xf_top F (.inr rfl)
  --> B' : Bm fun z => Xf (cel ‖z.2‖) (cel ‖z.2 - z.1‖)
  refine (HasI.add (F := fun q => AV φ fun k => YY ‖q‖ k (k - q)) (G := fun q => AV φ fun k => Xf (cel ‖k‖) (cel ‖k - q‖))
    (HasI.sum _ fun i _ => ?_) (HasI.sum _ fun i _ => ?_)).congr
    (fun q => (AV_add h (B.comp (measurable_prodMk_left (x := q))) (B'.comp (measurable_prodMk_left (x := q)))).symm) rfl
  swap
  --> i : Fin N;  x✝ : i ∈ univ
  --> ⊢ HasI volume (fun q => av φ i fun k => Xf (cel ‖k‖) (cel ‖k - q‖)) (av φ i fun k => far (cel ‖k‖))
  · have e (q k : Space) : Xf (cel ‖k‖) (cel ‖k - q‖) * io 0 (ke nI) ‖(1 : ℝ) • k - q‖ = Xf (cel ‖k‖) (cel ‖k - q‖) := by
      rcases lt_or_ge ‖k - q‖ (ke nI) with h | h
      --> h : ‖k - q‖ < ke nI
      · simp [io, h]
      --> h : ke nI ≤ ‖k - q‖
      · simp [Xf_top F (.inr (cel_top F h))]
    have e2 (k : Space) : ∫ q, Xf (cel ‖k‖) (cel ‖k - q‖) = far (cel ‖k‖) :=
      (integral_sub_left_eq_self (fun q : Space => Xf (cel ‖k‖) (cel ‖q‖)) _ k).trans (step_int F (Xf_top F (.inr rfl)))
    simpa only [e, e2] using av_fub h i (K := fun q k => Xf (cel ‖k‖) (cel ‖k - q‖)) B' (io_loc 0 (ke nI)).nice 1
  --> i : Fin N;  x✝ : i ∈ univ
  --> ⊢ HasI volume (fun q => av φ i fun k => YY ‖q‖ k (k - q)) (av φ i fun k => ∫ (q : Space), YY ‖q‖ k (k - q))
  have e (q k : Space) : YY ‖q‖ k (k - q) * io 0 (qe nJ) ‖(0 : ℝ) • k - q‖ = YY ‖q‖ k (k - q) := by
    by_cases h : ‖q‖ < qe nJ
    --> h : ‖q‖ < qe nJ
    · simp [io, h]
    --> h : ¬‖q‖ < qe nJ
    · simp [z q h]
  simpa only [e] using av_fub h i (K := fun q k => YY ‖q‖ k (k - q)) B (io_loc 0 (qe nJ)).nice 0

theorem lower_main {ε : ℝ} (e0 : 0 < ε) : ∀ᶠ n : ℕ in atTop, ∀ up ψ, IsGas n up ψ →
    n ^ 3 * (lower - ε) ≤ energy (coulomb n) ψ + lam * inside ψ := by
  have C := F.2.2.2.2.1
  --> C : ∀ m < nM + nM, fo m nI = 0 ∧ go m nI = 0 ∧ 0 ≤ theta m ∧ theta m ≤ 1 ∧ 0 < ff m
  have L (u : ℕ → ℕ → ℝ) (h : ∀ m < nM + nM, u m nI = 0) (m) : Loc (fn u m) :=
    step_loc F (X := fun a => if m < nM + nM then u m a else 0) (by simpa using h m)
  have Lf := L fo fun m h => (C m h).1; have Lg := L go fun m h => (C m h).2.1
  --> Lf : ∀ (m : ℕ), Loc (fn fo m);  Lg : ∀ (m : ℕ), Loc (fn go m)
  have I (m) (h : m < nM + nM) : ∫ k, fn fo m k ^ 2 = ff m ∧ ∫ k, fn go m k ^ 2 = gg m ∧ ∫ k, fn fo m k * fn go m k = fg m := by
    obtain ⟨f, g, -⟩ := C m h; simp only [fn_eq _ h, pow_two]
    --> f : fo m nI = 0;  g : go m nI = 0
    --> ⊢ ∫ (k : Space), fo m (cel ‖k‖) * fo m (cel ‖k‖) = ff m ∧ ∫ (k : Space), go m (cel ‖k‖) * go m (cel ‖k‖) = gg m ∧ ∫ (k : Space), fo m (cel ‖k‖) * go m (cel ‖k‖) = fg m
    exact ⟨step_int F (X := fun a => fo m a * fo m a) (by simp [f]), step_int F (X := fun a => go m a * go m a) (by simp [g]),
      step_int F (X := fun a => fo m a * go m a) (by simp [f])⟩
  choose! G IG Q using fun m (h : m < nM + nM) => condQ (Lf m) (Lg m) ((I m h).1 ▸ (C m h).2.2.2.2)
  --> G : ℕ → Space → ℝ;  IG : ∀ m < nM + nM, Integrable (G m) volume
  choose G' IG' Q' using fun m => mean_sub (Lf m).nice (Lg m).nice (mean m / (rho0 * (2 * π) ^ 3))
  --> G' : ℕ → Space → ℝ;  IG' : ∀ (m : ℕ), Integrable (G' m) volume
  have sp := side_pos; have r0 := rho0_pos
  --> sp : 0 < side;  r0 : 0 < rho0
  have T := (((tl_small (sr_int F.1.2.1).1).const_mul (rho0 ^ 2 / 2)).add (tendsto_finset_sum (range (nM + nM)) fun m h =>
    ((tl_small (IG m (mem_range.1 h))).const_mul (8 * theta m)).add (tl_small (IG' m)))).comp (tendsto_natCast_atTop_atTop.const_mul_atTop sp)
  --> T : Tendsto ((fun x => rho0 ^ 2 / 2 * ((x ^ 3)⁻¹ * tl (box x) (sr cut)) + ∑ c ∈ range (nM + nM), (8 * theta c * ((x ^ 3)⁻¹ * tl (box x) (G c)) + (x ^ 3)⁻¹ * tl (box x) (G' c))) ∘ fun x => side * ↑x) atTop (𝓝 (rho0 ^ 2 / 2 * 0 + ∑ c ∈ range (nM + nM), (8 * theta c * 0 + 0)))
  simp only [mul_zero, sum_const_zero, add_zero] at T
  --> T : Tendsto … atTop (𝓝 0)
  filter_upwards [T.eventually_le_const (mul_pos r0 e0), eventually_gt_atTop 0] with n small n0 up ψ h
  --> n : ℕ
  --> small : ((fun x => rho0 ^ 2 / 2 * ((x ^ 3)⁻¹ * tl (box x) (sr cut)) + ∑ c ∈ range (nM + nM), (8 * theta c * ((x ^ 3)⁻¹ * tl (box x) (G c)) + (x ^ 3)⁻¹ * tl (box x) (G' c))) ∘ fun x => side * ↑x) n ≤ rho0 * ε
  --> n0 : 0 < n;  up : ℕ;  ψ : (Fin (n ^ 3) → Space) → ℝ;  h : IsGas n up ψ
  have vol : (n : ℝ) ^ 3 = rho0 * (side * n) ^ 3 := by rw [rho0]; /-> ⊢ ↑n ^ 3 = (side ^ 3)⁻¹ * (side * ↑n) ^ 3 -/ field_simp
  have L0 : 0 < side * n := by positivity
  simp only [comp, mul_left_comm _ (_ : ℝ)⁻¹, ← mul_sum, ← mul_add, inv_mul_le_iff₀ (pow_pos L0 3)] at small
  --> small : rho0 ^ 2 / 2 * tl (box (side * ↑n)) (sr cut) + ∑ i ∈ range (nM + nM), (8 * theta i * tl (box (side * ↑n)) (G i) + tl (box (side * ↑n)) (G' i)) ≤ (side * ↑n) ^ 3 * (rho0 * ε)
  obtain ⟨S, s1, s2⟩ : ∃ S, Sp (box (side * n)) S (Phi ψ) ∧ Sp (box (side * n)) Sᶜ (Phi ψ) :=
    ⟨univ.filter fun i : Fin (n ^ 3) => i.val < up, mk_sp h.1 (by simp +contextual) (box_meas _) (box_fin _) h.2,
      mk_sp h.1 (by simp; omega) (box_meas _) (box_fin _) h.2⟩
  have nφ := s1.n
  --> nφ : Nice (Phi ψ)
  obtain ⟨IE, E, -⟩ := energy_split h.1 F.1.2.1 n
  --> IE : Integrable (fun q => wh cut ‖q‖ / 2 * Sq ψ (side * ↑n) q) volume
  --> E : kinetic ψ + Vlong cut (side * ↑n) ψ - (↑(n ^ 3) - ↑n ^ 3 / 2) * (rho0 * (4 * π * cut)) - rho0 ^ 2 / 2 * tl (box (side * ↑n)) (sr cut) ≤ energy (coulomb n) ψ
  obtain ⟨bH, fub⟩ := YY_fub F
  --> bH : Bm fun k => ∫ (q : Space), YY ‖q‖ k (k - q)
  --> fub : ∀ (N : ℕ) (φ : Cf N → ℂ), Nice φ → HasI volume (fun q => AV φ fun k => YY ‖q‖ k (k - q) + Xf (cel ‖k‖) (cel ‖k - q‖)) ((AV φ fun k => ∫ (q : Space), YY ‖q‖ k (k - q)) + AV φ fun k => far (cel ‖k‖))
  choose Dm hD Dle using fun m => Q' m _ _ _ _ s1 s2
  --> Dm : ℕ → ℝ
  --> hD : ∀ (m : ℕ), HasI volume (fun q => (ns fun p => TT (Phi ψ) 1 q (ch 1 1 (fn fo m) (fn go m)) p - ↑(mean m / (rho0 * (2 * π) ^ 3)) * beta (side * ↑n) q * Phi ψ p) - ns (TT (Phi ψ) 1 q (ch 1 1 (fn fo m) (fn go m)))) (Dm m)
  --> Dle : ∀ (m : ℕ), Dm m ≤ rho0 * (2 * π) ^ 3 * ((mean m / (rho0 * (2 * π) ^ 3)) ^ 2 * rho0 * volume.real (box (side * ↑n)) - 4 * (mean m / (rho0 * (2 * π) ^ 3)) * AV (Phi ψ) fun k => fn fo m k * fn go m k) + tl (box (side * ↑n)) (G' m)
  have A := lower_abs nφ s1.a s2.a nM (fun m => (Lf m).nice) (fun m => (Lg m).nice) (wh cut · / 2) (beta (side * n)) (beta_neg _)
    (fun r p k => YY r p k + Xf (cel ‖p‖) (cel ‖k‖)) (YY_form F) (E := ∫ q, wh cut ‖q‖ / 2 * Sq ψ (side * n) q) (by simp only [rho_ns h.1]; exact ⟨IE, rfl⟩) (fub _ _ nφ) hD
  let lc (m : ℕ) (k : Space) : ℝ := (4 * theta m - 2) * (gg m * fn fo m k ^ 2 + ff m * fn go m k ^ 2) -
    ((4 * (if m < nM then 1 else -1) + 8 * theta m) * fg m - 4 * mean m) * (fn fo m k * fn go m k)
  have bl (m) : Bm (lc m) := by have := (Lf m).1; have := (Lg m).1; /-> this✝ : Bm (fn fo m);  this : Bm (fn go m) -/ fun_prop
  replace A := A.trans (add_le_add le_rfl (sum_le_sum (g := fun m => 2 * ((side * n) ^ 3 / (2 * π) ^ 3) *
      (4 * theta m * (ff m * gg m - fg m ^ 2) + mean m ^ 2 / 2) +
      (8 * theta m * tl (box (side * n)) (G m) + tl (box (side * n)) (G' m)) - AV (Phi ψ) (lc m)) fun m hm => by
    --> m : ℕ;  hm : m ∈ range (nM + nM)  ⊢ (long)
    rw [mem_range] at hm; obtain ⟨-, -, t0, t1, -⟩ := C m hm
    --> hm : m < nM + nM;  t0 : 0 ≤ theta m;  t1 : theta m ≤ 1  ⊢ (long)
    have q := add_le_add (Q m hm _ _ _ _ (box_meas _) (box_fin _) s1) (Q m hm _ _ _ _ (box_meas _) (box_fin _) s2)
    have p := add_nonneg (PP_nonneg (S := S) nφ (Lf m) (Lg m)) (PP_nonneg (S := Sᶜ) nφ (Lf m) (Lg m))
    --> p : 0 ≤ PP S (fn fo m) (fn go m) (Phi ψ) + PP Sᶜ (fn fo m) (fn go m) (Phi ψ)  ⊢ (long)
    have := (Lf m).1; have := (Lg m).1
    --> this✝ : Bm (fn fo m);  this : Bm (fn go m)  ⊢ (long)
    have d : (if m < nM then Dm m else 0) ≤ (side * n) ^ 3 / (2 * π) ^ 3 * mean m ^ 2 -
        4 * mean m * AV (Phi ψ) (fun k => fn fo m k * fn go m k) + tl (box (side * n)) (G' m) := by
      refine le_of_eq_of_le ?_ ((Dle m).trans_eq (by rw [box_vol L0.le]; congr 1; /-> ⊢ rho0 * (2 * π) ^ 3 * ((mean m / (rho0 * (2 * π) ^ 3)) ^ 2 * rho0 * (side * ↑n) ^ 3 - 4 * (mean m / (rho0 * (2 * π) ^ 3)) * …) = (side * ↑n) ^ 3 / (2 * π) ^ 3 * mean m ^ 2 - 4 * mean m * AV (Phi ψ) fun k => fn fo m k * fn go m k -/ field_simp))
      --> ⊢ (if m < nM then Dm m else 0) = Dm m
      split_ifs with a
      --> a : m < nM  ⊢ Dm m = Dm m
      · rfl
      --> a : ¬m < nM  ⊢ 0 = Dm m
      · rw [← (hD m).2]; /-> ⊢ 0 = ∫ (x : Space), (fun q => (ns fun p => TT (Phi ψ) 1 q (ch 1 1 (fn fo m) (fn go m)) p - ↑(mean m / (rho0 * (2 * π) ^ 3)) * beta (side * ↑n) q * Phi ψ p) - ns (TT (Phi ψ) 1 q (ch 1 1 (fn fo m) (fn go m)))) x -/ simp [mean, a]
    simp (disch := fun_prop) only [lc, AV_sub nφ, AV_add nφ, AV_mul]
    simp only [I m hm, box_vol L0.le, AV, ← sum_add_sum_compl S] at q d ⊢
    --> d : (if m < nM then Dm m else 0) ≤ … - 4 * mean m * ((∑ i ∈ S, av (Phi ψ) i fun k => fn fo m k * fn go m k) + ∑ i ∈ Sᶜ, av (Phi ψ) i fun k => fn fo m k * fn go m k) + tl (box (side * ↑n)) (G' m)
    --> ⊢ (long)
    linarith [mul_le_mul_of_nonneg_left q t0, mul_nonneg (sub_nonneg.2 t1) p]))
  --> A : ((AV (Phi ψ) fun k => ∫ (q : Space), YY ‖q‖ k (k - q)) + AV (Phi ψ) fun k => far (cel ‖k‖)) ≤ (∫ (q : Space), wh cut ‖q‖ / 2 * Sq ψ (side * ↑n) q) + ∑ i ∈ range (nM + nM), (2 * ((side * ↑n) ^ 3 / (2 * π) ^ 3) * (4 * theta i * (ff i * gg i - fg i ^ 2) + mean i ^ 2 / 2) + (8 * theta i * tl (box (side * ↑n)) (G i) + tl (box (side * ↑n)) (G' i)) - AV (Phi ψ) (lc i))
  rw [sum_sub_distrib, sum_add_distrib, ← mul_sum, ← AV_sum _ nφ bl, 
    show (fun k => ∑ m ∈ range (nM + nM), lc m k) = fun k => loc (cel ‖k‖) - far (cel ‖k‖) from funext fun k => by
      --> A : … ≤ … + (2 * ((side * ↑n) ^ 3 / (2 * π) ^ 3) * ∑ i ∈ range (nM + nM), … + ∑ x ∈ range (nM + nM), (8 * theta x * tl (box (side * ↑n)) (G x) + tl (box (side * ↑n)) (G' x)) - AV (Phi ψ) fun k => ∑ m ∈ range (nM + nM), lc m k)
      --> k : Space  ⊢ ∑ m ∈ range (nM + nM), lc m k = loc (cel ‖k‖) - far (cel ‖k‖)
      rw [loc, far, add_sub_cancel_left]; /-> ⊢ ∑ m ∈ range (nM + nM), lc m k = ∑ m ∈ range (nM + nM), ((4 * theta m - 2) * (gg m * fo m (cel ‖k‖) ^ 2 + ff m * go m (cel ‖k‖) ^ 2) - (((4 * if m < nM then 1 else -1) + 8 * theta m) * fg m - 4 * mean m) * (fo m (cel ‖k‖) * go m (cel ‖k‖))) -/ exact sum_congr rfl fun m hm => by simp only [lc, fn_eq _ (mem_range.1 hm)],
    AV_sub nφ (cel_bm _) (cel_bm _)] at A
  --> A : … ≤ … + (2 * ((side * ↑n) ^ 3 / (2 * π) ^ 3) * ∑ i ∈ range (nM + nM), … + ∑ x ∈ range (nM + nM), (8 * theta x * tl (box (side * ↑n)) (G x) + tl (box (side * ↑n)) (G' x)) - ((AV (Phi ψ) fun k => loc (cel ‖k‖)) - AV (Phi ψ) fun k => far (cel ‖k‖)))
  have k0 := ke_nonneg F le_rfl
  --> k0 : 0 ≤ ke nI
  have bK : Bm fun k : Space => min ‖k‖ (ke nI) ^ 2 / 2 :=
    ⟨by fun_prop, ke nI ^ 2 / 2, fun k => by rw [Real.norm_of_nonneg (by positivity)]; gcongr; /-> k : Space  ⊢ min ‖k‖ (ke nI) ≤ ke nI -/ exact min_le_right _ _⟩
  have b1 := (Bm.const lam).mul ins_bm; have b2 := cel_bm loc
  --> b1 : Bm fun x => lam * ins x;  b2 : Bm fun k => loc (cel ‖k‖)
  have bT := (Bm.const mu).sub (((bK.add b1).add bH).add b2)
  --> bT : Bm fun x => mu - ((min ‖x‖ (ke nI) ^ 2 / 2 + lam * ins x + ∫ (q : Space), YY ‖q‖ x (x - q)) + loc (cel ‖x‖))
  have D := HasI.sum (range nI) (a := deficit) fun a ha => by
    --> a : ℕ;  ha : a ∈ range nI  ⊢ HasI ?m.1972 (?m.1974 a) (deficit a)
    rw [mem_range] at ha; have d0 := sub_pos.2 (F.2.1 a ha)
    --> ha : a < nI;  d0 : 0 < ke (a + 1) - ke a
    exact (shell (ke_nonneg F ha.le) (F.2.1 a ha).le
      (F := fun t => ((ke (a + 1) - t) * max 0 (gap a (ke a)) + (t - ke a) * max 0 (gap a (ke (a + 1)))) / (ke (a + 1) - ke a) / t)
      (G := fun t => (t ^ 1 * (ke (a + 1) * max 0 (gap a (ke a)) - ke a * max 0 (gap a (ke (a + 1)))) +
        t ^ 2 * (max 0 (gap a (ke (a + 1))) - max 0 (gap a (ke a)))) / (ke (a + 1) - ke a)) (by fun_prop)
      fun t h => by field_simp; ring).congr (fun _ => rfl) (b := deficit a) (by
        --> ⊢ 4 * π * ∫ (t : ℝ) in ke a..ke (a + 1), (t ^ 1 * (ke (a + 1) * max 0 (gap a (ke a)) - ke a * max 0 (gap a (ke (a + 1)))) + t ^ 2 * (max 0 (gap a (ke (a + 1))) - max 0 (gap a (ke a)))) / (ke (a + 1) - ke a) = deficit a
        rw [intervalIntegral.integral_div, intervalIntegral.integral_add (Continuous.intervalIntegrable (by fun_prop) _ _)
          (Continuous.intervalIntegrable (by fun_prop) _ _), deficit_eq]
        --> ⊢ 4 * π * (((∫ (x : ℝ) in ke a..ke (a + 1), x ^ 1 * …) + ∫ (x : ℝ) in ke a..ke (a + 1), x ^ 2 * …) / (ke (a + 1) - ke a)) = 2 * π / 3 * (ke (a + 1) - ke a) * (max 0 (gap a (ke a)) * (2 * ke a + ke (a + 1)) + max 0 (gap a (ke (a + 1))) * (ke a + 2 * ke (a + 1)))
        simp only [intervalIntegral.integral_mul_const, integral_pow]; push_cast; field_simp; /-> ⊢ 4 * ((ke (a + 1) ^ 2 - ke a ^ 2) * … * (2 + 1) + (1 + 1) * (ke (a + 1) ^ 3 - ke a ^ 3) * …) * 3 = (1 + 1) * 2 * (2 + 1) * (ke (a + 1) - ke a) ^ 2 * (max 0 (gap a (ke a)) * (ke a * 2 + ke (a + 1)) + max 0 (gap a (ke (a + 1))) * (ke a + ke (a + 1) * 2)) -/ ring)
  --> D : HasI volume (fun x => ∑ i ∈ range nI, io (ke i) (ke (i + 1)) ‖x‖ * (((ke (i + 1) - ‖x‖) * max 0 (gap i (ke i)) + (‖x‖ - ke i) * max 0 (gap i (ke (i + 1)))) / (ke (i + 1) - ke i) / ‖x‖)) (∑ i ∈ range nI, deficit i)
  have ae := (Measure.ae_ne volume (0 : Space)).mono fun k => one_body_bound F (k := k)
  --> ae : ∀ᵐ (x : Space), max 0 (mu - ((min ‖x‖ (ke nI) ^ 2 / 2 + lam * ins x + ∫ (q : Space), YY ‖q‖ x (x - q)) + loc (cel ‖x‖))) ≤ ∑ a ∈ range nI, io (ke a) (ke (a + 1)) ‖x‖ * (((ke (a + 1) - ‖x‖) * max 0 (gap a (ke a)) + (‖x‖ - ke a) * max 0 (gap a (ke (a + 1)))) / (ke (a + 1) - ke a) / ‖x‖)
  have bN {u : Space → ℝ} (h : Bm u) : Bm fun k => max 0 (u k) :=
    ⟨measurable_const.max h.m, h.b.imp fun C h k => le_trans (by simp only [Real.norm_eq_abs]; grind) (h k)⟩
  have nN : Nice _ := ⟨bN bT, D.1.mono' (bN bT).m.aestronglyMeasurable (ae.mono fun k h => (Real.norm_of_nonneg (le_max_left _ _)).trans_le h)⟩
  --> nN : Nice fun k => max 0 (mu - ((min ‖k‖ (ke nI) ^ 2 / 2 + lam * ins k + ∫ (q : Space), YY ‖q‖ k (k - q)) + loc (cel ‖k‖)))
  have P := add_le_add (s1.av_le nN fun _ => le_max_left _ _) (s2.av_le nN fun _ => le_max_left _ _)
  rw [sum_add_sum_compl, box_vol L0.le] at P
  replace P : AV (Phi ψ) _ ≤ _ := (sum_le_sum fun i _ => show av _ i _ ≤ av _ i _ from integral_mono (av_int nφ i bT) (av_int nφ i nN.b) fun p =>
    mul_le_mul_of_nonneg_right (le_max_right _ _) (sq_nonneg _)).trans P
  have P2 := mul_le_mul_of_nonneg_right ((integral_mono_ae nN.i D.1 ae).trans_eq D.2) (by positivity : 0 ≤ (side * n) ^ 3 / (2 * π) ^ 3)
  --> P2 : (∫ (x : Space), max 0 (mu - ((min ‖x‖ (ke nI) ^ 2 / 2 + lam * ins x + ∫ (q : Space), YY ‖q‖ x (x - q)) + loc (cel ‖x‖)))) * ((side * ↑n) ^ 3 / (2 * π) ^ 3) ≤ (∑ i ∈ range nI, deficit i) * ((side * ↑n) ^ 3 / (2 * π) ^ 3)
  rw [AV_sub nφ (Bm.const _) (((bK.add b1).add bH).add b2), AV_add nφ ((bK.add b1).add bH) b2, AV_add nφ (bK.add b1) bH,
    AV_add nφ bK b1, AV_mul, show AV (Phi ψ) ins = inside ψ from (inside_eq h.1).symm,
    show AV (Phi ψ) (fun _ => mu) = n ^ 3 * mu by have := s1.one; rw [ns] at this; simp [AV, av, integral_const_mul, this]] at P
  have K : AV (Phi ψ) (fun k => min ‖k‖ (ke nI) ^ 2 / 2) ≤ kinetic ψ := by
    rw [(kinetic_eq h.1).2, mul_sum]
    --> ⊢ (AV (Phi ψ) fun k => min ‖k‖ (ke nI) ^ 2 / 2) ≤ ∑ i, 1 / 2 * av (Phi ψ) i fun x => ‖x‖ ^ 2
    refine sum_le_sum fun i _ => HasI.le ⟨av_int nφ i bK, rfl⟩ (HasI.mul ⟨(kinetic_eq h.1).1 i, rfl⟩ _) fun p => ?_
    --> i : Fin (n ^ 3);  x✝ : i ∈ univ;  p : Cf (n ^ 3)
    --> ⊢ min ‖p i‖ (ke nI) ^ 2 / 2 * ‖Phi ψ p‖ ^ 2 ≤ 1 / 2 * (‖p i‖ ^ 2 * ‖Phi ψ p‖ ^ 2)
    rw [← mul_assoc, one_div_mul_eq_div]; gcongr; /-> ⊢ min ‖p i‖ (ke nI) ≤ ‖p i‖ -/ exact min_le_left _ _
  rw [Vlong, Nat.cast_pow] at E
  --> E : kinetic ψ + ((∫ (q : Space), wh cut ‖q‖ / 2 * Sq ψ (side * ↑n) q) - ↑n ^ 3 / (2 * √(π * cut))) - (↑n ^ 3 - ↑n ^ 3 / 2) * (rho0 * (4 * π * cut)) - … ≤ energy (coulomb n) ψ
  have e : n ^ 3 * (2 / (rho0 * (2 * π) ^ 3)) = 2 * ((side * n) ^ 3 / (2 * π) ^ 3) := by rw [vol]; /-> ⊢ rho0 * (side * ↑n) ^ 3 * (2 / (rho0 * (2 * π) ^ 3)) = 2 * ((side * ↑n) ^ 3 / (2 * π) ^ 3) -/ field_simp
  rw [lower, dens_eq, mul_sub, mul_sub, ← mul_assoc, e]
  --> ⊢ ↑n ^ 3 * (mu - 1 / (2 * √(π * cut)) - 2 * π * rho0 * cut) - 2 * ((side * ↑n) ^ 3 / (2 * π) ^ 3) * (∑ a ∈ range nI, deficit a + ∑ m ∈ range (nM + nM), (4 * theta m * (ff m * gg m - fg m ^ 2) + mean m ^ 2 / 2)) - ↑n ^ 3 * ε ≤ …
  rw [← mul_assoc, mul_comm _ rho0, ← vol] at small
  --> small : … ≤ ↑n ^ 3 * ε
  linear_combination A + P + 2 * P2 + K + E + small
end

end EG
end
end E1

section E2
open MeasureTheory Function Finset Filter
open scoped Real Topology Pointwise
noncomputable section
namespace EG
open Numerics (KF KK tv qc nu iv civ cout vol clens sa su npu npl nhu Pu Pl Hu Mu Ml Ou Lpu Lpl Lhu Dpu Dpl Dhu crl corr slack kin Dol)

/-! The numerical tables bound the lattice sums of the trial state. -/

variable {η : ℝ} {B H V : Finset Z3} {f g : Z3 → ℝ} {a b C : ℕ → ℝ}
def ce (x : Space) : ℕ := ⌊‖x‖⌋₊
lemma ce_le (x) : (ce x : ℝ) ≤ ‖x‖ := Nat.floor_le (norm_nonneg _)
lemma lt_ce (x) : ‖x‖ < ce x + 1 := Nat.lt_floor_add_one _
@[simp] lemma ce_neg (x) : ce (-x) = ce x := by simp [ce]
def fl (η : ℝ) (x : Space) : Z3 := fun k => ⌊x k / η⌋
lemma fl_near (h : 0 < η) (x) : ‖vec η (fl η x) - x‖ ≤ 2 * η := by
  refine le_of_sq_le_sq ?_ (by positivity)
  --> ⊢ ‖(vec η) (fl η x) - x‖ ^ 2 ≤ (2 * η) ^ 2
  rw [EuclideanSpace.real_norm_sq_eq]
  --> ⊢ ∑ i, ((vec η) (fl η x) - x).ofLp i ^ 2 ≤ (2 * η) ^ 2
  refine (sum_le_sum (g := fun _ => η ^ 2) fun k _ => ?_).trans (by simp; /-> ⊢ 3 * η ^ 2 ≤ (2 * η) ^ 2 -/ nlinarith)
  --> k : Fin 3;  x✝ : k ∈ univ  ⊢ ((vec η) (fl η x) - x).ofLp k ^ 2 ≤ η ^ 2
  have a := Int.sub_floor_div_mul_nonneg (x k) h; have b := Int.sub_floor_div_mul_lt (x k) h
  --> a : 0 ≤ x.ofLp k - ↑⌊x.ofLp k / η⌋ * η;  b : x.ofLp k - ↑⌊x.ofLp k / η⌋ * η < η
  refine sq_le_sq' ?_ ?_ <;> simp only [PiLp.sub_apply, vec_apply, fl] <;> linarith
lemma lat (h : 0 < η) (V : Finset Z3) (f : Z3 → ℝ) : HasI volume (fun x => ind V (fl η x) * f (fl η x)) (η ^ 3 * ∑ m ∈ V, f m) := by
  have k (m : Z3) : HasI volume (fun x => if fl η x = m then 1 else 0) (η ^ 3) := by
    suffices e : ∫ x, (if fl η x = m then (1 : ℝ) else 0) = η ^ 3 from ⟨.of_integral_ne_zero (by rw [e]; positivity), e⟩
    refine Eq.trans ?_ ((int_prod3 fun k => (Set.Ico (m k * η) ((m k + 1) * η)).indicator fun _ => (1 : ℝ)).trans ?_)
    --> ⊢ … = ∫ (x : Space), ∏ k, (Set.Ico (↑(m k) * η) ((↑(m k) + 1) * η)).indicator (fun x => 1) (x.ofLp k)
    · simp only [Set.indicator_apply, Fintype.prod_boole, funext_iff, fl, Int.floor_eq_iff, le_div_iff₀ h, div_lt_iff₀ h, Set.mem_Ico]
      --> ⊢ (∫ (x : Space), if ∀ (x_1 : Fin 3), ↑(m x_1) * η ≤ x.ofLp x_1 ∧ x.ofLp x_1 < (↑(m x_1) + 1) * η then 1 else 0) = ∫ (x : Space), if ∀ (i : Fin 3), ↑(m i) * η ≤ x.ofLp i ∧ x.ofLp i < (↑(m i) + 1) * η then 1 else 0
      congr!
    --> ⊢ ∏ k, ∫ (t : ℝ), (Set.Ico (↑(m k) * η) ((↑(m k) + 1) * η)).indicator (fun x => 1) t = η ^ 3
    · simp [add_mul, h.le]
  exact (HasI.sum V fun m _ => (k m).mul (f m)).congr (fun x => by simp [ind]) (by rw [← sum_mul, mul_comm])
lemma sum_io (n : ℕ) (a : ℕ → ℝ) (x : Space) : ∑ i ∈ range n, a i * io i (i + 1) ‖x‖ = if ce x < n then a (ce x) else 0 := by
  simp [io, ← Nat.floor_eq_iff (norm_nonneg x), ce]; /-> ⊢ (if ⌊‖x‖⌋₊ < n then a ⌊‖x‖⌋₊ else 0) = if ⌊‖x‖⌋₊ < n then a ⌊‖x‖⌋₊ else 0 -/ congr!

def Up (η ε : ℝ) (f : Z3 → ℝ) (a : ℕ → ℝ) : Prop := (∀ m, 0 ≤ f m) ∧ ∀ m x, ‖vec η m - x‖ ≤ ε → f m ≤ a (ce x)
def Lo (η ε : ℝ) (f : Z3 → ℝ) (a : ℕ → ℝ) : Prop := (∀ i, 0 ≤ a i) ∧ ∀ m x, ‖vec η m - x‖ ≤ ε → a (ce x) ≤ f m
/-- `f` on `V` is below the first `n` entries of the table `a`. -/
def UpV (η : ℝ) (V : Finset Z3) (f : Z3 → ℝ) (a : ℕ → ℝ) (n : ℕ) : Prop :=
  Up η (1 / 4) (fun m => ind V m * f m) a ∧ ∀ m ∈ V, f m ≠ 0 → ‖vec η m‖ + 1 / 2 ≤ n
abbrev LoV (η : ℝ) (V : Finset Z3) (f : Z3 → ℝ) := Lo η (1 / 4) fun m => ind V m * f m
def Cum (b C : ℕ → ℝ) : Prop := (∃ M, ∀ j, ‖b j‖ ≤ M) ∧ ∀ j, C (j + 1) = C j + b j * (2 * j + 1)
lemma Up.at (u : Up η (1 / 4) f a) (m) : f m ≤ a (ce (vec η m)) := u.2 m _ (by simp)
lemma Lo.at (u : Lo η (1 / 4) f a) (m) : a (ce (vec η m)) ≤ f m := u.2 m _ (by simp)
lemma Up.mul (u : Up η (1 / 2) f a) (v : Up η (1 / 4) g b) : Up η (1 / 4) (fun m => f m * g m) fun i => a i * b i :=
  ⟨fun m => mul_nonneg (u.1 m) (v.1 m), fun m x h => have k := u.2 m x (by linarith); mul_le_mul k (v.2 m x h) (v.1 m) ((u.1 m).trans k)⟩
lemma Lo.mul (u : Lo η (1 / 2) f a) (v : Lo η (1 / 4) g b) : Lo η (1 / 4) (fun m => f m * g m) fun i => a i * b i :=
  ⟨fun m => mul_nonneg (u.1 m) (v.1 m), fun m x h => have k := u.2 m x (by linarith); mul_le_mul k (v.2 m x h) (v.1 _) ((u.1 _).trans k)⟩

lemma shell_conv (c : Cum b C) (b0 : ∀ j, 0 ≤ b j) (i : ℕ) {x : Space} (hx : ce x ≠ 0) : ∃ v,
    HasI volume (fun y : Space => io i (i + 1) ‖y‖ * b (ce (y + x))) v ∧
    v ≤ π / (2 * ce x) * ((2 * i + 1 : ℕ) * (C (ce x + i + 2) - C (ce x - i + (i - ce x) - 1))) ∧
    π / (2 * (ce x + 1)) * ((2 * i + 1 : ℕ) * (C (ce x + i) - C (ce x - i + (i - ce x) + 1))) ≤ v := by
  have l0 := ce_le x; have l1 := lt_ce x; generalize ce x = l at hx l0 l1
  --> l : ℕ;  hx : l ≠ 0;  l0 : ↑l ≤ ‖x‖;  l1 : ‖x‖ < ↑l + 1
  --> ⊢ ∃ v, … ∧ v ≤ π / (2 * ↑l) * (↑(2 * i + 1) * (C (l + i + 2) - C (l - i + (i - l) - 1))) ∧ π / (2 * (↑l + 1)) * (↑(2 * i + 1) * (C (l + i) - C (l - i + (i - l) + 1))) ≤ v
  have lp : (0 : ℝ) < l := by positivity
  have B : Bm fun v : ℝ => b ⌊√v⌋₊ := ⟨(measurable_from_nat (f := b)).comp Real.continuous_sqrt.measurable.nat_floor, c.1.imp fun _ h _ => h _⟩
  have I (x y) : IntervalIntegrable (fun v : ℝ => b ⌊√v⌋₊) volume x y := ⟨B.int, B.int⟩
  obtain ⟨P, hP⟩ : ∃ P : ℝ → ℝ, P = fun y => ∫ v in (0 : ℝ)..y, b ⌊√v⌋₊ := ⟨_, rfl⟩
  have e (x y) : ∫ v in x..y, b ⌊√v⌋₊ = P y - P x := by rw [hP]; /-> ⊢ ∫ (v : ℝ) in x..y, b ⌊√v⌋₊ = (fun y => ∫ (v : ℝ) in 0..y, b ⌊√v⌋₊) y - (fun y => ∫ (v : ℝ) in 0..y, b ⌊√v⌋₊) x -/ exact (intervalIntegral.integral_interval_sub_left (I _ _) (I _ _)).symm
  have cP : Continuous P := hP ▸ intervalIntegral.continuous_primitive I 0
  have mP : Monotone P := fun x y h => sub_nonneg.1 (e x y ▸ intervalIntegral.integral_nonneg h fun _ _ => b0 _)
  have nP (n : ℕ) : C n = P (n ^ 2) + C 0 := by
    induction n with
    --> ⊢ C 0 = P (↑0 ^ 2) + C 0
    | zero => simp [hP]
    | succ n ih =>
      --> ih : C n = P (↑n ^ 2) + C 0  ⊢ C (n + 1) = P (↑(n + 1) ^ 2) + C 0
      have := e (n ^ 2) ((n + 1) ^ 2)
      --> this : ∫ (v : ℝ) in ↑n ^ 2..(↑n + 1) ^ 2, b ⌊√v⌋₊ = P ((↑n + 1) ^ 2) - P (↑n ^ 2)
      rw [intervalIntegral.integral_of_le (by gcongr; simp), integral_Ioc_eq_integral_Ioo,
        setIntegral_congr_fun (g := fun _ => b n) measurableSet_Ioo fun v h => congrArg b ((Nat.floor_eq_iff (Real.sqrt_nonneg _)).2
          ⟨Real.le_sqrt_of_sq_le h.1.le, (Real.sqrt_lt' (by positivity)).2 h.2⟩),
        setIntegral_const, Real.volume_real_Ioo_of_le (by gcongr; simp), smul_eq_mul] at this
      --> this : ((↑n + 1) ^ 2 - ↑n ^ 2) * b n = P ((↑n + 1) ^ 2) - P (↑n ^ 2)
      rw [c.2]; push_cast; /-> ⊢ C n + b n * (2 * ↑n + 1) = P ((↑n + 1) ^ 2) + C 0 -/ linarith
  have i0 := i.cast_nonneg (α := ℝ)
  --> i0 : 0 ≤ ↑i
  have J := bipolar (c := i + 1) i0 (by simp) (w := 1) (by simpa using io_bm _ _) B (k := -x) (by rw [← norm_pos_iff, norm_neg]; /-> ⊢ 0 < ‖x‖ -/ linarith)
  --> J : HasI volume (fun q => io (↑i) (↑i + 1) ‖q‖ * 1 ‖q‖ * b ⌊√(‖-x - q‖ ^ 2)⌋₊) (π / ‖-x‖ * ∫ (t : ℝ) in ↑i..↑i + 1, t * 1 t * ∫ (v : ℝ) in (t - ‖-x‖) ^ 2..(t + ‖-x‖) ^ 2, b ⌊√v⌋₊)
  have T (K : ℝ) : ∫ t in (i : ℝ)..i + 1, t * K = (2 * i + 1 : ℕ) * K / 2 := by
    rw [intervalIntegral.integral_mul_const, integral_id]; push_cast; /-> ⊢ ((↑i + 1) ^ 2 - ↑i ^ 2) / 2 * K = (2 * ↑i + 1) * K / 2 -/ ring
  simp only [e, norm_neg, Pi.one_apply, mul_one] at J
  --> J : HasI volume (fun q => io (↑i) (↑i + 1) ‖q‖ * b ⌊√(‖-x - q‖ ^ 2)⌋₊) (π / ‖x‖ * ∫ (t : ℝ) in ↑i..↑i + 1, t * (P ((t + ‖x‖) ^ 2) - P ((t - ‖x‖) ^ 2)))
  have z : 0 ≤ ∫ t in (i : ℝ)..i + 1, t * (P ((t + ‖x‖) ^ 2) - P ((t - ‖x‖) ^ 2)) :=
    intervalIntegral.integral_nonneg (by simp) fun t h => mul_nonneg (i0.trans h.1) (sub_nonneg.2 (mP (by nlinarith [h.1])))
  have D : ((l - i + (i - l) : ℕ) : ℝ) = |(l : ℝ) - i| := by
    rcases le_total l i with h | h
    --> h : l ≤ i
    · rw [abs_of_nonpos (by simpa)]; /-> ⊢ ↑(l - i + (i - l)) = -(↑l - ↑i) -/ simp [h]
    --> h : i ≤ l
    · rw [abs_of_nonneg (by simpa)]; /-> ⊢ ↑(l - i + (i - l)) = ↑l - ↑i -/ simp [h]
  generalize l - i + (i - l) = d at D
  --> d : ℕ;  D : ↑d = |↑l - ↑i|
  --> ⊢ ∃ v, … ∧ v ≤ π / (2 * ↑l) * (↑(2 * i + 1) * (C (l + i + 2) - C (d - 1))) ∧ π / (2 * (↑l + 1)) * (↑(2 * i + 1) * (C (l + i) - C (d + 1))) ≤ v
  refine ⟨_, J.congr (fun y => by rw [Real.sqrt_sq (norm_nonneg _), norm_sub_rev, sub_neg_eq_add, ce]) rfl, ?_, ?_⟩
  --> ⊢ π / ‖x‖ * ∫ (t : ℝ) in ↑i..↑i + 1, t * (P ((t + ‖x‖) ^ 2) - P ((t - ‖x‖) ^ 2)) ≤ …
  · refine (mul_le_mul (div_le_div_of_nonneg_left Real.pi_pos.le lp l0) ((intervalIntegral.integral_mono_on (by simp)
      (Continuous.intervalIntegrable (by fun_prop) _ _) (Continuous.intervalIntegrable (by fun_prop) _ _) fun t h => ?_).trans_eq
      (T (C (l + i + 2) - C (d - 1)))) z (by positivity)).trans_eq (by ring)
    --> t : ℝ;  h : t ∈ Set.Icc (↑i) (↑i + 1)
    --> ⊢ t * (P ((t + ‖x‖) ^ 2) - P ((t - ‖x‖) ^ 2)) ≤ t * (C (l + i + 2) - C (d - 1))
    obtain ⟨t0, t1⟩ := h
    --> t0 : ↑i ≤ t;  t1 : t ≤ ↑i + 1
    rw [nP (d - 1), nP (_ + 2), add_sub_add_right_eq_sub]
    --> ⊢ t * (P ((t + ‖x‖) ^ 2) - P ((t - ‖x‖) ^ 2)) ≤ t * (P (↑(l + i + 2) ^ 2) - P (↑(d - 1) ^ 2))
    refine mul_le_mul_of_nonneg_left (sub_le_sub (mP (sq_le_sq' (by push_cast; linarith) (by push_cast; linarith))) (mP ?_)) (by linarith)
    --> ⊢ ↑(d - 1) ^ 2 ≤ (t - ‖x‖) ^ 2
    rcases d with _ | d
    --> D : ↑0 = |↑l - ↑i|  ⊢ ↑(0 - 1) ^ 2 ≤ (t - ‖x‖) ^ 2
    · simp [sq_nonneg]
    --> D : ↑(d + 1) = |↑l - ↑i|  ⊢ ↑(d + 1 - 1) ^ 2 ≤ (t - ‖x‖) ^ 2
    · rw [Nat.add_sub_cancel, sq_le_sq, Nat.abs_cast]; push_cast at D; clear * - D t0 t1 l0 l1; /-> D : ↑d + 1 = |↑l - ↑i|  ⊢ ↑d ≤ |t - ‖x‖| -/ grind
  --> ⊢ … ≤ π / ‖x‖ * ∫ (t : ℝ) in ↑i..↑i + 1, t * (P ((t + ‖x‖) ^ 2) - P ((t - ‖x‖) ^ 2))
  · refine le_trans ?_ (mul_le_mul_of_nonneg_right (div_le_div_of_nonneg_left Real.pi_pos.le (by linarith) l1.le) z)
    --> ⊢ … ≤ π / (↑l + 1) * …
    refine le_of_eq_of_le (by field_simp) (mul_le_mul_of_nonneg_left ((T (C (l + i) - C (d + 1))).ge.trans (intervalIntegral.integral_mono_on (by simp)
      (Continuous.intervalIntegrable (by fun_prop) _ _) (Continuous.intervalIntegrable (by fun_prop) _ _) fun t h => ?_)) (by positivity))
    --> t : ℝ;  h : t ∈ Set.Icc (↑i) (↑i + 1)
    --> ⊢ t * (C (l + i) - C (d + 1)) ≤ t * (P ((t + ‖x‖) ^ 2) - P ((t - ‖x‖) ^ 2))
    obtain ⟨t0, t1⟩ := h
    --> t0 : ↑i ≤ t;  t1 : t ≤ ↑i + 1
    rw [nP (d + 1), nP (l + i), add_sub_add_right_eq_sub]; push_cast
    --> ⊢ t * (P ((↑l + ↑i) ^ 2) - P ((↑d + 1) ^ 2)) ≤ t * (P ((t + ‖x‖) ^ 2) - P ((t - ‖x‖) ^ 2))
    have := abs_le.1 D.ge
    --> this : -↑d ≤ ↑l - ↑i ∧ ↑l - ↑i ≤ ↑d
    exact mul_le_mul_of_nonneg_left (sub_le_sub (mP (sq_le_sq' (by linarith) (by linarith))) (mP (sq_le_sq' (by linarith) (by linarith)))) (by linarith)

def cu (n : ℕ) (a C : ℕ → ℝ) (l : ℕ) : ℝ :=
  π / (2 * l) * ∑ i ∈ range n, a i * (2 * i + 1 : ℕ) * (C (l + i + 2) - C (l - i + (i - l) - 1))
def cl (n : ℕ) (a C : ℕ → ℝ) (l : ℕ) : ℝ :=
  max 0 (π / (2 * (l + 1)) * ∑ i ∈ range n, a i * (2 * i + 1 : ℕ) * (C (l + i) - C (l - i + (i - l) + 1)))

section
variable (h : 0 < η) (h1 : η ≤ 1 / 100000)
include h h1
lemma Up.pos {ε} (u : Up η ε f a) (e : 1 / 4 ≤ ε) (i) : 0 ≤ a i := by
  obtain ⟨x, hx⟩ := exists_norm_eq Space (Nat.cast_nonneg i)
  --> x : Space;  hx : ‖x‖ = ↑i
  simpa [ce, hx] using (u.1 _).trans (u.2 _ x ((fl_near h x).trans (by linarith)))
lemma Lo.pos {ε} (u : Lo η ε f a) (e : 0 ≤ ε) (m) : 0 ≤ f m := (u.1 _).trans (u.2 m (vec η m) (by simpa))
lemma UpV.le {n} (u : UpV η V f a n) (x) : ind V (fl η x) * f (fl η x) ≤ ∑ i ∈ range n, a i * io i (i + 1) ‖x‖ := by
  rw [sum_io]; split_ifs with k
  --> k : ce x < n  ⊢ ind V (fl η x) * f (fl η x) ≤ a (ce x)
  · exact u.1.2 _ x ((fl_near h x).trans (by linarith))
  --> k : ¬ce x < n  ⊢ ind V (fl η x) * f (fl η x) ≤ 0
  have : (n : ℝ) ≤ ce x := by exact_mod_cast not_lt.1 k
  rw [ind]; split_ifs with m
  --> m : fl η x ∈ V  ⊢ 1 * f (fl η x) ≤ 0
  · rw [not_not.1 (mt (u.2 _ m) (by linarith [ce_le x, fl_near h x, norm_le_insert (vec η (fl η x)) x])), mul_zero]
  --> m : fl η x ∉ V  ⊢ 0 * f (fl η x) ≤ 0
  · simp
lemma LoV.le (u : LoV η V f a) (n x) : ∑ i ∈ range n, a i * io i (i + 1) ‖x‖ ≤ ind V (fl η x) * f (fl η x) := by
  refine le_trans ?_ (u.2 _ x ((fl_near h x).trans (by linarith))); rw [sum_io]; split_ifs; /-> h✝ : ce x < n  ⊢ a (ce x) ≤ a (ce x) -/ exacts [le_rfl, u.1 _]
lemma UpV.sum {n} (u : UpV η V f a n) : η ^ 3 * ∑ m ∈ V, f m ≤ ∑ i ∈ range n, a i * vol i :=
  (lat h V f).le (HasI.sum _ fun i _ => (shell_vol (Nat.cast_nonneg i) (by simp)).mul _) (u.le h h1)
lemma LoV.sum (u : LoV η V f a) (n) : ∑ i ∈ range n, a i * vol i ≤ η ^ 3 * ∑ m ∈ V, f m :=
  (HasI.sum _ fun i _ => (shell_vol (Nat.cast_nonneg i) (by simp)).mul _).le (lat h V f) (LoV.le h h1 u n)
lemma near_add {q x} (k : ‖vec η q - x‖ ≤ 1 / 4) (y) : ‖vec η (fl η y + q) - (y + x)‖ ≤ 1 / 2 := by
  rw [map_add, add_sub_add_comm]; /-> ⊢ ‖(vec η) (fl η y) - y + ((vec η) q - x)‖ ≤ 1 / 2 -/ exact (norm_add_le_of_le (fl_near h y) k).trans (by linarith)
lemma UpV.conv0 {n} (u : UpV η V f a n) (v : Up η (1 / 2) g b) (c : Cum b C) {q x} (k : ‖vec η q - x‖ ≤ 1 / 4) (hx : ce x ≠ 0) :
    η ^ 3 * ∑ m ∈ V, f m * g (m + q) ≤ cu n a C (ce x) := by
  choose w I U _ using fun i => shell_conv c (v.pos h h1 (by norm_num)) i hx
  --> w : ℕ → ℝ;  I : ∀ (i : ℕ), HasI volume (fun y => io (↑i) (↑i + 1) ‖y‖ * b (ce (y + x))) (w i)
  --> U : ∀ (i : ℕ), w i ≤ π / (2 * ↑(ce x)) * (↑(2 * i + 1) * (C (ce x + i + 2) - C (ce x - i + (i - ce x) - 1)))
  --> a✝ : ∀ (i : ℕ), π / (2 * (↑(ce x) + 1)) * (↑(2 * i + 1) * (C (ce x + i) - C (ce x - i + (i - ce x) + 1))) ≤ w i
  refine ((lat h V _).le (HasI.sum (range n) fun i _ => (I i).mul (a i)) fun y => ?_).trans ?_
  --> y : Space
  --> ⊢ ind V (fl η y) * (f (fl η y) * g (fl η y + q)) ≤ ∑ i ∈ range n, a i * (io (↑i) (↑i + 1) ‖y‖ * b (ce (y + x)))
  · simp only [← mul_assoc, ← sum_mul]
    --> ⊢ ind V (fl η y) * f (fl η y) * g (fl η y + q) ≤ (∑ i ∈ range n, a i * io (↑i) (↑i + 1) ‖y‖) * b (ce (y + x))
    exact mul_le_mul (u.le h h1 y) (v.2 _ _ (near_add h h1 k y)) (v.1 _) ((u.1.1 _).trans (u.le h h1 y))
  --> ⊢ ∑ i ∈ range n, a i * w i ≤ cu n a C (ce x)
  · rw [cu, mul_sum]; /-> ⊢ ∑ i ∈ range n, a i * w i ≤ ∑ i ∈ range n, π / (2 * ↑(ce x)) * (a i * ↑(2 * i + 1) * (C (ce x + i + 2) - C (ce x - i + (i - ce x) - 1))) -/ exact sum_le_sum fun i _ => (mul_le_mul_of_nonneg_left (U i) (u.1.pos h h1 le_rfl i)).trans_eq (by ring)
lemma UpV.conv {n} (u : UpV η V f a n) (v : Up η (1 / 2) g b) (c : Cum b C) (g1 : ∀ m, g m ≤ 1) :
    Up η (1 / 4) (fun q => η ^ 3 * ∑ m ∈ V, f m * g (m + q)) fun l => if l < 40 then ∑ i ∈ range n, a i * vol i else cu n a C l := by
  have f0 (m) (k : m ∈ V) : 0 ≤ f m := by simpa [ind, k] using u.1.1 m
  refine ⟨fun q => mul_nonneg (by positivity) (sum_nonneg fun m k => mul_nonneg (f0 m k) (v.1 _)), fun q x k => ?_⟩
  --> q : Z3;  x : Space;  k : ‖(vec η) q - x‖ ≤ 1 / 4  ⊢ … q ≤ (fun l => …) (ce x)
  beta_reduce; split_ifs with l
  --> l : ce x < 40  ⊢ η ^ 3 * ∑ m ∈ V, f m * g (m + q) ≤ ∑ i ∈ range n, a i * vol i
  · refine le_trans ?_ (u.sum h h1); gcongr with m k; /-> m : Z3;  k : m ∈ V  ⊢ f m * g (m + q) ≤ f m -/ exact mul_le_of_le_one_right (f0 m k) (g1 _)
  --> l : ¬ce x < 40  ⊢ η ^ 3 * ∑ m ∈ V, f m * g (m + q) ≤ cu n a C (ce x)
  · exact u.conv0 h h1 v c k (by omega)
lemma LoV.kernel (u : LoV η V f a) (n) {b C : ℕ → ℕ → ℝ} (b0 : ∀ i j, 0 ≤ b i j) (c : ∀ i, Cum (b i) (C i)) (x : Space)
    (g0 : ∀ m, 0 ≤ g m) (v : ∀ y, b (ce y) (ce (y + x)) ≤ g (fl η y)) :
    max 0 (π / (2 * (ce x + 1)) * ∑ i ∈ range n, a i * (2 * i + 1 : ℕ) * (C i (ce x + i) - C i (ce x - i + (i - ce x) + 1))) ≤
      η ^ 3 * ∑ m ∈ V, f m * g m := by
  have f0 := Lo.pos h h1 u (by norm_num)
  --> f0 : ∀ (m : Z3), 0 ≤ ind V m * f m
  have z : 0 ≤ η ^ 3 * ∑ m ∈ V, f m * g m :=
    mul_nonneg (by positivity) (sum_nonneg fun m k => mul_nonneg (by simpa [ind, k] using f0 m) (g0 _))
  refine max_le z ?_
  --> ⊢ π / (2 * (↑(ce x) + 1)) * … ≤ η ^ 3 * ∑ m ∈ V, f m * g m
  by_cases hx : ce x = 0
  --> hx : ce x = 0
  · refine (mul_nonpos_of_nonneg_of_nonpos (by positivity) (sum_nonpos fun i _ =>
      mul_nonpos_of_nonneg_of_nonpos (mul_nonneg (u.1 i) (by positivity)) ?_)).trans z
    --> i : ℕ;  x✝ : i ∈ range n  ⊢ C i (ce x + i) - C i (ce x - i + (i - ce x) + 1) ≤ 0
    have := b0 i i; simp [hx, (c i).2]; /-> this : 0 ≤ b i i  ⊢ 0 ≤ b i i * (2 * ↑i + 1) -/ positivity
  --> hx : ¬ce x = 0
  choose w I _ U using fun i => shell_conv (c i) (b0 i) i hx
  --> w : ℕ → ℝ;  I : ∀ (i : ℕ), HasI volume (fun y => io (↑i) (↑i + 1) ‖y‖ * b i (ce (y + x))) (w i)
  --> h✝ : ∀ (i : ℕ), w i ≤ π / (2 * ↑(ce x)) * (↑(2 * i + 1) * (C i (ce x + i + 2) - C i (ce x - i + (i - ce x) - 1)))
  --> U : ∀ (i : ℕ), π / (2 * (↑(ce x) + 1)) * (↑(2 * i + 1) * (C i (ce x + i) - C i (ce x - i + (i - ce x) + 1))) ≤ w i
  refine le_trans ?_ ((HasI.sum (range n) fun i _ => (I i).mul (a i)).le (lat h V _) fun y => ?_)
  --> ⊢ … ≤ ∑ i ∈ range n, a i * w i
  · rw [mul_sum]; /-> ⊢ ∑ i ∈ range n, π / (2 * (↑(ce x) + 1)) * (a i * ↑(2 * i + 1) * …) ≤ ∑ i ∈ range n, a i * w i -/ exact sum_le_sum fun i _ => le_of_eq_of_le (by ring) (mul_le_mul_of_nonneg_left (U i) (u.1 i))
  --> y : Space
  --> ⊢ ∑ i ∈ range n, a i * (io (↑i) (↑i + 1) ‖y‖ * b i (ce (y + x))) ≤ ind V (fl η y) * (f (fl η y) * g (fl η y))
  · refine le_of_eq_of_le ?_ ((mul_le_mul (LoV.le h h1 u n y) (v y) (b0 _ _) (f0 _)).trans_eq (mul_assoc _ _ _))
    --> ⊢ … = (∑ i ∈ range n, a i * io (↑i) (↑i + 1) ‖y‖) * b (ce y) (ce (y + x))
    simp only [mul_comm (io _ _ _), ← mul_assoc, sum_io]; /-> ⊢ (if ce y < n then a (ce y) * b (ce y) (ce (y + x)) else 0) = (if ce y < n then a (ce y) else 0) * b (ce y) (ce (y + x)) -/ simp
lemma LoV.conv (u : LoV η V f a) (n) (v : Lo η (1 / 2) g b) (c : Cum b C) :
    Lo η (1 / 4) (fun q => η ^ 3 * ∑ m ∈ V, f m * g (m + q)) (cl n a C) :=
  ⟨fun _ => le_max_left _ _, fun q x k => LoV.kernel h h1 u n (g := fun m => g (m + q)) (fun _ => v.1) (fun _ => c) x
    (fun _ => v.pos h h1 (by norm_num) _) fun y => v.2 _ _ (near_add h h1 k y)⟩
lemma half_mem {R} (hB : ∀ m, m ∈ B ↔ ‖vec η m‖ ≤ R) {q} (k : ‖vec η q‖ + 4 * η ≤ 2 * R) : q ∈ B - B := by
  obtain ⟨x, e⟩ : ∃ x : Space, vec η q = (2 : ℝ) • x := ⟨(2 : ℝ)⁻¹ • vec η q, by simp⟩
  rw [e, norm_smul, Real.norm_two] at k
  --> k : 2 * ‖x‖ + 4 * η ≤ 2 * R
  refine mem_sub.2 ⟨fl η x, (hB _).2 ?_, fl η x - q, (hB _).2 ?_, by simp⟩
  --> ⊢ ‖(vec η) (fl η x)‖ ≤ R
  · linarith [fl_near h x, norm_le_insert' (vec η (fl η x)) x]
  --> ⊢ ‖(vec η) (fl η x - q)‖ ≤ R
  · rw [map_sub, e, two_smul, ← sub_sub]; /-> ⊢ ‖(vec η) (fl η x) - x - x‖ ≤ R -/ linarith [fl_near h x, norm_sub_le (vec η (fl η x) - x) x]
end

lemma crs_lower (hB : H ⊆ B) (q p) : 2 * cv H 1 H q - cv H 1 H (p + q) - cv H 1 H (-p + q) -
    2 * ∑ m ∈ H, 1 * (1 - ind B (m + p)) - 2 * ∑ m ∈ H, 1 * (1 - ind B (m + -p)) ≤ crs B H q p + crs B H q (-p) := by
  have S (t) (F : Z3 → ℝ) : HasSum (fun m => ind H (m + t) * F (m + t)) (∑ m ∈ H, F m) :=
    (Equiv.addRight t).hasSum_iff (f := fun m => ind H m * F m) |>.2 (by
      --> t : Z3;  F : Z3 → ℝ  ⊢ HasSum (fun m => ind H m * F m) (∑ m ∈ H, F m)
      simpa [ind] using hasSum_sum_of_ne_finset_zero (L := .unconditional _) (s := H) (f := fun m => ind H m * F m) fun m h => by simp [ind, h])
  have l (t r) : HasSum _ (cv H 1 H r) := S t fun m => 1 * ind H (m + r)
  --> l : ∀ (t r : Z3), HasSum (fun m => ind H (m + t) * (1 * ind H (m + t + r))) (cv H 1 H r)
  have o (t r) := S t fun m => 1 * (1 - ind B (m + r))
  --> o : ∀ (t r : Z3), HasSum (fun m => ind H (m + t) * (1 * (1 - ind B (m + t + r)))) (∑ m ∈ H, 1 * (1 - ind B (m + r)))
  have c (t r) : HasSum _ (crs B H q r) := S t fun m => ind H (m + q) * ind (B \ H) (m + r) * ind (B \ H) (m + q + r)
  --> c : ∀ (t r : Z3), HasSum (fun m => ind H (m + t) * (ind H (m + t + q) * ind (B \ H) (m + t + r) * ind (B \ H) (m + t + q + r))) (crs B H q r)
  have := hasSum_le (fun m => by
    --> m : Z3  ⊢ (long)
    have e (m) : ind (B \ H) m = ind B m - ind H m := by by_cases a : m ∈ H <;> simp [ind, a, @hB m]
    have k (m) : ind H m = 0 ∧ ind B m = 0 ∨ ind H m = 0 ∧ ind B m = 1 ∨ ind H m = 1 ∧ ind B m = 1 := by
      by_cases a : m ∈ H <;> simp [ind, a, @hB m, em']
    simp only [e, add_zero, ← add_assoc, add_right_comm m p q, add_neg_cancel_right]
    rcases k m with a | a | a <;> rcases k (m + q) with b | b | b <;> rcases k (m + p) with c | c | c <;>
      rcases k (m + q + p) with d | d | d <;> simp only [a, b, c, d] <;> norm_num)
    ((((l 0 q).add (l p q)).sub ((l 0 (p + q)).add (l p (-p + q)))).sub (((o 0 p).add (o q p)).add ((o p (-p)).add (o (q + p) (-p)))))
    ((c 0 p).add (c p (-p)))
  --> this : cv H 1 H q + cv H 1 H q - (cv H 1 H (p + q) + cv H 1 H (-p + q)) - (∑ m ∈ H, 1 * (1 - ind B (m + p)) + ∑ m ∈ H, 1 * (1 - ind B (m + p)) + (∑ m ∈ H, 1 * (1 - ind B (m + -p)) + ∑ m ∈ H, 1 * (1 - ind B (m + -p)))) ≤ crs B H q p + crs B H q (-p)
  linarith

/-- The band `B` and the Fermi sea `H`, on a fine lattice. -/
structure Lat (η : ℝ) (B H : Finset Z3) : Prop where
  h : 0 < η
  h1 : η ≤ 1 / 100000
  b : ∀ m, m ∈ B ↔ ‖vec η m‖ ≤ KK
  lo : ∀ m, ‖vec η m‖ ≤ KF - 1 / 10000 → m ∈ H
  hi : ∀ m ∈ H, ‖vec η m‖ ≤ KF + 1 / 10000
  k : 2 ≤ KF ∧ KF + 2 ≤ KK
lemma near_ce {y x : Space} (h : ‖y - x‖ ≤ 1 / 2) : ‖y‖ < ce x + 3 / 2 ∧ ce x ≤ ‖y‖ + 1 / 2 := by
  have := abs_le.1 ((abs_norm_sub_norm_le y x).trans h); /-> this : -(1 / 2) ≤ ‖y‖ - ‖x‖ ∧ ‖y‖ - ‖x‖ ≤ 1 / 2 -/ constructor <;> linarith [ce_le x, lt_ce x]
lemma iv_up {lo hi} (h : ∀ m ∈ V, ∀ j : ℕ, ‖vec η m‖ < j + 3 / 2 → j ≤ ‖vec η m‖ + 1 / 2 → lo ≤ j ∧ j < hi) : Up η (1 / 2) (ind V) (iv lo hi) := by
  refine ⟨ind_nonneg V, fun m x k => ?_⟩
  --> m : Z3;  x : Space;  k : ‖(vec η) m - x‖ ≤ 1 / 2  ⊢ ind V m ≤ iv lo hi (ce x)
  have := fun a => h m a _ (near_ce k).1 (near_ce k).2
  --> this : m ∈ V → lo ≤ ce x ∧ ce x < hi
  unfold ind iv; /-> ⊢ (if m ∈ V then 1 else 0) ≤ if lo ≤ ce x ∧ ce x < hi then 1 else 0 -/ split_ifs <;> first | (simp; done) | tauto
lemma iv_lo {lo hi} (h : ∀ m, ∀ j : ℕ, ‖vec η m‖ < j + 3 / 2 → j ≤ ‖vec η m‖ + 1 / 2 → lo ≤ j ∧ j < hi → m ∈ V) : Lo η (1 / 2) (ind V) (iv lo hi) := by
  refine ⟨fun i => by unfold iv; split <;> simp, fun m x k => ?_⟩
  --> m : Z3;  x : Space;  k : ‖(vec η) m - x‖ ≤ 1 / 2  ⊢ iv lo hi (ce x) ≤ ind V m
  have := h m _ (near_ce k).1 (near_ce k).2
  --> this : lo ≤ ce x ∧ ce x < hi → m ∈ V
  unfold ind iv; /-> ⊢ (if lo ≤ ce x ∧ ce x < hi then 1 else 0) ≤ if m ∈ V then 1 else 0 -/ split_ifs <;> first | (simp; done) | tauto
lemma iv_cum (lo hi) : Cum (iv lo hi) (civ lo hi) := by
  refine ⟨⟨1, fun j => by unfold iv; split <;> simp⟩, fun j => ?_⟩
  --> j : ℕ  ⊢ civ lo hi (j + 1) = civ lo hi j + iv lo hi j * (2 * ↑j + 1)
  unfold iv civ; split_ifs with h
  --> h : lo ≤ j ∧ j < hi  ⊢ ↑(max lo (min hi (j + 1)) ^ 2) = ↑(max lo (min hi j) ^ 2) + 1 * (2 * ↑j + 1)
  · rw [show max lo (min hi (j + 1)) = j + 1 by omega, show max lo (min hi j) = j by omega]; push_cast; /-> ⊢ (↑j + 1) ^ 2 = ↑j ^ 2 + 1 * (2 * ↑j + 1) -/ ring
  --> h : ¬(lo ≤ j ∧ j < hi)
  --> ⊢ ↑(max lo (min hi (j + 1)) ^ 2) = ↑(max lo (min hi j) ^ 2) + 0 * (2 * ↑j + 1)
  · rw [show max lo (min hi (j + 1)) = max lo (min hi j) by omega]; /-> ⊢ ↑(max lo (min hi j) ^ 2) = ↑(max lo (min hi j) ^ 2) + 0 * (2 * ↑j + 1) -/ ring
lemma ind_le (V m) : ind V m ≤ 1 := by unfold ind; /-> ⊢ (if m ∈ V then 1 else 0) ≤ 1 -/ split <;> simp
lemma nlt {a b : ℕ} (h : (a : ℝ) < b + 1) : a ≤ b := Nat.lt_succ_iff.1 (by exact_mod_cast h)

namespace Lat
variable (L : Lat η B H)
include L
lemma kk : (2 : ℝ) ≤ KF ∧ (KF : ℝ) + 2 ≤ KK := by exact_mod_cast L.k
lemma sub : H ⊆ B := fun m h => (L.b m).2 (by linarith [L.hi m h, L.kk.2])
lemma hu : Up η (1 / 2) (ind H) (iv 0 (KF + 1)) := iv_up fun m h j a b => by
  --> ⊢ 0 ≤ j ∧ j < KF + 1
  have : j ≤ KF := nlt (by linarith [L.hi m h])
  omega
lemma hl : Lo η (1 / 2) (ind H) (iv 0 (KF - 1)) := iv_lo fun m j a b h => L.lo m (by
  --> ⊢ ‖(vec η) m‖ ≤ ↑KF - 1 / 10000
  have : (j : ℝ) + 2 ≤ KF := by norm_cast; /-> ⊢ j + 2 ≤ KF -/ omega
  linarith)
lemma pu : Up η (1 / 2) (ind (B \ H)) (iv (KF - 1) (KK + 1)) := iv_up fun m h j a b => by
  --> ⊢ KF - 1 ≤ j ∧ j < KK + 1
  rw [Finset.mem_sdiff, L.b] at h
  --> h : ‖(vec η) m‖ ≤ ↑KK ∧ m ∉ H
  have : j ≤ KK := nlt (by linarith)
  have : KF ≤ j + 1 := nlt (by push_cast; /-> ⊢ ↑KF < ↑j + 1 + 1 -/ linarith [not_le.1 (mt (L.lo m) h.2)])
  omega
lemma pl : Lo η (1 / 2) (ind (B \ H)) (iv (KF + 1) (KK - 1)) := iv_lo fun m j a b h => by
  --> ⊢ m ∈ B \ H
  have : (j : ℝ) + 2 ≤ KK ∧ (KF : ℝ) + 1 ≤ j := by norm_cast; /-> ⊢ j + 2 ≤ KK ∧ KF + 1 ≤ j -/ omega
  rw [Finset.mem_sdiff, L.b]; /-> ⊢ ‖(vec η) m‖ ≤ ↑KK ∧ m ∉ H -/ exact ⟨by linarith, fun k => by linarith [L.hi m k]⟩
lemma h1u : UpV η H 1 (iv 0 (KF + 1)) (KF + 1) :=
  ⟨by simpa using L.hu.mul (g := 1) (b := 1) ⟨by simp, by simp⟩, fun m h _ => by push_cast; /-> ⊢ ‖(vec η) m‖ + 1 / 2 ≤ ↑KF + 1 -/ linarith [L.hi m h]⟩
lemma h1l : LoV η H 1 (iv 0 (KF - 1)) := by simpa [LoV] using L.hl.mul (g := 1) (b := 1) ⟨by simp, by simp⟩
lemma s_near {m x} (k : ‖vec η m - x‖ ≤ 1 / 4) : ce (vec η m) = ce x ∨ ce (vec η m) = ce x - 1 ∨ ce (vec η m) = ce x + 1 := by
  have := near_ce (k.trans (by norm_num))
  --> this : ‖(vec η) m‖ < ↑(ce x) + 3 / 2 ∧ ↑(ce x) ≤ ‖(vec η) m‖ + 1 / 2
  have : ce x ≤ ce (vec η m) + 1 := nlt (by push_cast; /-> ⊢ ↑(ce x) < ↑(ce ((vec η) m)) + 1 + 1 -/ linarith [lt_ce (vec η m)])
  have : ce (vec η m) ≤ ce x + 1 := nlt (by push_cast; /-> ⊢ ↑(ce ((vec η) m)) < ↑(ce x) + 1 + 1 -/ linarith [ce_le (vec η m)])
  omega
lemma s_up (V) : Up η (1 / 4) (fun m => ind V m * sa (ce (vec η m)) ^ 2) su :=
  ⟨fun m => mul_nonneg (ind_nonneg _ _) (sq_nonneg _), fun m x k => (mul_le_of_le_one_left (sq_nonneg _) (ind_le _ _)).trans (by
    --> ⊢ sa (ce ((vec η) m)) ^ 2 ≤ su (ce x)
    rcases L.s_near k with e | e | e <;> simp [e, su])⟩
lemma s_supp {m} (z : sa (ce (vec η m)) ^ 2 ≠ 0) : ‖vec η m‖ < KF + KK := by
  have : ce (vec η m) < KF + KK := by contrapose z; /-> z : ¬ce ((vec η) m) < KF + KK  ⊢ sa (ce ((vec η) m)) ^ 2 = 0 -/ simp [sa, z]
  exact_mod_cast Nat.lt_of_floor_lt this
lemma s_lo : LoV η (B - B) (fun m => sa (ce (vec η m)) ^ 2) Numerics.sl := by
  refine ⟨fun i => by unfold Numerics.sl; positivity, fun m x k => le_trans (b := sa (ce (vec η m)) ^ 2) ?_ ?_⟩
  --> m : Z3;  x : Space;  k : ‖(vec η) m - x‖ ≤ 1 / 4  ⊢ Numerics.sl (ce x) ≤ sa (ce ((vec η) m)) ^ 2
  · rcases L.s_near k with e | e | e <;> simp [e, Numerics.sl]
  --> m : Z3;  x : Space;  k : ‖(vec η) m - x‖ ≤ 1 / 4
  --> ⊢ sa (ce ((vec η) m)) ^ 2 ≤ (fun m => ind (B - B) m * (fun m => sa (ce ((vec η) m)) ^ 2) m) m
  by_cases z : sa (ce (vec η m)) ^ 2 = 0
  --> z : sa (ce ((vec η) m)) ^ 2 = 0
  · simp only [z, mul_zero, le_rfl]
  --> z : ¬sa (ce ((vec η) m)) ^ 2 = 0
  · simp [ind, half_mem L.h L.h1 L.b (q := m) (by linarith [L.s_supp z, L.kk.2, L.h1])]
lemma l_up : Up η (1 / 2) (fun q => η ^ 3 * cv H 1 H q) fun j => lens (KF + 1) j := by
  have h := L.h
  --> h : 0 < η
  refine ⟨fun q => mul_nonneg (by positivity) (sum_nonneg fun m _ => by simp [ind_nonneg]), fun q x k =>
    ((lat h H _).le (lens_int (R := KF + 1) (by positivity) (-x)) fun y => ?_).trans
      (lens_anti (by positivity) (by positivity) (by simpa using ce_le x))⟩
  --> q : Z3;  x : Space;  k : ‖(vec η) q - x‖ ≤ 1 / 2;  y : Space
  --> ⊢ ind H (fl η y) * (1 (fl η y) * ind H (fl η y + q)) ≤ io 0 (↑KF + 1) ‖y‖ * io 0 (↑KF + 1) ‖-x - y‖
  simp only [ind, Pi.one_apply]; split_ifs with a b
  --> a : fl η y ∈ H;  b : fl η y + q ∈ H  ⊢ 1 * (1 * 1) ≤ io 0 (↑KF + 1) ‖y‖ * io 0 (↑KF + 1) ‖-x - y‖
  · have n := fl_near h y; have := L.h1
    --> n : ‖(vec η) (fl η y) - y‖ ≤ 2 * η;  this : η ≤ 1 / 100000
    rw [io, io, if_pos ⟨norm_nonneg _, by linarith [L.hi _ a, norm_le_insert (vec η (fl η y)) y]⟩, if_pos ⟨norm_nonneg _, by
      --> ⊢ ‖-x - y‖ < ↑KF + 1
      have := norm_sub_le_of_le (norm_add_le_of_le n k) (L.hi _ b)
      --> this : ‖(vec η) (fl η y) - y + ((vec η) q - x) - (vec η) (fl η y + q)‖ ≤ 2 * η + 1 / 2 + (↑KF + 1 / 10000)
      rw [show vec η (fl η y) - y + (vec η q - x) - vec η (fl η y + q) = -x - y by rw [map_add]; abel] at this; /-> this : ‖-x - y‖ ≤ 2 * η + 1 / 2 + (↑KF + 1 / 10000) -/ linarith⟩]
    --> ⊢ 1 * (1 * 1) ≤ 1 * 1
    simp
  --> a : fl η y ∈ H;  b : fl η y + q ∉ H  ⊢ 1 * (1 * 0) ≤ io 0 (↑KF + 1) ‖y‖ * io 0 (↑KF + 1) ‖-x - y‖
  all_goals simpa using mul_nonneg (io_nonneg _ _ _) (io_nonneg _ _ _)
lemma l_lo {R : ℝ} (r0 : 0 ≤ R) (r1 : R ≤ KF - 2 / 10000) (q) : lens R ‖vec η q‖ ≤ η ^ 3 * cv H 1 H q := by
  rw [← norm_neg]; refine (lens_int r0 _).le (lat L.h H _) fun y => ?_
  --> y : Space
  --> ⊢ io 0 R ‖y‖ * io 0 R ‖-(vec η) q - y‖ ≤ ind H (fl η y) * (1 (fl η y) * ind H (fl η y + q))
  have n := fl_near L.h y; have := L.h1
  --> n : ‖(vec η) (fl η y) - y‖ ≤ 2 * η;  this : η ≤ 1 / 100000
  simp only [io, Pi.one_apply]; split_ifs with a b
  --> a : 0 ≤ ‖y‖ ∧ ‖y‖ < R;  b : 0 ≤ ‖-(vec η) q - y‖ ∧ ‖-(vec η) q - y‖ < R
  --> ⊢ 1 * 1 ≤ ind H (fl η y) * (1 * ind H (fl η y + q))
  · rw [ind, ind, if_pos (L.lo _ (by linarith [norm_le_insert' (vec η (fl η y)) y])), if_pos (L.lo _ (by
      --> ⊢ ‖(vec η) (fl η y + q)‖ ≤ ↑KF - 1 / 10000
      rw [show vec η (fl η y + q) = vec η (fl η y) - y - (-vec η q - y) by rw [map_add]; /-> ⊢ (vec η) (fl η y) + (vec η) q = (vec η) (fl η y) - y - (-(vec η) q - y) -/ abel]
      --> ⊢ ‖(vec η) (fl η y) - y - (-(vec η) q - y)‖ ≤ ↑KF - 1 / 10000
      linarith [norm_sub_le_of_le n b.2.le]))]
    --> ⊢ 1 * 1 ≤ 1 * (1 * 1)
    simp
  --> a : 0 ≤ ‖y‖ ∧ ‖y‖ < R;  b : ¬(0 ≤ ‖-(vec η) q - y‖ ∧ ‖-(vec η) q - y‖ < R)
  --> ⊢ 1 * 0 ≤ ind H (fl η y) * (1 * ind H (fl η y + q))
  all_goals simpa using mul_nonneg (ind_nonneg _ _) (ind_nonneg _ _)

lemma cross (q) : crl (ce (vec η q)) ≤ η ^ 3 * (η ^ 3 * ∑ p ∈ B - B, sa (ce (vec η p)) ^ 2 * crs B H q p) := by
  have h := L.h; have h1 := L.h1; have k := L.kk
  --> h : 0 < η;  h1 : η ≤ 1 / 100000;  k : 2 ≤ ↑KF ∧ ↑KF + 2 ≤ ↑KK
  have c0 (p) : 0 ≤ sa (ce (vec η p)) ^ 2 * crs B H q p :=
    mul_nonneg (sq_nonneg _) (sum_nonneg fun m _ => mul_nonneg (mul_nonneg (ind_nonneg _ _) (ind_nonneg _ _)) (ind_nonneg _ _))
  have z := mul_nonneg (pow_pos h 3).le (mul_nonneg (pow_pos h 3).le (sum_nonneg (s := B - B) fun p _ => c0 p))
  --> z : 0 ≤ η ^ 3 * (η ^ 3 * ∑ i ∈ B - B, sa (ce ((vec η) i)) ^ 2 * crs B H q i)
  rw [crl]; split_ifs with l0
  --> l0 : ce ((vec η) q) = 0  ⊢ 0 ≤ η ^ 3 * (η ^ 3 * ∑ p ∈ B - B, sa (ce ((vec η) p)) ^ 2 * crs B H q p)
  · exact z
  --> l0 : ¬ce ((vec η) q) = 0
  --> ⊢ max 0 (Numerics.lens (↑KF - 1) (↑(ce ((vec η) q)) + 1) * ∑ i ∈ range (qc (ce ((vec η) q)) - 1), Numerics.sl i * vol i - π / (2 * ↑(ce ((vec η) q))) * ∑ i ∈ range (qc (ce ((vec η) q)) + 1), su i * ↑(2 * i + 1) * (clens (ce ((vec η) q) + i + 2) - clens (ce ((vec η) q) - i + (i - ce ((vec η) q)) - 1)) - 2 * ∑ i ∈ range (qc (ce ((vec η) q)) + 1), su i * Ou i * vol i) ≤ …
  refine max_le z ?_; generalize qc _ = Q
  --> Q : ℕ
  --> ⊢ … * ∑ i ∈ range (Q - 1), Numerics.sl i * vol i - π / (2 * ↑(ce ((vec η) q))) * ∑ i ∈ range (Q + 1), … - 2 * ∑ i ∈ range (Q + 1), su i * Ou i * vol i ≤ …
  obtain ⟨W, hW⟩ : ∃ W : Finset Z3, ∀ p, p ∈ W ↔ p ∈ B - B ∧ ce (vec η p) < Q := ⟨_, fun _ => mem_filter⟩
  have sup (m) (k : m ∈ W) : ‖vec η m‖ + 1 / 2 ≤ (Q + 1 : ℕ) := by push_cast; /-> ⊢ ‖(vec η) m‖ + 1 / 2 ≤ ↑Q + 1 -/ linarith [Nat.lt_of_floor_lt ((hW m).1 k).2]
  have O : Up η (1 / 4) _ Ou := L.h1u.conv h h1 (g := fun m => 1 - ind B m) (b := fun j => if KK - 1 ≤ j then 1 else 0) (C := cout (KK - 1))
    ⟨fun m => sub_nonneg.2 (ind_le _ _), fun m x n => by
      --> m : Z3;  x : Space;  n : ‖(vec η) m - x‖ ≤ 1 / 2
      --> ⊢ (fun m => 1 - ind B m) m ≤ (fun j => if KK - 1 ≤ j then 1 else 0) (ce x)
      beta_reduce; split_ifs with a
      --> a : KK - 1 ≤ ce x  ⊢ 1 - ind B m ≤ 1
      · simp [ind_nonneg]
      --> a : ¬KK - 1 ≤ ce x  ⊢ 1 - ind B m ≤ 0
      have : (ce x : ℝ) + 2 ≤ KK := by norm_cast; /-> ⊢ ce x + 2 ≤ KK -/ omega
      simp [ind, (L.b m).2 (by linarith [near_ce n])]⟩
    ⟨⟨1, fun j => by beta_reduce; split <;> simp⟩, fun j => by
      --> j : ℕ
      --> ⊢ cout (KK - 1) (j + 1) = cout (KK - 1) j + (fun j => if KK - 1 ≤ j then 1 else 0) j * (2 * ↑j + 1)
      unfold cout; beta_reduce; split_ifs with a
      --> a : KK - 1 ≤ j  ⊢ ↑(max (KK - 1) (j + 1) ^ 2) = ↑(max (KK - 1) j ^ 2) + 1 * (2 * ↑j + 1)
      · rw [max_eq_right a, max_eq_right (by omega)]; push_cast; ring
      --> a : ¬KK - 1 ≤ j  ⊢ ↑(max (KK - 1) (j + 1) ^ 2) = ↑(max (KK - 1) j ^ 2) + 0 * (2 * ↑j + 1)
      · rw [max_eq_left (by omega), max_eq_left (by omega)]; ring⟩ fun m => by simp [ind_nonneg]
  --> O : Up η (1 / 4) (fun q => η ^ 3 * ∑ m ∈ H, 1 m * (1 - ind B (m + q))) Ou
  have A := LoV.sum h h1 (V := W) (f := fun m => sa (ce (vec η m)) ^ 2) (a := fun i => if i < Q - 1 then Numerics.sl i else 0)
    ⟨fun i => by beta_reduce; split; exacts [L.s_lo.1 i, le_rfl], fun m x n => by
      --> m : Z3;  x : Space;  n : ‖(vec η) m - x‖ ≤ 1 / 4
      --> ⊢ (fun i => if i < Q - 1 then Numerics.sl i else 0) (ce x) ≤ (fun m => ind W m * (fun m => sa (ce ((vec η) m)) ^ 2) m) m
      beta_reduce; split_ifs with a
      --> a : ce x < Q - 1  ⊢ Numerics.sl (ce x) ≤ ind W m * sa (ce ((vec η) m)) ^ 2
      · have := L.s_near n; /-> this : ce ((vec η) m) = ce x ∨ ce ((vec η) m) = ce x - 1 ∨ ce ((vec η) m) = ce x + 1 -/ exact (L.s_lo.2 m x n).trans_eq (by simp only [ind, hW, show ce (vec η m) < Q by omega, and_true])
      --> a : ¬ce x < Q - 1  ⊢ 0 ≤ ind W m * sa (ce ((vec η) m)) ^ 2
      · exact (L.s_up W).1 m⟩ (Q - 1)
  --> A : ∑ i ∈ range (Q - 1), (if i < Q - 1 then Numerics.sl i else 0) * vol i ≤ η ^ 3 * ∑ m ∈ W, sa (ce ((vec η) m)) ^ 2
  rw [sum_congr rfl fun i hi => by rw [if_pos (mem_range.1 hi)]] at A
  --> A : ∑ i ∈ range (Q - 1), Numerics.sl i * vol i ≤ η ^ 3 * ∑ m ∈ W, sa (ce ((vec η) m)) ^ 2
  have A2 := (lens_anti (by linarith) (norm_nonneg _) (lt_ce (vec η q)).le).trans (L.l_lo (R := KF - 1) (by linarith) (by linarith) q)
  --> A2 : lens (↑KF - 1) (↑(ce ((vec η) q)) + 1) ≤ η ^ 3 * cv H 1 H q
  have A3 := mul_le_mul A2 A (sum_nonneg fun i _ => mul_nonneg (L.s_lo.1 i) (by unfold vol; ring_nf; positivity)) (L.l_up.1 q)
  --> A3 : lens (↑KF - 1) (↑(ce ((vec η) q)) + 1) * ∑ i ∈ range (Q - 1), Numerics.sl i * vol i ≤ η ^ 3 * cv H 1 H q * (η ^ 3 * ∑ m ∈ W, sa (ce ((vec η) m)) ^ 2)
  have C := UpV.conv0 h h1 ⟨L.s_up W, fun m k _ => sup m k⟩ L.l_up (C := clens) ⟨⟨lens (KF + 1) 0, fun j =>
    (Real.norm_of_nonneg (by unfold lens; positivity)).trans_le (lens_anti (by positivity) le_rfl (by positivity))⟩,
    fun j => by rw [clens]; simp [lens, Numerics.lens]⟩ (q := q) (x := vec η q) (by simp) l0
  --> C : η ^ 3 * ∑ m ∈ W, sa (ce ((vec η) m)) ^ 2 * (η ^ 3 * cv H 1 H (m + q)) ≤ cu (Q + 1) su clens (ce ((vec η) q))
  have D := UpV.sum h h1 (V := W) (f := fun p => sa (ce (vec η p)) ^ 2 * (η ^ 3 * ∑ m ∈ H, 1 * (1 - ind B (m + p)))) (a := fun i => su i * Ou i)
    ⟨⟨fun m => (mul_nonneg ((L.s_up W).1 m) (O.1 m)).trans_eq (mul_assoc _ _ _), fun m x n => (mul_assoc _ _ _).ge.trans
      (mul_le_mul ((L.s_up W).2 m x n) (O.2 m x n) (O.1 m) (by unfold su; positivity))⟩, fun m k _ => sup m k⟩
  --> D : η ^ 3 * ∑ m ∈ W, sa (ce ((vec η) m)) ^ 2 * (η ^ 3 * ∑ m_1 ∈ H, 1 * (1 - ind B (m_1 + m))) ≤ ∑ i ∈ range (Q + 1), su i * Ou i * vol i
  refine (sub_le_sub (sub_le_sub A3 C) (mul_le_mul_of_nonneg_left D zero_le_two)).trans ?_
  --> ⊢ η ^ 3 * cv H 1 H q * (η ^ 3 * ∑ m ∈ W, sa (ce ((vec η) m)) ^ 2) - η ^ 3 * ∑ m ∈ W, sa (ce ((vec η) m)) ^ 2 * (η ^ 3 * cv H 1 H (m + q)) - 2 * (η ^ 3 * ∑ m ∈ W, sa (ce ((vec η) m)) ^ 2 * (η ^ 3 * ∑ m_1 ∈ H, 1 * (1 - ind B (m_1 + m)))) ≤ …
  have S := sum_le_sum (s := W) fun p _ => mul_le_mul_of_nonneg_left (crs_lower L.sub q p) (sq_nonneg (sa (ce (vec η p))))
  --> S : ∑ i ∈ W, sa (ce ((vec η) i)) ^ 2 * (2 * cv H 1 H q - cv H 1 H (i + q) - cv H 1 H (-i + q) - 2 * ∑ m ∈ H, 1 * (1 - ind B (m + i)) - 2 * ∑ m ∈ H, 1 * (1 - ind B (m + -i))) ≤ ∑ i ∈ W, sa (ce ((vec η) i)) ^ 2 * (crs B H q i + crs B H q (-i))
  have N (F : Z3 → ℝ) : ∑ p ∈ W, sa (ce (vec η p)) ^ 2 * F (-p) = ∑ p ∈ W, sa (ce (vec η p)) ^ 2 * F p :=
    sum_equiv (Equiv.neg _) (fun p => by
      --> F : Z3 → ℝ;  p : Z3  ⊢ p ∈ W ↔ (Equiv.neg Z3) p ∈ W
      simp only [hW, Equiv.neg_apply, map_neg, ce_neg]
      --> ⊢ p ∈ B - B ∧ ce ((vec η) p) < Q ↔ -p ∈ B - B ∧ ce ((vec η) p) < Q
      exact and_congr_left' ⟨neg_mem_sub, fun h => neg_neg p ▸ neg_mem_sub h⟩) (by simp)
  simp only [mul_add, mul_sub (_ ^ 2), mul_left_comm _ (2 : ℝ), sum_add_distrib, sum_sub_distrib (s := W), ← mul_sum W, ← sum_mul W,
    N (crs B H q), N fun p => cv H 1 H (p + q), N fun p => ∑ m ∈ H, 1 * (1 - ind B (m + p))] at S
  --> S : 2 * ((∑ i ∈ W, sa (ce ((vec η) i)) ^ 2) * cv H 1 H q) - ∑ x ∈ W, sa (ce ((vec η) x)) ^ 2 * cv H 1 H (x + q) - ∑ p ∈ W, sa (ce ((vec η) p)) ^ 2 * cv H 1 H (p + q) - 2 * ∑ i ∈ W, sa (ce ((vec η) i)) ^ 2 * ∑ m ∈ H, 1 * (1 - ind B (m + i)) - 2 * ∑ p ∈ W, sa (ce ((vec η) p)) ^ 2 * ∑ m ∈ H, 1 * (1 - ind B (m + p)) ≤ ∑ x ∈ W, sa (ce ((vec η) x)) ^ 2 * crs B H q x + ∑ p ∈ W, sa (ce ((vec η) p)) ^ 2 * crs B H q p
  have T := sum_le_sum_of_subset_of_nonneg (fun p k => ((hW p).1 k).1) fun p _ _ => c0 p
  --> T : ∑ i ∈ W, sa (ce ((vec η) i)) ^ 2 * crs B H q i ≤ ∑ i ∈ B - B, sa (ce ((vec η) i)) ^ 2 * crs B H q i
  simp only [mul_left_comm (_ ^ 2) (η ^ 3), ← mul_sum W]
  --> ⊢ … - η ^ 3 * (η ^ 3 * ∑ i ∈ W, sa (ce ((vec η) i)) ^ 2 * cv H 1 H (i + q)) - 2 * (η ^ 3 * (η ^ 3 * ∑ i ∈ W, sa (ce ((vec η) i)) ^ 2 * ∑ m ∈ H, 1 * (1 - ind B (m + i)))) ≤ …
  linarith [mul_le_mul_of_nonneg_left S (pow_pos h 6).le, mul_le_mul_of_nonneg_left T (pow_pos h 6).le]

lemma outward (u : LoV η (B \ H) f Pl) (q) (g0 : ∀ m, 0 ≤ g m) (g1 : ∀ m, m + q ∈ B \ H → ‖vec η m‖ < ‖vec η (m + q)‖ → g m = 1) :
    Dol (ce (vec η q)) ≤ η ^ 3 * ∑ m ∈ B \ H, f m * g m := by
  refine LoV.kernel L.h L.h1 u (KK + 1) (b := fun i => iv (max (KF + 1) (i + 2)) (KK - 1)) (fun _ _ => by unfold iv; /-> x✝¹ x✝ : ℕ  ⊢ 0 ≤ if max (KF + 1) (x✝¹ + 2) ≤ x✝ ∧ x✝ < KK - 1 then 1 else 0 -/ split <;> simp)
    (fun _ => iv_cum _ _) (vec η q) g0 fun y => ?_
  --> y : Space  ⊢ iv (max (KF + 1) (ce y + 2)) (KK - 1) (ce (y + (vec η) q)) ≤ g (fl η y)
  unfold iv; split_ifs with a; swap; /-> a : ¬(max (KF + 1) (ce y + 2) ≤ ce (y + (vec η) q) ∧ ce (y + (vec η) q) < KK - 1)  ⊢ 0 ≤ g (fl η y) -/ · exact g0 _
  --> a : max (KF + 1) (ce y + 2) ≤ ce (y + (vec η) q) ∧ ce (y + (vec η) q) < KK - 1  ⊢ 1 ≤ g (fl η y)
  have n := near_ce (near_add L.h L.h1 (q := q) (x := vec η q) (by simp) y)
  --> n : ‖(vec η) (fl η y + q)‖ < ↑(ce (y + (vec η) q)) + 3 / 2 ∧ ↑(ce (y + (vec η) q)) ≤ ‖(vec η) (fl η y + q)‖ + 1 / 2
  have n' := near_ce ((fl_near L.h y).trans (by linarith [L.h1]))
  --> n' : ‖(vec η) (fl η y)‖ < ↑(ce y) + 3 / 2 ∧ ↑(ce y) ≤ ‖(vec η) (fl η y)‖ + 1 / 2
  generalize ce (y + vec η q) = j at a n
  --> j : ℕ;  a : max (KF + 1) (ce y + 2) ≤ j ∧ j < KK - 1
  --> n : ‖(vec η) (fl η y + q)‖ < ↑j + 3 / 2 ∧ ↑j ≤ ‖(vec η) (fl η y + q)‖ + 1 / 2
  have : (j : ℝ) + 2 ≤ KK ∧ (KF : ℝ) + 1 ≤ j ∧ (ce y : ℝ) + 2 ≤ j := by norm_cast; /-> ⊢ j + 2 ≤ KK ∧ KF + 1 ≤ j ∧ ce y + 2 ≤ j -/ omega
  exact (g1 _ (Finset.mem_sdiff.2 ⟨(L.b _).2 (by linarith), fun k => by linarith [L.hi _ k]⟩) (by linarith)).ge


theorem state (F : Facts) {n : ℕ} (hn : H.card = n) :
    ∃ (C : (Fin n → B) × (Fin n → B) → ℂ) (tb : Z3 → ℝ), Ds n C moms ∧
      η ^ 3 * ∑ a, ‖C a‖ ^ 2 * ∑ i, ‖vec η (moms a i)‖ ^ 2 ≤ 2 * kin ∧
      (∀ q, ∑ i, ∑ j, Cq C moms i j q - ∑ i, Cq C moms i i q = (2 * tb q : ℝ)) ∧
      ∀ q ∈ (B - B).erase 0, η ^ 3 * tb q ≤ corr ⌊‖vec η q‖⌋₊ - lens (KF - 2 * slack) ‖vec η q‖ := by
  have h := L.h; have h1 := L.h1; have k := L.kk; have h3 := pow_pos h 3
  --> h : 0 < η;  h1 : η ≤ 1 / 100000;  k : 2 ≤ ↑KF ∧ ↑KF + 2 ≤ ↑KK;  h3 : 0 < η ^ 3
  obtain ⟨-, -, -, -, -, ⟨-, -, n0, n1, m0⟩, ⟨F1, F2⟩, F3, -⟩ := F
  --> n0 : 0 < nu;  n1 : 2 * nu ≤ 1;  m0 : 0 ≤ Numerics.nm;  F1 : ∀ i < KK + 1, Pu i ≤ nu
  --> F2 : ∀ i < KF + 1, Hu i ≤ nu;  F3 : ∀ i < KF + KK, sa i ^ 2 * Mu i ≤ Numerics.nm
  obtain ⟨r, r0, hr⟩ : ∃ r : ℝ, 0 < r ∧ r ^ 2 = η ^ 3 := ⟨_, Real.sqrt_pos.2 h3, Real.sq_sqrt h3.le⟩
  obtain ⟨s, hs⟩ : ∃ s : Z3 → ℝ, ∀ q, s q = r * sa (ce (vec η q)) := ⟨_, fun _ => rfl⟩
  have e (U) : nb B s U = fun q => η ^ 3 * ∑ m ∈ B - B, sa (ce (vec η m)) ^ 2 * ind U (m + q) := by
    ext q; /-> q : Z3  ⊢ nb B s U q = η ^ 3 * ∑ m ∈ B - B, sa (ce ((vec η) m)) ^ 2 * ind U (m + q) -/ simp only [nb, cv, hs, mul_pow, hr, mul_sum, mul_assoc]
  have S : UpV η (B - B) _ su (KF + KK + 1) := ⟨L.s_up _, fun m _ z => by push_cast; /-> m : Z3;  x✝ : m ∈ B - B;  z : sa (ce ((vec η) m)) ^ 2 ≠ 0  ⊢ ‖(vec η) m‖ + 1 / 2 ≤ ↑KF + ↑KK + 1 -/ linarith [L.s_supp z]⟩
  --> S : UpV η (B - B) (fun m => sa (ce ((vec η) m)) ^ 2) su (KF + KK + 1)
  have np1 : Up η (1 / 4) (nb B s H) npu := e H ▸ S.conv h h1 L.hu (iv_cum _ _) (ind_le _)
  have np2 : Lo η (1 / 4) (nb B s H) npl := e H ▸ LoV.conv h h1 L.s_lo (KF + KK + 1) L.hl (iv_cum _ _)
  have nh1 : Up η (1 / 4) (nb B s (B \ H)) nhu := by
    have u := S.conv h h1 L.pu (iv_cum _ _) (ind_le _)
    --> u : Up η (1 / 4) (fun q => η ^ 3 * ∑ m ∈ B - B, sa (ce ((vec η) m)) ^ 2 * ind (B \ H) (m + q)) fun l => if l < 40 then ∑ i ∈ range (KF + KK + 1), su i * vol i else cu (KF + KK + 1) su (civ (KF - 1) (KK + 1)) l
    rw [e]; refine ⟨u.1, fun q x n => ?_⟩
    --> hn : #H = n✝;  q : Z3;  x : Space;  n : ‖(vec η) q - x‖ ≤ 1 / 4
    --> ⊢ (fun q => η ^ 3 * ∑ m ∈ B - B, sa (ce ((vec η) m)) ^ 2 * ind (B \ H) (m + q)) q ≤ nhu (ce x)
    rw [nhu]; split_ifs with a; swap; /-> a : ¬ce x < 40  ⊢ … ≤ π / (2 * ↑(ce x)) * ∑ i ∈ range (KF + KK + 1), su i * ↑(2 * i + 1) * (civ (KF - 1) (KK + 1) (ce x + i + 2) - civ (KF - 1) (KK + 1) (ce x - i + (i - ce x) - 1)) -/ · exact (u.2 q x n).trans_eq (if_neg a)
    --> a : ce x < 40  ⊢ … ≤ ∑ i ∈ range (KF + KK + 1), iv (KF - 42) (KF + KK + 1) i * su i * vol i
    refine UpV.sum h h1 ⟨⟨fun m => (mul_nonneg (S.1.1 m) (ind_nonneg _ _)).trans_eq (mul_assoc _ _ _), fun m y n' => ?_⟩,
      fun m k z => S.2 m k (left_ne_zero_of_mul z)⟩
    --> m : Z3;  y : Space;  n' : ‖(vec η) m - y‖ ≤ 1 / 4
    --> ⊢ (fun m => ind (B - B) m * (fun m => …) m) m ≤ (fun i => iv (KF - 42) (KF + KK + 1) i * su i) (ce y)
    beta_reduce
    --> ⊢ ind (B - B) m * (sa (ce ((vec η) m)) ^ 2 * ind (B \ H) (m + q)) ≤ iv (KF - 42) (KF + KK + 1) (ce y) * su (ce y)
    by_cases z : sa (ce (vec η m)) ^ 2 * ind (B \ H) (m + q) = 0
    --> z : sa (ce ((vec η) m)) ^ 2 * ind (B \ H) (m + q) = 0
    · rw [z, mul_zero]; unfold iv su; /-> ⊢ 0 ≤ (if KF - 42 ≤ ce y ∧ ce y < KF + KK + 1 then 1 else 0) * max (sa (ce y) ^ 2) (max (sa (ce y - 1) ^ 2) (sa (ce y + 1) ^ 2)) -/ positivity
    --> z : ¬sa (ce ((vec η) m)) ^ 2 * ind (B \ H) (m + q) = 0
    have b : m + q ∈ B \ H := by contrapose z; /-> z : m + q ∉ B \ H  ⊢ sa (ce ((vec η) m)) ^ 2 * ind (B \ H) (m + q) = 0 -/ rw [ind, if_neg z, mul_zero]
    have n1 := near_ce (n.trans (by norm_num)); have n2 := near_ce (n'.trans (by norm_num))
    --> n1 : ‖(vec η) q‖ < ↑(ce x) + 3 / 2 ∧ ↑(ce x) ≤ ‖(vec η) q‖ + 1 / 2
    --> n2 : ‖(vec η) m‖ < ↑(ce y) + 3 / 2 ∧ ↑(ce y) ≤ ‖(vec η) m‖ + 1 / 2
    have t := (not_le.1 (mt (L.lo _) (Finset.mem_sdiff.1 b).2)).trans_le (map_add (vec η) m q ▸ norm_add_le _ _)
    --> t : ↑KF - 1 / 10000 < ‖(vec η) m‖ + ‖(vec η) q‖
    have a' : (ce x : ℝ) + 1 ≤ 40 := by exact_mod_cast a
    have : KF ≤ ce y + 42 := nlt (by push_cast; /-> ⊢ ↑KF < ↑(ce y) + 42 + 1 -/ linarith [lt_ce x, norm_le_insert' (vec η q) x])
    have : ce y ≤ KF + KK := nlt (by push_cast; /-> ⊢ ↑(ce y) < ↑KF + ↑KK + 1 -/ linarith [L.s_supp (left_ne_zero_of_mul z)])
    rw [iv, if_pos (by omega), ind.eq_1 (B \ H), if_pos b, mul_one, one_mul]; /-> ⊢ ind (B - B) m * sa (ce ((vec η) m)) ^ 2 ≤ su (ce y) -/ exact S.1.2 m y n'
  have sP (m) (k : m ∈ B \ H) : ‖vec η m‖ + 1 / 2 ≤ (KK + 1 : ℕ) := by push_cast; /-> ⊢ ‖(vec η) m‖ + 1 / 2 ≤ ↑KK + 1 -/ linarith [(L.b m).1 (Finset.mem_sdiff.1 k).1]
  have sH (m) (k : m ∈ H) := L.h1u.2 m k one_ne_zero
  --> sH : ∀ m ∈ H, ‖(vec η) m‖ + 1 / 2 ≤ ↑(KF + 1)
  have P1 : UpV η (B \ H) (nb B s H) Pu (KK + 1) := ⟨L.pu.mul np1, fun m k _ => sP m k⟩
  have P2 : LoV η (B \ H) (nb B s H) Pl := L.pl.mul np2
  have H1 : UpV η H (nb B s (B \ H)) Hu (KF + 1) := ⟨L.hu.mul nh1, fun m k _ => sH m k⟩
  have M (q) : η ^ 3 * cv H 1 (B \ H) q ≤ Mu (ce (vec η q)) := (L.h1u.conv h h1 L.pu (iv_cum _ _) (ind_le _)).at q
  obtain ⟨C, tb, ds, K, T, U⟩ := trial (s := s) L.sub hn (fun q => by rw [hs, sa]; positivity) (by simp [hs]) n0 n1 m0
    (fun m a => le_trans (by simpa only [ind, if_pos a, one_mul] using P1.1.at m)
      (F1 (ce (vec η m)) ((Nat.floor_lt (norm_nonneg _)).2 (by linarith [sP m a]))))
    (fun m a => le_trans (by simpa only [ind, if_pos a, one_mul] using H1.1.at m)
      (F2 (ce (vec η m)) ((Nat.floor_lt (norm_nonneg _)).2 (by linarith [sH m a]))))
    (fun q _ => by
      --> q : Z3;  x✝ : q ∈ B - B  ⊢ s q ^ 2 * cv H 1 (B \ H) q ≤ Numerics.nm
      by_cases a : ce (vec η q) < KF + KK
      --> a : ce ((vec η) q) < KF + KK
      · exact le_of_eq_of_le (by rw [hs, ← hr]; ring) ((mul_le_mul_of_nonneg_left (M q) (sq_nonneg _)).trans (F3 _ a))
      --> a : ¬ce ((vec η) q) < KF + KK
      · simpa [hs, sa, a])
  --> C : (Fin n → ↥B) × (Fin n → ↥B) → ℂ;  tb : Z3 → ℝ;  ds : Ds n C moms
  --> K : ∀ (F : Z3 → ℝ) (μ : ℝ), (∀ (m : Z3), F (-m) = F m) → ∑ a, ‖C a‖ ^ 2 * ∑ i, F (moms a i) ≤ 2 * (∑ k ∈ H, (F k + max 0 (μ - F k) * nb B s (B \ H) k) + ∑ k ∈ B \ H, max 0 (F k - μ) * nb B s H k)
  --> T : ∀ (q : Z3), ∑ i, ∑ j, Cq C moms i j q - ∑ i, Cq C moms i i q = ↑(2 * tb q)
  --> U : ∀ q ∈ B - B, q ≠ 0 → ∀ (t lo hi lp L Dp Dh cr dp : ℝ), 0 ≤ t → Bq B H s q lo hi lp L Dp Dh cr → Bq B H s (-q) lo hi lp L Dp Dh cr → dp ≤ cv (B \ H) (nb B s H) (B \ H) q → ∀ (a b ou : ℝ), 0 < a → 0 ≤ b → ∀ V ⊆ B \ H, ou ≤ cv V (nb B s H) (B \ H) q → ou ≤ cv (B \ H) (nb B s H) ((B \ H) \ V) (-q) → tb q ≤ tbound nu Numerics.nm (s q) t lo hi lp L Dp Dh cr dp a b ou - cv H 1 H q
  refine ⟨C, tb, ds, ?_, T, fun q hq => ?_⟩
  --> ⊢ η ^ 3 * ∑ a, ‖C a‖ ^ 2 * ∑ i, ‖(vec η) (moms a i)‖ ^ 2 ≤ 2 * kin
  · have w {V f a n} (u : UpV η V f a n) {g b} (v : Up η (1 / 2) g b) := UpV.sum h h1 (V := V) (f := fun m => g m * f m) (n := n)
      ⟨by simpa only [mul_left_comm] using v.mul u.1, fun m k z => u.2 m k (right_ne_zero_of_mul z)⟩ (a := fun i => b i * a i)
    --> w : ∀ {V : Finset Z3} {f : Z3 → ℝ} {a : ℕ → ℝ} {n : ℕ}, UpV η V f a n → ∀ {g : Z3 → ℝ} {b : ℕ → ℝ}, Up η (1 / 2) g b → η ^ 3 * ∑ m ∈ V, g m * f m ≤ ∑ i ∈ range n, b i * a i * vol i
    have a := w H1 (g := fun m => max 0 (KF ^ 2 - ‖vec η m‖ ^ 2)) (b := fun i => max 0 (KF ^ 2 - (i - 1 : ℕ) ^ 2))
      ⟨fun _ => le_max_left _ _, fun m x n => by
        --> hn : #H = n✝;  C : (Fin n✝ → ↥B) × (Fin n✝ → ↥B) → ℂ;  ds : Ds n✝ C moms;  m : Z3;  x : Space
        --> n : ‖(vec η) m - x‖ ≤ 1 / 2
        --> ⊢ (fun m => max 0 (↑KF ^ 2 - ‖(vec η) m‖ ^ 2)) m ≤ (fun i => max 0 (↑KF ^ 2 - ↑(i - 1) ^ 2)) (ce x)
        beta_reduce; gcongr; have := (near_ce n).2
        --> this : ↑(ce x) ≤ ‖(vec η) m‖ + 1 / 2  ⊢ ↑(ce x - 1) ≤ ‖(vec η) m‖
        rcases e : ce x with _ | j <;> simp [e] at this ⊢; /-> j : ℕ;  e : ce x = j + 1;  this : ↑j + 1 ≤ ‖(vec η) m‖ + 2⁻¹  ⊢ ↑j ≤ ‖(vec η) m‖ -/ linarith⟩
    --> a : η ^ 3 * ∑ m ∈ H, max 0 (↑KF ^ 2 - ‖(vec η) m‖ ^ 2) * nb B s (B \ H) m ≤ ∑ i ∈ range (KF + 1), max 0 (↑KF ^ 2 - ↑(i - 1) ^ 2) * Hu i * vol i
    have b := w P1 (g := fun m => max 0 (‖vec η m‖ ^ 2 - KF ^ 2)) (b := fun i => max 0 ((i + 2) ^ 2 - KF ^ 2))
      ⟨fun _ => le_max_left _ _, fun m x n => by beta_reduce; gcongr; /-> hn : #H = n✝;  C : (Fin n✝ → ↥B) × (Fin n✝ → ↥B) → ℂ;  ds : Ds n✝ C moms;  m : Z3;  x : Space;  n : ‖(vec η) m - x‖ ≤ 1 / 2  ⊢ ‖(vec η) m‖ ≤ ↑(ce x) + 2 -/ linarith [near_ce n]⟩
    --> b : η ^ 3 * ∑ m ∈ B \ H, max 0 (‖(vec η) m‖ ^ 2 - ↑KF ^ 2) * nb B s H m ≤ ∑ i ∈ range (KK + 1), max 0 ((↑i + 2) ^ 2 - ↑KF ^ 2) * Pu i * vol i
    have c := (lat h H (‖vec η ·‖ ^ 2)).le (shell (b := KF + 2 * slack) le_rfl (by unfold slack; positivity) (F := fun t => (t + slack) ^ 2)
      (G := fun t => t ^ 4 + 2 * slack * t ^ 3 + slack ^ 2 * t ^ 2) (by fun_prop) fun t _ => by ring) fun x => by
        --> x : Space  ⊢ ind H (fl η x) * ‖(vec η) (fl η x)‖ ^ 2 ≤ io 0 (↑KF + 2 * slack) ‖x‖ * (‖x‖ + slack) ^ 2
        have n := abs_le.1 ((abs_norm_sub_norm_le _ _).trans (fl_near h x))
        --> hn : #H = n✝;  C : (Fin n✝ → ↥B) × (Fin n✝ → ↥B) → ℂ;  ds : Ds n✝ C moms
        --> n : -(2 * η) ≤ ‖(vec η) (fl η x)‖ - ‖x‖ ∧ ‖(vec η) (fl η x)‖ - ‖x‖ ≤ 2 * η
        rw [ind, slack]; split_ifs with a
        --> a : fl η x ∈ H
        --> ⊢ 1 * ‖(vec η) (fl η x)‖ ^ 2 ≤ io 0 (↑KF + 2 * (1 / 10000)) ‖x‖ * (‖x‖ + 1 / 10000) ^ 2
        · rw [io, if_pos ⟨norm_nonneg _, by linarith [L.hi _ a]⟩]; gcongr; /-> ⊢ ‖(vec η) (fl η x)‖ ≤ ‖x‖ + 1 / 10000 -/ linarith
        --> a : fl η x ∉ H
        --> ⊢ 0 * ‖(vec η) (fl η x)‖ ^ 2 ≤ io 0 (↑KF + 2 * (1 / 10000)) ‖x‖ * (‖x‖ + 1 / 10000) ^ 2
        · simpa using mul_nonneg (io_nonneg _ _ _) (sq_nonneg _)
    --> c : η ^ 3 * ∑ m ∈ H, ‖(vec η) m‖ ^ 2 ≤ 4 * π * ∫ (t : ℝ) in 0..↑KF + 2 * slack, t ^ 4 + 2 * slack * t ^ 3 + slack ^ 2 * t ^ 2
    simp (disch := exact Continuous.intervalIntegrable (by fun_prop) _ _) only [intervalIntegral.integral_add,
      intervalIntegral.integral_const_mul, integral_pow] at c
    --> c : η ^ 3 * ∑ m ∈ H, ‖(vec η) m‖ ^ 2 ≤ 4 * π * (((↑KF + 2 * slack) ^ (4 + 1) - 0 ^ (4 + 1)) / (↑4 + 1) + 2 * slack * (((↑KF + 2 * slack) ^ (3 + 1) - 0 ^ (3 + 1)) / (↑3 + 1)) + slack ^ 2 * (((↑KF + 2 * slack) ^ (2 + 1) - 0 ^ (2 + 1)) / (↑2 + 1)))
    have := mul_le_mul_of_nonneg_left (K (‖vec η ·‖ ^ 2) (KF ^ 2) (by simp)) h3.le
    --> this : η ^ 3 * ∑ a, ‖C a‖ ^ 2 * ∑ i, ‖(vec η) (moms a i)‖ ^ 2 ≤ η ^ 3 * (2 * (∑ k ∈ H, (‖(vec η) k‖ ^ 2 + max 0 (↑KF ^ 2 - ‖(vec η) k‖ ^ 2) * nb B s (B \ H) k) + ∑ k ∈ B \ H, max 0 (‖(vec η) k‖ ^ 2 - ↑KF ^ 2) * nb B s H k))
    rw [sum_add_distrib] at this; rw [kin, Numerics.moved]; push_cast at c; linarith
  --> q : Z3;  hq : q ∈ (B - B).erase 0
  have bq (q) : let l := ce (vec η q)
      Bq B H s q (Ml l / η ^ 3) (Mu l / η ^ 3) (Lpl l / η ^ 3) ((Lpu l + Lhu l) / η ^ 3) (Dpu l / η ^ 3) (Dhu l / η ^ 3) (crl l / η ^ 3) := by
    have n : ce (vec η (-q)) = ce (vec η q) := by simp
    refine ⟨(div_le_iff₀' h3).2 ((LoV.conv h h1 L.h1l (KF + 1) L.pl (iv_cum _ _)).at q), (le_div_iff₀' h3).2 (M q),
      (div_le_iff₀' h3).2 (n ▸ (LoV.conv h h1 P2 (KK + 1) L.hl (iv_cum _ _)).at (-q)), (le_div_iff₀' h3).2 ((mul_add _ _ _).trans_le
        (add_le_add (n ▸ (P1.conv h h1 L.hu (iv_cum _ _) (ind_le _)).at (-q)) ((H1.conv h h1 L.pu (iv_cum _ _) (ind_le _)).at q))),
      (le_div_iff₀' h3).2 ((P1.conv h h1 L.pu (iv_cum _ _) (ind_le _)).at q),
      (le_div_iff₀' h3).2 ((H1.conv h h1 L.hu (iv_cum _ _) (ind_le _)).at q), (div_le_iff₀' h3).2 ((L.cross q).trans_eq ?_)⟩
    --> ⊢ η ^ 3 * (η ^ 3 * ∑ p ∈ B - B, sa (ce ((vec η) p)) ^ 2 * crs B H q p) = η ^ 3 * ∑ q' ∈ B - B, s q' ^ 2 * crs B H q q'
    simp only [hs, mul_pow, hr, mul_sum, mul_assoc]
  have := mul_le_mul_of_nonneg_left (U q (mem_of_mem_erase hq) (ne_of_mem_erase hq) (|tv (ce (vec η q))| / r) _ _ _ _ _ _ _
    (Dpl (ce (vec η q)) / η ^ 3) (by positivity) (bq q) (by simpa only [map_neg, ce_neg] using bq (-q))
    ((div_le_iff₀' h3).2 ((LoV.conv h h1 P2 (KK + 1) L.pl (iv_cum _ _)).at q))
    (Real.exp (Numerics.sv2 (ce (vec η q)))) |Numerics.tv2 (ce (vec η q))| (Dol (ce (vec η q)) / η ^ 3) (Real.exp_pos _) (abs_nonneg _)
    ((B \ H).filter fun m => ‖vec η m‖ < ‖vec η (m + q)‖) (filter_subset _ _)
    ((div_le_iff₀' h3).2 ((L.outward P2 q (g := fun m => if ‖vec η m‖ < ‖vec η (m + q)‖ then ind (B \ H) (m + q) else 0)
      (fun m => by beta_reduce; split; exacts [ind_nonneg _ _, le_rfl]) fun m a b => by simp only [ind, a, b, if_true]).trans_eq
      (by simp only [cv, sum_filter, mul_ite, mul_zero])))
    ((div_le_iff₀' h3).2 (le_of_eq_of_le (by simp) ((L.outward P2 (-q)
      (g := fun m => ind ((B \ H) \ (B \ H).filter fun m => ‖vec η m‖ < ‖vec η (m + q)‖) (m + -q)) (fun _ => ind_nonneg _ _) fun m a b =>
        if_pos (Finset.mem_sdiff.2 ⟨a, fun k => b.not_gt (by simpa only [neg_add_cancel_right] using (mem_filter.1 k).2)⟩)))))) h3.le
  rw [mul_sub] at this
  refine this.trans (sub_le_sub (le_of_eq ?_) (L.l_lo (by rw [slack]; linarith) (by rw [slack]; linarith) q))
  rw [← ce, hs, tbound, mul_add, mul_max_of_nonneg _ _ h3.le, ← hr]; generalize ce _ = l
  --> l : ℕ  ⊢ (long)
  simp only [corr, gain, Numerics.gain]
  refine congrArg₂ _ ?_ (congrArg₂ _ ?_ ?_) <;> field_simp
end Lat

end EG
end
end E2

section E3
open MeasureTheory Function Finset Filter
open scoped Real Topology Pointwise
noncomputable section
namespace EG
open Numerics (KF KK corr slack kin kF upper lower lam)

/-! The thermodynamic limit of the upper bound, and the bound on the share inside the sphere. -/

variable {η : ℝ} {B H : Finset Z3}
lemma exists_ball (h : 0 < η) (R : ℝ) : ∃ B : Finset Z3, ∀ m, m ∈ B ↔ ‖vec η m‖ ≤ R := by
  have : {m : Z3 | ‖vec η m‖ ≤ R}.Finite := (Set.finite_Icc (fun _ => -⌊R / η⌋) fun _ => ⌊R / η⌋).subset fun m a => by
    --> m : Fin 3 → ℤ;  a : m ∈ {m | ‖(vec η) m‖ ≤ R}  ⊢ m ∈ Set.Icc (fun x => -⌊R / η⌋) fun x => ⌊R / η⌋
    have k (i) : |m i| ≤ ⌊R / η⌋ := Int.le_floor.2 ((le_div_iff₀' h).2 (by simpa [abs_of_pos h] using (PiLp.norm_apply_le (vec η m) i).trans a))
    exact ⟨fun i => (abs_le.1 (k i)).1, fun i => (abs_le.1 (k i)).2⟩
  exact ⟨this.toFinset, by simp⟩
lemma card_ball (h : 0 < η) {R R' : ℝ} (r0 : 0 ≤ R) (r : R + 2 * η < R') (hB : ∀ m ∈ B, ‖vec η m‖ ≤ R) : η ^ 3 * B.card ≤ 4 * π / 3 * R' ^ 3 := by
  simpa using (lat h B 1).le (shell_vol (b := R') le_rfl (by linarith)) fun x => by
    --> x : Space  ⊢ ind B (fl η x) * 1 (fl η x) ≤ io 0 R' ‖x‖
    rw [ind]; split_ifs with a
    --> a : fl η x ∈ B  ⊢ 1 * 1 (fl η x) ≤ io 0 R' ‖x‖
    · rw [io, if_pos ⟨norm_nonneg _, by linarith [hB _ a, fl_near h x, norm_le_insert (vec η (fl η x)) x]⟩]; /-> ⊢ 1 * 1 (fl η x) ≤ 1 -/ simp
    --> a : fl η x ∉ B  ⊢ 0 * 1 (fl η x) ≤ io 0 R' ‖x‖
    · simp [io_nonneg]
lemma exists_lat (h : 0 < η) (h1 : η ≤ 1 / 100000) (k : 2 ≤ KF ∧ KF + 2 ≤ KK) {n : ℕ}
    (a : 4 * π / 3 * (KF - 1 / 20000) ^ 3 ≤ η ^ 3 * n) (b : η ^ 3 * n ≤ 4 * π / 3 * (KF + 1 / 20000) ^ 3) :
    ∃ B H, Lat η B H ∧ H.card = n := by
  have k2 : (2 : ℝ) ≤ KF := by exact_mod_cast k.1
  choose B hB using exists_ball h
  --> B : ℝ → Finset Z3;  hB : ∀ (R : ℝ) (m : Z3), m ∈ B R ↔ ‖(vec η) m‖ ≤ R
  obtain ⟨H, l, u, c⟩ := exists_subsuperset_card_eq (s := B (KF - 1 / 10000)) (t := B (KF + 1 / 10000)) (n := n)
    (fun m => by simp only [hB]; intro; /-> m : Z3;  a✝ : ‖(vec η) m‖ ≤ ↑KF - 1 / 10000  ⊢ ‖(vec η) m‖ ≤ ↑KF + 1 / 10000 -/ linarith)
    (Nat.cast_le.1 (le_of_mul_le_mul_left ((card_ball h (by linarith) (by linarith) fun m => (hB _ m).1).trans a) (pow_pos h 3)))
    (Nat.cast_le.1 (le_of_mul_le_mul_left (b.trans (by
      --> ⊢ 4 * π / 3 * (↑KF + 1 / 20000) ^ 3 ≤ η ^ 3 * ↑(#(B (↑KF + 1 / 10000)))
      simpa using (shell_vol (b := KF + 1 / 20000) le_rfl (by linarith)).le (lat h (B (KF + 1 / 10000)) 1) fun x => by
        --> x : Space  ⊢ io 0 (↑KF + 1 / 20000) ‖x‖ ≤ ind (B (↑KF + 1 / 10000)) (fl η x) * 1 (fl η x)
        rw [io]; split_ifs with a
        --> a : 0 ≤ ‖x‖ ∧ ‖x‖ < ↑KF + 1 / 20000  ⊢ 1 ≤ ind (B (↑KF + 1 / 10000)) (fl η x) * 1 (fl η x)
        · rw [ind, if_pos ((hB _ _).2 (by linarith [fl_near h x, norm_le_insert' (vec η (fl η x)) x]))]; /-> ⊢ 1 ≤ 1 * 1 (fl η x) -/ simp
        --> a : ¬(0 ≤ ‖x‖ ∧ ‖x‖ < ↑KF + 1 / 20000)  ⊢ 0 ≤ ind (B (↑KF + 1 / 10000)) (fl η x) * 1 (fl η x)
        · simp [ind_nonneg])) (pow_pos h 3)))
  --> H : Finset Z3;  l : B (↑KF - 1 / 10000) ⊆ H;  u : H ⊆ B (↑KF + 1 / 10000);  c : #H = n
  exact ⟨B KK, H, ⟨h, h1, hB _, fun m a => l ((hB _ _).2 a), fun m a => (hB _ _).1 (u a), k⟩, c⟩
lemma Lat.diff (L : Lat η B H) (q) (h : q ∈ (B - B).erase 0) : ‖vec η q‖ ≤ 2 * KK := by
  obtain ⟨a, ha, b, hb, rfl⟩ := mem_sub.1 (mem_of_mem_erase h)
  --> a : Z3;  ha : a ∈ B;  b : Z3;  hb : b ∈ B;  h : a - b ∈ (B - B).erase 0
  --> ⊢ ‖(vec η) (a - b)‖ ≤ 2 * ↑KK
  rw [map_sub, two_mul]; /-> ⊢ ‖(vec η) a - (vec η) b‖ ≤ ↑KK + ↑KK -/ exact norm_sub_le_of_le ((L.b _).1 ha) ((L.b _).1 hb)

lemma riemann {η : ℕ → ℝ} {B H : ℕ → Finset Z3} (t : Tendsto η atTop (𝓝 0)) (L : ∀ᶠ n in atTop, Lat (η n) (B n) (H n))
    {T : ℝ → ℝ} {C} (b : ∀ r ∈ Set.Icc (0 : ℝ) (2 * KK), ‖T r‖ ≤ C) (c : ∀ r : ℝ, 0 < r → (∀ j : ℕ, r ≠ j) → ContinuousAt T r) :
    Tendsto (fun n => η n ^ 3 * ∑ q ∈ (B n - B n).erase 0, T ‖vec (η n) q‖) atTop (𝓝 (4 * π * ∫ r in (0 : ℝ)..2 * KK, r ^ 2 * T r)) := by
  rw [← io_int le_rfl (by positivity)]; simp only [mul_left_comm (io _ _ _)]; rw [← radial fun r => io 0 (2 * KK) r * T r]
  --> ⊢ Tendsto … atTop (𝓝 (∫ (x : Space), io 0 (2 * ↑KK) ‖x‖ * T ‖x‖))
  refine (tendsto_integral_filter_of_dominated_convergence (fun x => io 0 (2 * KK + 1) ‖x‖ * C)
    (L.mono fun n l => (lat l.h ((B n - B n).erase 0) (T ‖vec (η n) ·‖)).1.1) (L.mono fun n l => ae_of_all _ fun x => ?_)
    ((io_loc _ _).nice.i.mul_const C) ?_).congr' (L.mono fun n l => (lat l.h _ (T ‖vec (η n) ·‖)).2)
  --> n : ℕ;  l : Lat (η n) (B n) (H n);  x : Space
  --> ⊢ ‖ind ((B n - B n).erase 0) (fl (η n) x) * T ‖(vec (η n)) (fl (η n) x)‖‖ ≤ io 0 (2 * ↑KK + 1) ‖x‖ * C
  · rw [ind]; split_ifs with a
    --> a : fl (η n) x ∈ (B n - B n).erase 0
    --> ⊢ ‖1 * T ‖(vec (η n)) (fl (η n) x)‖‖ ≤ io 0 (2 * ↑KK + 1) ‖x‖ * C
    · rw [io, if_pos ⟨norm_nonneg _, by linarith [l.diff _ a, l.h1, fl_near l.h x, norm_le_insert (vec (η n) (fl (η n) x)) x]⟩]
      --> ⊢ ‖1 * T ‖(vec (η n)) (fl (η n) x)‖‖ ≤ 1 * C
      simpa using b _ ⟨norm_nonneg _, l.diff _ a⟩
    --> a : fl (η n) x ∉ (B n - B n).erase 0
    --> ⊢ ‖0 * T ‖(vec (η n)) (fl (η n) x)‖‖ ≤ io 0 (2 * ↑KK + 1) ‖x‖ * C
    · simpa using mul_nonneg (io_nonneg _ _ _) ((norm_nonneg _).trans (b 0 (by simp)))
  --> ⊢ ∀ᵐ (a : Space), Tendsto (fun n => ind ((B n - B n).erase 0) (fl (η n) a) * T ‖(vec (η n)) (fl (η n) a)‖) atTop (𝓝 (io 0 (2 * ↑KK) ‖a‖ * T ‖a‖))
  have ae : ∀ᵐ x : Space, ∀ j : ℕ, ‖x‖ ≠ j := ae_all_iff.2 fun j => by
    --> j : ℕ  ⊢ ∀ᵐ (a : Space), ‖a‖ ≠ ↑j
    simpa using measure_eq_zero_iff_ae_notMem.1 (Measure.addHaar_sphere volume (0 : Space) j)
  filter_upwards [ae] with x hx
  --> x : Space;  hx : ∀ (j : ℕ), ‖x‖ ≠ ↑j
  --> ⊢ Tendsto (fun n => ind ((B n - B n).erase 0) (fl (η n) x) * T ‖(vec (η n)) (fl (η n) x)‖) atTop (𝓝 (io 0 (2 * ↑KK) ‖x‖ * T ‖x‖))
  have x0 : 0 < ‖x‖ := (norm_nonneg x).lt_of_ne' (by exact_mod_cast hx 0)
  have v : Tendsto (fun n => ‖vec (η n) (fl (η n) x)‖) atTop (𝓝 ‖x‖) := (tendsto_iff_norm_sub_tendsto_zero.2
    (squeeze_zero' (.of_forall fun _ => norm_nonneg _) (L.mono fun n l => fl_near l.h x) (by simpa using t.const_mul 2))).norm
  rcases (show ‖x‖ ≠ 2 * KK by exact_mod_cast hx (2 * KK)).lt_or_gt with a | a
  --> a : ‖x‖ < 2 * ↑KK
  · rw [io, if_pos ⟨x0.le, a⟩, one_mul]; refine ((c _ x0 hx).tendsto.comp v).congr' ?_
    --> ⊢ (T ∘ fun n => ‖(vec (η n)) (fl (η n) x)‖) =ᶠ[atTop] fun n => …
    have v4 := v.add (t.const_mul 4); rw [mul_zero, add_zero] at v4
    --> v4 : Tendsto (fun x_1 => ‖(vec (η x_1)) (fl (η x_1) x)‖ + 4 * η x_1) atTop (𝓝 ‖x‖)
    filter_upwards [L, v.eventually_const_lt x0, v4.eventually_le_const a] with n l p q
    --> n : ℕ;  l : Lat (η n) (B n) (H n);  p : 0 < ‖(vec (η n)) (fl (η n) x)‖
    --> q : ‖(vec (η n)) (fl (η n) x)‖ + 4 * η n ≤ 2 * ↑KK
    --> ⊢ (T ∘ fun n => ‖(vec (η n)) (fl (η n) x)‖) n = ind ((B n - B n).erase 0) (fl (η n) x) * T ‖(vec (η n)) (fl (η n) x)‖
    rw [ind, if_pos (mem_erase.2 ⟨fun e => by simp [e] at p, half_mem l.h l.h1 l.b q⟩), one_mul]; /-> ⊢ (T ∘ fun n => ‖(vec (η n)) (fl (η n) x)‖) n = T ‖(vec (η n)) (fl (η n) x)‖ -/ rfl
  --> a : 2 * ↑KK < ‖x‖
  · refine tendsto_const_nhds.congr' ?_
    --> ⊢ (fun x_1 => io 0 (2 * ↑KK) ‖x‖ * T ‖x‖) =ᶠ[atTop] fun n => …
    filter_upwards [L, v.eventually_const_lt a] with n l p
    --> n : ℕ;  l : Lat (η n) (B n) (H n);  p : 2 * ↑KK < ‖(vec (η n)) (fl (η n) x)‖
    --> ⊢ io 0 (2 * ↑KK) ‖x‖ * T ‖x‖ = ind ((B n - B n).erase 0) (fl (η n) x) * T ‖(vec (η n)) (fl (η n) x)‖
    rw [ind, if_neg (mt (l.diff _) p.not_ge)]; /-> ⊢ io 0 (2 * ↑KK) ‖x‖ * T ‖x‖ = 0 * T ‖(vec (η n)) (fl (η n) x)‖ -/ simp [io, a.not_gt]

def TS (r : ℝ) : ℝ := corr ⌊r⌋₊ - lens (KF - 2 * slack) r
lemma lens_cont (R) : Continuous (lens R) := by unfold lens; /-> ⊢ Continuous fun d => π / 12 * (4 * R + d) * max 0 (2 * R - d) ^ 2 -/ fun_prop
lemma TS_bdd : ∃ C, ∀ r ∈ Set.Icc (0 : ℝ) (2 * KK), ‖TS r‖ ≤ C := by
  obtain ⟨C, h⟩ := (isCompact_Icc (a := (0 : ℝ)) (b := 2 * KK)).exists_bound_of_continuousOn (lens_cont (KF - 2 * slack)).continuousOn
  --> C : ℝ;  h : ∀ x ∈ Set.Icc 0 (2 * ↑KK), ‖lens (↑KF - 2 * slack) x‖ ≤ C
  exact ⟨∑ j ∈ range (2 * KK + 1), ‖corr j‖ + C, fun r k => norm_sub_le_of_le (single_le_sum (f := (‖corr ·‖)) (fun _ _ => norm_nonneg _)
    (mem_range_succ_iff.2 (Nat.floor_le_of_le (by exact_mod_cast k.2)))) (h r k)⟩
lemma TS_int (k : 2 ≤ KF ∧ KF + 2 ≤ KK) : IntervalIntegrable TS volume 0 (2 * KK) ∧ ∫ r in (0 : ℝ)..2 * KK, TS r = Numerics.pot := by
  have k : (2 : ℝ) ≤ KF ∧ (KF : ℝ) + 2 ≤ KK := by exact_mod_cast k
  have e (j : ℕ) : Set.EqOn (fun r : ℝ => corr ⌊r⌋₊) (fun _ => corr j) (Set.Ioo j (j + 1 : ℕ)) := fun r h =>
    congrArg corr (Nat.floor_eq_on_Ico j r ⟨h.1.le, by exact_mod_cast h.2⟩)
  --> e : ∀ (j : ℕ), Set.EqOn (fun r => corr ⌊r⌋₊) (fun x => corr j) (Set.Ioo ↑j ↑(j + 1))
  have i (j : ℕ) (_ : j < 2 * KK) : IntervalIntegrable (fun r : ℝ => corr ⌊r⌋₊) volume j (j + 1 : ℕ) :=
    (intervalIntegrable_iff_integrableOn_Ioo_of_le (by simp)).2 (IntegrableOn.congr_fun (integrable_const _) (e j).symm measurableSet_Ioo)
  have I := IntervalIntegrable.trans_iterate i; have E := intervalIntegral.sum_integral_adjacent_intervals i
  --> I : IntervalIntegrable (fun r => corr ⌊r⌋₊) volume ↑0 ↑(2 * KK)
  --> E : ∑ k ∈ range (2 * KK), ∫ (x : ℝ) in ↑k..↑(k + 1), corr ⌊x⌋₊ = ∫ (x : ℝ) in ↑0..↑(2 * KK), corr ⌊x⌋₊
  rw [sum_congr rfl (g := corr) fun j _ => by
    --> j : ℕ;  x✝ : j ∈ range (2 * KK)  ⊢ ∫ (x : ℝ) in ↑j..↑(j + 1), corr ⌊x⌋₊ = corr j
    rw [intervalIntegral.integral_of_le (by simp), integral_Ioc_eq_integral_Ioo, setIntegral_congr_fun measurableSet_Ioo (e j)]; simp] at E
  --> E : (range (2 * KK)).sum corr = ∫ (x : ℝ) in ↑0..↑(2 * KK), corr ⌊x⌋₊
  push_cast at I E
  --> I : IntervalIntegrable (fun r => corr ⌊r⌋₊) volume 0 (2 * ↑KK)
  --> E : (range (2 * KK)).sum corr = ∫ (x : ℝ) in 0..2 * ↑KK, corr ⌊x⌋₊
  have J (R a b) := (lens_cont R).intervalIntegrable (μ := volume) a b
  --> J : ∀ (R a b : ℝ), IntervalIntegrable (lens R) volume a b
  refine ⟨I.sub (J _ _ _), (intervalIntegral.integral_sub I (J _ _ _)).trans (congrArg₂ _ E.symm ?_)⟩
  --> ⊢ ∫ (x : ℝ) in 0..2 * ↑KK, lens (↑KF - 2 * slack) x = π * (↑KF - 2 * slack) ^ 4
  have r : 0 ≤ KF - 2 * slack ∧ KF - 2 * slack ≤ KK := by rw [slack]; /-> ⊢ 0 ≤ ↑KF - 2 * (1 / 10000) ∧ ↑KF - 2 * (1 / 10000) ≤ ↑KK -/ constructor <;> linarith
  generalize KF - 2 * slack = R at r
  --> R : ℝ;  r : 0 ≤ R ∧ R ≤ ↑KK  ⊢ ∫ (x : ℝ) in 0..2 * ↑KK, lens R x = π * R ^ 4
  rw [← intervalIntegral.integral_add_adjacent_intervals (J R 0 (2 * R)) (J R _ _),
    intervalIntegral.integral_congr (a := 2 * R) (g := fun _ => 0) fun t h => by
      --> t : ℝ;  h : t ∈ Set.uIcc (2 * R) (2 * ↑KK)  ⊢ lens R t = (fun x => 0) t
      rw [Set.uIcc_of_le (by linarith)] at h; /-> h : t ∈ Set.Icc (2 * R) (2 * ↑KK) -/ simp [lens, h.1],
    intervalIntegral.integral_congr (a := 0) (g := fun t => 4 * π / 3 * R ^ 3 * t ^ 0 + -π * R ^ 2 * t ^ 1 + π / 12 * t ^ 3) fun t h => by
      --> t : ℝ;  h : t ∈ Set.uIcc 0 (2 * R)
      --> ⊢ lens R t = (fun t => 4 * π / 3 * R ^ 3 * t ^ 0 + -π * R ^ 2 * t ^ 1 + π / 12 * t ^ 3) t
      rw [Set.uIcc_of_le (by linarith)] at h; rw [lens, max_eq_right (sub_nonneg.2 h.2)]; /-> h : t ∈ Set.Icc 0 (2 * R)  ⊢ π / 12 * (4 * R + t) * (2 * R - t) ^ 2 = … -/ ring]
  --> ⊢ (∫ (x : ℝ) in 0..2 * R, 4 * π / 3 * R ^ 3 * x ^ 0 + -π * R ^ 2 * x ^ 1 + π / 12 * x ^ 3) + ∫ (x : ℝ) in 2 * R..2 * ↑KK, 0 = π * R ^ 4
  simp (disch := exact Continuous.intervalIntegrable (by fun_prop) _ _) only [intervalIntegral.integral_add,
    intervalIntegral.integral_const_mul, integral_pow, intervalIntegral.integral_zero]
  --> ⊢ 4 * π / 3 * R ^ 3 * (((2 * R) ^ (0 + 1) - 0 ^ (0 + 1)) / (↑0 + 1)) + -π * R ^ 2 * (((2 * R) ^ (1 + 1) - 0 ^ (1 + 1)) / (↑1 + 1)) + π / 12 * (((2 * R) ^ (3 + 1) - 0 ^ (3 + 1)) / (↑3 + 1)) + 0 = π * R ^ 4
  push_cast; /-> ⊢ 4 * π / 3 * R ^ 3 * (((2 * R) ^ 1 - 0 ^ 1) / (0 + 1)) + -π * R ^ 2 * (((2 * R) ^ 2 - 0 ^ 2) / (1 + 1)) + π / 12 * (((2 * R) ^ 4 - 0 ^ 4) / (3 + 1)) + 0 = π * R ^ 4 -/ ring

lemma pot_sum {L l δ s C : ℝ} {χ : Space → ℝ} (w : Win L l χ) (la : Lat η B H) (d0 : 0 < δ) (e : 2 * π / l = δ * η) (s0 : 0 < s)
    (hC : ∀ r ∈ Set.Icc (0 : ℝ) (2 * KK), ‖TS r‖ ≤ C) {tb : Z3 → ℝ} (h : ∀ q ∈ (B - B).erase 0, η ^ 3 * tb q ≤ TS ‖vec η q‖) :
    η ^ 3 * ∑ q ∈ (B - B).erase 0, tb q * Jq χ cou (vec (2 * π / l) q) ≤
      δ / (2 * π ^ 2) * (η ^ 3 * ∑ q ∈ (B - B).erase 0, TS ‖vec η q‖ * ((1 - Real.exp (-s * (δ * ‖vec η q‖) ^ 2)) / ‖vec η q‖ ^ 2)) +
      C * ((δ / (2 * π)) ^ 3 * (4 * π / 3 * (2 * KK + 1) ^ 3) * |(l ^ 3)⁻¹ * (tl (box L) (sr s) + (L ^ 3 - l ^ 3) * (4 * π * s))| + 1 / √(π * s)) := by
  have C0 := (norm_nonneg _).trans (hC 0 (by simp)); have h0 := la.h; have l0 := w.l0
  --> C0 : 0 ≤ C;  h0 : 0 < η;  l0 : 0 < l
  grw [← (w.long s0 ((B - B).erase 0)).2, ← card_ball la.h (R' := 2 * KK + 1) (by positivity) (by linarith [la.h1]) la.diff]
  --> ⊢ … ≤ … + C * ((δ / (2 * π)) ^ 3 * (η ^ 3 * ↑(#((B - B).erase 0))) * … + ∑ m ∈ (B - B).erase 0, |Jq χ (wl s) ((vec (2 * π / l)) m)|)
  rw [cast_card]; simp only [mul_sum, sum_mul, ← sum_add_distrib]; refine sum_le_sum fun q hq => ?_
  --> q : Z3;  hq : q ∈ (B - B).erase 0
  --> ⊢ η ^ 3 * (tb q * Jq χ cou ((vec (2 * π / l)) q)) ≤ δ / (2 * π ^ 2) * (η ^ 3 * (TS ‖(vec η) q‖ * …)) + C * ((δ / (2 * π)) ^ 3 * (η ^ 3 * 1) * … + |Jq χ (wl s) ((vec (2 * π / l)) q)|)
  have n : ‖vec (2 * π / l) q‖ = δ * ‖vec η q‖ := by
    rw [← norm_smul_of_nonneg d0.le]; congr 1; ext; /-> i✝ : Fin 3  ⊢ ((vec (2 * π / l)) q).ofLp i✝ = (δ • (vec η) q).ofLp i✝ -/ simp [e, mul_assoc]
  have p : 0 < ‖vec η q‖ := norm_pos_iff.2 fun z => ne_of_mem_erase hq (funext fun k => by simpa [h0.ne'] using congrArg (· k) z)
  have S := (w.short s0 (q := vec (2 * π / l) q) (by rw [← norm_pos_iff, n]; positivity)).trans (le_abs_self _)
  --> S : |4 * π * (1 - rexp (-s * ‖(vec (2 * π / l)) q‖ ^ 2)) / ‖(vec (2 * π / l)) q‖ ^ 2 - l ^ 3 * Jq χ (sr s) ((vec (2 * π / l)) q)| ≤ |(l ^ 3)⁻¹ * (tl (box L) (sr s) + (L ^ 3 - l ^ 3) * (4 * π * s))|
  have m := (abs_le.1 (norm_mul_le_of_le (hC _ ⟨p.le, la.diff q hq⟩) (norm_sub_le_of_le (le_refl ‖Jq χ (wl s) (vec (2 * π / l) q)‖)
    (norm_mul_le_of_le (Real.norm_of_nonneg (by positivity : 0 ≤ (l ^ 3)⁻¹)).le S)))).2
  --> m : TS ‖(vec η) q‖ * (Jq χ (wl s) ((vec (2 * π / l)) q) - (l ^ 3)⁻¹ * (4 * π * (1 - rexp (-s * ‖(vec (2 * π / l)) q‖ ^ 2)) / ‖(vec (2 * π / l)) q‖ ^ 2 - l ^ 3 * Jq χ (sr s) ((vec (2 * π / l)) q))) ≤ C * (‖Jq χ (wl s) ((vec (2 * π / l)) q)‖ + (l ^ 3)⁻¹ * |(l ^ 3)⁻¹ * (tl (box L) (sr s) + (L ^ 3 - l ^ 3) * (4 * π * s))|)
  rw [← mul_assoc]; refine (mul_le_mul_of_nonneg_right (h q hq) (w.Jq_nonneg _)).trans ?_
  --> ⊢ TS ‖(vec η) q‖ * Jq χ cou ((vec (2 * π / l)) q) ≤ …
  rw [w.Jq_split s0]; rw [n, Real.norm_eq_abs] at m
  --> m : TS ‖(vec η) q‖ * (Jq χ (wl s) ((vec (2 * π / l)) q) - (l ^ 3)⁻¹ * (4 * π * (1 - rexp (-s * (δ * ‖(vec η) q‖) ^ 2)) / (δ * ‖(vec η) q‖) ^ 2 - …)) ≤ C * (|Jq χ (wl s) ((vec (2 * π / l)) q)| + …)
  --> ⊢ TS ‖(vec η) q‖ * (Jq χ (sr s) ((vec (2 * π / l)) q) + Jq χ (wl s) ((vec (2 * π / l)) q)) ≤ …
  generalize |(l ^ 3)⁻¹ * _| = E at m; generalize ‖vec η q‖ = r at m p; generalize Real.exp _ = X at m; generalize vec _ q = v at m
  --> E r : ℝ;  p : 0 < r;  X : ℝ;  v : Space
  --> m : TS r * (Jq χ (wl s) v - (l ^ 3)⁻¹ * (4 * π * (1 - X) / (δ * r) ^ 2 - l ^ 3 * Jq χ (sr s) v)) ≤ C * (|Jq χ (wl s) v| + (l ^ 3)⁻¹ * E)
  --> ⊢ TS r * (Jq χ (sr s) v + Jq χ (wl s) v) ≤ δ / (2 * π ^ 2) * (η ^ 3 * (TS r * ((1 - X) / r ^ 2))) + C * ((δ / (2 * π)) ^ 3 * (η ^ 3 * 1) * E + |Jq χ (wl s) v|)
  obtain rfl : η = 2 * π / l / δ := by rw [e]; /-> ⊢ η = δ * η / δ -/ field_simp
  --> ⊢ … ≤ δ / (2 * π ^ 2) * ((2 * π / l / δ) ^ 3 * (TS r * ((1 - X) / r ^ 2))) + C * ((δ / (2 * π)) ^ 3 * ((2 * π / l / δ) ^ 3 * 1) * E + |Jq χ (wl s) v|)
  refine sub_nonneg.1 ((sub_nonneg.2 m).trans_eq ?_); field_simp; /-> ⊢ C * (|Jq χ (wl s) v| * l ^ 3 + E) * δ ^ 2 * r ^ 2 - TS r * (l ^ 3 * Jq χ (wl s) v * δ ^ 2 * r ^ 2 - (4 * π * (1 - X) - l ^ 3 * δ ^ 2 * r ^ 2 * Jq χ (sr s) v)) = TS r * π * (1 - X) * 2 ^ 2 + C * δ ^ 2 * r ^ 2 * (E + |Jq χ (wl s) v| * l ^ 3) - l ^ 3 * TS r * δ ^ 2 * r ^ 2 * (Jq χ (sr s) v + Jq χ (wl s) v) -/ ring

lemma bg_le {L s : ℝ} (L0 : 0 ≤ L) (s0 : 0 < s) (x) : pot (ib L) x ≤ 4 * π * s + 1 / √(π * s) * L ^ 3 := by
  have I := HasI.add ⟨(sr_int s0).1.comp_sub_left x, (integral_sub_left_eq_self (sr s) _ x).trans (sr_int s0).2⟩ ((ib_int L0).mul (1 / √(π * s)))
  --> I : HasI volume (fun x_1 => sr s (x - x_1) + 1 / √(π * s) * ib L x_1) (4 * π * s + 1 / √(π * s) * L ^ 3)
  refine (Real.le_norm_self _).trans ((norm_integral_le_of_norm_le I.1 ((sr_ae s0 x).mono fun y hy => ?_)).trans_eq I.2)
  --> y : Space;  hy : 0 ≤ sr s (x - y)  ⊢ ‖ib L y * cou (x - y)‖ ≤ sr s (x - y) + 1 / √(π * s) * ib L y
  by_cases a : y ∈ box L
  --> a : y ∈ box L
  · simp only [ib, Set.indicator_of_mem a, one_mul, mul_one, cou_eq s]; /-> ⊢ ‖sr s (x - y) + wl s (x - y)‖ ≤ sr s (x - y) + 1 / √(π * s) -/ exact norm_add_le_of_le (Real.norm_of_nonneg hy).le (wl_le s0 _)
  --> a : y ∉ box L
  · simpa [ib, a]

theorem upper_main (F : Facts) {E : ℝ} (e0 : upper < E) : ∀ᶠ n : ℕ in atTop, ∀ E0,
    (∀ φ, IsGas n (n ^ 3 / 2) φ → E0 ≤ energy (coulomb n) φ) → E0 ≤ n ^ 3 * E := by
  have kk : 2 ≤ KF ∧ KF + 2 ≤ KK := ⟨F.2.2.2.2.2.1.1, F.2.2.2.2.2.1.2.1⟩
  have k2 : (2 : ℝ) ≤ KF := by exact_mod_cast kk.1
  have sp := side_pos; have r0 := rho0_pos
  --> sp : 0 < side;  r0 : 0 < rho0
  have k3 : kF ^ 3 = 3 * π ^ 2 * rho0 := by
    rw [kF, ← Real.exp_nat_mul, Nat.cast_ofNat, mul_div_cancel₀ _ three_ne_zero, dens_eq, Real.exp_log (by positivity)]
  obtain ⟨δ, d0, hδ⟩ : ∃ δ : ℝ, 0 < δ ∧ kF / KF = δ := ⟨_, by unfold kF; positivity, rfl⟩
  have rd : rho0 = (δ * KF) ^ 3 / (3 * π ^ 2) := by rw [← hδ]; field_simp; /-> ⊢ rho0 * 3 * π ^ 2 = kF ^ 3 -/ linarith
  obtain ⟨Cw, hw⟩ := win3; obtain ⟨C, hC⟩ := TS_bdd
  --> Cw : ℝ
  --> hw : ∀ (w l : ℝ), 0 < w → w ≤ l → ∃ χ, Win (l + w) l χ ∧ ∑ k, ∫ (x : Space), (fderiv ℝ χ x) (ev k) ^ 2 ≤ Cw / (w * l)
  --> C : ℝ;  hC : ∀ r ∈ Set.Icc 0 (2 * ↑KK), ‖TS r‖ ≤ C
  let V (s r : ℝ) : ℝ := TS r * ((1 - Real.exp (-s * (δ * r) ^ 2)) / r ^ 2)
  have ts : Tendsto (fun s => 1 / √(π * s)) atTop (𝓝 0) :=
    (Real.tendsto_sqrt_atTop.comp (tendsto_id.const_mul_atTop Real.pi_pos)).const_div_atTop 1
  have x1 {s : ℝ} (s0 : 0 < s) (r) : 0 ≤ 1 - Real.exp (-s * (δ * r) ^ 2) := by simp; /-> ⊢ 0 ≤ s * (δ * r) ^ 2 -/ positivity
  have tV : Tendsto (fun s => ∫ r in (0 : ℝ)..2 * KK, r ^ 2 * V s r) atTop (𝓝 Numerics.pot) := by
    have p : (0 : ℝ) ≤ 2 * KK := by positivity
    have I := (TS_int kk).1.1
    --> I : IntegrableOn TS (Set.Ioc 0 (2 * ↑KK)) volume
    simp only [← (TS_int kk).2, intervalIntegral.integral_of_le p]
    --> ⊢ Tendsto (fun s => ∫ (r : ℝ) in Set.Ioc 0 (2 * ↑KK), r ^ 2 * V s r ∂volume) atTop (𝓝 (∫ (r : ℝ) in Set.Ioc 0 (2 * ↑KK), TS r ∂volume))
    refine (tendsto_integral_filter_of_dominated_convergence (F := fun s r => TS r * (1 - Real.exp (-s * (δ * r) ^ 2))) _
      (.of_forall fun s => I.1.mul (Continuous.aestronglyMeasurable (by fun_prop))) ((eventually_gt_atTop 0).mono fun s s0 => ae_of_all _ fun r =>
        (norm_mul_le_of_le le_rfl ((Real.norm_of_nonneg (x1 s0 r)).trans_le (sub_le_self _ (Real.exp_nonneg _)))).trans_eq (mul_one _))
      I.norm ((ae_restrict_mem measurableSet_Ioc).mono fun r h => ?_)).congr
      fun s => setIntegral_congr_fun measurableSet_Ioc fun r h => by have := h.1; simp only [V]; /-> s r : ℝ;  h : r ∈ Set.Ioc 0 (2 * ↑KK);  this : 0 < r  ⊢ TS r * (1 - rexp (-s * (δ * r) ^ 2)) = r ^ 2 * (TS r * ((1 - rexp (-s * (δ * r) ^ 2)) / r ^ 2)) -/ field_simp
    --> r : ℝ;  h : r ∈ Set.Ioc 0 (2 * ↑KK)
    --> ⊢ Tendsto (fun n => TS r * (1 - rexp (-n * (δ * r) ^ 2))) atTop (𝓝 (TS r))
    simpa using ((Real.tendsto_exp_atBot.comp (tendsto_neg_atTop_atBot.atBot_mul_const (pow_pos (mul_pos d0 h.1) 2))).const_sub 1).const_mul (TS r)
  have tE := (((((tV.const_mul (4 * π)).const_mul (δ / (2 * π ^ 2))).add (ts.const_mul C)).const_add
    (δ ^ 2 * kin)).div_const (8 * π / 3 * KF ^ 3)).add (ts.add (tendsto_id.const_div_atTop (Cw / 2)))
  --> tE : Tendsto (fun x => (δ ^ 2 * kin + (δ / (2 * π ^ 2) * (4 * π * ∫ (r : ℝ) in 0..2 * ↑KK, r ^ 2 * V x r) + C * (1 / √(π * x)))) / (8 * π / 3 * ↑KF ^ 3) + (1 / √(π * x) + Cw / 2 / id x)) atTop (𝓝 ((δ ^ 2 * kin + (δ / (2 * π ^ 2) * (4 * π * Numerics.pot) + C * 0)) / (8 * π / 3 * ↑KF ^ 3) + (0 + 0)))
  have hE := fun h => tE.eventually_lt_const (lt_of_eq_of_lt h e0)
  --> hE : (δ ^ 2 * kin + (δ / (2 * π ^ 2) * (4 * π * Numerics.pot) + C * 0)) / (8 * π / 3 * ↑KF ^ 3) + (0 + 0) = upper → ∀ᶠ (a : ℝ) in atTop, (δ ^ 2 * kin + (δ / (2 * π ^ 2) * (4 * π * ∫ (r : ℝ) in 0..2 * ↑KK, r ^ 2 * V a r) + C * (1 / √(π * a)))) / (8 * π / 3 * ↑KF ^ 3) + (1 / √(π * a) + Cw / 2 / id a) < E
  obtain ⟨s, s0, hs⟩ := ((eventually_gt_atTop 0).and (hE (by rw [upper, hδ]; field_simp; ring))).exists
  --> s : ℝ;  s0 : 0 < s
  --> hs : (δ ^ 2 * kin + (δ / (2 * π ^ 2) * (4 * π * ∫ (r : ℝ) in 0..2 * ↑KK, r ^ 2 * V s r) + C * (1 / √(π * s)))) / (8 * π / 3 * ↑KF ^ 3) + (1 / √(π * s) + Cw / 2 / id s) < E
  clear hE tE tV
  obtain ⟨L, hL⟩ : ∃ L : ℕ → ℝ, ∀ n : ℕ, side * n = L n := ⟨_, fun _ => rfl⟩
  obtain ⟨l, hl⟩ : ∃ l : ℕ → ℝ, ∀ n, l n = L n - s / L n := ⟨_, fun _ => rfl⟩
  obtain ⟨η, hη⟩ : ∃ η : ℕ → ℝ, ∀ n, η n = 2 * π / δ / l n := ⟨_, fun _ => rfl⟩
  obtain ⟨m, hm⟩ : ∃ m : ℕ → ℕ, ∀ n, m n = (n ^ 3 + 1) / 2 := ⟨_, fun _ => rfl⟩
  have vol (n : ℕ) : (n : ℝ) ^ 3 = rho0 * L n ^ 3 := by rw [← hL, rho0]; field_simp
  have mm (n) : rho0 * L n ^ 3 ≤ m n + m n ∧ m n + m n ≤ rho0 * L n ^ 3 + 1 := by rw [← vol, hm]; norm_cast; /-> ⊢ n ^ 3 ≤ (n ^ 3 + 1) / 2 + (n ^ 3 + 1) / 2 ∧ (n ^ 3 + 1) / 2 + (n ^ 3 + 1) / 2 ≤ n ^ 3 + 1 -/ omega
  have tL : Tendsto L atTop atTop := (tendsto_natCast_atTop_atTop.const_mul_atTop sp).congr hL
  have ti := tL.const_div_atTop 1; have tw := tL.const_div_atTop s
  --> ti : Tendsto (fun n => 1 / L n) atTop (𝓝 0);  tw : Tendsto (fun n => s / L n) atTop (𝓝 0)
  have tl' : Tendsto l atTop atTop := (tL.atTop_add tw.neg).congr fun n => (hl n).symm
  have tη : Tendsto η atTop (𝓝 0) := (tl'.const_div_atTop _).congr fun n => (hη n).symm
  have pos := (tL.eventually_gt_atTop 0).and (tl'.eventually_gt_atTop 0)
  --> pos : ∀ᶠ (x : ℕ) in atTop, 0 < L x ∧ 0 < l x
  have tr1 : Tendsto (fun n => L n / l n) atTop (𝓝 1) := by
    have := (tw.div_atTop tl').const_add 1; rw [add_zero] at this
    --> this : Tendsto (fun x => 1 + s / L x / l x) atTop (𝓝 1)
    exact this.congr' (pos.mono fun n p => by simp only [one_add_div p.2.ne']; /-> n : ℕ;  p : 0 < L n ∧ 0 < l n  ⊢ (l n + s / L n) / l n = L n / l n -/ rw [hl, sub_add_cancel])
  have tr := tr1.pow 3; rw [one_pow] at tr
  --> tr : Tendsto (fun x => (L x / l x) ^ 3) atTop (𝓝 1)
  have tm : Tendsto (fun n => (m n + m n) / L n ^ 3) atTop (𝓝 rho0) :=
    tendsto_of_tendsto_of_tendsto_of_le_of_le' tendsto_const_nhds (by simpa only [zero_pow three_ne_zero, add_zero] using (ti.pow 3).const_add rho0)
      (pos.mono fun n p => (le_div_iff₀ (pow_pos p.1 3)).2 (mm n).1)
      (pos.mono fun n ⟨p, _⟩ => (div_le_iff₀ (pow_pos p 3)).2 ((mm n).2.trans_eq (by field_simp)))
  have tu : Tendsto (fun n => η n ^ 3 * (rho0 * L n ^ 3)) atTop (𝓝 (8 * π / 3 * KF ^ 3)) := by
    convert tr.const_mul (8 * π / 3 * KF ^ 3) using 2
    --> x✝ : ℕ  ⊢ η x✝ ^ 3 * (rho0 * L x✝ ^ 3) = 8 * π / 3 * ↑KF ^ 3 * (L x✝ / l x✝) ^ 3
    · rw [hη, rd]; field_simp; /-> ⊢ 2 ^ 3 * L x✝ ^ 3 / l x✝ ^ 3 = L x✝ ^ 3 * 8 / l x✝ ^ 3 -/ ring
    --> ⊢ 8 * π / 3 * ↑KF ^ 3 = 8 * π / 3 * ↑KF ^ 3 * 1
    · ring
  have tc : Tendsto (fun n => η n ^ 3 * m n) atTop (𝓝 (4 * π / 3 * KF ^ 3)) := by
    have := (tu.mul tm).div_const (2 * rho0)
    --> this : Tendsto (fun a => η a ^ 3 * (rho0 * L a ^ 3) * ((↑(m a) + ↑(m a)) / L a ^ 3) / (2 * rho0)) atTop (𝓝 (8 * π / 3 * ↑KF ^ 3 * rho0 / (2 * rho0)))
    rw [show 8 * π / 3 * KF ^ 3 * rho0 / (2 * rho0) = 4 * π / 3 * KF ^ 3 by field_simp; ring] at this
    --> this : Tendsto … atTop (𝓝 (4 * π / 3 * ↑KF ^ 3))
    exact this.congr' (pos.mono fun n ⟨p, _⟩ => by beta_reduce; field_simp; /-> n : ℕ;  x✝ : 0 < L n ∧ 0 < l n;  p : 0 < L n;  right✝ : 0 < l n  ⊢ η n ^ 3 * ↑(m n) * (1 + 1) = η n ^ 3 * ↑(m n) * 2 -/ ring)
  have ex : ∀ᶠ n in atTop, ∃ B H, Lat (η n) B H ∧ H.card = m n := by
    filter_upwards [pos, tη.eventually_le_const (u := 1 / 100000) (by norm_num),
      tc.eventually_const_le (u := 4 * π / 3 * (KF - 1 / 20000) ^ 3) (by gcongr <;> linarith),
      tc.eventually_le_const (u := 4 * π / 3 * (KF + 1 / 20000) ^ 3) (by gcongr; linarith)] with n ⟨_, p⟩ a b c
    --> n : ℕ;  left✝ : 0 < L n;  p : 0 < l n;  a : η n ≤ 1 / 100000
    --> b : 4 * π / 3 * (↑KF - 1 / 20000) ^ 3 ≤ η n ^ 3 * ↑(m n)
    --> c : η n ^ 3 * ↑(m n) ≤ 4 * π / 3 * (↑KF + 1 / 20000) ^ 3
    exact exists_lat (by rw [hη]; positivity) a kk b c
  obtain ⟨B, ex⟩ := ex.choice; obtain ⟨H, ex⟩ := ex.choice
  --> B : ℕ → Finset Z3;  ex✝ : ∀ᶠ (x : ℕ) in atTop, ∃ H, Lat (η x) (B x) H ∧ #H = m x;  H : ℕ → Finset Z3
  --> ex : ∀ᶠ (x : ℕ) in atTop, Lat (η x) (B x) (H x) ∧ #(H x) = m x
  have R := riemann tη (ex.mono fun _ => And.left) (T := V s) (fun r h => norm_mul_le_of_le (r₂ := s * δ ^ 2) (hC r h) (by
      --> r : ℝ;  h : r ∈ Set.Icc 0 (2 * ↑KK)  ⊢ ‖(1 - rexp (-s * (δ * r) ^ 2)) / r ^ 2‖ ≤ s * δ ^ 2
      rw [Real.norm_of_nonneg (div_nonneg (x1 s0 r) (sq_nonneg _))]
      --> ⊢ (1 - rexp (-s * (δ * r) ^ 2)) / r ^ 2 ≤ s * δ ^ 2
      exact div_le_of_le_mul₀ (sq_nonneg _) (by positivity) (by linarith [Real.add_one_le_exp (-s * (δ * r) ^ 2)]))) fun r p h => by
    --> r : ℝ;  p : 0 < r;  h : ∀ (j : ℕ), r ≠ ↑j  ⊢ ContinuousAt (V s) r
    refine ContinuousAt.mul (ContinuousAt.sub (continuousAt_const (y := corr ⌊r⌋₊) |>.congr ?_) (lens_cont _).continuousAt)
      (by fun_prop (disch := positivity))
    --> ⊢ (fun x => corr ⌊r⌋₊) =ᶠ[𝓝 r] fun r => corr ⌊r⌋₊
    filter_upwards [Ico_mem_nhds ((Nat.floor_le p.le).lt_of_ne' (h _)) (Nat.lt_floor_add_one r)] with y k
    --> y : ℝ;  k : y ∈ Set.Ico (↑⌊r⌋₊) (↑⌊r⌋₊ + 1)  ⊢ corr ⌊r⌋₊ = corr ⌊y⌋₊
    rw [Nat.floor_eq_on_Ico _ y k]
  --> R : Tendsto (fun n => η n ^ 3 * ∑ q ∈ (B n - B n).erase 0, V s ‖(vec (η n)) q‖) atTop (𝓝 (4 * π * ∫ (r : ℝ) in 0..2 * ↑KK, r ^ 2 * V s r))
  have er := ((tr.mul ((tl_small (sr_int s0).1).comp tL)).add ((tr.sub_const 1).mul_const (4 * π * s))).abs
  --> er : Tendsto (fun x => |(L x / l x) ^ 3 * ((fun L => (L ^ 3)⁻¹ * tl (box L) (sr s)) ∘ L) x + ((L x / l x) ^ 3 - 1) * (4 * π * s)|) atTop (𝓝 |1 * 0 + (1 - 1) * (4 * π * s)|)
  have tY := (ti.add_const (3 * rho0 * s)).mul tr
  --> tY : Tendsto (fun x => (1 / L x + 3 * rho0 * s) * (L x / l x) ^ 3) atTop (𝓝 ((0 + 3 * rho0 * s) * 1))
  have T := ((((R.const_mul (δ / (2 * π ^ 2))).add (((er.const_mul ((δ / (2 * π)) ^ 3 * (4 * π / 3 * (2 * KK + 1) ^ 3))).add_const
    (1 / √(π * s))).const_mul C)).const_add (δ ^ 2 * kin)).div tu (by positivity)).add
    (((((ti.pow 3).const_mul (4 * π * s)).add_const (1 / √(π * s))).add ((tm.mul tr1).mul_const (Cw / 2 / s / rho0))).add
      (((ti.mul tY).mul ((((tm.mul tr).mul ti).const_mul (4 * π)).add (tY.const_mul 2))).div_const rho0))
  replace T := fun h => T.eventually_le_const (lt_of_eq_of_lt h hs)
  filter_upwards [T (by simp; field_simp), ex, pos, tw.eventually_le_const one_pos,
    tl'.eventually_ge_atTop 1] with n fin ⟨la, card⟩ ⟨L0, l0⟩ w1 l1 E0 low
  --> n : ℕ;  la : Lat (η n) (B n) (H n);  card : #(H n) = m n;  L0 : 0 < L n;  l0 : 0 < l n
  --> w1 : s / L n ≤ 1;  l1 : 1 ≤ l n;  E0 : ℝ
  --> low : ∀ (φ : (Fin (n ^ 3) → Space) → ℝ), IsGas n (n ^ 3 / 2) φ → E0 ≤ energy (coulomb n) φ
  clear T R er tY hs
  obtain ⟨χ, w, grad⟩ := hw (s / L n) (l n) (by positivity) (w1.trans l1)
  --> χ : Space → ℝ;  w : Win (l n + s / L n) (l n) χ
  --> grad : ∑ k, ∫ (x : Space), (fderiv ℝ χ x) (ev k) ^ 2 ≤ Cw / (s / L n * l n)
  rw [show l n + s / L n = L n by rw [hl]; ring] at w
  --> w : Win (L n) (l n) χ
  obtain ⟨c, tb, ds, K, ht, U⟩ := la.state F card
  --> c : (Fin (m n) → ↥(B n)) × (Fin (m n) → ↥(B n)) → ℂ;  tb : Z3 → ℝ;  ds : Ds (m n) c moms
  --> K : η n ^ 3 * ∑ a, ‖c a‖ ^ 2 * ∑ i, ‖(vec (η n)) (moms a i)‖ ^ 2 ≤ 2 * kin
  --> ht : ∀ (q : Z3), ∑ i, ∑ j, Cq c moms i j q - ∑ i, Cq c moms i i q = ↑(2 * tb q)
  --> U : ∀ q ∈ (B n - B n).erase 0, η n ^ 3 * tb q ≤ corr ⌊‖(vec (η n)) q‖⌋₊ - lens (↑KF - 2 * slack) ‖(vec (η n)) q‖
  have h0 := la.h
  --> h0 : 0 < η n
  have lo : Low (m n + m n) (m n) n (E0 - rho0 * (4 * π * s + 1 / √(π * s) * L n ^ 3)) := by
    rcases Nat.mod_two_eq_zero_or_one (n ^ 3) with e | e
    --> e : n ^ 3 % 2 = 0
    · rw [show m n + m n = n ^ 3 by rw [hm]; omega, show m n = n ^ 3 / 2 by rw [hm]; /-> ⊢ (n ^ 3 + 1) / 2 = n ^ 3 / 2 -/ omega]
      --> ⊢ Low (n ^ 3) (n ^ 3 / 2) n (E0 - rho0 * (4 * π * s + 1 / √(π * s) * L n ^ 3))
      exact low_of_gas fun φ h => (sub_le_self _ (by positivity)).trans (low φ h)
    --> e : n ^ 3 % 2 = 1
    · rw [show m n + m n = n ^ 3 + 1 by rw [hm]; omega, show m n = n ^ 3 / 2 + 1 by rw [hm]; /-> ⊢ (n ^ 3 + 1) / 2 = n ^ 3 / 2 + 1 -/ omega]
      --> ⊢ Low (n ^ 3 + 1) (n ^ 3 / 2 + 1) n (E0 - rho0 * (4 * π * s + 1 / √(π * s) * L n ^ 3))
      exact (low_of_gas low).succ fun x => by rw [hL]; gcongr; /-> x : Space  ⊢ pot (ib (L n)) x ≤ 4 * π * s + 1 / √(π * s) * L n ^ 3 -/ exact bg_le L0.le s0 x
  have M0 : (0 : ℝ) < m n + m n := lt_of_lt_of_le (by positivity) (mm n).1
  have X := transfer lo ((hL n).symm ▸ w) ds (by exact_mod_cast M0) (S := B n - B n) (fun a b i => by
    --> a b : (Fin (m n) → ↥(B n)) × (Fin (m n) → ↥(B n));  i : Fin (m n + m n)
    --> ⊢ moms b i - moms a i ∈ B n - B n
    unfold moms; rcases finSumFinEquiv.symm i with i | i
    --> i : Fin (m n)  ⊢ mom0 b (Sum.inl i) - mom0 a (Sum.inl i) ∈ B n - B n
    · exact sub_mem_sub (b.1 i).2 (a.1 i).2
    --> i : Fin (m n)  ⊢ mom0 b (Sum.inr i) - mom0 a (Sum.inr i) ∈ B n - B n
    · simp only [mom0, Sum.elim_inr, neg_sub_neg]; /-> ⊢ ↑(a.2 i) - ↑(b.2 i) ∈ B n - B n -/ exact sub_mem_sub (a.2 i).2 (b.2 i).2)
    (by have := (la.b 0).2 (by simp); simpa only [sub_zero] using sub_mem_sub this this) ht
  have e : 2 * π / l n = δ * η n := by rw [hη]; /-> ⊢ 2 * π / l n = δ * (2 * π / δ / l n) -/ field_simp
  have nv (q) : ‖vec (2 * π / l n) q‖ ^ 2 = δ ^ 2 * ‖vec (η n) q‖ ^ 2 := by
    rw [← mul_pow, ← norm_smul_of_nonneg d0.le]; congr 2; ext; /-> i✝ : Fin 3  ⊢ ((vec (2 * π / l n)) q).ofLp i✝ = (δ • (vec (η n)) q).ofLp i✝ -/ simp [e, mul_assoc]
  simp only [hL, nv, mul_assoc 2 (tb _), Nat.cast_add, ← mul_sum, mul_left_comm _ (δ ^ 2)] at X
  have ll : l n ≤ L n := by rw [hl]; /-> ⊢ L n - s / L n ≤ L n -/ exact sub_le_self _ (by positivity)
  have dn : rho0 ≤ (m n + m n) / l n ^ 3 := (le_div_iff₀ (by positivity)).2 (le_trans (by gcongr) (mm n).1)
  have Y : ((m n + m n) / l n ^ 3 - rho0) * L n ^ 3 ≤ (1 + 3 * rho0 * s * L n) / l n ^ 3 * L n ^ 3 := by
    rw [div_sub' (by positivity)]; gcongr
    --> ⊢ ↑(m n) + ↑(m n) - l n ^ 3 * rho0 ≤ 1 + 3 * rho0 * s * L n
    have : l n ^ 3 = L n ^ 3 - 3 * s * L n + (s / L n) ^ 2 * (2 * L n + l n) := by rw [hl]; field_simp; /-> ⊢ (L n ^ 2 - s) ^ 3 = L n ^ 4 * (L n ^ 2 - s * 3) + s ^ 2 * (L n ^ 2 * 2 + (L n ^ 2 - s)) -/ ring
    rw [this]; /-> ⊢ ↑(m n) + ↑(m n) - (L n ^ 3 - 3 * s * L n + (s / L n) ^ 2 * (2 * L n + l n)) * rho0 ≤ 1 + 3 * rho0 * s * L n -/ linarith [(mm n).2, show 0 ≤ (s / L n) ^ 2 * (2 * L n + l n) * rho0 by positivity]
  have d1 := sub_nonneg.2 dn
  --> d1 : 0 ≤ (↑(m n) + ↑(m n)) / l n ^ 3 - rho0
  have Ha := (w.hartree dn M0.le (mm n).1).trans (mul_le_mul Y (add_le_add le_rfl (mul_le_mul_of_nonneg_left Y zero_le_two)) (by positivity) (by positivity))
  --> Ha : (↑(m n) + ↑(m n)) * (↑(m n) + ↑(m n) - 1) / 2 * Jq χ cou 0 - (↑(m n) + ↑(m n)) * (rho0 * ∫ (x : Space), χ x ^ 2 * pot (ib (L n)) x) + rho0 ^ 2 / 2 * ∫ (x : Space), ib (L n) x * pot (ib (L n)) x ≤ (1 + 3 * rho0 * s * L n) / l n ^ 3 * L n ^ 3 * (4 * π * ((↑(m n) + ↑(m n)) / l n ^ 3) + 2 * ((1 + 3 * rho0 * s * L n) / l n ^ 3 * L n ^ 3))
  have P := (le_div_iff₀' (pow_pos h0 3)).2 (pot_sum w la d0 e s0 hC U)
  --> P : ∑ q ∈ (B n - B n).erase 0, tb q * Jq χ cou ((vec (2 * π / l n)) q) ≤ (δ / (2 * π ^ 2) * (η n ^ 3 * ∑ q ∈ (B n - B n).erase 0, TS ‖(vec (η n)) q‖ * ((1 - rexp (-s * (δ * ‖(vec (η n)) q‖) ^ 2)) / ‖(vec (η n)) q‖ ^ 2)) + C * ((δ / (2 * π)) ^ 3 * (4 * π / 3 * (2 * ↑KK + 1) ^ 3) * |(l n ^ 3)⁻¹ * (tl (box (L n)) (sr s) + (L n ^ 3 - l n ^ 3) * (4 * π * s))| + 1 / √(π * s))) / η n ^ 3
  replace K := (le_div_iff₀' (pow_pos h0 3)).2 K
  --> K : ∑ a, ‖c a‖ ^ 2 * ∑ i, ‖(vec (η n)) (moms a i)‖ ^ 2 ≤ 2 * kin / η n ^ 3
  simp only [Pi.div_apply, Function.comp, V] at fin
  rw [show (L n / l n) ^ 3 * ((L n ^ 3)⁻¹ * tl (box (L n)) (sr s)) + ((L n / l n) ^ 3 - 1) * (4 * π * s) =
    (l n ^ 3)⁻¹ * (tl (box (L n)) (sr s) + (L n ^ 3 - l n ^ 3) * (4 * π * s)) by field_simp] at fin
  grw [Ha, P, K, grad] at X
  rw [vol]; refine (sub_le_iff_le_add.1 X).trans (le_of_eq_of_le ?_ (mul_le_mul_of_nonneg_left fin (by positivity)))
  generalize |(l n ^ 3)⁻¹ * _| = a; generalize Finset.sum (M := ℝ) (erase (α := Z3) _ _) _ = b; generalize 1 / √(π * s) = d
  --> a b d : ℝ  ⊢ (long)
  field_simp; ring

theorem claim_of (F : Facts) {b : ℝ} (h : b < (lower - upper) / lam) : Claim b := by
  have l0 := F.1.1
  --> l0 : 0 < lam
  obtain ⟨ε, e0, e⟩ : ∃ ε, 0 < ε ∧ lower = upper + b * lam + 3 * ε :=
    ⟨(lower - upper - b * lam) / 3, by linarith [(lt_div_iff₀ l0).1 h], by ring⟩
  refine ⟨ε, e0, ?_⟩
  --> ⊢ ∀ᶠ (n : ℕ) in atTop, ∀ (ψ : (Fin (n ^ 3) → Space) → ℝ), IsGas n (n ^ 3 / 2) ψ → (∀ (φ : (Fin (n ^ 3) → Space) → ℝ), IsGas n (n ^ 3 / 2) φ → energy (coulomb n) ψ ≤ energy (coulomb n) φ + ε * ↑n ^ 3) → ↑n ^ 3 * b ≤ inside ψ
  filter_upwards [lower_main F e0, upper_main F (lt_add_of_pos_right _ e0)] with n A B ψ g near
  --> n : ℕ
  --> A : ∀ (up : ℕ) (ψ : (Fin (n ^ 3) → Space) → ℝ), IsGas n up ψ → ↑n ^ 3 * (lower - ε) ≤ energy (coulomb n) ψ + lam * inside ψ
  --> B : ∀ (E0 : ℝ), (∀ (φ : (Fin (n ^ 3) → Space) → ℝ), IsGas n (n ^ 3 / 2) φ → E0 ≤ energy (coulomb n) φ) → E0 ≤ ↑n ^ 3 * (upper + ε)
  --> ψ : (Fin (n ^ 3) → Space) → ℝ;  g : IsGas n (n ^ 3 / 2) ψ
  --> near : ∀ (φ : (Fin (n ^ 3) → Space) → ℝ), IsGas n (n ^ 3 / 2) φ → energy (coulomb n) ψ ≤ energy (coulomb n) φ + ε * ↑n ^ 3
  have A := A _ ψ g; have B := B (energy (coulomb n) ψ - ε * n ^ 3) fun φ k => by linarith [near φ k]
  --> A : ↑n ^ 3 * (lower - ε) ≤ energy (coulomb n) ψ + lam * inside ψ
  --> B : energy (coulomb n) ψ - ε * ↑n ^ 3 ≤ ↑n ^ 3 * (upper + ε)
  rw [e] at A; /-> A : ↑n ^ 3 * (upper + b * lam + 3 * ε - ε) ≤ energy (coulomb n) ψ + lam * inside ψ -/ exact le_of_mul_le_mul_left (by linarith) l0

end EG
end
end E3

theorem main : Facts → Claim (0.688334) :=
  fun F => EG.claim_of F (lt_of_le_of_lt (by norm_num) F.2.2.2.2.2.2.2.2.1)
```
